# Néel order of an easy-axis quantum antiferromagnet: bounds proved in Lean

## Problem

Spins 1/2 (S = Pauli matrices / 2) on an L by L torus, with L even, have the Hamiltonian

H = Σ over neighbouring pairs {x, y} of [ Sz(x) Sz(y) + (13/20) (Sx(x) Sx(y) + Sy(x) Sy(y)) ].

The staggered magnetisation is m = (1/L²) Σ over sites (i, j) of (−1)^(i+j) Sz(i, j). The number is the expectation of m² in the ground state, as L goes to infinity.

## Result

The exact value is between 0.201434085 and 0.201481863. The gap is 0.024% of its size.

## The claim in Lean 4

```lean
import Mathlib

namespace Problem

noncomputable section

abbrev Site (L : ℕ) := ZMod L × ZMod L

/-- A state gives an amplitude to each set of up spins. The Hamiltonian is real, so real amplitudes
suffice. -/
abbrev State (L : ℕ) := Finset (Site L) → ℝ

variable (L : ℕ) [NeZero L]

/-- The expectation of `Sz(x) Sz(y) + (13/20) (Sx(x) Sx(y) + Sy(x) Sy(y))`, for `x ≠ y`. -/
def bond (ψ : State L) (x y : Site L) : ℝ :=
  ∑ S, ψ S * if (x ∈ S ↔ y ∈ S) then ψ S / 4 else 13 / 40 * ψ (symmDiff S {x, y}) - ψ S / 4

def energy (ψ : State L) : ℝ :=
  ∑ x : Site L, (bond L ψ x (x + (1, 0)) + bond L ψ x (x + (0, 1)))

def groundStates : Set (State L) :=
  {ψ | ∑ S, ψ S ^ 2 = 1 ∧ ∀ φ : State L, ∑ S, φ S ^ 2 = 1 → energy L ψ ≤ energy L φ}

def staggered (S : Finset (Site L)) : ℝ :=
  (∑ x : Site L, (-1 : ℝ) ^ (x.1.val + x.2.val) * if x ∈ S then 1 / 2 else -1 / 2) / (L : ℝ) ^ 2

def order : ℝ := sSup ((fun ψ : State L => ∑ S, ψ S ^ 2 * staggered L S ^ 2) '' groundStates L)

end

end Problem

noncomputable def value : ℝ :=
  Filter.limsup (fun n : ℕ => Problem.order (2 * n + 2)) Filter.atTop

def Lower (b : ℝ) : Prop := b ≤ value

def Upper (b : ℝ) : Prop := value ≤ b
```

## Numerical facts for the lower bound

The proof assumes some finite numerical facts, as the proposition `Facts`, with their definitions in the namespace `Numerics`. They were checked in ball arithmetic by a generated program, which isn't shown.

## Proof for the lower bound

Comments that start with `-->` or `/->` are Lean's own output: what is new in the first goal and its hypotheses before the next tactic, apart from very long entries. In them, … is a subterm that hasn't changed since that goal or hypothesis was last shown.

```lean
section -- A.Peel


section
variable {p q : Prop} {d : Decidable p} {a b c : ℕ}
theorem peel (e : a = b + c) (h : a = 0) : b = 0 ∧ c = 0 := by omega
theorem zif (h : @ite ℕ p d 0 1 = 0) : p := by simpa using h
theorem zor (h : @ite ℕ p d 0 a = 0) (k : a = 0 → q) : p ∨ q := by grind
theorem zand (h : a + b = 0) (k : a = 0 → p) (l : b = 0 → q) : p ∧ q := by grind
theorem zall {f : ℕ → ℕ} {p : ℕ → Prop} (h : ∑ i ∈ .range a, f i = 0) (k : ∀ i, f i = 0 → p i) : ∀ i < a, p i := by simp_all
end

theorem peel_zero {p : Prop} {a : ℕ} (h : a = 0 → p) : 0 + a = 0 → p := by simpa

open Lean Meta Elab Tactic

/-- Replaces up to `n` leading `let`s of `e` by variables with equations. Those named `…_` are substituted. -/
def peelChunk (k : Expr → Expr) : Nat → Expr → Array Expr → MetaM (Expr × Nat)
  | n + 1, .letE name t v b _, xs =>
    if name.toString.endsWith "_" then peelChunk k n (b.instantiate1 v) xs else
    withLocalDeclD name t fun x => withLocalDeclD (name.appendAfter "_eq") (mkApp3 (.const ``Eq [1]) t x v) fun e =>
      peelChunk k n (b.instantiate1 x) (xs ++ #[x, e])
  | _, e, xs => return (← mkForallFVars xs (k e), xs.size)

def peelBack (m : Expr) : Nat → Expr → Array Expr → MetaM Expr
  | n + 2, .forallE name t (.forallE _ e b _) _, xs => withLetDecl name t e.appArg! fun x =>
    peelBack (mkApp2 m x (mkApp2 (.const ``Eq.refl [1]) t x)) n (b.instantiate #[x, x]) (xs.push x)
  | _, _, xs => mkLetFVars xs m

/-- For a goal `f a = 0 → _`, names the `let`s in the body of `f`, a few at a time. -/
elab "peel_lets" n:num : tactic => do
  for _ in [0:n.getNat] do
    let g ← getMainGoal
    g.withContext do
      let .forallE h t r i ← instantiateMVars (← g.getType) | failure
      let mut e := t.appFn!.appArg!
      if !e.isLet then e := (← getConstInfo e.appFn!.constName!).value!.bindingBody!.instantiate1 e.appArg!
      let (ty, vs) ← peelChunk (fun e => .forallE h (mkApp2 t.appFn!.appFn! e t.appArg!) r i) 99 e #[]
      let m ← mkFreshExprSyntheticOpaqueMVar ty
      g.assign (← peelBack m vs ty #[])
      let g := (← m.mvarId!.introNP vs).2
      g.withContext do
        let e := (← g.getType).bindingDomain!.appFn!.appArg!
        if e.isFVar then return ← setGoals [g]
        let m ← mkFreshExprSyntheticOpaqueMVar (.forallE h (mkApp2 t.appFn!.appFn! e.appArg! t.appArg!) r i)
        g.assign (mkApp3 (.const ``peel_zero []) r e.appArg! m)
        setGoals [m.mvarId!]

end

section -- A.Gen
namespace G
theorem _root_.Numerics.ulp_eq : Numerics.ulp = ((1 : ℝ) / (18014398509481984 : ℝ)) := id (Eq.refl Numerics.ulp)
theorem _root_.Numerics.vl_eq : Numerics.vl = fun (x : ℕ) => (((if ((576460752303423488 : ℕ) ≤ x) then ((Nat.cast (x - (576460752303423488 : ℕ)) : ℝ)) else (-((Nat.cast ((576460752303423488 : ℕ) - x) : ℝ)))) * Numerics.ulp)) := id (Eq.refl Numerics.vl)
theorem _root_.Numerics.mag_eq : Numerics.mag = fun (x : ℕ) => (((x - (576460752303423488 : ℕ)) + ((576460752303423488 : ℕ) - x))) := id (Eq.refl Numerics.mag)
theorem _root_.Numerics.mulhi_eq : Numerics.mulhi = fun (a : ℕ) (b : ℕ) => (((((a / (1073741824 : ℕ)) * (b / (1073741824 : ℕ))) * (64 : ℕ)) + (((((a / (1073741824 : ℕ)) * (b % (1073741824 : ℕ))) + ((a % (1073741824 : ℕ)) * (b / (1073741824 : ℕ)))) + (((a % (1073741824 : ℕ)) * (b % (1073741824 : ℕ))) / (1073741824 : ℕ))) / (16777216 : ℕ)))) := id (Eq.refl Numerics.mulhi)
theorem _root_.Numerics.mac_eq : Numerics.mac = fun (x : ℕ) (y : ℕ) (B : ℕ) => (let p : ℕ := (Numerics.mulhi (Numerics.mag x) (Numerics.mag y)); (if (p ≤ B) then ((B + (((2 : ℕ) * p) * ((((min (x / (576460752303423488 : ℕ)) (1 : ℕ)) + (min (y / (576460752303423488 : ℕ)) (1 : ℕ))) + (1 : ℕ)) % (2 : ℕ)))) - p) else (9223372036854775808 : ℕ))) := id (Eq.refl Numerics.mac)
theorem _root_.Numerics.gap_eq : Numerics.gap = fun (x : ℕ) (y : ℕ) => ((if (((0 : ℕ) < x) ∧ ((x < (1152921504606846976 : ℕ)) ∧ (((0 : ℕ) < y) ∧ (y < (1152921504606846976 : ℕ))))) then ((x - y) + (y - x)) else ((x + (2 : ℕ)) ^ (200 : ℕ)))) := id (Eq.refl Numerics.gap)
structure Compact (R : ℕ) (Kmax : ℕ) (K : ℕ → ℕ) (U : ℕ) (w : ℕ → ℕ → ℕ) : Type where
  ptr : ℕ → ℕ
  row : ℕ → ℕ
  T : ℕ → ℕ
structure Sift (R : ℕ) (Kmax : ℕ) (K : ℕ → ℕ) (U : ℕ) (M : ℕ) (w : ℕ → ℕ → ℕ) : Type where
  c : Compact R Kmax K U w
  good : ℕ → ℕ → ℕ → ℕ → ℕ
  good_eq : good = fun (r : ℕ) (t : ℕ) (x : ℕ) (y : ℕ) => ((if ((x = (0 : ℕ)) ∨ ((((x % M) / (2 : ℕ)) < (K r)) ∧ ((x = (w r ((x % M) / (2 : ℕ)))) ∧ ((t = (0 : ℕ)) ∨ ((y ≠ (0 : ℕ)) ∧ (((y % M) / (2 : ℕ)) < ((x % M) / (2 : ℕ)))))))) then (1 : ℕ) else (0 : ℕ)))
  ok : (∀ r : ℕ, r < R → ((∀ t : ℕ, t < (U * ((c.ptr (r + (1 : ℕ))) - (c.ptr r))) → ((good r t (c.T ((U * (c.ptr r)) + t)) (c.T (((U * (c.ptr r)) + t) - (1 : ℕ)))) = (1 : ℕ))) ∧ ((∑ t ∈ Finset.range (U * ((c.ptr (r + (1 : ℕ))) - (c.ptr r))), (min (c.T ((U * (c.ptr r)) + t)) (1 : ℕ))) = (∑ k ∈ Finset.range (K r), (min (w r k) (1 : ℕ))))))
structure Index (R : ℕ) (Kmax : ℕ) (K : ℕ → ℕ) (w : ℕ → ℕ → ℕ) : Type where
  f : Sift R Kmax K (1 : ℕ) (0 : ℕ) (fun r k => (if ((w r k) = (0 : ℕ)) then (0 : ℕ) else (((2 : ℕ) * k) + (1 : ℕ))))
  lo : ℕ → ℕ
  lo_eq : lo = fun (r : ℕ) => ((f.c.ptr r))
  len : ℕ → ℕ
  len_eq : len = fun (r : ℕ) => (((f.c.ptr (r + (1 : ℕ))) - (f.c.ptr r)))
  key : ℕ → ℕ
  key_eq : key = fun (p : ℕ) => (((f.c.T p) / (2 : ℕ)))
  ok : (∀ r : ℕ, r < R → (∀ t : ℕ, t < (len r) → ((f.c.T ((lo r) + t)) ≠ (0 : ℕ))))
theorem _root_.Facts.space (hF : Facts) : (∀ g : ℕ, g < ((16 : ℕ) * (Numerics.NJ)) → (((Numerics.WW g) < (4096 : ℕ)) ∧ ((∀ i : ℕ, i < (Numerics.NN g) → (((Numerics.KK g i) < (Numerics.WW g)) ∧ (((Numerics.QQ g i) < (16 : ℕ)) ∧ ((Numerics.IX (((16 : ℕ) * g) + (Numerics.QQ g i)) (Numerics.KK g i)) = i)))) ∧ (∀ c : ℕ, c < (16 : ℕ) → (∀ k : ℕ, k < (Numerics.WW g) → (((Numerics.NN g) ≤ (Numerics.IX (((16 : ℕ) * g) + c) k)) ∨ (((Numerics.QQ g (Numerics.IX (((16 : ℕ) * g) + c) k)) = c) ∧ ((Numerics.KK g (Numerics.IX (((16 : ℕ) * g) + c) k)) = k)))))))) := (hF.1)
theorem _root_.Numerics.invalid_eq : Numerics.invalid = fun (x : ℕ) => ((((1 : ℕ) - x) + (x / (1152921504606846976 : ℕ)))) := id (Eq.refl Numerics.invalid)
theorem _root_.Numerics.sec_eq : Numerics.sec = fun (gl : ℕ) (sg : ℕ) (s : ℕ) (i : ℕ) => (((s + (sg * (Numerics.QQ gl i))) % (16 : ℕ))) := id (Eq.refl Numerics.sec)
theorem _root_.Numerics.colm_eq : Numerics.colm = fun (gl : ℕ) (gr : ℕ) (sg : ℕ) (s : ℕ) (i : ℕ) (k : ℕ) => ((Numerics.IX (((16 : ℕ) * gr) + (Numerics.sec gl sg s i)) k)) := id (Eq.refl Numerics.colm)
theorem _root_.Facts.mirror (hF : Facts) : (∀ g : ℕ, g < ((16 : ℕ) * (Numerics.NJ)) → (∀ i : ℕ, i < (Numerics.NN g) → (((Numerics.MI g i) < (Numerics.NN g)) ∧ (((Numerics.MI g (Numerics.MI g i)) = i) ∧ ((Numerics.PI g (Numerics.MI g i)) = (Numerics.PI g i)))))) := (hF.2.1)
theorem _root_.Numerics.flp_eq : Numerics.flp = fun (x : ℕ) (s : ℕ) => ((if ((s % (2 : ℕ)) = (0 : ℕ)) then x else ((1152921504606846976 : ℕ) - x))) := id (Eq.refl Numerics.flp)
theorem _root_.Numerics.bump_eq : Numerics.bump = fun (x : ℕ) => ((if (x < (576460752303423488 : ℕ)) then (x + (15 : ℕ)) else x)) := id (Eq.refl Numerics.bump)
structure Symm (F : ℕ) (gl : ℕ) (gr : ℕ) (sg : ℕ) (sh : ℕ → ℕ) (x : ℕ → ℕ → ℕ → ℕ) : Type where
  fb : ℕ → ℕ
  bad : ℕ → ℕ → ℕ
  bad_eq : bad = fun (f : ℕ) (i : ℕ) => (let u : ℕ := (fb f); let v : ℕ := (Numerics.MI gl i); let c : ℕ := (((16 : ℕ) * gr) + (Numerics.sec gl sg (sh f) i)); let p : ℕ := (Numerics.PI gl i); let term (j : ℕ) : ℕ := ((if (((Numerics.NN gr) ≤ j) ∨ ((x u v (Numerics.MI gr j)) = (Numerics.flp (x f i j) (p + (Numerics.PI gr j))))) then (0 : ℕ) else (1 : ℕ))); (∑ k ∈ Finset.range (Numerics.WW gr), (term (Numerics.IX c k))))
  ok : ((gl < ((16 : ℕ) * (Numerics.NJ))) ∧ ((∀ f : ℕ, f < F → (((fb f) < F) ∧ ((fb (fb f)) = f))) ∧ (∀ p : ℕ, p < (F * (Numerics.NN gl)) → ((bad (p / (Numerics.NN gl)) (p % (Numerics.NN gl))) = (0 : ℕ)))))
structure Fam (F : ℕ) (gl : ℕ) (gr : ℕ) (sg : ℕ) (sh : ℕ → ℕ) (x : ℕ → ℕ → ℕ → ℕ) : Type where
  T : ℕ → ℕ → ℕ → ℕ
  T_eq : T = fun (f : ℕ) (i : ℕ) (k : ℕ) => (let j : ℕ := (Numerics.colm gl gr sg (sh f) i k); (if (j < (Numerics.NN gr)) then (x f i j) else (576460752303423488 : ℕ)))
  bad : ℕ → ℕ → ℕ
  bad_eq : bad = fun (f : ℕ) (i : ℕ) => ((∑ k ∈ Finset.range (Numerics.WW gr), (Numerics.invalid (T f i k))))
  ok : (∀ p : ℕ, p < (F * (Numerics.NN gl)) → ((bad (p / (Numerics.NN gl)) (p % (Numerics.NN gl))) = (0 : ℕ)))
  get : ℕ → ℕ → ℕ → ℕ
  get_eq : get = fun (f : ℕ) (i : ℕ) (j : ℕ) => ((if ((Numerics.QQ gr j) = (Numerics.sec gl sg (sh f) i)) then (T f i (Numerics.KK gr j)) else (576460752303423488 : ℕ)))
theorem _root_.Numerics.pack_eq : Numerics.pack = fun (y : ℕ) => ((((y / (1073741824 : ℕ)) * (17179869184 : ℕ)) + (y % (1073741824 : ℕ)))) := id (Eq.refl Numerics.pack)
structure Dns (F : ℕ) (gl : ℕ) (gr : ℕ) (sg : ℕ) (sh : ℕ → ℕ) (x : ℕ → ℕ → ℕ → ℕ) : Type where
  n : ℕ
  n_eq : n = (Numerics.NN gl)
  W : ℕ
  W_eq : W = (Numerics.WW gr)
  my : Symm F gl gr sg sh x
  R : ℕ → ℕ
  R_eq : R = fun (p : ℕ) => (let j : ℕ := (Numerics.colm gl gr sg (sh ((p / W) / n)) ((p / W) % n) (p % W)); (if (j < (Numerics.NN gr)) then (x ((p / W) / n) ((p / W) % n) j) else (576460752303423488 : ℕ)))
  T : ℕ → ℕ
  T_eq : T = fun (p : ℕ) => ((Numerics.pack (if ((p % (2 : ℕ)) = (0 : ℕ)) then (R (p / (2 : ℕ))) else ((1152921504606846976 : ℕ) - (R (p / (2 : ℕ)))))))
theorem _root_.Numerics.word_eq : Numerics.word = fun (y : ℕ) (k : ℕ) => ((if (y = (576460752303423488 : ℕ)) then (0 : ℕ) else (((((Numerics.mag y) / (16 : ℕ)) * (8192 : ℕ)) + ((2 : ℕ) * k)) + ((1 : ℕ) - (y / (576460752303423488 : ℕ)))))) := id (Eq.refl Numerics.word)
structure Sparse (F : ℕ) (gl : ℕ) (gr : ℕ) (sg : ℕ) (sh : ℕ → ℕ) (x : ℕ → ℕ → ℕ → ℕ) : Type where
  n : ℕ
  n_eq : n = (Numerics.NN gl)
  my : Symm F gl gr sg sh x
  w : ℕ → ℕ → ℕ
  w_eq : w = fun (r : ℕ) (k : ℕ) => (let j : ℕ := (Numerics.colm gl gr sg (sh (r / n)) (r % n) k); (Numerics.word (if (j < (Numerics.NN gr)) then (x (r / n) (r % n) j) else (576460752303423488 : ℕ)) k))
  L : Sift (F * n) (Numerics.WW gr) (fun r => (Numerics.WW gr)) (5 : ℕ) (8192 : ℕ) w
  ok : (∀ r : ℕ, r < (F * n) → ((((L.c.ptr (r + (1 : ℕ))) - (L.c.ptr r)) ≤ (((Numerics.WW gr) / (5 : ℕ)) + (1 : ℕ))) ∧ ((L.c.ptr r) < (268435456 : ℕ))))
  tot : ℕ → ℕ
  tot_eq : tot = fun (r : ℕ) => ((∑ t ∈ Finset.range ((5 : ℕ) * ((L.c.ptr (r + (1 : ℕ))) - (L.c.ptr r))), ((L.c.T (((5 : ℕ) * (L.c.ptr r)) + t)) / (8192 : ℕ))))
theorem hotProdt_dot (Y : ℕ → ℕ) (ptr : ℕ → ℕ) (L : ℕ → ℕ) (wide : ℕ) : (fun (r : ℕ) (b : ℕ) => (let p : ℕ := (ptr r); let term (k : ℕ) : ℕ := (let p0 : ℕ := (((p % (4294967296 : ℕ)) * (5 : ℕ)) + ((k % (65536 : ℕ)) * (5 : ℕ))); let b0 : ℕ := (b % (4294967296 : ℕ)); let s0 : ℕ := (0 : ℕ); let u0 : ℕ := (536870912 : ℕ); let v0 : ℕ := (0 : ℕ); let gw0 (u : ℕ) (z : ℕ) : ℕ := ((if ((u < z) ∧ ((u = (5 : ℕ)) ∧ (((z % (4 : ℕ)) = (1 : ℕ)) ∧ (((z % (3 : ℕ)) = (1 : ℕ)) ∧ (((z % (5 : ℕ)) = (1 : ℕ)) ∧ ((z % (7 : ℕ)) = (1 : ℕ))))))) then (Numerics.slow (Numerics.slow (Numerics.slow (Numerics.slow (Numerics. … (7334 more characters)
  simp -dsimp only [lt_irrefl, false_and, if_false]
structure Prodt (F : ℕ) (sh : ℕ → ℕ) (lo : ℕ → ℕ) (cnt : ℕ → ℕ) (y0 : ℕ → ℕ) (yf : ℕ → ℕ) (sf : ℕ → ℕ) (FY : ℕ) (gy : ℕ) (shY : ℕ → ℕ) (Y : ℕ → ℕ) (FS : ℕ) (gs : ℕ) (sgS : ℕ) (shS : ℕ → ℕ) (ptr : ℕ → ℕ) (L : ℕ → ℕ) (tot : ℕ → ℕ) (gk : ℕ) (wide : ℕ) (so : ℕ) (yb : ℕ → ℕ) (xb : ℕ → ℕ) : Type where
  nY : ℕ
  nY_eq : nY = (Numerics.NN gy)
  nS : ℕ
  nS_eq : nS = (Numerics.NN gs)
  W : ℕ
  W_eq : W = (Numerics.WW gk)
  ok : ((((FY * nY) * W) < (2147483648 : ℕ)) ∧ (∀ f : ℕ, f < F → (∀ t : ℕ, t < (cnt f) → ((((y0 f) + (yf ((lo f) + t))) < FY) ∧ (((sf ((lo f) + t)) < FS) ∧ (((shY ((y0 f) + (yf ((lo f) + t)))) % (16 : ℕ)) = (((shS (sf ((lo f) + t))) + (sgS * (sh f))) % (16 : ℕ))))))))
  dot : ℕ → ℕ → ℕ
  dot_eq : dot = fun (r : ℕ) (b : ℕ) => (let p : ℕ := (ptr r); let term (k : ℕ) : ℕ := (let p0 : ℕ := (((p % (4294967296 : ℕ)) * (5 : ℕ)) + ((k % (65536 : ℕ)) * (5 : ℕ))); let b0 : ℕ := (b % (4294967296 : ℕ)); let s0 : ℕ := (0 : ℕ); let u0 : ℕ := (536870912 : ℕ); let v0 : ℕ := (0 : ℕ); let w0 : ℕ := (L (p0 + (0 : ℕ))); let x0 : ℕ := (Y (b0 + (w0 % (8192 : ℕ)))); let s1 : ℕ := (s0 + ((w0 / (8589934592 : ℕ)) * (x0 / (17179869184 : ℕ)))); let u1 : ℕ := (u0 + ((w0 / (8589934592 : ℕ)) * (x0 % (1073741824 : ℕ)))); let v1 : ℕ := (v0 + ((wide * ((w0 / (8192 : ℕ)) % (1048576 : ℕ))) * (x0 / (17179869184 : ℕ)))); let w1 : ℕ := (L (p0 + (1 : ℕ))); let x1 : ℕ := (Y (b0 + (w1 % (8192 : ℕ)))); let s2 : ℕ := (s1 + ((w1 / (8589934592 : ℕ)) * (x1 / (17179869184 : ℕ)))); let u2 : ℕ := (u1 + ((w1 / (8589934592 : ℕ)) * (x1 % (1073741824 : ℕ)))); let v2 : ℕ := (v1 + ((wide * ((w1 / (8192 : ℕ)) % (1048576 : ℕ))) * (x1 / (17179869184 : ℕ)))); let w2 : ℕ := (L (p0 + (2 : ℕ))); let x2 : ℕ := (Y (b0 + (w2 % (8192 : ℕ)))); let s3 : ℕ := (s2 + ((w2 / (8589934592 : ℕ)) * (x2 / (17179869184 : ℕ)))); let u3 : ℕ := (u2 + ((w2 / (8589934592 : ℕ)) * (x2 % (1073741824 : ℕ)))); let v3 : ℕ := (v2 + ((wide * ((w2 / (8192 : ℕ)) % (1048576 : ℕ))) * (x2 / (17179869184 : ℕ)))); let w3 : ℕ := (L (p0 + (3 : ℕ))); let x3 : ℕ := (Y (b0 + (w3 % (8192 : ℕ)))); let s4 : ℕ := (s3 + ((w3 / (8589934592 : ℕ)) * (x3 / (17179869184 : ℕ)))); let u4 : ℕ := (u3 + ((w3 / (8589934592 : ℕ)) * (x3 % (1073741824 : ℕ)))); let v4 : ℕ := (v3 + ((wide * ((w3 / (8192 : ℕ)) % (1048576 : ℕ))) * (x3 / (17179869184 : ℕ)))); let w4 : ℕ := (L (p0 + (4 : ℕ))); let x4 : ℕ := (Y (b0 + (w4 % (8192 : ℕ)))); let s5 : ℕ := (s4 + ((w4 / (8589934592 : ℕ)) * (x4 / (17179869184 : ℕ)))); let u5 : ℕ := (u4 + ((w4 / (8589934592 : ℕ)) * (x4 % (1073741824 : ℕ)))); let v5 : ℕ := (v4 + ((wide * ((w4 / (8192 : ℕ)) % (1048576 : ℕ))) * (x4 / (17179869184 : ℕ)))); (s5 + ((u5 / (1073741824 : ℕ)) + (v5 / (1048576 : ℕ))))); (∑ k ∈ Finset.range ((ptr (r + (1 : ℕ))) - p), (term k)))
  off : ℕ → ℕ → ℕ
  off_eq : off = fun (f : ℕ) (j : ℕ) => ((∑ t ∈ Finset.range (cnt f), (tot (((sf ((lo f) + t)) * nS) + j))))
  calc1 : ℕ → ℕ → ℕ → ℕ
  calc1_eq : calc1 = fun (f : ℕ) (i : ℕ) (j : ℕ) => (let p : ℕ := (lo f); let y : ℕ := (y0 f); ((((∑ t ∈ Finset.range (cnt f), (((dot (((sf (p + t)) * nS) + j) (((((y + (yf (p + t))) * nY) + i) * W) * (2 : ℕ))) + (8 : ℕ)) / (16 : ℕ))) + (36028797018963968 : ℕ)) - ((off f j) * (32 : ℕ))) * (16 : ℕ)))
  o : ℕ
  fb : ℕ → ℕ
  slot : ℕ → ℕ
  mem : ℕ → ℕ
  col : ℕ → ℕ → ℕ → ℕ
  want : ℕ → ℕ → ℕ → ℕ
  perm : ℕ → ℕ → ℕ
  mate : ℕ → ℕ → ℕ
  mate_eq : mate = fun (f : ℕ) (t : ℕ) => (let u : ℕ := (perm f t); (if ((u < (cnt f)) ∧ (((perm (fb f) u) = t) ∧ ((((y0 (fb f)) + (yf ((lo (fb f)) + u))) = (yb ((y0 f) + (yf ((lo f) + t))))) ∧ ((sf ((lo (fb f)) + u)) = (xb (sf ((lo f) + t))))))) then (0 : ℕ) else (1 : ℕ)))
  mates : (∀ f : ℕ, f < F → (((fb f) < F) ∧ (((cnt (fb f)) = (cnt f)) ∧ (∀ t : ℕ, t < (cnt f) → ((mate f t) = (0 : ℕ))))))
  raw : ℕ → ℕ → ℕ → ℕ
  raw_eq : raw = fun (u : ℕ) (i : ℕ) (k : ℕ) => ((if ((want (mem u) i (col (mem u) i k)) = (0 : ℕ)) then (0 : ℕ) else (calc1 (mem u) i (col (mem u) i k))))
  known : ℕ → ℕ → ℕ → ℕ
  known_eq : known = fun (f : ℕ) (i : ℕ) (j : ℕ) => (let x : ℕ := (if (((mem (slot f)) = f) ∧ ((col f i (Numerics.KK gs j)) = j)) then (raw (slot f) i (Numerics.KK gs j)) else (0 : ℕ)); (if ((x < (1152921504606846976 : ℕ)) ∧ ((Numerics.QQ gs j) = (Numerics.sec gy so (sh f) i))) then x else (0 : ℕ)))
  out : ℕ → ℕ → ℕ → ℕ
  out_eq : out = fun (f : ℕ) (i : ℕ) (j : ℕ) => (let a : ℕ := (known f i j); let b : ℕ := (known (fb f) (Numerics.MI gy i) (Numerics.MI gs j)); let c : ℕ := (Numerics.flp b ((Numerics.PI gy i) + (Numerics.PI gs j))); (if (b = (0 : ℕ)) then (if (a = (0 : ℕ)) then (calc1 f i j) else a) else (if (a = (0 : ℕ)) then c else ((a + c) / (2 : ℕ)))))
theorem _root_.Numerics.edot_eq : Numerics.edot = fun (g : ℕ) (wide : ℕ) => (((((Nat.cast (((Numerics.WW g) / (5 : ℕ)) + (1 : ℕ)) : ℝ) * ((0.5 : ℝ) + (Nat.cast ((7 : ℕ) * wide) : ℝ))) + (8 : ℝ)) * Numerics.ulp)) := id (Eq.refl Numerics.edot)
structure Times (F : ℕ) (sh : ℕ → ℕ) (live : ℕ → ℕ) (gy : ℕ) (gk : ℕ) (y : ℕ → ℕ → ℕ → ℕ) (gs : ℕ) (ptr : ℕ → ℕ) (L : ℕ → ℕ) (tot : ℕ → ℕ) (wide : ℕ) (xb : ℕ → ℕ) : Type where
  dead : (∀ f : ℕ, f < F → (((live f) = (1 : ℕ)) ∨ (((live f) = (0 : ℕ)) ∧ (∀ i : ℕ, i < (Numerics.NN gy) → (∀ k : ℕ, k < (Numerics.NN gk) → ((y f i k) = (576460752303423488 : ℕ)))))))
  d : Dns F gy gk (1 : ℕ) sh y
  mul : Prodt F sh (fun f => (0 : ℕ)) live (fun f => f) (fun p => (0 : ℕ)) (fun p => (0 : ℕ)) F gy sh d.T (1 : ℕ) gs (1 : ℕ) (fun f => (0 : ℕ)) ptr L tot gk wide (1 : ℕ) d.my.fb xb
  res : Fam F gy gs (1 : ℕ) sh mul.out
structure RowSum (F : ℕ) (sh : ℕ → ℕ) (gl : ℕ) (gr : ℕ) (x : ℕ → ℕ → ℕ → ℕ) : Type where
  ent : ℕ → ℕ → ℕ → ℕ
  ent_eq : ent = fun (f : ℕ) (i : ℕ) (k : ℕ) => (let j : ℕ := (Numerics.colm gl gr (1 : ℕ) (sh f) i k); (if (j < (Numerics.NN gr)) then (((Numerics.mag (x f i j)) + (1023 : ℕ)) / (1024 : ℕ)) else (0 : ℕ)))
  l : ℝ
  ok : (∀ f : ℕ, f < F → (∀ i : ℕ, i < (Numerics.NN gl) → ((((Nat.cast (∑ k ∈ Finset.range (Numerics.WW gr), (ent f i k)) : ℝ) * Numerics.ulp) * (1024 : ℝ)) < l)))
structure Dst (F : ℕ) (gl : ℕ) (gr : ℕ) (sg : ℕ) (sh : ℕ → ℕ) (res : ℕ) (x : ℕ → ℕ → ℕ → ℕ) (y : ℕ → ℕ → ℕ → ℕ) : Type where
  ent : ℕ → ℕ → ℕ → ℕ
  ent_eq : ent = fun (f : ℕ) (i : ℕ) (k : ℕ) => (let j : ℕ := (Numerics.colm gl gr sg (sh f) i k); let d : ℕ := (if (j < (Numerics.NN gr)) then (((Numerics.gap (x f i j) (y f i j)) + (res - (1 : ℕ))) / res) else (0 : ℕ)); (d * d))
  l : ℝ
  ok : (((((Real.sqrt (∑ f ∈ Finset.range F, (∑ i ∈ Finset.range (Numerics.NN gl), ((Nat.cast (∑ k ∈ Finset.range (Numerics.WW gr), (ent f i k)) : ℝ))))) * Numerics.ulp) * (Nat.cast res : ℝ)) < l) ∧ (l < (1000 : ℝ)))
theorem _root_.Numerics.chq_eq : Numerics.chq = fun (a : ℕ) => ((if ((a % (3 : ℕ)) = (0 : ℕ)) then (0 : ℕ) else (if ((a % (3 : ℕ)) = (1 : ℕ)) then (1 : ℕ) else (15 : ℕ)))) := id (Eq.refl Numerics.chq)
theorem _root_.Numerics.cht_eq : Numerics.cht = fun (a : ℕ) => ((if ((a % (3 : ℕ)) = (0 : ℕ)) then a else (if ((a % (3 : ℕ)) = (1 : ℕ)) then (a + (1 : ℕ)) else (a - (1 : ℕ))))) := id (Eq.refl Numerics.cht)
theorem _root_.Facts.sets (hF : Facts) : (∀ k : ℕ, k < (Numerics.NP) → (∀ a : ℕ, a < (20 : ℕ) → (∀ s : ℕ, s < (5 : ℕ) → (∀ t : ℕ, t < (5 : ℕ) → (((Numerics.PM k a s t) = (Numerics.PM k (if (a < (18 : ℕ)) then (Numerics.cht a) else a) t s)) ∧ (((Numerics.PM k a s t) = (0 : ℝ)) ∨ (((Numerics.LQ t) % (16 : ℕ)) = (((Numerics.LQ s) + (if (a < (18 : ℕ)) then (Numerics.chq a) else (0 : ℕ))) % (16 : ℕ))))))))) := (hF.2.2.1)
theorem _root_.Facts.spin (hF : Facts) : (((1 : ℕ) < (Numerics.NP)) ∧ (((Numerics.LQ (0 : ℕ)) = (0 : ℕ)) ∧ (((Numerics.LQ (1 : ℕ)) = (1 : ℕ)) ∧ (((2 : ℕ) ≤ (Numerics.DU)) ∧ (((Numerics.DU) ≤ (5 : ℕ)) ∧ (((Numerics.PM (0 : ℕ) (18 : ℕ) (0 : ℕ) (0 : ℕ)) = (Numerics.PM (0 : ℕ) (18 : ℕ) (1 : ℕ) (1 : ℕ))) ∧ (∀ a : ℕ, a < (18 : ℕ) → (∀ s : ℕ, s < (2 : ℕ) → (∀ t : ℕ, t < (2 : ℕ) → ((Numerics.PM (0 : ℕ) a s t) = (if (((a % (9 : ℕ)) = (0 : ℕ)) ∧ (s = t)) then ((0.5 : ℝ) - (Nat.cast s : ℝ)) else (Nat.cast (if ((((a % (9 : ℕ)) = (1 : ℕ)) ∧ (s < t)) ∨ (((a % (9 : ℕ)) = (2 : ℕ)) ∧ (t < s))) then (1 : ℕ) else (0 : ℕ)) : ℝ)))))))))))) := (hF.2.2.2.1)
theorem _root_.Numerics.par_eq : Numerics.par = fun (k : ℕ) (a : ℕ) (s : ℕ) (t : ℕ) => (((Numerics.PM k a s t) * (if ((k = (0 : ℕ)) ∧ ((a % (9 : ℕ)) ≠ (0 : ℕ))) then (Real.sqrt (0.325 : ℝ)) else (1 : ℝ)))) := id (Eq.refl Numerics.par)
theorem _root_.Numerics.siteH_eq : Numerics.siteH = fun (k : ℕ) (a1 : ℝ) (a2 : ℝ) (a3 : ℝ) (a4 : ℝ) (s : ℕ) (t : ℕ) => (((((Numerics.PM k (18 : ℕ) s t) + (a1 * (Numerics.PM k (19 : ℕ) s t))) - (a2 * (Numerics.par k (9 : ℕ) s t))) + (if (s = t) then (((a2 + a3) * (Numerics.M0)) + a4) else (0 : ℝ)))) := id (Eq.refl Numerics.siteH)
theorem _root_.Numerics.siteP_eq : Numerics.siteP = fun (k : ℕ) (a3 : ℝ) (a : ℕ) (s : ℕ) (t : ℕ) => (((Numerics.par k a s t) + (if ((a = (9 : ℕ)) ∧ (s = t)) then a3 else (0 : ℝ)))) := id (Eq.refl Numerics.siteP)
theorem _root_.Facts.shape (hF : Facts) : (∀ z : ℕ, z < (Numerics.NZ) → (((0 : ℕ) < (Numerics.NX z)) ∧ (((2 : ℕ) ≤ (Numerics.NY z)) ∧ (((Numerics.NY z) ≤ (6 : ℕ)) ∧ (((0 : ℕ) < (Numerics.SD z (1 : ℕ))) ∧ (((Numerics.SD z (1 : ℕ)) ≤ (Numerics.SD z (0 : ℕ))) ∧ ((Numerics.SD z (0 : ℕ)) ≤ (5 : ℕ)))))))) := (hF.2.2.2.2.1)
theorem _root_.Facts.model (hF : Facts) : (∀ m : ℕ, m < (Numerics.NM) → (((Numerics.MZ m) < (Numerics.NZ)) ∧ (((Numerics.MP m (0 : ℕ)) < (Numerics.NP)) ∧ (((Numerics.MP m (1 : ℕ)) < (Numerics.NP)) ∧ (((Numerics.SWAP m) < (2 : ℕ)) ∧ (((1 : ℕ) < (Numerics.NX (Numerics.MZ m))) ∨ ((Numerics.TW m (0 : ℕ) (0 : ℕ)) = (4 : ℕ)))))))) := (hF.2.2.2.2.2.1)
theorem _root_.Numerics.kind_eq : Numerics.kind = fun (z : ℕ) (y : ℕ) => ((if ((y = (0 : ℕ)) ∨ ((y + (1 : ℕ)) = (Numerics.NY z))) then (0 : ℕ) else (1 : ℕ))) := id (Eq.refl Numerics.kind)
theorem _root_.Numerics.LD_eq : Numerics.LD = fun (z : ℕ) (y : ℕ) => ((Numerics.SD z (Numerics.kind z y))) := id (Eq.refl Numerics.LD)
theorem _root_.Numerics.WY_eq : Numerics.WY = fun (z : ℕ) (y : ℕ) => ((∏ k ∈ Finset.range y, (Numerics.LD z k))) := id (Eq.refl Numerics.WY)
theorem _root_.Numerics.DC_eq : Numerics.DC = fun (z : ℕ) => ((Numerics.WY z (Numerics.NY z))) := id (Eq.refl Numerics.DC)
theorem _root_.Numerics.NB_eq : Numerics.NB = fun (z : ℕ) => ((((Numerics.NX z) * (Numerics.NY z)) * (3 : ℕ))) := id (Eq.refl Numerics.NB)
theorem _root_.Numerics.OP_eq : Numerics.OP = fun (m : ℕ) (e : ℕ) (a : ℕ) (s : ℕ) (t : ℕ) => ((if (a < (18 : ℕ)) then (Numerics.siteP (Numerics.MP m e) (Numerics.MA m e (2 : ℕ)) ((a + ((9 : ℕ) * (Numerics.SWAP m))) % (18 : ℕ)) s t) else (Numerics.siteH (Numerics.MP m e) (Numerics.MA m e (0 : ℕ)) (Numerics.MA m e (1 : ℕ)) (Numerics.MA m e (2 : ℕ)) (Numerics.MA m e (3 : ℕ)) s t))) := id (Eq.refl Numerics.OP)
theorem _root_.Numerics.bx_eq : Numerics.bx = fun (z : ℕ) (b : ℕ) (e : ℕ) => ((if ((e = (1 : ℕ)) ∧ ((b % (3 : ℕ)) = (0 : ℕ))) then ((((b / (3 : ℕ)) / (Numerics.NY z)) + (1 : ℕ)) % (Numerics.NX z)) else ((b / (3 : ℕ)) / (Numerics.NY z)))) := id (Eq.refl Numerics.bx)
theorem _root_.Numerics.by2_eq : Numerics.by2 = fun (z : ℕ) (b : ℕ) (e : ℕ) => ((if ((e = (1 : ℕ)) ∧ ((b % (3 : ℕ)) ≠ (0 : ℕ))) then ((((b / (3 : ℕ)) % (Numerics.NY z)) + (1 : ℕ)) % (Numerics.NY z)) else ((b / (3 : ℕ)) % (Numerics.NY z)))) := id (Eq.refl Numerics.by2)
theorem _root_.Numerics.BW_eq : Numerics.BW = fun (z : ℕ) (b : ℕ) (e : ℕ) => ((((Numerics.DC z) ^ (min (Numerics.bx z b e) (Numerics.NX z))) * (Numerics.WY z (Numerics.by2 z b e)))) := id (Eq.refl Numerics.BW)
theorem _root_.Numerics.BD_eq : Numerics.BD = fun (z : ℕ) (b : ℕ) (e : ℕ) => ((Numerics.LD z (Numerics.by2 z b e))) := id (Eq.refl Numerics.BD)
theorem _root_.Numerics.dig_eq : Numerics.dig = fun (z : ℕ) (b : ℕ) (e : ℕ) (s : ℕ) => (((s / (Numerics.BW z b e)) % (Numerics.BD z b e))) := id (Eq.refl Numerics.dig)
theorem _root_.Numerics.put_eq : Numerics.put = fun (z : ℕ) (b : ℕ) (e : ℕ) (s : ℕ) (t : ℕ) => (((s + (t * (Numerics.BW z b e))) - ((Numerics.dig z b e s) * (Numerics.BW z b e)))) := id (Eq.refl Numerics.put)
theorem _root_.Numerics.TSG_eq : Numerics.TSG = fun (w : ℕ) (a : ℕ) => ((if ((4 : ℕ) ≤ w) then (0 : ℝ) else (if (if ((Numerics.chq a) = (0 : ℕ)) then ((2 : ℕ) ≤ w) else ((w % (2 : ℕ)) = (1 : ℕ))) then (-(1 : ℝ)) else (1 : ℝ)))) := id (Eq.refl Numerics.TSG)
theorem _root_.Numerics.JJ_eq : Numerics.JJ = fun (m : ℕ) (b : ℕ) (s : ℕ) (t : ℕ) (u : ℕ) (v : ℕ) => (let z : ℕ := (Numerics.MZ m); let e : ℕ := (Numerics.kind z (Numerics.by2 z b (0 : ℕ))); let w : ℕ := (Numerics.TW m ((b % (3 : ℕ)) % (2 : ℕ)) (if ((b % (3 : ℕ)) = (0 : ℕ)) then (Numerics.bx z b (0 : ℕ)) else (Numerics.by2 z b (0 : ℕ)))); (if (((Numerics.NB z) ≤ b) ∨ (((Numerics.BD z b (0 : ℕ)) ≤ (max s u)) ∨ ((Numerics.BD z b (1 : ℕ)) ≤ (max t v)))) then (0 : ℝ) else (if ((b % (3 : ℕ)) = (2 : ℕ)) then (if (t = v) then (Numerics.OP m e (18 : ℕ) s u) else (0 : ℝ)) else (-(∑ a ∈ Finset.range (9 : ℕ), ((Numerics.OP m e (((b % (3 : ℕ)) * (9 : ℕ)) + a) s u) * ((Numerics.TSG w a) * (Numerics.OP m (Numerics.kind z (Numerics.by2 z b (1 : ℕ))) (((b % (3 : ℕ)) * (9 : ℕ)) + (if ((2 : ℕ) ≤ w) then (Numerics.cht a) else a)) t v)))))))) := id (Eq.refl Numerics.JJ)
theorem _root_.Numerics.JN_eq : Numerics.JN = fun (z : ℕ) (b : ℕ) (s : ℕ) (t : ℕ) (u : ℕ) (v : ℕ) => ((∑ m ∈ Finset.range (Numerics.NM), (if (((Numerics.MZ m) = z) ∧ ((Numerics.JJ m b s t u v) ≠ (0 : ℝ))) then (1 : ℕ) else (0 : ℕ)))) := id (Eq.refl Numerics.JN)
theorem _root_.Numerics.sb_eq : Numerics.sb = fun (z : ℕ) (k : ℕ) => (((k / (Numerics.SD z (0 : ℕ))) / (Numerics.SD z (0 : ℕ)))) := id (Eq.refl Numerics.sb)
theorem _root_.Numerics.su_eq : Numerics.su = fun (z : ℕ) (k : ℕ) => (((k / (Numerics.SD z (0 : ℕ))) % (Numerics.SD z (0 : ℕ)))) := id (Eq.refl Numerics.su)
theorem _root_.Numerics.sv_eq : Numerics.sv = fun (z : ℕ) (k : ℕ) => ((k % (Numerics.SD z (0 : ℕ)))) := id (Eq.refl Numerics.sv)
theorem _root_.Numerics.nslot_eq : Numerics.nslot = fun (z : ℕ) => ((((Numerics.NB z) * (Numerics.SD z (0 : ℕ))) * (Numerics.SD z (0 : ℕ)))) := id (Eq.refl Numerics.nslot)
theorem _root_.Numerics.tgt_eq : Numerics.tgt = fun (z : ℕ) (s : ℕ) (k : ℕ) => ((Numerics.put z (Numerics.sb z k) (1 : ℕ) (Numerics.put z (Numerics.sb z k) (0 : ℕ) s (Numerics.su z k)) (Numerics.sv z k))) := id (Eq.refl Numerics.tgt)
theorem _root_.Numerics.slotJ_eq : Numerics.slotJ = fun (m : ℕ) (z : ℕ) (s : ℕ) (k : ℕ) => ((Numerics.JJ m (Numerics.sb z k) (Numerics.dig z (Numerics.sb z k) (0 : ℕ) s) (Numerics.dig z (Numerics.sb z k) (1 : ℕ) s) (Numerics.su z k) (Numerics.sv z k))) := id (Eq.refl Numerics.slotJ)
theorem _root_.Numerics.slotN_eq : Numerics.slotN = fun (z : ℕ) (s : ℕ) (k : ℕ) => (let b : ℕ := (Numerics.sb z k); (Numerics.JN z b (Numerics.dig z b (0 : ℕ) s) (Numerics.dig z b (1 : ℕ) s) (Numerics.su z k) (Numerics.sv z k))) := id (Eq.refl Numerics.slotN)
theorem _root_.Facts.rowsok (hF : Facts) : (∀ z : ℕ, z < (Numerics.NZ) → ((((Numerics.RB z) + (Numerics.RN z)) ≤ (Numerics.RB (Numerics.NZ))) ∧ ((∀ i : ℕ, i < (Numerics.RN z) → (((Numerics.RZ ((Numerics.RB z) + i)) = z) ∧ ((Numerics.RS ((Numerics.RB z) + i)) < ((Numerics.DC z) ^ (Numerics.NX z))))) ∧ (((1 : ℕ) < (Numerics.NX z)) ∨ (((Numerics.RN z) = (Numerics.DC z)) ∧ (∀ i : ℕ, i < (Numerics.RN z) → ((Numerics.RS ((Numerics.RB z) + i)) = i))))))) := (hF.2.2.2.2.2.2.1)
theorem _root_.Numerics.rows_K__eq : Numerics.rows_K_ = (fun r => (Numerics.nslot (Numerics.RZ r))) := id (Eq.refl Numerics.rows_K_)
theorem _root_.Numerics.rows_w__eq : Numerics.rows_w_ = (fun r k => (Numerics.slotN (Numerics.RZ r) (Numerics.RS r) k)) := id (Eq.refl Numerics.rows_w_)
noncomputable def _root_.Facts.rows (hF : Facts) : Index (Numerics.RB (Numerics.NZ)) (600 : ℕ) Numerics.rows_K_ Numerics.rows_w_ := ⟨⟨⟨Numerics.rows_f_c_ptr, Numerics.rows_f_c_row, Numerics.rows_f_c_T⟩, Numerics.rows_f_good, Eq.refl Numerics.rows_f_good, (hF.2.2.2.2.2.2.2.1)⟩, Numerics.rows_lo, Eq.refl Numerics.rows_lo, Numerics.rows_len, Eq.refl Numerics.rows_len, Numerics.rows_key, Eq.refl Numerics.rows_key, (hF.2.2.2.2.2.2.2.2.1)⟩
theorem _root_.Numerics.NA_eq : Numerics.NA = fun (z : ℕ) => (((2 : ℕ) + ((Numerics.NY z) * (9 : ℕ)))) := id (Eq.refl Numerics.NA)
theorem _root_.Numerics.NG_eq : Numerics.NG = fun (z : ℕ) => (((Numerics.NC z) + ((2 : ℕ) * (Numerics.SD z (0 : ℕ))))) := id (Eq.refl Numerics.NG)
theorem _root_.Facts.classes (hF : Facts) : (∀ z : ℕ, z < (Numerics.NZ) → (((1 : ℕ) < (Numerics.NX z)) ∨ ((((2 : ℕ) * (Numerics.SD z (0 : ℕ))) ≤ (Numerics.NC z)) ∧ (((Numerics.NC z) ≤ (512 : ℕ)) ∧ (((Numerics.DC z) ≤ (65536 : ℕ)) ∧ ((∀ c : ℕ, c < (Numerics.NC z) → (((Numerics.CY z c) < (Numerics.NY z)) ∧ (((Numerics.CS z c) < (Numerics.LD z (Numerics.CY z c))) ∧ (((Numerics.CT z c) < (Numerics.LD z (Numerics.CY z c))) ∧ (((Numerics.CI z (Numerics.CY z c) (Numerics.CS z c) (Numerics.CT z c)) = c) ∧ (((c < ((2 : ℕ) * (Numerics.SD z (0 : ℕ)))) ∨ ((((Numerics.CY z c) ≠ (0 : ℕ)) ∧ ((Numerics.CY z c) ≠ ((Numerics.NY z) - (1 : ℕ)))) ∨ ((Numerics.CS z c) ≠ (Numerics.CT z c)))) ∧ ((((2 : ℕ) * (Numerics.SD z (0 : ℕ))) ≤ c) ∨ ((Numerics.CS z c) = (Numerics.CT z c))))))))) ∧ (∀ y : ℕ, y < (Numerics.NY z) → (∀ s : ℕ, s < (Numerics.LD z y) → (∀ t : ℕ, t < (Numerics.LD z y) → (((Numerics.CI z y s t) < (Numerics.NC z)) ∧ (((Numerics.CY z (Numerics.CI z y s t)) = y) ∧ (((Numerics.CS z (Numerics.CI z y s t)) = s) ∧ ((Numerics.CT z (Numerics.CI z y s t)) = t))))))))))))) := (hF.2.2.2.2.2.2.2.2.2.1)
theorem _root_.Numerics.ydig_eq : Numerics.ydig = fun (z : ℕ) (y : ℕ) (s : ℕ) => (((s / (Numerics.WY z y)) % (Numerics.LD z y))) := id (Eq.refl Numerics.ydig)
theorem _root_.Numerics.CQ_eq : Numerics.CQ = fun (z : ℕ) (s : ℕ) => (((∑ y ∈ Finset.range (Numerics.NY z), (((15 : ℕ) ^ y) * (Numerics.LQ (Numerics.ydig z y s)))) % (16 : ℕ))) := id (Eq.refl Numerics.CQ)
theorem _root_.Numerics.ASH_eq : Numerics.ASH = fun (a : ℕ) => ((if (a < (2 : ℕ)) then (0 : ℕ) else ((((15 : ℕ) ^ ((a - (2 : ℕ)) / (9 : ℕ))) * (Numerics.chq (a - (2 : ℕ)))) % (16 : ℕ)))) := id (Eq.refl Numerics.ASH)
theorem _root_.Numerics.tra_eq : Numerics.tra = fun (a : ℕ) => ((if (a < (2 : ℕ)) then a else ((2 : ℕ) + (Numerics.cht (a - (2 : ℕ)))))) := id (Eq.refl Numerics.tra)
theorem _root_.Numerics.bar_eq : Numerics.bar = fun (a : ℕ) => ((if (a < (2 : ℕ)) then ((1 : ℕ) - a) else a)) := id (Eq.refl Numerics.bar)
theorem _root_.Numerics.sgn_eq : Numerics.sgn = fun (a : ℕ) => ((if (a < (2 : ℕ)) then (1 : ℝ) else (-(1 : ℝ)))) := id (Eq.refl Numerics.sgn)
theorem _root_.Numerics.src_eq : Numerics.src = fun (z : ℕ) (c : ℕ) (s : ℕ) => (((s + ((Numerics.CT z c) * (Numerics.WY z (Numerics.CY z c)))) - ((Numerics.ydig z (Numerics.CY z c) s) * (Numerics.WY z (Numerics.CY z c))))) := id (Eq.refl Numerics.src)
theorem _root_.Numerics.hit_eq : Numerics.hit = fun (z : ℕ) (c : ℕ) (s : ℕ) => ((if ((Numerics.ydig z (Numerics.CY z c) s) = (Numerics.CS z c)) then (Numerics.ACT z (Numerics.src z c s)) else (0 : ℕ))) := id (Eq.refl Numerics.hit)
theorem _root_.Numerics.USED_eq : Numerics.USED = fun (z : ℕ) (c : ℕ) => ((∑ a ∈ Finset.range (Numerics.NA z), (if (((Numerics.ASH a) % (16 : ℕ)) = ((Numerics.CSH z c) % (16 : ℕ))) then (1 : ℕ) else (0 : ℕ)))) := id (Eq.refl Numerics.USED)
theorem _root_.Numerics.terms_K__eq : Numerics.terms_K_ = (fun r => (if ((r % (65536 : ℕ)) < (Numerics.DC (r / (65536 : ℕ)))) then (Numerics.NC (r / (65536 : ℕ))) else (0 : ℕ))) := id (Eq.refl Numerics.terms_K_)
theorem _root_.Numerics.terms_w__eq : Numerics.terms_w_ = (fun r c => ((Numerics.USED (r / (65536 : ℕ)) c) * (Numerics.hit (r / (65536 : ℕ)) c (r % (65536 : ℕ))))) := id (Eq.refl Numerics.terms_w_)
noncomputable def _root_.Facts.terms (hF : Facts) : Index ((65536 : ℕ) * (Numerics.NZ)) (150 : ℕ) Numerics.terms_K_ Numerics.terms_w_ := ⟨⟨⟨Numerics.terms_f_c_ptr, Numerics.terms_f_c_row, Numerics.terms_f_c_T⟩, Numerics.terms_f_good, Eq.refl Numerics.terms_f_good, (hF.2.2.2.2.2.2.2.2.2.2.1)⟩, Numerics.terms_lo, Eq.refl Numerics.terms_lo, Numerics.terms_len, Eq.refl Numerics.terms_len, Numerics.terms_key, Eq.refl Numerics.terms_key, (hF.2.2.2.2.2.2.2.2.2.2.2.1)⟩
theorem _root_.Numerics.mems_K__eq : Numerics.mems_K_ = (fun r => (if ((r % (512 : ℕ)) < (Numerics.NC (r / (512 : ℕ)))) then (Numerics.DC (r / (512 : ℕ))) else (0 : ℕ))) := id (Eq.refl Numerics.mems_K_)
theorem _root_.Numerics.mems_w__eq : Numerics.mems_w_ = (fun r s => ((Numerics.ACT (r / (512 : ℕ)) s) * (Numerics.hit (r / (512 : ℕ)) (r % (512 : ℕ)) s))) := id (Eq.refl Numerics.mems_w_)
noncomputable def _root_.Facts.mems (hF : Facts) : Index ((512 : ℕ) * (Numerics.NZ)) (65536 : ℕ) Numerics.mems_K_ Numerics.mems_w_ := ⟨⟨⟨Numerics.mems_f_c_ptr, Numerics.mems_f_c_row, Numerics.mems_f_c_T⟩, Numerics.mems_f_good, Eq.refl Numerics.mems_f_good, (hF.2.2.2.2.2.2.2.2.2.2.2.2.1)⟩, Numerics.mems_lo, Eq.refl Numerics.mems_lo, Numerics.mems_len, Eq.refl Numerics.mems_len, Numerics.mems_key, Eq.refl Numerics.mems_key, (hF.2.2.2.2.2.2.2.2.2.2.2.2.2.1)⟩
theorem _root_.Facts.tsrc (hF : Facts) : (∀ r : ℕ, r < ((65536 : ℕ) * (Numerics.NZ)) → (∀ t : ℕ, t < (Numerics.terms_len r) → ((Numerics.TSRC ((Numerics.terms_lo r) + t)) = (Numerics.src (r / (65536 : ℕ)) (Numerics.terms_key ((Numerics.terms_lo r) + t)) (r % (65536 : ℕ)))))) := (hF.2.2.2.2.2.2.2.2.2.2.2.2.2.2.1)
theorem _root_.Facts.msrc (hF : Facts) : (∀ r : ℕ, r < ((512 : ℕ) * (Numerics.NZ)) → (∀ t : ℕ, t < (Numerics.mems_len r) → ((Numerics.MSRC ((Numerics.mems_lo r) + t)) = (Numerics.src (r / (512 : ℕ)) (r % (512 : ℕ)) (Numerics.mems_key ((Numerics.mems_lo r) + t)))))) := (hF.2.2.2.2.2.2.2.2.2.2.2.2.2.2.2.1)
theorem _root_.Numerics.lop_eq : Numerics.lop = fun (m : ℕ) (y : ℕ) (a : ℕ) (s : ℕ) (t : ℕ) => ((Numerics.OP m (Numerics.kind (Numerics.MZ m) y) a s t)) := id (Eq.refl Numerics.lop)
theorem _root_.Facts.opnorm (hF : Facts) : (∀ m : ℕ, m < (Numerics.NM) → (∀ e : ℕ, e < (2 : ℕ) → (∀ a : ℕ, a < (9 : ℕ) → (∀ s : ℕ, s < (Numerics.SD (Numerics.MZ m) e) → ((∑ t ∈ Finset.range (Numerics.SD (Numerics.MZ m) e), (|(Numerics.OP m e a s t)|)) < (2 : ℝ)))))) := (hF.2.2.2.2.2.2.2.2.2.2.2.2.2.2.2.2.1)
theorem _root_.Numerics.coP_eq : Numerics.coP = fun (m : ℕ) (z : ℕ) (a : ℕ) (c : ℕ) => ((if (a < (2 : ℕ)) then (if ((a = (0 : ℕ)) ∧ ((Numerics.CS z c) = (Numerics.CT z c))) then ((if ((Numerics.CY z c) = (0 : ℕ)) then (0.5 : ℝ) else (0 : ℝ)) + (if ((Numerics.CY z c) = ((Numerics.NY z) - (1 : ℕ))) then (0.5 : ℝ) else (0 : ℝ))) else (0 : ℝ)) else (if ((Numerics.CY z c) = ((a - (2 : ℕ)) / (9 : ℕ))) then (Numerics.lop m (Numerics.CY z c) ((a - (2 : ℕ)) % (9 : ℕ)) (Numerics.CS z c) (Numerics.CT z c)) else (0 : ℝ)))) := id (Eq.refl Numerics.coP)
theorem _root_.Numerics.coB_eq : Numerics.coB = fun (m : ℕ) (c : ℕ) (a : ℕ) => (((Numerics.sgn a) * (Numerics.coP m (Numerics.MZ m) (Numerics.bar a) c))) := id (Eq.refl Numerics.coB)
theorem _root_.Numerics.coX_eq : Numerics.coX = fun (m : ℕ) (a : ℕ) (f : ℕ) => ((if (f < (Numerics.NC (Numerics.MZ m))) then (Numerics.coP m (Numerics.MZ m) a f) else (if (a = (1 : ℕ)) then (Numerics.coP m (Numerics.MZ m) (0 : ℕ) (f - (Numerics.NC (Numerics.MZ m)))) else (0 : ℝ)))) := id (Eq.refl Numerics.coX)
theorem _root_.Numerics.coQ_eq : Numerics.coQ = fun (m : ℕ) (f : ℕ) (c : ℕ) => ((if ((Numerics.CY (Numerics.MZ m) c) = ((f / (9 : ℕ)) / (9 : ℕ))) then (∑ s ∈ Finset.range (Numerics.LD (Numerics.MZ m) ((f / (9 : ℕ)) / (9 : ℕ))), ((Numerics.lop m ((f / (9 : ℕ)) / (9 : ℕ)) ((f / (9 : ℕ)) % (9 : ℕ)) s (Numerics.CS (Numerics.MZ m) c)) * (Numerics.lop m ((f / (9 : ℕ)) / (9 : ℕ)) (f % (9 : ℕ)) s (Numerics.CT (Numerics.MZ m) c)))) else (0 : ℝ))) := id (Eq.refl Numerics.coQ)
theorem _root_.Numerics.coF_eq : Numerics.coF = fun (n : ℕ) => ((if ((n % (3 : ℕ)) = (0 : ℕ)) then (Numerics.NC (Numerics.MZ (n / (3 : ℕ)))) else (if ((n % (3 : ℕ)) = (1 : ℕ)) then (Numerics.NA (Numerics.MZ (n / (3 : ℕ)))) else (((Numerics.NY (Numerics.MZ (n / (3 : ℕ)))) * (9 : ℕ)) * (9 : ℕ))))) := id (Eq.refl Numerics.coF)
theorem _root_.Numerics.coK_eq : Numerics.coK = fun (n : ℕ) => ((if ((n % (3 : ℕ)) = (0 : ℕ)) then (Numerics.NA (Numerics.MZ (n / (3 : ℕ)))) else (if ((n % (3 : ℕ)) = (1 : ℕ)) then (Numerics.NG (Numerics.MZ (n / (3 : ℕ)))) else (Numerics.NC (Numerics.MZ (n / (3 : ℕ))))))) := id (Eq.refl Numerics.coK)
theorem _root_.Numerics.CO_eq : Numerics.CO = fun (n : ℕ) (f : ℕ) (k : ℕ) => ((if ((n % (3 : ℕ)) = (0 : ℕ)) then (Numerics.coB (n / (3 : ℕ)) f k) else (if ((n % (3 : ℕ)) = (1 : ℕ)) then (Numerics.coX (n / (3 : ℕ)) f k) else (Numerics.coQ (n / (3 : ℕ)) f k)))) := id (Eq.refl Numerics.CO)
theorem _root_.Numerics.coefs_K__eq : Numerics.coefs_K_ = (fun r => (if ((r % (512 : ℕ)) < (Numerics.coF (r / (512 : ℕ)))) then (Numerics.coK (r / (512 : ℕ))) else (0 : ℕ))) := id (Eq.refl Numerics.coefs_K_)
theorem _root_.Numerics.coefs_w__eq : Numerics.coefs_w_ = (fun r k => (if ((Numerics.CO (r / (512 : ℕ)) (r % (512 : ℕ)) k) = (0 : ℝ)) then (0 : ℕ) else (1 : ℕ))) := id (Eq.refl Numerics.coefs_w_)
noncomputable def _root_.Facts.coefs (hF : Facts) : Index ((1536 : ℕ) * (Numerics.NM)) (155 : ℕ) Numerics.coefs_K_ Numerics.coefs_w_ := ⟨⟨⟨Numerics.coefs_f_c_ptr, Numerics.coefs_f_c_row, Numerics.coefs_f_c_T⟩, Numerics.coefs_f_good, Eq.refl Numerics.coefs_f_good, (hF.2.2.2.2.2.2.2.2.2.2.2.2.2.2.2.2.2.1)⟩, Numerics.coefs_lo, Eq.refl Numerics.coefs_lo, Numerics.coefs_len, Eq.refl Numerics.coefs_len, Numerics.coefs_key, Eq.refl Numerics.coefs_key, (hF.2.2.2.2.2.2.2.2.2.2.2.2.2.2.2.2.2.2.1)⟩
theorem _root_.Numerics.COE_eq : Numerics.COE = fun (r : ℕ) => ((∑ t ∈ Finset.range (Numerics.coefs_len r), (Numerics.ulp + ((32 : ℝ) * (|((Numerics.vl (Numerics.COX ((Numerics.coefs_lo r) + t))) - (Numerics.CO (r / (512 : ℕ)) (r % (512 : ℕ)) (Numerics.coefs_key ((Numerics.coefs_lo r) + t))))|))))) := id (Eq.refl Numerics.COE)
structure Mix (n : ℕ) (sh : ℕ → ℕ) (shX : ℕ → ℕ) (x : ℕ → ℕ → ℕ → ℕ) : Type where
  e : ℝ
  ok : (∀ f : ℕ, f < (Numerics.coF n) → (((Numerics.COE (((512 : ℕ) * n) + f)) < e) ∧ (∀ t : ℕ, t < (Numerics.coefs_len (((512 : ℕ) * n) + f)) → (((shX (Numerics.coefs_key ((Numerics.coefs_lo (((512 : ℕ) * n) + f)) + t))) % (16 : ℕ)) = ((sh f) % (16 : ℕ))))))
  out : ℕ → ℕ → ℕ → ℕ
  out_eq : out = fun (f : ℕ) (i : ℕ) (j : ℕ) => (let p : ℕ := (Numerics.coefs_lo (((512 : ℕ) * n) + f)); let c : ℕ := (Numerics.coefs_len (((512 : ℕ) * n) + f)); let B : ℕ := ((4611686018427387904 : ℕ) / (c + (1 : ℕ))); (((∑ t ∈ Finset.range c, (Numerics.mac (Numerics.COX (p + t)) (x (Numerics.coefs_key (p + t)) i j) B)) + (576460752303423488 : ℕ)) - (c * B)))
theorem _root_.Numerics.LIVE_eq : Numerics.LIVE = fun (m : ℕ) (a : ℕ) => ((min (1 : ℕ) (Numerics.coefs_len (((512 : ℕ) * (((3 : ℕ) * m) + (1 : ℕ))) + a)))) := id (Eq.refl Numerics.LIVE)
theorem _root_.Numerics.narrow_eq : Numerics.narrow = fun (x : ℕ) => ((((32212254720 : ℕ) + (min x (4294967296 : ℕ))) * (16777216 : ℕ))) := id (Eq.refl Numerics.narrow)
structure Stage (m : ℕ) (g : ℕ) (B : ℕ → ℕ → ℕ → ℕ) : Type where
  z : ℕ
  z_eq : z = (Numerics.MZ m)
  D : ℕ
  D_eq : D = (Numerics.DC z)
  cq : ℕ → ℕ
  cq_eq : cq = fun (s : ℕ) => ((Numerics.CQ z s))
  csh : ℕ → ℕ
  csh_eq : csh = fun (c : ℕ) => ((Numerics.CSH z c))
  A : Fam D (g + (1 : ℕ)) g (15 : ℕ) cq (fun s i b => (if ((Numerics.ACT z s) = (0 : ℕ)) then (576460752303423488 : ℕ) else (Numerics.narrow (Numerics.tensor g (g + (1 : ℕ)) g z s i b))))
  S : Sparse D (g + (1 : ℕ)) g (15 : ℕ) cq A.get
  mb : Mix ((3 : ℕ) * m) csh Numerics.ASH B
  MB : Fam (Numerics.NC z) g g (1 : ℕ) csh mb.out
  dm : Dns (Numerics.NC z) g g (1 : ℕ) csh MB.get
  h0 : Prodt D cq (fun s => (Numerics.terms_lo (((65536 : ℕ) * z) + s))) (fun s => (Numerics.terms_len (((65536 : ℕ) * z) + s))) (fun s => (0 : ℕ)) Numerics.terms_key Numerics.TSRC (Numerics.NC z) g csh dm.T D (g + (1 : ℕ)) (15 : ℕ) cq S.L.c.ptr S.L.c.T S.tot g (0 : ℕ) (15 : ℕ) dm.my.fb S.my.fb
  H0 : Fam D g (g + (1 : ℕ)) (15 : ℕ) cq h0.out
  hlo : ℕ → ℕ
  ht : ℕ → ℕ
  hv : ℕ → ℕ
  hn : ℕ → ℕ
  hn_eq : hn = fun (s : ℕ) => ((Numerics.rows_len ((Numerics.RB z) + s)))
  e0 : ℝ
  hrow : (∀ s : ℕ, s < D → (((((Nat.cast (Numerics.terms_len (((65536 : ℕ) * z) + s)) : ℝ) * (Numerics.edot g (0 : ℕ))) + ((Nat.cast ((hn s) * (3 : ℕ)) : ℝ) * Numerics.ulp)) < e0) ∧ (∀ t : ℕ, t < (hn s) → (((ht ((hlo s) + t)) = (Numerics.tgt z s (Numerics.rows_key ((Numerics.rows_lo ((Numerics.RB z) + s)) + t)))) ∧ (((ht ((hlo s) + t)) < D) ∧ (((cq (ht ((hlo s) + t))) = (cq s)) ∧ ((|((Numerics.vl (hv ((hlo s) + t))) - (Numerics.slotJ m z s (Numerics.rows_key ((Numerics.rows_lo ((Numerics.RB z) + s)) + t))))|) < Numerics.ulp)))))))
  ha : ℕ → ℕ → ℕ → ℕ
  ha_eq : ha = fun (s : ℕ) (i : ℕ) (b : ℕ) => (let p : ℕ := (hlo s); let c : ℕ := (hn s); let k : ℕ := (Numerics.KK g b); let w : ℕ := ((4611686018427387904 : ℕ) / (c + (1 : ℕ))); (((∑ t ∈ Finset.range c, (Numerics.mac (hv (p + t)) (A.T (ht (p + t)) i k) w)) + (H0.get s b i)) - (c * w)))
  HA : Fam D (g + (1 : ℕ)) g (15 : ℕ) cq ha
  cq2 : ℕ → ℕ
  cq2_eq : cq2 = fun (s : ℕ) => ((cq (if (s < D) then s else (s - D))))
  da : Dns ((2 : ℕ) * D) (g + (1 : ℕ)) g (15 : ℕ) cq2 (fun s i b => (if (s < D) then (A.get s i b) else (HA.get (s - D) i b)))
  cls : ℕ → ℕ
  cls_eq : cls = fun (f : ℕ) => ((if (f < (Numerics.NC z)) then f else (f - (Numerics.NC z))))
  g0 : Prodt (Numerics.NG z) csh (fun f => (Numerics.mems_lo (((512 : ℕ) * z) + (cls f)))) (fun f => (Numerics.mems_len (((512 : ℕ) * z) + (cls f)))) (fun f => (if (f < (Numerics.NC z)) then (0 : ℕ) else D)) Numerics.mems_key Numerics.MSRC ((2 : ℕ) * D) (g + (1 : ℕ)) cq2 da.T D (g + (1 : ℕ)) (15 : ℕ) cq S.L.c.ptr S.L.c.T S.tot g (0 : ℕ) (1 : ℕ) da.my.fb S.my.fb
  GG : Fam (Numerics.NG z) (g + (1 : ℕ)) (g + (1 : ℕ)) (1 : ℕ) csh (fun f i j => (if ((Numerics.RANK (g + (1 : ℕ)) i) ≤ (Numerics.RANK (g + (1 : ℕ)) j)) then (g0.out f i j) else (576460752303423488 : ℕ)))
  mx : Mix (((3 : ℕ) * m) + (1 : ℕ)) Numerics.ASH csh GG.get
  X0 : Fam (Numerics.NA z) (g + (1 : ℕ)) (g + (1 : ℕ)) (1 : ℕ) Numerics.ASH (fun a i j => (if ((Numerics.RANK (g + (1 : ℕ)) i) ≤ (Numerics.RANK (g + (1 : ℕ)) j)) then (mx.out a i j) else (576460752303423488 : ℕ)))
  X : ℕ → ℕ → ℕ → ℕ
  X_eq : X = fun (a : ℕ) (i : ℕ) (j : ℕ) => ((if ((Numerics.RANK (g + (1 : ℕ)) i) ≤ (Numerics.RANK (g + (1 : ℕ)) j)) then (X0.get a i j) else (X0.get (Numerics.tra a) j i)))
  e1 : ℝ
  base : (∀ a : ℕ, a < (Numerics.NA z) → ((mx.e + (∑ f ∈ Finset.range (Numerics.NG z), ((|(Numerics.coX m a f)|) * ((Nat.cast (Numerics.mems_len (((512 : ℕ) * z) + (cls f))) : ℝ) * (Numerics.edot g (0 : ℕ)))))) < e1))
  lam : ℕ → ℕ
  al : ℝ
  be2 : ℝ
  lmax : ℝ
  lamok : (∀ j : ℕ, j < (Numerics.NN (g + (1 : ℕ))) → ((((Nat.cast ((lam j) * (16 : ℕ)) : ℝ) * Numerics.ulp) < lmax) ∧ (((∑ f ∈ Finset.range (Numerics.NG z), ((|(Numerics.coX m (1 : ℕ) f)|) * (Nat.cast (g0.off f j) : ℝ))) < (Nat.cast (lam j) : ℝ)) ∧ (∀ s : ℕ, s < D → ((h0.off s j) ≤ ((Numerics.NY z) * (lam j)))))))
  albe : (((0 : ℝ) < al) ∧ (((0 : ℝ) < be2) ∧ ((e1 < (al * al)) ∧ ((e0 < (al * be2)) ∧ ((mb.e * (Nat.cast (Numerics.NY z) : ℝ)) < (be2 * be2))))))
  e : ℕ → ℕ → ℝ
  e_eq : e = fun (u : ℕ) (i : ℕ) => ((al + ((Nat.cast u : ℝ) * (be2 * ((Nat.cast ((lam i) * (16 : ℕ)) : ℝ) * Numerics.ulp)))))
  eb : ℕ → ℝ
  eb_eq : eb = fun (u : ℕ) => ((al + ((Nat.cast u : ℝ) * (be2 * lmax))))
  eha : ℝ
  eha_eq : eha = (e0 + ((mb.e * (Nat.cast (Numerics.NY z) : ℝ)) * lmax))
structure Poly (g : ℕ) (x : ℕ → ℕ → ℕ → ℕ) (row : ℕ) (c0 : ℕ) : Type where
  get : ℕ → ℕ → ℕ
theorem _root_.Numerics.ish_eq : Numerics.ish = fun (a : ℕ) => ((if (a = (1 : ℕ)) then (1 : ℕ) else (0 : ℕ))) := id (Eq.refl Numerics.ish)
theorem _root_.Numerics.eye_eq : Numerics.eye = fun (i : ℕ) (j : ℕ) => ((if (i = j) then (594475150812905472 : ℕ) else (576460752303423488 : ℕ))) := id (Eq.refl Numerics.eye)
structure Right (m : ℕ) (g : ℕ) (X : ℕ → ℕ → ℕ → ℕ) (eb : ℕ → ℝ) : Type where
  pl : Poly g X g (594475150812905472 : ℕ)
  N : Fam (1 : ℕ) g g (1 : ℕ) (fun f => (0 : ℕ)) (fun f i j => (((pl.get (max i j) (min i j)) / (16 : ℕ)) * (16 : ℕ)))
  S : Sparse (1 : ℕ) g g (1 : ℕ) (fun f => (0 : ℕ)) N.get
  nl : RowSum (1 : ℕ) (fun f => (0 : ℕ)) g g N.get
  Z : Times (Numerics.NA (Numerics.MZ m)) Numerics.ASH (fun a => (Numerics.LIVE m a)) g g X g S.L.c.ptr S.L.c.T S.tot (1 : ℕ) S.my.fb
  e : ℕ → ℝ
  e_eq : e = fun (u : ℕ) => (((nl.l * ((eb u) ^ (2 : ℕ))) + (Numerics.edot g (1 : ℕ))))
structure Ortho (m : ℕ) (g : ℕ) (X : ℕ → ℕ → ℕ → ℕ) (eb : ℕ → ℝ) : Type where
  rt : Right m g X eb
  Z : Times (Numerics.NA (Numerics.MZ m)) Numerics.ASH (fun a => (Numerics.LIVE m a)) g g (fun a i k => (rt.Z.res.get (Numerics.tra a) k i)) g rt.S.L.c.ptr rt.S.L.c.T rt.S.tot (1 : ℕ) rt.S.my.fb
  B : ℕ → ℕ → ℕ → ℕ
  B_eq : B = fun (a : ℕ) (i : ℕ) (j : ℕ) => ((if (a = (0 : ℕ)) then (Numerics.eye i j) else (if ((a < (Numerics.tra a)) ∨ ((a = (Numerics.tra a)) ∧ (if (((Numerics.MI g i) = j) ∧ ((Numerics.MI g j) = i)) then ((Z.res.get a i j) ≤ (Z.res.get a j i)) else (i ≤ j)))) then (Z.res.get a i j) else (Z.res.get (Numerics.tra a) j i))))
  dl : ℝ
  one : (∀ i : ℕ, i < (Numerics.NN g) → (∀ j : ℕ, j < (Numerics.NN g) → ((|((Numerics.vl (Z.res.get (0 : ℕ) i j)) - (Numerics.vl (Numerics.eye i j)))|) < dl)))
  hl : RowSum (1 : ℕ) (fun f => (0 : ℕ)) g g (fun f i j => (B (1 : ℕ) i j))
  e : ℕ → ℝ
  e_eq : e = fun (u : ℕ) => (((rt.nl.l * (rt.e u)) + (Numerics.edot g (1 : ℕ))))
  de : ℝ
  de_eq : de = ((Nat.cast (Numerics.NN g) : ℝ) * (dl + (e (0 : ℕ))))
  eP : ℝ
  eP_eq : eP = ((((4 : ℝ) * de) * (2 : ℝ)) + ((2 : ℝ) * ((Nat.cast (Numerics.NN g) : ℝ) * (e (0 : ℕ)))))
  small : (((0 : ℕ) < (Numerics.NN g)) ∧ ((de < (0.1 : ℝ)) ∧ (eP < (1 : ℝ))))
  loss : ℝ
  loss_eq : loss = (((((4 : ℝ) * de) * hl.l) + ((2 : ℝ) * ((Nat.cast (Numerics.NN g) : ℝ) * (e (1 : ℕ))))) + ((Nat.cast ((Numerics.NY (Numerics.MZ m)) * (8 : ℕ)) : ℝ) * (eP * (3 : ℝ))))
structure Dot (F : ℕ) (gl : ℕ) (gr : ℕ) (x : ℕ → ℕ → ℕ → ℝ) (y : ℕ → ℕ → ℕ → ℝ) (ex : ℕ → ℕ → ℕ → ℝ) (ey : ℕ → ℕ → ℕ → ℝ) (mx : ℕ → ℝ) (my : ℕ → ℝ) : Type where
  num : ℕ → ℕ → ℝ
  num_eq : num = fun (a : ℕ) (b : ℕ) => (let ent (i : ℕ) (j : ℕ) : ℝ := ((if (j < (Numerics.NN gr)) then ((x a i j) * (y b i j)) else (0 : ℝ))); (∑ i ∈ Finset.range (Numerics.NN gl), (∑ k ∈ Finset.range (Numerics.WW gr), (ent i (Numerics.colm gl gr (1 : ℕ) (Numerics.ASH a) i k)))))
  err : ℕ → ℕ → ℝ
  err_eq : err = fun (a : ℕ) (b : ℕ) => (let ent (i : ℕ) (j : ℕ) : ℝ := ((if (j < (Numerics.NN gr)) then (((ex a i j) * (|(y b i j)|)) + ((ey b i j) * (|(x a i j)|))) else (0 : ℝ))); ((∑ i ∈ Finset.range (Numerics.NN gl), (∑ k ∈ Finset.range (Numerics.WW gr), (ent i (Numerics.colm gl gr (1 : ℕ) (Numerics.ASH a) i k)))) + ((Nat.cast (Numerics.NN gl) : ℝ) * ((Nat.cast (Numerics.NN gr) : ℝ) * ((mx a) * (my b))))))
  ok : ((0.999 : ℝ) < ((num (0 : ℕ) (0 : ℕ)) - (err (0 : ℕ) (0 : ℕ))))
  mean : ℝ
  mean_eq : mean = ((|(∑ a ∈ Finset.range F, ((Numerics.sgn a) * (num a (Numerics.bar a))))|) + (∑ a ∈ Finset.range F, (err a (Numerics.bar a))))
structure Pair (m : ℕ) (tn : ℕ) (gl : ℕ) (gr : ℕ) (X : ℕ → ℕ → ℕ → ℕ) (e : ℕ → ℕ → ℝ) (eb : ℕ → ℝ) (B : ℕ → ℕ → ℕ → ℕ) : Type where
  C : Fam (1 : ℕ) gl gr (1 : ℕ) (fun f => (0 : ℕ)) (fun f i j => (Numerics.narrow (Numerics.tensor tn gl gr (Numerics.MZ m) (0 : ℕ) i j)))
  S1 : Sparse (1 : ℕ) gr gl (1 : ℕ) (fun f => (0 : ℕ)) (fun f j i => (C.get f i j))
  S2 : Sparse (1 : ℕ) gl gr (1 : ℕ) (fun f => (0 : ℕ)) C.get
  LC : Times (Numerics.NA (Numerics.MZ m)) Numerics.ASH (fun a => (Numerics.LIVE m a)) gl gl X gr S1.L.c.ptr S1.L.c.T S1.tot (0 : ℕ) S1.my.fb
  RC : Times (Numerics.NA (Numerics.MZ m)) Numerics.ASH (fun a => (Numerics.LIVE m a)) gr gr B gl S2.L.c.ptr S2.L.c.T S2.tot (0 : ℕ) S2.my.fb
  w : ℕ → ℕ → ℝ
  w_eq : w = fun (u : ℕ) (j : ℕ) => ((∑ k ∈ Finset.range (Numerics.NN gl), ((e u k) * (|(Numerics.vl (C.get (0 : ℕ) k j))|))))
  wb : ℝ
  wok : (∀ u : ℕ, u < (2 : ℕ) → (∀ j : ℕ, j < (Numerics.NN gr) → ((w u j) < wb)))
  el : ℝ
  el_eq : el = (Numerics.edot gl (0 : ℕ))
  er : ℝ
  er_eq : er = (Numerics.edot gr (0 : ℕ))
  d : Dot (Numerics.NA (Numerics.MZ m)) gl gr (fun a i j => (Numerics.vl (LC.res.get a i j))) (fun a i j => (Numerics.vl (RC.res.get (Numerics.tra a) j i))) (fun a i j => (((e (Numerics.ish a) i) * (w (Numerics.ish a) j)) + el)) (fun a i j => er) (fun a => (((eb (Numerics.ish a)) * wb) + el)) (fun a => er)
structure Twin (m : ℕ) (g : ℕ) (B : ℕ → ℕ → ℕ → ℕ) : Type where
  F : ℕ
  F_eq : F = (Numerics.NA (Numerics.MZ m))
  pr : Pair m (g + (3 : ℕ)) g g B (fun u i => (0 : ℝ)) (fun u => (0 : ℝ)) B
  S : Sparse F g g (1 : ℕ) Numerics.ASH (fun a i k => (((pr.LC.res.get a i k) / (16 : ℕ)) * (16 : ℕ)))
  w : Prodt (2 : ℕ) (fun f => (0 : ℕ)) (fun f => ((2 : ℕ) * f)) (fun f => (if (f = (0 : ℕ)) then (2 : ℕ) else (F - (2 : ℕ)))) (fun f => (0 : ℕ)) Numerics.bar (fun a => a) F g Numerics.ASH pr.RC.d.T F g (1 : ℕ) Numerics.ASH S.L.c.ptr S.L.c.T S.tot g (1 : ℕ) (1 : ℕ) pr.RC.d.my.fb S.my.fb
  d : Dst (1 : ℕ) g g (1 : ℕ) (fun f => (0 : ℕ)) (131072 : ℕ) (fun f j i => (w.out (0 : ℕ) j i)) (fun f j i => (w.out (1 : ℕ) j i))
  bl : RowSum F Numerics.ASH g g B
  res : ℝ
  res_eq : res = (d.l + ((Nat.cast (Numerics.NN g) : ℝ) * ((Nat.cast F : ℝ) * ((bl.l * (pr.el + ((16 : ℝ) * Numerics.ulp))) + (Numerics.edot g (1 : ℕ))))))
structure Top (z : ℕ) (g : ℕ) (X : ℕ → ℕ → ℕ → ℕ) (e : ℝ) : Type where
  pl : Poly g X (g + (1 : ℕ)) (Numerics.POLY (g + (2 : ℕ)) (0 : ℕ))
  t : ℝ
  Q : Fam (1 : ℕ) g g (1 : ℕ) (fun f => (0 : ℕ)) (fun f i j => (((pl.get (max i j) (min i j)) / (16 : ℕ)) * (16 : ℕ)))
  S : Sparse (1 : ℕ) g g (1 : ℕ) (fun f => (0 : ℕ)) Q.get
  Z : Times (1 : ℕ) (fun f => (0 : ℕ)) (fun f => (1 : ℕ)) g g Q.get g S.L.c.ptr S.L.c.T S.tot (1 : ℕ) S.my.fb
  e2 : ℝ
  e2_eq : e2 = (e + (t * (Numerics.edot g (1 : ℕ))))
  l : ℝ
  ok : (((0 : ℝ) < t) ∧ ((Real.sqrt (∑ i ∈ Finset.range (Numerics.NN g), (∑ j ∈ Finset.range (Numerics.NN g), (((|(((Numerics.vl (X (0 : ℕ) i j)) + (t * (Numerics.vl (Z.res.get (0 : ℕ) i j)))) - (if (i = j) then ((1 : ℝ) + t) else (0 : ℝ)))|) + e2) ^ (2 : ℕ))))) < l))
structure Final (m : ℕ) (g : ℕ) (A : ℕ → ℕ → ℕ → ℕ) (HA : ℕ → ℕ → ℕ → ℕ) (GG : ℕ → ℕ → ℕ → ℕ) (X : ℕ → ℕ → ℕ → ℕ) (e : ℕ → ℕ → ℝ) (eb : ℕ → ℝ) (eha : ℝ) : Type where
  z : ℕ
  z_eq : z = (Numerics.MZ m)
  D : ℕ
  D_eq : D = (Numerics.DC z)
  n : ℕ
  n_eq : n = (Numerics.NN (g + (1 : ℕ)))
  cq : ℕ → ℕ
  cq_eq : cq = fun (s : ℕ) => ((Numerics.CQ z s))
  csh : ℕ → ℕ
  csh_eq : csh = fun (c : ℕ) => ((Numerics.CSH z c))
  cf : ℕ → ℕ
  cf_eq : cf = fun (i : ℕ) => ((Numerics.CD (g / (16 : ℕ)) i))
  cv : ℕ → ℝ
  cv_eq : cv = fun (i : ℕ) => ((Numerics.vl (cf i)))
  cok : (((0 : ℕ) < n) ∧ (∀ i : ℕ, i < n → (((cf i) < (1152921504606846976 : ℕ)) ∧ ((0.000000000001 : ℝ) < (|(cv i)|)))))
  c1 : ℝ
  c1_eq : c1 = (∑ i ∈ Finset.range n, (|(cv i)|))
  c2 : ℝ
  c2_eq : c2 = (Real.sqrt (∑ i ∈ Finset.range n, ((cv i) ^ (2 : ℕ))))
  w : ℕ → ℕ → ℝ
  w_eq : w = fun (u : ℕ) (j : ℕ) => (((e u j) * (|(cv j)|)))
  d : Dot (Numerics.NA z) (g + (1 : ℕ)) (g + (1 : ℕ)) (fun a i j => ((Numerics.vl (X a i j)) * (cv j))) (fun a i j => ((Numerics.vl (X a i j)) * (cv i))) (fun a i j => ((e (Numerics.ish a) i) * (w (Numerics.ish a) j))) (fun a i j => ((e (Numerics.ish a) j) * (w (Numerics.ish a) i))) (fun a => (((eb (Numerics.ish a)) ^ (2 : ℕ)) * c1)) (fun a => (((eb (Numerics.ish a)) ^ (2 : ℕ)) * c1))
  rt : Right m (g + (1 : ℕ)) X eb
  dl : ℝ
  one : (∀ i : ℕ, i < n → (∀ j : ℕ, j < n → ((|((Numerics.vl (rt.Z.res.get (0 : ℕ) i j)) - (Numerics.vl (Numerics.eye i j)))|) < dl)))
  dK : ℝ
  dK_eq : dK = (dl + (rt.e (0 : ℕ)))
  small : (((Nat.cast n : ℝ) * dK) < (0.001 : ℝ))
  YP : Fam (Numerics.NA z) (g + (1 : ℕ)) (g + (1 : ℕ)) (1 : ℕ) Numerics.ASH (fun a j i => (Numerics.mac (rt.Z.res.get (Numerics.tra a) i j) (cf i) (576460752303423488 : ℕ)))
  my : Mix ((3 : ℕ) * m) csh Numerics.ASH YP.get
  MY : Fam (Numerics.NC z) (g + (1 : ℕ)) (g + (1 : ℕ)) (1 : ℕ) csh my.out
  dy : Dns (Numerics.NC z) (g + (1 : ℕ)) (g + (1 : ℕ)) (1 : ℕ) csh MY.get
  S : Sparse D g (g + (1 : ℕ)) (15 : ℕ) cq (fun s b i => (A s i b))
  y0 : Prodt D cq (fun s => (Numerics.terms_lo (((65536 : ℕ) * z) + s))) (fun s => (Numerics.terms_len (((65536 : ℕ) * z) + s))) (fun s => (0 : ℕ)) Numerics.terms_key Numerics.TSRC (Numerics.NC z) (g + (1 : ℕ)) csh dy.T D g (15 : ℕ) cq S.L.c.ptr S.L.c.T S.tot (g + (1 : ℕ)) (0 : ℕ) (15 : ℕ) dy.my.fb S.my.fb
  hc : ℕ → ℕ → ℕ → ℕ
  hc_eq : hc = fun (s : ℕ) (j : ℕ) (b : ℕ) => ((Numerics.mac (HA s j b) ((1152921504606846976 : ℕ) - (cf j)) (576460752303423488 : ℕ)))
  dY : Dst D (g + (1 : ℕ)) g (15 : ℕ) cq (131072 : ℕ) y0.out hc
  dH : Dst D (g + (1 : ℕ)) g (15 : ℕ) cq (33554432 : ℕ) hc (fun s j b => (576460752303423488 : ℕ))
  dG : Top z (g + (1 : ℕ)) X ((eb (0 : ℕ)) ^ (2 : ℕ))
  ey : ℝ
  yok : (∀ s : ℕ, s < D → (∀ b : ℕ, b < (Numerics.NN g) → ((((Nat.cast (Numerics.terms_len (((65536 : ℕ) * z) + s)) : ℝ) * (Numerics.edot (g + (1 : ℕ)) (0 : ℕ))) + (my.e * ((Nat.cast ((y0.off s b) * (16 : ℕ)) : ℝ) * Numerics.ulp))) < ey)))
  an : ℝ
  an_eq : an = (Real.sqrt (((1 : ℝ) + dG.t) + dG.l))
  eF : ℝ
  eF_eq : eF = ((Real.sqrt (Nat.cast ((Numerics.NN g) * D) : ℝ)) * ((eha * c2) + (Numerics.ulp * (Real.sqrt (Nat.cast n : ℝ)))))
  eP : ℕ → ℝ
  eP_eq : eP = fun (u : ℕ) => (((Real.sqrt (Nat.cast n : ℝ)) * (((rt.e u) * c2) + (Numerics.ulp * (Real.sqrt (Nat.cast n : ℝ))))))
  yn : ℝ
  yn_eq : yn = ((an * ((((dY.l + ((Real.sqrt (Nat.cast ((Numerics.NN g) * D) : ℝ)) * (ey * (Real.sqrt (Nat.cast n : ℝ))))) + eF) + (an * ((eP (1 : ℕ)) + ((Nat.cast ((Numerics.NY z) * (9 : ℕ)) : ℝ) * ((2 : ℝ) * (eP (0 : ℕ))))))) + ((dH.l + eF) * ((Nat.cast n : ℝ) * dK)))) / (0.999 : ℝ))
  xl : RowSum (Numerics.NA z) Numerics.ASH (g + (1 : ℕ)) (g + (1 : ℕ)) (fun a i j => (if (a = (1 : ℕ)) then (576460752303423488 : ℕ) else (X a i j)))
  zl : RowSum (Numerics.NA z) Numerics.ASH (g + (1 : ℕ)) (g + (1 : ℕ)) (fun a i j => (if (a = (1 : ℕ)) then (576460752303423488 : ℕ) else (rt.Z.res.get a i j)))
  SX : Sparse (Numerics.NA z) (g + (1 : ℕ)) (g + (1 : ℕ)) (1 : ℕ) Numerics.ASH (fun a j k => (if (a < (2 : ℕ)) then (576460752303423488 : ℕ) else (((Numerics.bump (X a j k)) / (16 : ℕ)) * (16 : ℕ))))
  dz : Dns (Numerics.NA z) (g + (1 : ℕ)) (g + (1 : ℕ)) (1 : ℕ) Numerics.ASH rt.Z.res.get
  qa : ℕ → ℕ
  qa_eq : qa = fun (f : ℕ) => ((Numerics.tra ((2 : ℕ) + (f / (9 : ℕ)))))
  qb : ℕ → ℕ
  qb_eq : qb = fun (f : ℕ) => ((Numerics.tra ((2 : ℕ) + ((((f / (9 : ℕ)) / (9 : ℕ)) * (9 : ℕ)) + (f % (9 : ℕ))))))
  qsh : ℕ → ℕ
  qsh_eq : qsh = fun (f : ℕ) => (((Numerics.ASH (qa f)) + ((15 : ℕ) * (Numerics.ASH (qb f)))))
  qq : Prodt (((Numerics.NY z) * (9 : ℕ)) * (9 : ℕ)) qsh (fun f => f) (fun f => (Numerics.LIVE m (qa f))) (fun f => (0 : ℕ)) qa qb (Numerics.NA z) (g + (1 : ℕ)) Numerics.ASH dz.T (Numerics.NA z) (g + (1 : ℕ)) (1 : ℕ) Numerics.ASH SX.L.c.ptr SX.L.c.T SX.tot (g + (1 : ℕ)) (1 : ℕ) (1 : ℕ) dz.my.fb SX.my.fb
  mq : Mix (((3 : ℕ) * m) + (2 : ℕ)) qsh csh GG
  e1 : ℝ
  base : (∀ f : ℕ, f < (((Numerics.NY z) * (9 : ℕ)) * (9 : ℕ)) → ((mq.e + (∑ c ∈ Finset.range (Numerics.NC z), ((|(Numerics.coQ m f c)|) * ((Nat.cast (Numerics.mems_len (((512 : ℕ) * z) + c)) : ℝ) * (Numerics.edot g (0 : ℕ)))))) < e1))
  qent : ℕ → ℕ → ℕ → ℝ
  qent_eq : qent = fun (f : ℕ) (i : ℕ) (j : ℕ) => ((if ((n ≤ j) ∨ ((Numerics.RANK (g + (1 : ℕ)) j) < (Numerics.RANK (g + (1 : ℕ)) i))) then (0 : ℝ) else ((|(cv j)|) * ((((Nat.cast (Numerics.gap (mq.out f i j) (qq.out f i j)) : ℝ)) ^ (2 : ℕ)) * (Nat.cast (if ((Numerics.RANK (g + (1 : ℕ)) i) < (Numerics.RANK (g + (1 : ℕ)) j)) then (2 : ℕ) else (1 : ℕ)) : ℝ)))))
  qs : ℕ → ℝ
  qs_eq : qs = fun (y : ℕ) => (((Real.sqrt (∑ f ∈ Finset.range (81 : ℕ), (if (((Numerics.LIVE m (qa ((y * (81 : ℕ)) + f))) * (Numerics.LIVE m (qb ((y * (81 : ℕ)) + f)))) = (0 : ℕ)) then (0 : ℝ) else (∑ i ∈ Finset.range n, ((|(cv i)|) * (∑ k ∈ Finset.range (Numerics.WW (g + (1 : ℕ))), (qent ((y * (81 : ℕ)) + f) i (Numerics.colm (g + (1 : ℕ)) (g + (1 : ℕ)) (1 : ℕ) (qsh ((y * (81 : ℕ)) + f)) i k)))))))) * Numerics.ulp))
  qok : (∀ y : ℕ, y < (Numerics.NY z) → ((qs y) < (1 : ℝ)))
  eQ : ℝ
  eQ_eq : eQ = (((e1 + (Numerics.edot (g + (1 : ℕ)) (1 : ℕ))) + (zl.l * (((eb (0 : ℕ)) ^ (2 : ℕ)) + ((16 : ℝ) * Numerics.ulp)))) + (((rt.e (0 : ℕ)) + (((zl.l + ((Nat.cast n : ℝ) * (rt.e (0 : ℕ)))) * (2 : ℝ)) * dK)) * (xl.l + ((Nat.cast n : ℝ) * ((eb (0 : ℕ)) ^ (2 : ℕ))))))
  qn : ℝ
  qn_eq : qn = (∑ y ∈ Finset.range (Numerics.NY z), ((qs y) + (((9 : ℝ) * c1) * eQ)))
  res : ℝ
  res_eq : res = (Real.sqrt (((2 : ℝ) * (yn ^ (2 : ℕ))) + (qn ^ (2 : ℕ))))
theorem _root_.Numerics.empty_eq : Numerics.empty = fun (a : ℕ) (i : ℕ) (j : ℕ) => ((if (a = (0 : ℕ)) then (Numerics.eye i j) else (576460752303423488 : ℕ))) := id (Eq.refl Numerics.empty)
structure Job (jb : ℕ) : Type where
  B0 : ℕ → ℕ → ℕ → ℕ
  B0_eq : B0 = fun (a : ℕ) (i : ℕ) (j : ℕ) => ((Numerics.empty a i j))
  s0 : Stage (Numerics.JM jb (1 : ℕ)) (((16 : ℕ) * jb) + (1 : ℕ)) B0
  o0 : Ortho (Numerics.JM jb (1 : ℕ)) ((((16 : ℕ) * jb) + (1 : ℕ)) + (1 : ℕ)) s0.X s0.eb
  B1 : ℕ → ℕ → ℕ → ℕ
  B1_eq : B1 = fun (a : ℕ) (i : ℕ) (j : ℕ) => ((if ((1 : ℕ) < (Numerics.J0 jb)) then (Numerics.empty a i j) else (o0.B a i j)))
  s1 : Stage (Numerics.JM jb (2 : ℕ)) (((16 : ℕ) * jb) + (2 : ℕ)) B1
  o1 : Ortho (Numerics.JM jb (2 : ℕ)) ((((16 : ℕ) * jb) + (2 : ℕ)) + (1 : ℕ)) s1.X s1.eb
  B2 : ℕ → ℕ → ℕ → ℕ
  B2_eq : B2 = fun (a : ℕ) (i : ℕ) (j : ℕ) => ((if ((2 : ℕ) < (Numerics.J0 jb)) then (Numerics.empty a i j) else (o1.B a i j)))
  s2 : Stage (Numerics.JM jb (3 : ℕ)) (((16 : ℕ) * jb) + (3 : ℕ)) B2
  o2 : Ortho (Numerics.JM jb (3 : ℕ)) ((((16 : ℕ) * jb) + (3 : ℕ)) + (1 : ℕ)) s2.X s2.eb
  B3 : ℕ → ℕ → ℕ → ℕ
  B3_eq : B3 = fun (a : ℕ) (i : ℕ) (j : ℕ) => ((if ((3 : ℕ) < (Numerics.J0 jb)) then (Numerics.empty a i j) else (o2.B a i j)))
  s3 : Stage (Numerics.JM jb (4 : ℕ)) (((16 : ℕ) * jb) + (4 : ℕ)) B3
  o3 : Ortho (Numerics.JM jb (4 : ℕ)) ((((16 : ℕ) * jb) + (4 : ℕ)) + (1 : ℕ)) s3.X s3.eb
  B4 : ℕ → ℕ → ℕ → ℕ
  B4_eq : B4 = fun (a : ℕ) (i : ℕ) (j : ℕ) => ((if ((4 : ℕ) < (Numerics.J0 jb)) then (Numerics.empty a i j) else (o3.B a i j)))
  first : ((0 : ℕ) < (Numerics.J0 jb))
  start : (((Numerics.J0 jb) < (6 : ℕ)) ∧ (((Numerics.NN (((16 : ℕ) * jb) + (Numerics.J0 jb))) = (1 : ℕ)) ∧ ((∀ i : ℕ, i < (6 : ℕ) → (((Numerics.JM jb i) < (Numerics.NM)) ∧ (((Numerics.NX (Numerics.MZ (Numerics.JM jb i))) = (1 : ℕ)) ∧ ((i ≤ (Numerics.J0 jb)) ∨ ((Numerics.JM jb i) = (Numerics.JM jb (5 : ℕ))))))) ∧ ((Numerics.NY (Numerics.MZ (Numerics.JM jb (Numerics.J0 jb)))) = (Numerics.NY (Numerics.MZ (Numerics.JM jb (5 : ℕ))))))))
  sf : Stage (Numerics.JM jb (5 : ℕ)) (((16 : ℕ) * jb) + (5 : ℕ)) B4
  tw : Twin (Numerics.JM jb (5 : ℕ)) (((16 : ℕ) * jb) + (5 : ℕ)) B4
  pr : Pair (Numerics.JM jb (5 : ℕ)) (((16 : ℕ) * jb) + (7 : ℕ)) ((((16 : ℕ) * jb) + (5 : ℕ)) + (1 : ℕ)) (((16 : ℕ) * jb) + (5 : ℕ)) sf.X sf.e sf.eb B4
  fn : Final (Numerics.JM jb (5 : ℕ)) (((16 : ℕ) * jb) + (5 : ℕ)) sf.A.get sf.HA.get sf.GG.get sf.X sf.e sf.eb sf.eha
  out : ((((((|o0.loss|) + (|o1.loss|)) + (|o2.loss|)) + (|o3.loss|)) < (Numerics.UB (jb + (1 : ℕ)) (0 : ℕ))) ∧ ((tw.pr.d.mean < (Numerics.UB (jb + (1 : ℕ)) (1 : ℕ))) ∧ ((tw.res < (Numerics.UB (jb + (1 : ℕ)) (2 : ℕ))) ∧ ((pr.d.mean < (Numerics.UB (jb + (1 : ℕ)) (3 : ℕ))) ∧ ((fn.d.mean < (Numerics.UB (jb + (1 : ℕ)) (4 : ℕ))) ∧ (fn.res < (Numerics.UB (jb + (1 : ℕ)) (5 : ℕ))))))))
theorem job_spec (jb : ℕ) : Numerics.job jb = 0 → Nonempty (Job jb) := by
  peel_lets 29
  intro hh
  as_aux_lemma =>
  have hh272 := peel bad272_eq hh
  have hh271 := peel bad271_eq hh272.1
  have hh270 := peel bad270_eq hh271.1
  have hh269 := peel bad269_eq hh270.1
  have hh268 := peel bad268_eq hh269.1
  have hh267 := peel bad267_eq hh268.1
  have hh266 := peel bad266_eq hh267.1
  … (264 more lines like those above)
  have hh1 := peel bad1_eq hh2.1
  exact ⟨⟨j_B0, j_B0_eq, ⟨j_s0_z, j_s0_z_eq, j_s0_D, j_s0_D_eq, j_s0_cq, j_s0_cq_eq, j_s0_csh, j_s0_csh_eq, ⟨j_s0_A_T, j_s0_A_T_eq, j_s0_A_bad, j_s0_A_bad_eq, (zall hh1.2 fun _ h => (zif h)), j_s0_A_get, j_s0_A_get_eq⟩, ⟨j_s0_S_n, j_s0_S_n_eq, ⟨j_s0_S_my_fb, j_s0_S_my_bad, j_s0_S_my_bad_eq, (zand hh2.2 (fun h => (zif h)) fun h => (zand h (fun h => (zall h fun _ h => (zif h))) fun h => (zall h fun _ h => (zif h))))⟩, j_s0_S_w, j_s0_S_w_eq, ⟨⟨j_s0_S_L_c_ptr, j_s0_S_L_c_row, j_s0_S_L_c_T⟩, j_s0_S_L_good, j_s0_S_L_good_eq, (zall hh3.2 fun _ h => (zand h (fun h => (zall h fun _ h => (zif h))) fun h … (53141 more characters)
theorem _root_.Facts.runs (hF : Facts) : (((0 : ℝ) < (Numerics.T0)) ∧ (((Numerics.NRUN) ≤ (Numerics.NZ)) ∧ (((Numerics.NRUN) ≤ (Numerics.NM)) ∧ (∀ z : ℕ, z < (Numerics.NRUN) → (((Numerics.MZ z) = z) ∧ (((Numerics.PZ z) < (2 : ℕ)) ∧ ((((Numerics.NX z) = (2 : ℕ)) ∨ ((Numerics.NX z) = (4 : ℕ))) ∧ (∀ e : ℕ, e < (2 : ℕ) → (∀ s : ℕ, s < (5 : ℕ) → ((0 : ℝ) < (Numerics.GD z e s))))))))))) := (hF.2.2.2.2.2.2.2.2.2.2.2.2.2.2.2.2.2.2.2.1)
theorem _root_.Numerics.KAP_eq : Numerics.KAP = fun (z : ℕ) (e : ℕ) (s : ℕ) (t : ℕ) (u : ℕ) (v : ℕ) => ((((Numerics.GD z e u) * (Numerics.GD z e v)) / ((Numerics.GD z e s) * (Numerics.GD z e t)))) := id (Eq.refl Numerics.KAP)
theorem _root_.Numerics.ger_eq : Numerics.ger = fun (z : ℕ) (e : ℕ) (s : ℕ) (t : ℕ) (u : ℕ) (v : ℕ) (x : ℝ) => ((if ((s = u) ∧ (t = v)) then x else (-((|x|) * (Numerics.KAP z e s t u v))))) := id (Eq.refl Numerics.ger)
theorem _root_.Numerics.NH_eq : Numerics.NH = (Numerics.RB (Numerics.NRUN)) := id (Eq.refl Numerics.NH)
theorem _root_.Numerics.slack_eq : Numerics.slack = fun (z : ℕ) (s : ℕ) (k : ℕ) (x : ℕ) => ((Numerics.ger z (0 : ℕ) (Numerics.dig z (Numerics.sb z k) (0 : ℕ) s) (Numerics.dig z (Numerics.sb z k) (1 : ℕ) s) (Numerics.su z k) (Numerics.sv z k) ((Numerics.slotJ z z s k) + ((Numerics.WD (Numerics.PZ z)) * (Numerics.vl x))))) := id (Eq.refl Numerics.slack)
theorem _root_.Facts.gersh (hF : Facts) : ((∀ z : ℕ, z < (Numerics.NRUN) → (((Numerics.RB z) + (Numerics.RN z)) ≤ Numerics.NH)) ∧ (∀ r : ℕ, r < Numerics.NH → (((Numerics.find (Numerics.RZ r) (Numerics.skey (Numerics.RZ r) (Numerics.RS r))) = r) ∧ (((Numerics.EC (Numerics.RZ r)) < (∑ t ∈ Finset.range (Numerics.rows_len r), (Numerics.slack (Numerics.RZ r) (Numerics.RS r) (Numerics.rows_key ((Numerics.rows_lo r) + t)) (Numerics.HV ((Numerics.rows_lo r) + t))))) ∧ ((∀ t : ℕ, t < (Numerics.rows_len r) → (((Numerics.HV ((Numerics.rows_lo r) + t)) = (576460752303423488 : ℕ)) ∨ (((Numerics.RS (Numerics.HJ ((Numerics.rows_lo r) + t))) = (Numerics.tgt (Numerics.RZ r) (Numerics.RS r) (Numerics.rows_key ((Numerics.rows_lo r) + t)))) ∧ (((Numerics.HLO r) ≤ (Numerics.HJ ((Numerics.rows_lo r) + t))) ∧ ((Numerics.HJ ((Numerics.rows_lo r) + t)) < (Numerics.HHI r)))))) ∧ (((Numerics.RB (Numerics.RZ r)) ≤ (Numerics.HLO r)) ∧ (((Numerics.HLO r) ≤ r) ∧ ((r < (Numerics.HHI r)) ∧ (((Numerics.HHI r) ≤ ((Numerics.RB (Numerics.RZ r)) + (Numerics.RN (Numerics.RZ r)))) ∧ ((Numerics.RZ r) < (Numerics.NRUN))))))))))) := (hF.2.2.2.2.2.2.2.2.2.2.2.2.2.2.2.2.2.2.2.2.1)
theorem _root_.Numerics.mword_eq : Numerics.mword = fun (r : ℕ) (t : ℕ) (x : ℕ) => ((if (x = (576460752303423488 : ℕ)) then (0 : ℕ) else ((((Numerics.mag x) + ((Numerics.HJ ((Numerics.rows_lo r) + t)) * (8192 : ℕ))) + ((2 : ℕ) * t)) + ((1 : ℕ) - (x / (576460752303423488 : ℕ)))))) := id (Eq.refl Numerics.mword)
theorem _root_.Numerics.head_w__eq : Numerics.head_w_ = (fun r t => (Numerics.mword r t (Numerics.HV ((Numerics.rows_lo r) + t)))) := id (Eq.refl Numerics.head_w_)
noncomputable def _root_.Facts.head (hF : Facts) : Sift Numerics.NH (512 : ℕ) Numerics.rows_len (5 : ℕ) (8192 : ℕ) Numerics.head_w_ := ⟨⟨Numerics.head_c_ptr, Numerics.head_c_row, Numerics.head_c_T⟩, Numerics.head_good, Eq.refl Numerics.head_good, (hF.2.2.2.2.2.2.2.2.2.2.2.2.2.2.2.2.2.2.2.2.2.1)⟩
theorem _root_.Numerics.mlen_eq : Numerics.mlen = fun (r : ℕ) => (((5 : ℕ) * ((Numerics.head_c_ptr (r + (1 : ℕ))) - (Numerics.head_c_ptr r)))) := id (Eq.refl Numerics.mlen)
theorem _root_.Numerics.mw_eq : Numerics.mw = fun (r : ℕ) (t : ℕ) => ((Numerics.head_c_T (((5 : ℕ) * (Numerics.head_c_ptr r)) + t))) := id (Eq.refl Numerics.mw)
theorem _root_.Numerics.mj_eq : Numerics.mj = fun (w : ℕ) => (((w / (8192 : ℕ)) % (2097152 : ℕ))) := id (Eq.refl Numerics.mj)
theorem _root_.Numerics.mv_eq : Numerics.mv = fun (w : ℕ) => ((((1073741824 : ℕ) + (w / (17179869184 : ℕ))) - (((w % (2 : ℕ)) * (2 : ℕ)) * (w / (17179869184 : ℕ))))) := id (Eq.refl Numerics.mv)
theorem _root_.Numerics.MT_eq : Numerics.MT = fun (r : ℕ) => ((∑ t ∈ Finset.range (Numerics.mlen r), ((Numerics.mw r t) / (17179869184 : ℕ)))) := id (Eq.refl Numerics.MT)
theorem _root_.Facts.packed (hF : Facts) : ((Numerics.NH < (2097152 : ℕ)) ∧ (∀ r : ℕ, r < Numerics.NH → (((Numerics.MT r) < (1073741824 : ℕ)) ∧ (((Numerics.rows_len r) < (4096 : ℕ)) ∧ (∀ t : ℕ, t < (Numerics.rows_len r) → (((Numerics.HV ((Numerics.rows_lo r) + t)) % (17179869184 : ℕ)) = (0 : ℕ))))))) := (hF.2.2.2.2.2.2.2.2.2.2.2.2.2.2.2.2.2.2.2.2.2.2.1)
theorem _root_.Facts.short (hF : Facts) : (∀ r : ℕ, r < Numerics.NH → (((Numerics.head_c_ptr r) < (4294967296 : ℕ)) ∧ (((Numerics.head_c_ptr (r + (1 : ℕ))) - (Numerics.head_c_ptr r)) < (65536 : ℕ)))) := (hF.2.2.2.2.2.2.2.2.2.2.2.2.2.2.2.2.2.2.2.2.2.2.2.1)
theorem _root_.Numerics.disc_eq : Numerics.disc = fun (e : ℕ) (r : ℕ) (w : ℕ) => ((((if (((Numerics.mj w) ≠ r) ∨ ((w % (2 : ℕ)) = e)) then (1 : ℝ) else (-(1 : ℝ))) * (Nat.cast (w / (17179869184 : ℕ)) : ℝ)) * (Numerics.GUIDE e (Numerics.mj w)))) := id (Eq.refl Numerics.disc)
theorem _root_.Facts.radius (hF : Facts) : (∀ r : ℕ, r < Numerics.NH → (∀ e : ℕ, e < (2 : ℕ) → (((∑ t ∈ Finset.range (Numerics.mlen r), (Numerics.disc e r (Numerics.mw r t))) < ((2097152 : ℝ) * (Numerics.GUIDE e r))) ∧ ((0 : ℝ) < (Numerics.GUIDE e r))))) := (hF.2.2.2.2.2.2.2.2.2.2.2.2.2.2.2.2.2.2.2.2.2.2.2.2.1)
theorem _root_.Numerics.pick_eq : Numerics.pick = fun (j : ℕ) (w : ℕ) => (((w / (17179869184 : ℕ)) * (if ((Numerics.mj w) ≠ j) then (1 : ℕ) else ((2 : ℕ) - ((w % (2 : ℕ)) * (2 : ℕ)))))) := id (Eq.refl Numerics.pick)
theorem _root_.Numerics.ment_eq : Numerics.ment = fun (r : ℕ) (j : ℕ) => (((∑ t ∈ Finset.range (Numerics.mlen r), (Numerics.pick j (Numerics.mw r t))) + ((1073741824 : ℕ) - (Numerics.MT r)))) := id (Eq.refl Numerics.ment)
theorem _root_.Numerics.auto_eq : Numerics.auto = fun (r : ℕ) (j : ℕ) (x : ℕ) => ((if (((Numerics.ment j r) = x) ∧ (∀ g : ℕ, g < (7 : ℕ) → ((((Numerics.GP g r) = r) ∧ (((Numerics.GP g j) = j) ∧ ((Numerics.GSG g r) = (Numerics.GSG g j)))) ∨ (if ((Numerics.GSG g r) = (Numerics.GSG g j)) then ((Numerics.ment (Numerics.GP g r) (Numerics.GP g j)) = x) else (((Numerics.ment (Numerics.GP g r) (Numerics.GP g j)) + x) = (2147483648 : ℕ)))))) then (1 : ℕ) else (0 : ℕ))) := id (Eq.refl Numerics.auto)
theorem _root_.Facts.orbits (hF : Facts) : (∀ r : ℕ, r < Numerics.NH → ((∀ t : ℕ, t < (Numerics.mlen r) → (((Numerics.mw r t) = (0 : ℕ)) ∨ ((Numerics.auto r (Numerics.mj (Numerics.mw r t)) (Numerics.ment r (Numerics.mj (Numerics.mw r t)))) = (1 : ℕ)))) ∧ (((Numerics.GP (0 : ℕ) r) = r) ∧ ((∀ g : ℕ, g < (7 : ℕ) → (((Numerics.GP g (Numerics.GP g r)) = r) ∧ (((Numerics.RB (Numerics.RZ r)) ≤ (Numerics.GP g r)) ∧ (((Numerics.GP g r) < ((Numerics.RB (Numerics.RZ r)) + (Numerics.RN (Numerics.RZ r)))) ∧ (((Numerics.GSG g r) < (2 : ℕ)) ∧ (((Numerics.RZ r) ≠ (0 : ℕ)) ∨ (((Numerics.GSG g r) = (0 : ℕ)) ∧ ((Numerics.GP g (Numerics.GP (1 : ℕ) r)) = (Numerics.GP (1 : ℕ) (Numerics.GP g r)))))))))) ∧ (((Numerics.LAB r) = ((32 : ℕ) * r)) ∨ ((((Numerics.LAB r) % (32 : ℕ)) ≠ (0 : ℕ)) ∧ ((0 : ℕ) < (∑ g ∈ Finset.range (7 : ℕ), (if (((Numerics.LAB (Numerics.GP g r)) + (1 : ℕ)) = (Numerics.LAB r)) then (1 : ℕ) else (0 : ℕ)))))))))) := (hF.2.2.2.2.2.2.2.2.2.2.2.2.2.2.2.2.2.2.2.2.2.2.2.2.2.1)
theorem _root_.Numerics.below_eq : Numerics.below = fun (e : ℕ) (x : ℝ) (y : ℝ) => ((∑ n ∈ Finset.range (Numerics.DEG e), ((Numerics.PA e (Numerics.DEG e) n) * ((if ((Numerics.PA e (Numerics.DEG e) n) < (0 : ℝ)) then y else x) ^ n)))) := id (Eq.refl Numerics.below)
theorem _root_.Numerics.grid_eq : Numerics.grid = fun (e : ℕ) (i : ℕ) => (((Nat.cast i : ℝ) * (((2 : ℝ) - (Numerics.PX e)) / (200000 : ℝ)))) := id (Eq.refl Numerics.grid)
theorem _root_.Facts.poly (hF : Facts) : (∀ e : ℕ, e < (2 : ℕ) → (((Numerics.DEG e) < (64 : ℕ)) ∧ (((0 : ℝ) < (Numerics.WD e)) ∧ (((Numerics.PX e) < (2 : ℝ)) ∧ (((Real.exp (((Numerics.T0) * (Numerics.WD e)) * ((Numerics.PX e) - (2 : ℝ)))) < (Numerics.PD e)) ∧ (∀ i : ℕ, i < (200001 : ℕ) → ((Real.exp (((Numerics.T0) * (Numerics.WD e)) * (((Numerics.PX e) + (Numerics.grid e (i + (1 : ℕ)))) - (2 : ℝ)))) < (((1024 : ℝ) * ((max (Numerics.below e (Numerics.grid e i) (Numerics.grid e (i + (1 : ℕ)))) (0 : ℝ)) ^ (2 : ℕ))) + (Numerics.PD e))))))))) := (hF.2.2.2.2.2.2.2.2.2.2.2.2.2.2.2.2.2.2.2.2.2.2.2.2.2.2.1)
theorem _root_.Numerics.outside_eq : Numerics.outside = fun (x : ℕ) => ((((1 : ℕ) - x) + (x / (2199023255552 : ℕ)))) := id (Eq.refl Numerics.outside)
theorem _root_.Numerics.tmag_eq : Numerics.tmag = fun (u : ℕ) => (((((u - (1099511627776 : ℕ)) + ((1099511627776 : ℕ) - u)) / (256 : ℕ)) + (1 : ℕ))) := id (Eq.refl Numerics.tmag)
theorem _root_.Numerics.tmul_eq : Numerics.tmul = fun (u : ℕ) (v : ℕ) => ((if ((u / (1099511627776 : ℕ)) = (v / (1099511627776 : ℕ))) then ((Numerics.tmag u) * (Numerics.tmag v)) else (0 : ℕ))) := id (Eq.refl Numerics.tmul)
theorem _root_.Numerics.KV_eq : Numerics.KV = fun (p : ℕ) (g : ℕ) => ((if ((g = (0 : ℕ)) ∨ ((Numerics.RZ (Numerics.rep p)) = (0 : ℕ))) then (Numerics.evolve (Numerics.rep p) g) else (0 : ℝ))) := id (Eq.refl Numerics.KV)
theorem _root_.Numerics.EV_eq : Numerics.EV = fun (z : ℕ) => (((Nat.cast ((Numerics.DEG (Numerics.PZ z)) ^ (2 : ℕ)) : ℝ) * ((Real.sqrt (Nat.cast (Numerics.RN z) : ℝ)) / (1099511627776 : ℝ)))) := id (Eq.refl Numerics.EV)
theorem _root_.Numerics.KU_eq : Numerics.KU = fun (p : ℕ) (g : ℕ) => ((((1024 : ℝ) * ((Numerics.KV p g) + ((Numerics.EV (Numerics.RZ (Numerics.rep p))) * (((2 : ℝ) * (Real.sqrt (Numerics.KV p (0 : ℕ)))) + (Numerics.EV (Numerics.RZ (Numerics.rep p))))))) + (Numerics.PD (Numerics.PZ (Numerics.RZ (Numerics.rep p)))))) := id (Eq.refl Numerics.KU)
theorem _root_.Facts.evolved (hF : Facts) : (∀ r : ℕ, r < Numerics.NH → (((Numerics.rep (Numerics.REP r)) = ((Numerics.LAB r) / (32 : ℕ))) ∧ ((Numerics.KV (Numerics.REP r) (0 : ℕ)) < (1 : ℝ)))) := (hF.2.2.2.2.2.2.2.2.2.2.2.2.2.2.2.2.2.2.2.2.2.2.2.2.2.2.2.1)
theorem _root_.Numerics.SCALE_eq : Numerics.SCALE = fun (z : ℕ) => ((Real.exp (-((Numerics.T0) * ((Numerics.EC z) - ((2 : ℝ) * (Numerics.WD (Numerics.PZ z)))))))) := id (Eq.refl Numerics.SCALE)
notation "ZPLUS" => (Numerics.UB (0) 68)
theorem _root_.Facts.zplus (hF : Facts) : (∀ z : ℕ, z < (min (1 : ℕ) (Numerics.NRUN)) → (((Numerics.RN z) = ((Numerics.DC z) ^ (Numerics.NX z))) ∧ ((∀ i : ℕ, i < (Numerics.RN z) → (∀ b : ℕ, b < (Numerics.NB z) → (((Numerics.dig z b (0 : ℕ) (Numerics.RS (Numerics.GP (1 : ℕ) ((Numerics.RB z) + i)))) + (Numerics.dig z b (0 : ℕ) (Numerics.RS ((Numerics.RB z) + i)))) = (1 : ℕ)))) ∧ ((((Numerics.SCALE z) * (∑ i ∈ Finset.range (Numerics.RN z), ((Numerics.KU (Numerics.REP ((Numerics.RB z) + i)) (0 : ℕ)) + (Numerics.KU (Numerics.REP ((Numerics.RB z) + i)) (1 : ℕ))))) / (2 : ℝ)) < ZPLUS)))) := (hF.2.2.2.2.2.2.2.2.2.2.2.2.2.2.2.2.2.2.2.2.2.2.2.2.2.2.2.2.1)
structure Query (jb : ℕ) : Type where
  z : ℕ
  z_eq : z = (Numerics.MZ jb)
  D : ℕ
  D_eq : D = (Numerics.DC z)
  gl : ℕ → ℕ → ℕ → ℕ → ℝ
  gl_eq : gl = fun (e : ℕ) (b : ℕ) (s : ℕ) (t : ℕ) => ((∑ u ∈ Finset.range (Numerics.SD z (0 : ℕ)), (∑ v ∈ Finset.range (Numerics.SD z (0 : ℕ)), (Numerics.ger z e s t u v (if (e = (0 : ℕ)) then (Numerics.JJ z b s t u v) else ((Numerics.JJ jb b s t u v) - (Numerics.JJ z b s t u v)))))))
  B : ℕ → ℕ → ℕ → ℕ → ℝ
  B_eq : B = fun (e : ℕ) (x : ℕ) (c : ℕ) (d : ℕ) => ((Real.exp (-((Numerics.T0) * (∑ y ∈ Finset.range (Numerics.NY z), (∑ k ∈ Finset.range (3 : ℕ), (gl e ((((x * (Numerics.NY z)) + y) * (3 : ℕ)) + k) (Numerics.ydig z y c) (if (k = (0 : ℕ)) then (Numerics.ydig z y d) else (Numerics.ydig z ((y + (1 : ℕ)) % (Numerics.NY z)) c)))))))))
  C : ℕ → ℕ → ℕ → ℝ
  C_eq : C = fun (x : ℕ) (c : ℕ) (d : ℕ) => (((B (1 : ℕ) x c d) * (B (0 : ℕ) x c d)))
  cdig : ℕ → ℕ → ℕ
  cdig_eq : cdig = fun (s : ℕ) (x : ℕ) => (((s / (D ^ (x % (Numerics.NX z)))) % D))
  tr : ℝ
  tr_eq : tr = ((if ((Numerics.NX z) = (2 : ℕ)) then (∑ a ∈ Finset.range D, (∑ c ∈ Finset.range D, ((C (0 : ℕ) a c) * (C (1 : ℕ) c a)))) else (∑ a ∈ Finset.range D, (∑ c ∈ Finset.range D, ((∑ b ∈ Finset.range D, ((C (0 : ℕ) a b) * (C (1 : ℕ) b c))) * (∑ b ∈ Finset.range D, ((C (2 : ℕ) c b) * (C (3 : ℕ) b a))))))) + (∑ i ∈ Finset.range (Numerics.RN z), ((((Numerics.SCALE z) * (Numerics.KU (Numerics.REP ((Numerics.RB z) + i)) (0 : ℕ))) - (∏ x ∈ Finset.range (Numerics.NX z), (B (0 : ℕ) x (cdig (Numerics.RS ((Numerics.RB z) + i)) x) (cdig (Numerics.RS ((Numerics.RB z) + i)) (x + (1 : ℕ)))))) * (∏ x ∈ Finset.range (Numerics.NX z), (B (1 : ℕ) x (cdig (Numerics.RS ((Numerics.RB z) + i)) x) (cdig (Numerics.RS ((Numerics.RB z) + i)) (x + (1 : ℕ))))))))
  out : (tr < (Numerics.UB (jb + (1 : ℕ)) (10 : ℕ)))
theorem query_spec (jb : ℕ) : Numerics.query jb = 0 → Nonempty (Query jb) := by
  peel_lets 1
  --> bad0 : ℕ;  bad0_eq : bad0 = 0;  j_z : ℕ;  j_z_eq : j_z = Numerics.MZ jb;  j_D : ℕ
  --> j_D_eq : j_D = Numerics.DC j_z;  j_gl : ℕ → ℕ → ℕ → ℕ → ℝ
  --> j_gl_eq : j_gl = fun e b s t => ∑ u ∈ Finset.range (Numerics.SD j_z 0), ∑ v ∈ Finset.range (Numerics.SD j_z 0), Numerics.ger j_z e s t u v (if e = 0 then Numerics.JJ j_z b s t u v else Numerics.JJ jb b s t u v - Numerics.JJ j_z b s t u v)
  --> j_B : ℕ → ℕ → ℕ → ℕ → ℝ
  --> j_B_eq : j_B = fun e x c d => Real.exp (-(Numerics.T0 * ∑ y ∈ Finset.range (Numerics.NY j_z), ∑ k ∈ Finset.range 3, j_gl e ((x * Numerics.NY j_z + y) * 3 + k) (Numerics.ydig j_z y c) (if k = 0 then Numerics.ydig j_z y d else Numerics.ydig j_z ((y + 1) % Numerics.NY j_z) c)))
  --> j_C : ℕ → ℕ → ℕ → ℝ;  j_C_eq : j_C = fun x c d => j_B 1 x c d * j_B 0 x c d;  j_cdig : ℕ → ℕ → ℕ
  --> j_cdig_eq : j_cdig = fun s x => s / j_D ^ (x % Numerics.NX j_z) % j_D;  j_tr : ℝ;  bad1 : ℕ
  --> bad1_eq : bad1 = bad0 + if j_tr < Numerics.UB (jb + 1) 10 then 0 else 1
  --> ⊢ bad1 = 0 → Nonempty (Query jb)
  intro hh
  --> hh : bad1 = 0
  as_aux_lemma =>
  have hh1 := peel bad1_eq hh
  --> hh1 : bad0 = 0 ∧ (if j_tr < Numerics.UB (jb + 1) 10 then 0 else 1) = 0
  exact ⟨⟨j_z, j_z_eq, j_D, j_D_eq, j_gl, j_gl_eq, j_B, j_B_eq, j_C, j_C_eq, j_cdig, j_cdig_eq, j_tr, j_tr_eq, (zif hh1.2)⟩⟩
theorem _root_.Facts.queries (hF : Facts) : (∀ m : ℕ, m < (Numerics.NM) → (((Numerics.NRUN) ≤ (Numerics.MZ m)) ∨ ((Numerics.query m) = (0 : ℕ)))) := (hF.2.2.2.2.2.2.2.2.2.2.2.2.2.2.2.2.2.2.2.2.2.2.2.2.2.2.2.2.2.1)
theorem _root_.Numerics.BWT_eq : Numerics.BWT = fun (k : ℕ) => (((2 : ℕ) ^ (((if ((k % (4 : ℕ)) = (1 : ℕ)) then (((k / (24 : ℕ)) + (1 : ℕ)) % (4 : ℕ)) else (k / (24 : ℕ))) * (6 : ℕ)) + (if ((k % (4 : ℕ)) = (3 : ℕ)) then (((k / (4 : ℕ)) + (1 : ℕ)) % (6 : ℕ)) else ((k / (4 : ℕ)) % (6 : ℕ)))))) := id (Eq.refl Numerics.BWT)
theorem _root_.Numerics.bterm_eq : Numerics.bterm = fun (s : ℕ) (v : ℕ) (w : ℕ) => ((if (((s / v) % (2 : ℕ)) = ((s / w) % (2 : ℕ))) then (((13 : ℕ) * (Numerics.BG (if (((s / v) % (2 : ℕ)) = (0 : ℕ)) then ((s + v) + w) else ((s - v) - w)))) + ((20 : ℕ) * (Numerics.BG s))) else (0 : ℕ))) := id (Eq.refl Numerics.bterm)
theorem _root_.Facts.barta (hF : Facts) : (∀ s : ℕ, s < (16777216 : ℕ) → (((0 : ℕ) < (Numerics.BG s)) ∧ (((∑ k ∈ Finset.range (48 : ℕ), (Numerics.bterm s (Numerics.BWT ((2 : ℕ) * k)) (Numerics.BWT (((2 : ℕ) * k) + (1 : ℕ))))) * (1000 : ℕ)) ≤ ((Numerics.BC) * (Numerics.BG s))))) := (hF.2.2.2.2.2.2.2.2.2.2.2.2.2.2.2.2.2.2.2.2.2.2.2.2.2.2.2.2.2.2.1)
theorem _root_.Facts.jobs (hF : Facts) : (((Numerics.NJ) ≤ (98 : ℕ)) ∧ (∀ a : ℕ, a < (2 : ℕ) → (∀ b : ℕ, b < (7 : ℕ) → (∀ c : ℕ, c < (7 : ℕ) → (((Numerics.NJ) ≤ ((((a * (7 : ℕ)) + b) * (7 : ℕ)) + c)) ∨ ((Numerics.job ((((a * (7 : ℕ)) + b) * (7 : ℕ)) + c)) = (0 : ℕ))))))) := (hF.2.2.2.2.2.2.2.2.2.2.2.2.2.2.2.2.2.2.2.2.2.2.2.2.2.2.2.2.2.2.2.1)
theorem _root_.Numerics.SH_eq : Numerics.SH = fun (m : ℕ) => ((∑ y ∈ Finset.range (Numerics.NY (Numerics.MZ m)), (Numerics.MA m (Numerics.kind (Numerics.MZ m) y) (3 : ℕ)))) := id (Eq.refl Numerics.SH)
theorem _root_.Numerics.isU_eq : Numerics.isU = fun (m : ℕ) (e : ℕ) (i : ℕ) (v : ℕ) => ((if (((Numerics.MP m e) = (1 : ℕ)) ∧ (((Numerics.SD (Numerics.MZ m) e) = (Numerics.DU)) ∧ (((Numerics.MA m e (0 : ℕ)) = (Numerics.NV i (0 : ℕ))) ∧ (((Numerics.MA m e (1 : ℕ)) = (Numerics.NV i (1 : ℕ))) ∧ ((Numerics.MA m e (2 : ℕ)) = ((Nat.cast v : ℝ) * (Numerics.NV i (2 : ℕ)))))))) then (1 : ℕ) else (0 : ℕ))) := id (Eq.refl Numerics.isU)
theorem _root_.Numerics.isS_eq : Numerics.isS = fun (m : ℕ) (e : ℕ) (i : ℕ) => ((if (((Numerics.MP m e) = (0 : ℕ)) ∧ (((Numerics.SD (Numerics.MZ m) e) = (2 : ℕ)) ∧ (((Numerics.MA m e (0 : ℕ)) = (0 : ℝ)) ∧ (((Numerics.MA m e (1 : ℕ)) = (Numerics.NV i (2 : ℕ))) ∧ ((Numerics.MA m e (2 : ℕ)) = (0 : ℝ)))))) then (1 : ℕ) else (0 : ℕ))) := id (Eq.refl Numerics.isS)
theorem _root_.Numerics.isC_eq : Numerics.isC = fun (m : ℕ) (n : ℕ) (s : ℕ) (f : ℕ) (g : ℕ) => ((if (((Numerics.NY (Numerics.MZ m)) = n) ∧ (((Numerics.SWAP m) = s) ∧ (∀ y : ℕ, y < n → ((Numerics.TW m (1 : ℕ) y) = (if ((y + (1 : ℕ)) = n) then g else (if (y = (0 : ℕ)) then f else (0 : ℕ))))))) then (1 : ℕ) else (0 : ℕ))) := id (Eq.refl Numerics.isC)
theorem _root_.Numerics.isQ_eq : Numerics.isQ = fun (m : ℕ) (l : ℕ) (g : ℕ) => ((if ((m < (Numerics.NM)) ∧ (((Numerics.MZ m) < (Numerics.NRUN)) ∧ (((Numerics.SH m) = (0 : ℝ)) ∧ (((Numerics.NX (Numerics.MZ m)) = ((2 : ℕ) * l)) ∧ (∀ x : ℕ, x < ((2 : ℕ) * l) → ((Numerics.TW m (0 : ℕ) x) = (if ((x + (1 : ℕ)) = ((2 : ℕ) * l)) then g else (0 : ℕ)))))))) then (1 : ℕ) else (0 : ℕ))) := id (Eq.refl Numerics.isQ)
theorem _root_.Numerics.has_eq : Numerics.has = fun (i : ℕ) (k : ℕ) => ((if (((Numerics.SJ i k) < (Numerics.NST)) ∧ (((Numerics.SN (Numerics.SJ i k)) = i) ∧ ((Numerics.SK (Numerics.SJ i k)) = k))) then (1 : ℕ) else (0 : ℕ))) := id (Eq.refl Numerics.has)
theorem _root_.Facts.zero (hF : Facts) : (((Numerics.T0) = (4.5 : ℝ)) ∧ ((((Numerics.NST) + (2 : ℕ)) ≤ (Numerics.NJ)) ∧ (∀ k : ℕ, k < (3 : ℕ) → (((Numerics.NV (0 : ℕ) k) = (0 : ℝ)) ∧ ((Numerics.has (0 : ℕ) k) = (1 : ℕ)))))) := (hF.2.2.2.2.2.2.2.2.2.2.2.2.2.2.2.2.2.2.2.2.2.2.2.2.2.2.2.2.2.2.2.2.1)
theorem _root_.Facts.tori (hF : Facts) : (∀ m : ℕ, m < (5 : ℕ) → (((Numerics.isQ m (2 : ℕ) (m - (min (m / (2 : ℕ)) (1 : ℕ)))) = (1 : ℕ)) ∧ (((Numerics.isC m (4 : ℕ) (0 : ℕ) (0 : ℕ) (if (m = (2 : ℕ)) then (1 : ℕ) else (0 : ℕ))) = (1 : ℕ)) ∧ (((Numerics.isS m (0 : ℕ) (0 : ℕ)) = (1 : ℕ)) ∧ ((Numerics.isS m (1 : ℕ) (0 : ℕ)) = (1 : ℕ)))))) := (hF.2.2.2.2.2.2.2.2.2.2.2.2.2.2.2.2.2.2.2.2.2.2.2.2.2.2.2.2.2.2.2.2.2.1)
theorem _root_.Facts.ladders (hF : Facts) : (∀ i : ℕ, i < (Numerics.NND) → (∀ v : ℕ, v < (2 : ℕ) → (∀ w : ℕ, w < (3 : ℕ) → (((Numerics.isQ (Numerics.LAD i v w) (2 : ℕ) (w % (2 : ℕ))) = (1 : ℕ)) ∧ (((Numerics.isC (Numerics.LAD i v w) (2 : ℕ) (0 : ℕ) ((w / (2 : ℕ)) * (2 : ℕ)) (4 : ℕ)) = (1 : ℕ)) ∧ (((Numerics.isU (Numerics.LAD i v w) (0 : ℕ) i v) = (1 : ℕ)) ∧ ((Numerics.isS (Numerics.LAD i v w) (1 : ℕ) (0 : ℕ)) = (1 : ℕ)))))))) := (hF.2.2.2.2.2.2.2.2.2.2.2.2.2.2.2.2.2.2.2.2.2.2.2.2.2.2.2.2.2.2.2.2.2.2.1)
theorem _root_.Numerics.ringtw_eq : Numerics.ringtw = fun (i : ℕ) (v : ℕ) (w : ℕ) => ((Numerics.TW (Numerics.JM (Numerics.RJ i v w) (5 : ℕ)) (1 : ℕ) (5 : ℕ))) := id (Eq.refl Numerics.ringtw)
theorem _root_.Facts.rings (hF : Facts) : (∀ i : ℕ, i < (Numerics.NND) → (∀ v : ℕ, v < (2 : ℕ) → (∀ w : ℕ, w < (2 : ℕ) → (((Numerics.RJ i v w) < (Numerics.NJ)) ∧ (((Numerics.J0 (Numerics.RJ i v w)) = (5 : ℕ)) ∧ (((Numerics.ringtw i v w) ≤ w) ∧ (((Numerics.isC (Numerics.JM (Numerics.RJ i v w) (5 : ℕ)) (6 : ℕ) (1 : ℕ) (0 : ℕ) (Numerics.ringtw i v w)) = (1 : ℕ)) ∧ (((Numerics.isU (Numerics.JM (Numerics.RJ i v w) (5 : ℕ)) (0 : ℕ) i v) = (1 : ℕ)) ∧ ((Numerics.isU (Numerics.JM (Numerics.RJ i v w) (5 : ℕ)) (1 : ℕ) i v) = (1 : ℕ)))))))))) := (hF.2.2.2.2.2.2.2.2.2.2.2.2.2.2.2.2.2.2.2.2.2.2.2.2.2.2.2.2.2.2.2.2.2.2.2.1)
theorem _root_.Facts.cyls (hF : Facts) : (∀ w : ℕ, w < (2 : ℕ) → (((Numerics.J0 ((Numerics.NST) + w)) = (4 : ℕ)) ∧ (((Numerics.isC (Numerics.JM ((Numerics.NST) + w) (4 : ℕ)) (6 : ℕ) (1 : ℕ) (0 : ℕ) w) = (1 : ℕ)) ∧ (((Numerics.isU (Numerics.JM ((Numerics.NST) + w) (4 : ℕ)) (0 : ℕ) (0 : ℕ) (0 : ℕ)) = (1 : ℕ)) ∧ (((Numerics.isU (Numerics.JM ((Numerics.NST) + w) (4 : ℕ)) (1 : ℕ) (0 : ℕ) (0 : ℕ)) = (1 : ℕ)) ∧ (((Numerics.isC (Numerics.JM ((Numerics.NST) + w) (5 : ℕ)) (6 : ℕ) (1 : ℕ) (0 : ℕ) w) = (1 : ℕ)) ∧ (((Numerics.isS (Numerics.JM ((Numerics.NST) + w) (5 : ℕ)) (0 : ℕ) (0 : ℕ)) = (1 : ℕ)) ∧ ((Numerics.isS (Numerics.JM ((Numerics.NST) + w) (5 : ℕ)) (1 : ℕ) (0 : ℕ)) = (1 : ℕ))))))))) := (hF.2.2.2.2.2.2.2.2.2.2.2.2.2.2.2.2.2.2.2.2.2.2.2.2.2.2.2.2.2.2.2.2.2.2.2.2.1)
theorem _root_.Numerics.same_eq : Numerics.same = fun (m : ℕ) (n : ℕ) => ((if (((Numerics.NY (Numerics.MZ m)) = (Numerics.NY (Numerics.MZ n))) ∧ (((Numerics.SWAP m) = (Numerics.SWAP n)) ∧ ((∀ y : ℕ, y < (Numerics.NY (Numerics.MZ n)) → ((Numerics.TW m (1 : ℕ) y) = (Numerics.TW n (1 : ℕ) y))) ∧ (∀ e : ℕ, e < (2 : ℕ) → (((Numerics.MP m e) = (Numerics.MP n e)) ∧ (((Numerics.SD (Numerics.MZ m) e) = (Numerics.SD (Numerics.MZ n) e)) ∧ (∀ a : ℕ, a < (3 : ℕ) → ((Numerics.MA m e a) = (Numerics.MA n e a))))))))) then (1 : ℕ) else (0 : ℕ))) := id (Eq.refl Numerics.same)
theorem _root_.Facts.strips (hF : Facts) : (∀ s : ℕ, s < (Numerics.NST) → (((Numerics.SN s) < (Numerics.NND)) ∧ (((Numerics.SK s) ≤ (2 : ℕ)) ∧ (((Numerics.J0 s) < (5 : ℕ)) ∧ (((Numerics.isQ (Numerics.BP s) (1 : ℕ) (4 : ℕ)) = (1 : ℕ)) ∧ (((Numerics.same (Numerics.BP s) (Numerics.JM s (Numerics.J0 s))) = (1 : ℕ)) ∧ (((Numerics.isC (Numerics.JM s (5 : ℕ)) ((Numerics.SK s) + (2 : ℕ)) (0 : ℕ) (0 : ℕ) (4 : ℕ)) = (1 : ℕ)) ∧ (((Numerics.isU (Numerics.JM s (5 : ℕ)) (0 : ℕ) (Numerics.SN s) (0 : ℕ)) = (1 : ℕ)) ∧ ((Numerics.isS (Numerics.JM s (5 : ℕ)) (1 : ℕ) (Numerics.SN s)) = (1 : ℕ)))))))))) := (hF.2.2.2.2.2.2.2.2.2.2.2.2.2.2.2.2.2.2.2.2.2.2.2.2.2.2.2.2.2.2.2.2.2.2.2.2.2.1)
theorem _root_.Numerics.pwr_eq : Numerics.pwr = fun (x : ℝ) (b : ℕ) (n : ℕ) => ((Real.exp (((Real.log x) / (Nat.cast b : ℝ)) * (Nat.cast n : ℝ)))) := id (Eq.refl Numerics.pwr)
theorem _root_.Numerics.gro_eq : Numerics.gro = fun (X : ℝ) (Z : ℝ) (b : ℕ) (n : ℕ) => (let x : ℝ := (max (min X Z) (Z / (2 : ℝ))); ((Numerics.pwr (x + (0.000000000001 : ℝ)) b n) + (Numerics.pwr ((Z - x) + (0.000000000001 : ℝ)) b n))) := id (Eq.refl Numerics.gro)
theorem _root_.Numerics.tup_eq : Numerics.tup = fun (Z : ℝ) (m : ℝ) (r : ℝ) (j : ℕ) => (let x : ℝ := (Z - (Real.exp (-((4.5 : ℝ) * ((1.002 : ℝ) * m))))); let g : ℝ := ((-(Real.log x)) / (4.5 : ℝ)); (if (((1.002 : ℝ) * m) < g) then (((Real.exp ((2.25 : ℝ) * (((1.002 : ℝ) * ((r ^ (2 : ℕ)) + (g * m))) / (g - ((1.002 : ℝ) * m))))) ^ j) + (Numerics.pwr x (2 : ℕ) j)) else (Numerics.pwr Z (2 : ℕ) j))) := id (Eq.refl Numerics.tup)
theorem _root_.Numerics.xup_eq : Numerics.xup = fun (Z0 : ℝ) (Z1 : ℝ) (Z2 : ℝ) (F : ℝ) (b : ℕ) => (let x : ℝ := (Numerics.pwr ((F - ((Z1 / Z0) ^ ((2 : ℕ) * b))) + (0.000000001 : ℝ)) ((2 : ℕ) * b) (1 : ℕ)); (if (((0 : ℝ) < Z0) ∧ ((x * Z0) < Z1)) then (min (Numerics.pwr F b (1 : ℕ)) (((Z2 - (x * Z1)) / (Z1 - (x * Z0))) ^ (2 : ℕ))) else (Numerics.pwr F b (1 : ℕ)))) := id (Eq.refl Numerics.xup)
theorem _root_.Numerics.TR_eq : Numerics.TR = fun (m : ℕ) => ((Numerics.UB (m + (1 : ℕ)) (10 : ℕ))) := id (Eq.refl Numerics.TR)
theorem _root_.Numerics.X4_eq : Numerics.X4 = fun (w : ℕ) => ((((((Numerics.TR w) + (Numerics.TR (w + (1 : ℕ)))) + (Numerics.TR (3 : ℕ))) + (Numerics.TR (4 : ℕ))) / (4 : ℝ))) := id (Eq.refl Numerics.X4)
theorem _root_.Numerics.Z6_eq : Numerics.Z6 = fun (w : ℕ) => ((Numerics.gro (Numerics.X4 w) (((Numerics.TR w) + (Numerics.TR (3 : ℕ))) / (2 : ℝ)) (2 : ℕ) (3 : ℕ))) := id (Eq.refl Numerics.Z6)
theorem _root_.Numerics.L6_eq : Numerics.L6 = (Real.sqrt ((((Numerics.Z6 (0 : ℕ)) + (Numerics.Z6 (1 : ℕ))) / (2 : ℝ)) + (((Numerics.pwr (Numerics.TR (3 : ℕ)) (2 : ℕ) (3 : ℕ)) + (Numerics.pwr (Numerics.TR (4 : ℕ)) (2 : ℕ) (3 : ℕ))) / (4 : ℝ)))) := id (Eq.refl Numerics.L6)
theorem _root_.Numerics.blend_eq : Numerics.blend = fun (k : ℕ) (x : ℝ) (y : ℝ) => ((x + (((Nat.cast k : ℝ) * (y - x)) / (2 : ℝ)))) := id (Eq.refl Numerics.blend)
theorem _root_.Numerics.LAD6_eq : Numerics.LAD6 = fun (i : ℕ) (v : ℕ) => ((Numerics.gro (((Numerics.TR (Numerics.LAD i v (0 : ℕ))) + (Numerics.TR (Numerics.LAD i v (1 : ℕ)))) / (2 : ℝ)) (Numerics.TR (Numerics.LAD i v (0 : ℕ))) (2 : ℕ) (3 : ℕ))) := id (Eq.refl Numerics.LAD6)
theorem _root_.Numerics.S4_eq : Numerics.S4 = fun (s : ℕ) (w : ℕ) => ((Numerics.blend (Numerics.SK s) (Numerics.TR (Numerics.LAD (Numerics.SN s) (0 : ℕ) w)) (Real.sqrt ((((Numerics.TR w) + (Numerics.TR (w + (1 : ℕ)))) / (4 : ℝ)) * (((Numerics.TR (Numerics.LAD (Numerics.SN s) (1 : ℕ) w)) ^ (2 : ℕ)) + ((Numerics.TR (Numerics.LAD (Numerics.SN s) (1 : ℕ) (2 : ℕ))) ^ (2 : ℕ))))))) := id (Eq.refl Numerics.S4)
theorem _root_.Numerics.JE_eq : Numerics.JE = fun (s : ℕ) (k : ℕ) (j : ℕ) => ((Real.exp (((Nat.cast j : ℝ) * (2.25 : ℝ)) * ((Nat.cast k : ℝ) * (Numerics.SH (Numerics.JM s (5 : ℕ))))))) := id (Eq.refl Numerics.JE)
theorem _root_.Numerics.JP_eq : Numerics.JP = fun (s : ℕ) (L : ℝ) (P : ℝ) => (((Real.exp ((9 : ℝ) * (Numerics.UB (s + (1 : ℕ)) (0 : ℕ)))) * (((L / (Numerics.JE s (2 : ℕ) (2 : ℕ))) ^ ((4 : ℕ) - (Numerics.J0 s))) * ((Real.exp (-((9 : ℝ) * (Numerics.SH (Numerics.JM s (Numerics.J0 s)))))) * P)))) := id (Eq.refl Numerics.JP)
theorem _root_.Numerics.JU_eq : Numerics.JU = fun (s : ℕ) (Z : ℝ) (k : ℕ) (j : ℕ) => (((Numerics.tup (Z / (Numerics.JE s k (2 : ℕ))) (Numerics.UB (s + (1 : ℕ)) ((1 : ℕ) + (((3 : ℕ) * k) / (2 : ℕ)))) (Numerics.UB (s + (1 : ℕ)) ((2 : ℕ) + (((3 : ℕ) * k) / (2 : ℕ)))) j) * (Numerics.JE s k j))) := id (Eq.refl Numerics.JU)
theorem _root_.Numerics.JL_eq : Numerics.JL = fun (s : ℕ) => (((2.25 : ℝ) * ((Numerics.SH (Numerics.JM s (5 : ℕ))) - ((1.002 : ℝ) * (Numerics.UB (s + (1 : ℕ)) (3 : ℕ)))))) := id (Eq.refl Numerics.JL)
theorem _root_.Numerics.W232_eq : Numerics.W232 = (Numerics.gro (Numerics.X4 (0 : ℕ)) (ZPLUS + ((3 : ℝ) * (Numerics.TR (3 : ℕ)))) (2 : ℕ) (3 : ℕ)) := id (Eq.refl Numerics.W232)
theorem _root_.Numerics.E24_eq : Numerics.E24 = ((Real.exp (-((2.25 : ℝ) * ((((24 : ℝ) * (Numerics.PM (0 : ℕ) (18 : ℕ) (0 : ℕ) (0 : ℕ))) + (12 : ℝ)) - ((Nat.cast (Numerics.BC) : ℝ) / (40000 : ℝ)))))) ^ (2 : ℕ)) := id (Eq.refl Numerics.E24)
theorem _root_.Numerics.W23_eq : Numerics.W23 = fun (j : ℕ) => ((Numerics.gro Numerics.E24 Numerics.W232 (2 : ℕ) j)) := id (Eq.refl Numerics.W23)
theorem _root_.Numerics.hol_eq : Numerics.hol = fun (x : ℝ) (l : ℕ) (j : ℕ) => ((Numerics.pwr (Numerics.pwr x (2 : ℕ) l) (2 : ℕ) j)) := id (Eq.refl Numerics.hol)
theorem _root_.Numerics.YF_eq : Numerics.YF = fun (j : ℕ) => ((((Numerics.W23 j) / (2 : ℝ)) + (((Numerics.gro Numerics.E24 ((2 : ℝ) * (Numerics.Z6 (1 : ℕ))) (2 : ℕ) j) + (Numerics.hol (Numerics.TR (4 : ℕ)) (3 : ℕ) j)) / (4 : ℝ)))) := id (Eq.refl Numerics.YF)
theorem _root_.Numerics.CZ_eq : Numerics.CZ = fun (s : ℕ) => (((Numerics.JP s Numerics.L6 (Numerics.LAD6 (0 : ℕ) (0 : ℕ))) + (Numerics.JP s Numerics.L6 (Numerics.pwr (Numerics.TR (Numerics.LAD (0 : ℕ) (0 : ℕ) (2 : ℕ))) (2 : ℕ) (3 : ℕ))))) := id (Eq.refl Numerics.CZ)
theorem _root_.Numerics.RU_eq : Numerics.RU = fun (s : ℕ) (j : ℕ) => ((Numerics.xup ((Numerics.JU s (Numerics.CZ s) (0 : ℕ) j) / (2 : ℝ)) ((Real.exp ((Numerics.JL s) * (Nat.cast j : ℝ))) / (2 : ℝ)) ((Numerics.JU s (Numerics.L6 * (Numerics.CZ s)) (2 : ℕ) j) / (2 : ℝ)) (Numerics.YF j) (2 : ℕ))) := id (Eq.refl Numerics.RU)
theorem _root_.Numerics.PR_eq : Numerics.PR = fun (k : ℕ) (n : ℕ) => ((min n ((Numerics.PAR k) + (2 : ℕ)))) := id (Eq.refl Numerics.PR)
theorem _root_.Numerics.P3_eq : Numerics.P3 = fun (k : ℕ) (n : ℕ) => ((min n ((Numerics.PAR k) + (3 : ℕ)))) := id (Eq.refl Numerics.P3)
theorem _root_.Numerics.RING_eq : Numerics.RING = fun (i : ℕ) (v : ℕ) (w : ℕ) (j : ℕ) => ((Numerics.JU (Numerics.RJ i v w) (Numerics.LAD6 i v) (2 : ℕ) j)) := id (Eq.refl Numerics.RING)
theorem _root_.Numerics.S6_eq : Numerics.S6 = fun (s : ℕ) (w : ℕ) (j : ℕ) => ((Numerics.blend (Numerics.SK s) (Numerics.RING (Numerics.SN s) (0 : ℕ) w j) ((Numerics.pwr (Numerics.RW (6 : ℕ) w (200 : ℕ) j) (200 : ℕ) (1 : ℕ)) * (Numerics.RING (Numerics.SN s) (1 : ℕ) w j)))) := id (Eq.refl Numerics.S6)
theorem _root_.Numerics.SX_eq : Numerics.SX = fun (s : ℕ) => ((Real.sqrt (((Numerics.S4 s (0 : ℕ)) + (Numerics.S4 s (1 : ℕ))) / (2 : ℝ)))) := id (Eq.refl Numerics.SX)
theorem _root_.Numerics.SZ_eq : Numerics.SZ = fun (s : ℕ) => ((Numerics.JP s (Numerics.SX s) (Numerics.TR (Numerics.BP s)))) := id (Eq.refl Numerics.SZ)
theorem _root_.Numerics.SL_eq : Numerics.SL = fun (s : ℕ) => (((2 : ℝ) * ((Numerics.JL s) - ((Real.log (Numerics.JU s (Numerics.SZ s) (0 : ℕ) (100 : ℕ))) / (100 : ℝ))))) := id (Eq.refl Numerics.SL)
theorem _root_.Numerics.SLO_eq : Numerics.SLO = fun (s : ℕ) (l : ℕ) (j : ℕ) => (((Real.exp ((Numerics.SL s) * (Nat.cast j : ℝ))) ^ l)) := id (Eq.refl Numerics.SLO)
theorem _root_.Numerics.SEV_eq : Numerics.SEV = fun (s : ℕ) (l : ℕ) (j : ℕ) => (let F : ℝ := (((Numerics.S6 s (0 : ℕ) j) + (Numerics.S6 s (1 : ℕ) j)) / (2 : ℝ)); (Numerics.gro ((Numerics.xup (Numerics.JU s (Numerics.SZ s) (0 : ℕ) j) (Real.exp ((Numerics.JL s) * (Nat.cast j : ℝ))) (Numerics.JU s ((Numerics.SX s) * (Numerics.SZ s)) (2 : ℕ) j) F (3 : ℕ)) ^ (3 : ℕ)) F (3 : ℕ) l)) := id (Eq.refl Numerics.SEV)
theorem _root_.Numerics.SUP_eq : Numerics.SUP = fun (s : ℕ) (l : ℕ) (j : ℕ) => (((Numerics.SEV s l j) + ((2 : ℝ) * (Numerics.pwr (((Numerics.S6 s (0 : ℕ) j) - (Numerics.SLO s (3 : ℕ) j)) / (2 : ℝ)) (3 : ℕ) l)))) := id (Eq.refl Numerics.SUP)
theorem _root_.Numerics.ZU_eq : Numerics.ZU = fun (s : ℕ) (l : ℕ) (j : ℕ) => ((Numerics.pwr (Numerics.SUP s l (Numerics.PR ((24 : ℕ) + s) j)) (Numerics.PR ((24 : ℕ) + s) j) j)) := id (Eq.refl Numerics.ZU)
theorem _root_.Numerics.FL_eq : Numerics.FL = (((2 : ℝ) * ((Numerics.SL (Numerics.SJ (0 : ℕ) (1 : ℕ))) - (((Real.log (Numerics.ZU (Numerics.SJ (0 : ℕ) (0 : ℕ)) (100 : ℕ) (100 : ℕ))) / (100 : ℝ)) / (100 : ℝ))))) := id (Eq.refl Numerics.FL)
theorem _root_.Numerics.TF_eq : Numerics.TF = fun (l : ℕ) (j : ℕ) => ((Numerics.hol (max (Numerics.TR (Numerics.LAD (0 : ℕ) (0 : ℕ) (2 : ℕ))) (((Real.sqrt (Numerics.X4 (0 : ℕ))) * ((Numerics.TR (Numerics.LAD (0 : ℕ) (0 : ℕ) (0 : ℕ))) + (Numerics.TR (Numerics.LAD (0 : ℕ) (0 : ℕ) (2 : ℕ))))) - (Numerics.SLO (Numerics.SJ (0 : ℕ) (2 : ℕ)) (2 : ℕ) (2 : ℕ)))) l j)) := id (Eq.refl Numerics.TF)
theorem _root_.Numerics.TWI_eq : Numerics.TWI = fun (w : ℕ) (l : ℕ) (j : ℕ) => ((Numerics.hol ((((2 : ℝ) * (Numerics.pwr (((Numerics.TR (0 : ℕ)) + (Numerics.TR (w + (1 : ℕ)))) / (2 : ℝ)) (2 : ℕ) (3 : ℕ))) + (Numerics.pwr (Numerics.TR (3 : ℕ)) (2 : ℕ) (3 : ℕ))) - ((2 : ℝ) * (Real.exp ((Numerics.FL) * (12 : ℝ))))) l j)) := id (Eq.refl Numerics.TWI)
theorem _root_.Numerics.F3Y_eq : Numerics.F3Y = fun (l : ℕ) (j : ℕ) => (((((Numerics.RW (6 : ℕ) (0 : ℕ) l j) + (Numerics.RW (6 : ℕ) (1 : ℕ) l j)) / (2 : ℝ)) + (((Numerics.TWI (2 : ℕ) l j) + (Numerics.TWI (3 : ℕ) l j)) / (4 : ℝ)))) := id (Eq.refl Numerics.F3Y)
theorem _root_.Numerics.ZH2_eq : Numerics.ZH2 = fun (k : ℕ) (l : ℕ) (j : ℕ) => ((((Numerics.ZU (Numerics.SJ (0 : ℕ) k) l j) + (Numerics.TF l j)) / (2 : ℝ))) := id (Eq.refl Numerics.ZH2)
theorem _root_.Numerics.YU_eq : Numerics.YU = fun (l : ℕ) (j : ℕ) => ((Numerics.xup (Numerics.ZH2 (0 : ℕ) l j) ((Numerics.SLO (Numerics.SJ (0 : ℕ) (1 : ℕ)) l j) / (2 : ℝ)) (Numerics.ZH2 (2 : ℕ) l j) (Numerics.F3Y l j) (3 : ℕ))) := id (Eq.refl Numerics.YU)
theorem _root_.Numerics.ysum_eq : Numerics.ysum = fun (Z0 : ℝ) (Z1 : ℝ) (F : ℝ) (E0 : ℝ) (E1 : ℝ) (E2 : ℝ) => (let x : ℝ := (Numerics.pwr ((F - ((Z1 / Z0) ^ (6 : ℕ))) + (0.000000001 : ℝ)) (6 : ℕ) (1 : ℕ)); (if (((0 : ℝ) < Z0) ∧ ((x * Z0) < Z1)) then ((Z1 / Z0) + ((((E2 - ((x + (Z1 / Z0)) * E1)) + (((Z1 / Z0) * x) * E0)) / (Z1 - (x * Z0))) / (2 : ℝ))) else (Real.sqrt (Numerics.pwr F (3 : ℕ) (1 : ℕ))))) := id (Eq.refl Numerics.ysum)
theorem _root_.Numerics.YS_eq : Numerics.YS = fun (l : ℕ) (j : ℕ) => ((Numerics.ysum (Numerics.ZH2 (0 : ℕ) l j) ((Numerics.SLO (Numerics.SJ (0 : ℕ) (1 : ℕ)) l j) - ((Numerics.ZU (Numerics.SJ (0 : ℕ) (1 : ℕ)) l j) / (2 : ℝ))) (Numerics.F3Y l j) ((Numerics.SEV (Numerics.SJ (0 : ℕ) (0 : ℕ)) l j) + (Numerics.TF l j)) (Numerics.SLO (Numerics.SJ (0 : ℕ) (1 : ℕ)) l j) ((Numerics.SEV (Numerics.SJ (0 : ℕ) (2 : ℕ)) l j) + (Numerics.TF l j)))) := id (Eq.refl Numerics.YS)
theorem _root_.Numerics.PHI_eq : Numerics.PHI = fun (y : ℝ) (m : ℕ) (L : ℕ) (J : ℕ) => ((Numerics.pwr (Numerics.gro ((y ^ (2 : ℕ)) ^ (Numerics.P3 (67 : ℕ) L)) (Numerics.FW (3 : ℕ) m (Numerics.P3 (67 : ℕ) L) (Numerics.PR (13 : ℕ) J)) (Numerics.P3 (67 : ℕ) L) L) (Numerics.PR (13 : ℕ) J) J)) := id (Eq.refl Numerics.PHI)
theorem _root_.Numerics.PSI_eq : Numerics.PSI = fun (s : ℝ) (u : ℝ) (i : ℕ) (m : ℕ) (L : ℕ) (J : ℕ) => (((Numerics.PHI (s + ((Nat.cast (i + (1 : ℕ)) : ℝ) * u)) m L J) + (Numerics.PHI (s - ((Nat.cast i : ℝ) * u)) m L J))) := id (Eq.refl Numerics.PSI)
theorem _root_.Numerics.CHI_eq : Numerics.CHI = fun (i : ℕ) (m : ℕ) (L : ℕ) (J : ℕ) => ((Numerics.PSI (Numerics.YS m (Numerics.PR (13 : ℕ) J)) (((|((Real.sqrt (Numerics.YU m (Numerics.PR (13 : ℕ) J))) - (Numerics.YS m (Numerics.PR (13 : ℕ) J)))|) + (0.000000000001 : ℝ)) / (500 : ℝ)) i m L J)) := id (Eq.refl Numerics.CHI)
theorem _root_.Numerics.TW3_eq : Numerics.TW3 = fun (w : ℕ) (m : ℕ) (j : ℕ) => (((((2 : ℝ) * (Numerics.gro ((Numerics.RU (Numerics.NST) j) ^ (2 : ℕ)) ((Numerics.W23 j) + (Numerics.hol (Numerics.TR (w + (1 : ℕ))) (3 : ℕ) j)) (2 : ℕ) m)) + (Numerics.TWI (2 : ℕ) m j)) - ((2 : ℝ) * ((Real.exp ((Numerics.FL) * (Nat.cast (m * j) : ℝ))) ^ (3 : ℕ))))) := id (Eq.refl Numerics.TW3)
theorem _root_.Numerics.TWJ_eq : Numerics.TWJ = fun (w : ℕ) (m : ℕ) (L : ℕ) (J : ℕ) => ((Numerics.pwr (Numerics.pwr (Numerics.TW3 w m (Numerics.PR (68 : ℕ) J)) (3 : ℕ) L) (Numerics.PR (68 : ℕ) J) J)) := id (Eq.refl Numerics.TWJ)
theorem _root_.Numerics.WS_eq : Numerics.WS = fun (J : ℕ) => ((Numerics.WT (2 : ℕ) (if ((30 : ℕ) ≤ J) then (2 : ℕ) else (3 : ℕ)))) := id (Eq.refl Numerics.WS)
theorem _root_.Numerics.EVEN_eq : Numerics.EVEN = fun (m : ℕ) (L : ℕ) (J : ℕ) => ((((Numerics.WS J) / (2 : ℝ)) + (((Numerics.TWJ (2 : ℕ) m L J) + (Numerics.TWJ (3 : ℕ) m L J)) / (4 : ℝ)))) := id (Eq.refl Numerics.EVEN)
theorem _root_.Facts.convex2 (hF : Facts) : (∀ i : ℕ, i < (500 : ℕ) → ((Numerics.CHI i ((Numerics.PAR (23 : ℕ)) + (3 : ℕ)) ((Numerics.PAR (14 : ℕ)) + (3 : ℕ)) ((Numerics.PAR (15 : ℕ)) + (3 : ℕ))) < (Numerics.WS ((Numerics.PAR (15 : ℕ)) + (3 : ℕ))))) := (hF.2.2.2.2.2.2.2.2.2.2.2.2.2.2.2.2.2.2.2.2.2.2.2.2.2.2.2.2.2.2.2.2.2.2.2.2.2.2.1)
theorem _root_.Numerics.YV_eq : Numerics.YV = fun (l : ℕ) (j : ℕ) => ((Numerics.xup (Numerics.ZH2 (0 : ℕ) l j) ((Numerics.SLO (Numerics.SJ (0 : ℕ) (1 : ℕ)) l j) / (2 : ℝ)) (Numerics.ZH2 (2 : ℕ) l j) (Numerics.EVEN ((Numerics.PAR (23 : ℕ)) + (3 : ℕ)) l j) ((Numerics.PAR (23 : ℕ)) + (3 : ℕ)))) := id (Eq.refl Numerics.YV)
theorem _root_.Numerics.FV_eq : Numerics.FV = fun (l : ℕ) (m : ℕ) (j : ℕ) => ((if ((l = ((Numerics.PAR (14 : ℕ)) + (3 : ℕ))) ∧ (j = ((Numerics.PAR (15 : ℕ)) + (3 : ℕ)))) then (Numerics.gro ((Numerics.YV l j) ^ (Numerics.P3 (21 : ℕ) m)) (Numerics.FW (3 : ℕ) l (Numerics.P3 (21 : ℕ) m) j) (Numerics.P3 (21 : ℕ) m) m) else (Numerics.FW (3 : ℕ) l m j))) := id (Eq.refl Numerics.FV)
theorem _root_.Numerics.FE_eq : Numerics.FE = fun (l : ℕ) (m : ℕ) (j : ℕ) => ((((Real.log (Numerics.FV l m j)) / (Nat.cast ((m * j) * l) : ℝ)) - (Numerics.FL))) := id (Eq.refl Numerics.FE)
theorem _root_.Numerics.DF_eq : Numerics.DF = fun (d : ℝ) (e : ℕ) (l : ℕ) (j : ℕ) (L : ℕ) (M : ℕ) (J : ℕ) => ((if (e = (0 : ℕ)) then (Numerics.pwr ((Real.exp (((d * (Nat.cast l : ℝ)) * (Nat.cast M : ℝ)) * (Nat.cast J : ℝ))) - (1 : ℝ)) l L) else (Numerics.pwr ((Real.exp (((d * (Nat.cast j : ℝ)) * (Nat.cast L : ℝ)) * (Nat.cast M : ℝ))) - (1 : ℝ)) j J))) := id (Eq.refl Numerics.DF)
theorem _root_.Numerics.D0_eq : Numerics.D0 = fun (k : ℕ) (e : ℕ) (L : ℕ) (M : ℕ) (J : ℕ) => ((Numerics.DF (Numerics.FE (Numerics.P3 k L) M (Numerics.P3 (k + (1 : ℕ)) J)) e (Numerics.P3 k L) (Numerics.P3 (k + (1 : ℕ)) J) L M J)) := id (Eq.refl Numerics.D0)
theorem _root_.Numerics.D1_eq : Numerics.D1 = fun (x : ℝ) (D : ℝ) (e : ℕ) (l : ℕ) (j : ℕ) (L : ℕ) (M : ℕ) (J : ℕ) => ((if (D < (0.0005 : ℝ)) then (min x (Numerics.DF ((1.1 : ℝ) * (D / (Nat.cast ((l * l) * j) : ℝ))) e l j L M J)) else x)) := id (Eq.refl Numerics.D1)
theorem _root_.Numerics.BL_eq : Numerics.BL = fun (n : ℕ) (L : ℕ) (M : ℕ) => ((Numerics.P3 ((15 : ℕ) + n) (min L M))) := id (Eq.refl Numerics.BL)
theorem _root_.Numerics.DE_eq : Numerics.DE = fun (e : ℕ) (L : ℕ) (M : ℕ) (J : ℕ) => ((Numerics.DD (2 : ℕ) e L M J)) := id (Eq.refl Numerics.DE)
theorem _root_.Numerics.GV_eq : Numerics.GV = fun (e : ℕ) (i : ℕ) => (((3 : ℕ) + (∑ k ∈ Finset.range (i + (1 : ℕ)), (Numerics.GS e k)))) := id (Eq.refl Numerics.GV)
theorem _root_.Numerics.GE_eq : Numerics.GE = fun (l : ℕ) (b : ℕ) (j : ℕ) (L : ℕ) (M : ℕ) (J : ℕ) => ((((2.12 : ℝ) * ((((Numerics.DE (0 : ℕ) l (((2 : ℕ) * b) + (1 : ℕ)) (j + (1 : ℕ))) + (Numerics.DE (0 : ℕ) (((2 : ℕ) * b) + (1 : ℕ)) L (j + (1 : ℕ)))) + (Numerics.DE (1 : ℕ) L (((2 : ℕ) * b) + (1 : ℕ)) j)) + (Numerics.DE (0 : ℕ) (((2 : ℕ) * b) + (1 : ℕ)) L J))) + ((29 : ℝ) * ((Numerics.DE (0 : ℕ) b L J) + (Numerics.DE (0 : ℕ) L M J))))) := id (Eq.refl Numerics.GE)
theorem _root_.Numerics.GI_eq : Numerics.GI = fun (i : ℕ) => ((|(Numerics.GE (Numerics.GV (0 : ℕ) i) (Numerics.GV (1 : ℕ) i) (Numerics.GV (2 : ℕ) i) ((Numerics.GV (0 : ℕ) (i + (1 : ℕ))) + (1 : ℕ)) (((2 : ℕ) * (Numerics.GV (1 : ℕ) (i + (1 : ℕ)))) + (1 : ℕ)) ((Numerics.GV (2 : ℕ) (i + (1 : ℕ))) + (1 : ℕ)))|)) := id (Eq.refl Numerics.GI)
theorem _root_.Numerics.DB_eq : Numerics.DB = fun (l : ℕ) (j : ℕ) => ((((Numerics.DE (0 : ℕ) l l j) + ((Numerics.DE (0 : ℕ) l ((2 : ℕ) * l) j) / (2 : ℝ))) + ((Numerics.DE (1 : ℕ) ((2 : ℕ) * l) ((2 : ℕ) * l) j) / (4 : ℝ)))) := id (Eq.refl Numerics.DB)
theorem _root_.Numerics.GERR_eq : Numerics.GERR = (((∑ i ∈ Finset.range (Numerics.PAR (0 : ℕ)), (Numerics.GI i)) + ((5000 : ℝ) * (Numerics.DB (Numerics.GV (0 : ℕ) (Numerics.PAR (0 : ℕ))) (Numerics.GV (2 : ℕ) (Numerics.PAR (0 : ℕ))))))) := id (Eq.refl Numerics.GERR)
theorem _root_.Facts.path (hF : Facts) : (((Numerics.GV (1 : ℕ) (Numerics.PAR (0 : ℕ))) = (Numerics.GV (0 : ℕ) (Numerics.PAR (0 : ℕ)))) ∧ (((Numerics.DB (Numerics.GV (0 : ℕ) (Numerics.PAR (0 : ℕ))) (Numerics.GV (2 : ℕ) (Numerics.PAR (0 : ℕ)))) < (0.000001 : ℝ)) ∧ (∀ i : ℕ, i < (Numerics.PAR (0 : ℕ)) → ((Numerics.GI i) < (0.01 : ℝ))))) := (hF.2.2.2.2.2.2.2.2.2.2.2.2.2.2.2.2.2.2.2.2.2.2.2.2.2.2.2.2.2.2.2.2.2.2.2.2.2.2.2.1)
theorem _root_.Numerics.Fl_eq : Numerics.Fl = (((Numerics.GV (0 : ℕ) (0 : ℕ)) + (1 : ℕ))) := id (Eq.refl Numerics.Fl)
theorem _root_.Numerics.Fj_eq : Numerics.Fj = (((Numerics.GV (2 : ℕ) (0 : ℕ)) + (1 : ℕ))) := id (Eq.refl Numerics.Fj)
theorem _root_.Numerics.AR_eq : Numerics.AR = ((((Nat.cast (Numerics.Fj) : ℝ) * (2.25 : ℝ)) * ((Nat.cast ((2 : ℕ) * (Numerics.Fl)) : ℝ)))) := id (Eq.refl Numerics.AR)
theorem _root_.Numerics.ETA_eq : Numerics.ETA = ((((2.1 : ℝ) * ((Numerics.DE (0 : ℕ) (Numerics.GV (1 : ℕ) (0 : ℕ)) (Numerics.Fl) (Numerics.Fj)) + (Numerics.DE (0 : ℕ) (Numerics.Fl) (((Numerics.GV (1 : ℕ) (0 : ℕ)) + (1 : ℕ)) + (Numerics.GV (1 : ℕ) (0 : ℕ))) (Numerics.Fj)))) + (0.000000000001 : ℝ))) := id (Eq.refl Numerics.ETA)
theorem _root_.Facts.convex (hF : Facts) : (∀ i : ℕ, i < (500 : ℕ) → ((Numerics.CHI i (Numerics.P3 (12 : ℕ) (Numerics.GV (1 : ℕ) (0 : ℕ))) (Numerics.Fl) (Numerics.Fj)) < (Numerics.WS (Numerics.Fj)))) := (hF.2.2.2.2.2.2.2.2.2.2.2.2.2.2.2.2.2.2.2.2.2.2.2.2.2.2.2.2.2.2.2.2.2.2.2.2.2.2.2.2.1)
theorem _root_.Numerics.TH_eq : Numerics.TH = ((Numerics.pwr (((((Numerics.EVEN (Numerics.P3 (12 : ℕ) (Numerics.GV (1 : ℕ) (0 : ℕ))) (Numerics.Fl) (Numerics.Fj)) / ((Real.exp ((Numerics.FL) * (Nat.cast ((Numerics.Fl) * (Numerics.Fj)) : ℝ))) ^ (Numerics.P3 (12 : ℕ) (Numerics.GV (1 : ℕ) (0 : ℕ))))) - (1 : ℝ)) + (Numerics.ETA)) + (0.000000000001 : ℝ)) ((2 : ℕ) * (Numerics.P3 (12 : ℕ) (Numerics.GV (1 : ℕ) (0 : ℕ)))) (1 : ℕ))) := id (Eq.refl Numerics.TH)
theorem _root_.Numerics.KA_eq : Numerics.KA = ((max ((Real.exp (-(((Numerics.FL) * (Nat.cast ((Numerics.Fl) * (Numerics.Fj)) : ℝ)) / (2 : ℝ)))) - (1 : ℝ)) ((1 : ℝ) - (Real.exp (-((((Numerics.FE (Numerics.P3 (14 : ℕ) (Numerics.Fl)) (200 : ℕ) (Numerics.P3 (15 : ℕ) (Numerics.Fj))) + (Numerics.FL)) * (Nat.cast ((Numerics.Fl) * (Numerics.Fj)) : ℝ)) / (2 : ℝ))))))) := id (Eq.refl Numerics.KA)
theorem _root_.Numerics.HI_eq : Numerics.HI = fun (i : ℕ) (k : ℕ) => ((Numerics.ZU (Numerics.SJ i k) (Numerics.Fl) (Numerics.Fj))) := id (Eq.refl Numerics.HI)
theorem _root_.Numerics.LO_eq : Numerics.LO = fun (i : ℕ) (k : ℕ) => ((Numerics.SLO (Numerics.SJ i k) (Numerics.Fl) (Numerics.Fj))) := id (Eq.refl Numerics.LO)
theorem _root_.Numerics.YY_eq : Numerics.YY = fun (i : ℕ) => (((1 : ℝ) + ((Numerics.WT (2 : ℕ) (0 : ℕ)) * ((Numerics.NV i (0 : ℕ)) ^ (2 : ℕ))))) := id (Eq.refl Numerics.YY)
theorem _root_.Numerics.RES_eq : Numerics.RES = fun (i : ℕ) => (((Real.sqrt ((((((1 : ℝ) + ((Numerics.KA) ^ (2 : ℕ))) * (Numerics.HI i (2 : ℕ))) - (((2 : ℝ) * (Numerics.YY i)) * (Numerics.LO i (1 : ℕ)))) + (((Numerics.YY i) ^ (2 : ℕ)) * (Numerics.HI i (0 : ℕ)))) + (((2 : ℝ) * (Numerics.KA)) * (|((Numerics.HI i (2 : ℕ)) - ((Numerics.YY i) * (Numerics.LO i (1 : ℕ))))|)))) + (0.000000001 : ℝ))) := id (Eq.refl Numerics.RES)
theorem _root_.Numerics.MU_eq : Numerics.MU = fun (i : ℕ) (k : ℕ) => (((Real.sqrt (max (Numerics.HI i k) (Numerics.HI (i + (1 : ℕ)) k))) + (0.000000001 : ℝ))) := id (Eq.refl Numerics.MU)
theorem _root_.Numerics.rem_eq : Numerics.rem = fun (e : ℕ) (n : ℕ) (r : ℝ) => (((∑ k ∈ Finset.range (41 : ℕ), ((|((∑ i ∈ Finset.range n, ((Numerics.WT e i) * ((Numerics.NV i (0 : ℕ)) ^ k))) - (Nat.cast (if (k = (1 : ℕ)) then (1 : ℕ) else (0 : ℕ)) : ℝ))|) / (r ^ k))) + ((∑ i ∈ Finset.range n, (|(Numerics.WT e i)|)) / (1099511627776 : ℝ)))) := id (Eq.refl Numerics.rem)
theorem _root_.Numerics.REM_eq : Numerics.REM = fun (e : ℕ) (n : ℕ) => (((((1.01 : ℝ) * (Numerics.MU (7 : ℕ) (2 : ℕ))) + (((1 : ℝ) + ((|(Numerics.WT (2 : ℕ) (0 : ℕ))|) * ((Numerics.NV (7 : ℕ) (0 : ℕ)) ^ (2 : ℕ)))) * (Numerics.MU (7 : ℕ) (0 : ℕ)))) * (Numerics.rem e n (Numerics.NV (7 : ℕ) (0 : ℕ))))) := id (Eq.refl Numerics.REM)
theorem _root_.Numerics.MID_eq : Numerics.MID = fun (i : ℕ) (k : ℕ) => ((((Numerics.HI i k) + (Numerics.LO i k)) / (2 : ℝ))) := id (Eq.refl Numerics.MID)
theorem _root_.Numerics.VAL_eq : Numerics.VAL = (((((|(∑ i ∈ Finset.range (7 : ℕ), ((Numerics.WT (1 : ℕ) i) * ((Numerics.MID i (1 : ℕ)) - ((Numerics.YY i) * (Numerics.MID i (0 : ℕ))))))|) + ((Numerics.KA) * (|(∑ i ∈ Finset.range (7 : ℕ), ((Numerics.WT (1 : ℕ) i) * (Numerics.MID i (1 : ℕ))))|))) + (∑ i ∈ Finset.range (7 : ℕ), ((|(Numerics.WT (1 : ℕ) i)|) * (((1.01 : ℝ) * ((Numerics.HI i (1 : ℕ)) - (Numerics.MID i (1 : ℕ)))) + ((Numerics.YY i) * ((Numerics.HI i (0 : ℕ)) - (Numerics.MID i (0 : ℕ)))))))) + (0.000000001 : ℝ))) := id (Eq.refl Numerics.VAL)
theorem _root_.Numerics.VB_eq : Numerics.VB = fun (k : ℕ) => (((Real.sqrt (max (((Numerics.WT (2 : ℕ) (1 : ℕ)) + ((Nat.cast k : ℝ) * (Numerics.AR))) * ((Numerics.RES (0 : ℕ)) ^ (2 : ℕ))) (((((Nat.cast (Nat.factorial (k + (1 : ℕ))) : ℝ) * (((1.01 : ℝ) * (Numerics.MU (11 : ℕ) (2 : ℕ))) + (Numerics.MU (9 : ℕ) (0 : ℕ)))) / ((Numerics.NV (9 : ℕ) (1 : ℕ)) ^ (k + (1 : ℕ)))) ^ (2 : ℕ)) / (∏ j ∈ Finset.range k, ((Numerics.WT (2 : ℕ) (1 : ℕ)) + ((Nat.cast j : ℝ) * (Numerics.AR))))))) + (((5 : ℝ) * (Numerics.ETA)) * (Numerics.AR)))) := id (Eq.refl Numerics.VB)
theorem _root_.Numerics.WB_eq : Numerics.WB = ((Real.sqrt ((((Numerics.HI (0 : ℕ) (0 : ℕ)) - (((1 : ℝ) - (Numerics.KA)) * (Numerics.LO (0 : ℕ) (1 : ℕ)))) + (0.000000000001 : ℝ)) / ((1 : ℝ) - (Numerics.TH))))) := id (Eq.refl Numerics.WB)
theorem _root_.Numerics.quad_eq : Numerics.quad = fun (t : ℝ) (A : ℝ) (V : ℝ) (W : ℝ) => ((Real.sqrt (((t ^ (2 : ℕ)) * ((V * (((2 : ℝ) * ((t * ((t * V) + (Real.sqrt ((V ^ (2 : ℕ)) + ((((2.1 : ℝ) * ((1 : ℝ) - (t ^ (2 : ℕ)))) * A) * (W ^ (2 : ℕ))))))) / ((1 : ℝ) - (t ^ (2 : ℕ))))) + V)) + (A * (W ^ (2 : ℕ))))) / ((1 : ℝ) - (t ^ (2 : ℕ)))))) := id (Eq.refl Numerics.quad)
theorem _root_.Numerics.RB0_eq : Numerics.RB0 = (((∑ i ∈ Finset.range (5 : ℕ), ((|(Numerics.WT (0 : ℕ) i)|) * (Numerics.RES i))) + (Numerics.REM (0 : ℕ) (5 : ℕ)))) := id (Eq.refl Numerics.RB0)
theorem _root_.Numerics.ERR_eq : Numerics.ERR = ((((1.004 : ℝ) * (((((Numerics.VAL) + ((Numerics.MU (7 : ℕ) (0 : ℕ)) * (Numerics.REM (1 : ℕ) (7 : ℕ)))) + ((Numerics.WB) * (((2 : ℝ) * (Numerics.RB0)) + (Numerics.quad (Numerics.TH) (Numerics.AR) (Numerics.VB (Numerics.PAR (7 : ℕ))) (Numerics.WB))))) + (((4.4 : ℝ) * (Numerics.ETA)) * ((Numerics.MU (7 : ℕ) (0 : ℕ)) / (Numerics.NV (7 : ℕ) (0 : ℕ))))) + (((1.1 : ℝ) * ((Numerics.AR) * (Numerics.M0))) * ((Numerics.ETA) + ((((Numerics.WB) ^ (2 : ℕ)) + (0.0001 : ℝ)) ^ (2 : ℕ)))))) / (Numerics.AR))) := id (Eq.refl Numerics.ERR)
theorem _root_.Numerics.TOT_eq : Numerics.TOT = ((((((4 : ℝ) * (Numerics.ERR)) * (((2 : ℝ) * (Numerics.M0)) + (Numerics.ERR))) + ((7.1 : ℝ) * (Numerics.ETA))) + (Numerics.GERR))) := id (Eq.refl Numerics.TOT)
theorem _root_.Facts.nodes (hF : Facts) : ((∀ i : ℕ, i < (9 : ℕ) → (((Numerics.NV i (1 : ℕ)) = (0 : ℝ)) ∧ ((Numerics.NV i (2 : ℕ)) = (Numerics.NV i (0 : ℕ))))) ∧ ((∀ i : ℕ, i < (2 : ℕ) → (((Numerics.NV ((9 : ℕ) + i) (0 : ℕ)) = (0 : ℝ)) ∧ (((Numerics.NV ((11 : ℕ) + i) (0 : ℕ)) = (0 : ℝ)) ∧ (((Numerics.NV ((11 : ℕ) + i) (1 : ℕ)) = (0 : ℝ)) ∧ ((Numerics.NV ((11 : ℕ) + i) (2 : ℕ)) = (Numerics.NV ((9 : ℕ) + i) (1 : ℕ))))))) ∧ (((Numerics.NV (8 : ℕ) (0 : ℕ)) = (-(Numerics.NV (7 : ℕ) (0 : ℕ)))) ∧ ((Numerics.NV (10 : ℕ) (1 : ℕ)) = (-(Numerics.NV (9 : ℕ) (1 : ℕ))))))) := (hF.2.2.2.2.2.2.2.2.2.2.2.2.2.2.2.2.2.2.2.2.2.2.2.2.2.2.2.2.2.2.2.2.2.2.2.2.2.2.2.2.2.1)
theorem _root_.Facts.hasall (hF : Facts) : ((∀ i : ℕ, i < (11 : ℕ) → ((Numerics.has i (0 : ℕ)) = (1 : ℕ))) ∧ ((∀ i : ℕ, i < (7 : ℕ) → ((Numerics.has i (1 : ℕ)) = (1 : ℕ))) ∧ ((∀ i : ℕ, i < (5 : ℕ) → ((Numerics.has i (2 : ℕ)) = (1 : ℕ))) ∧ (∀ i : ℕ, i < (2 : ℕ) → (((Numerics.has ((7 : ℕ) + i) (2 : ℕ)) = (1 : ℕ)) ∧ ((Numerics.has ((11 : ℕ) + i) (2 : ℕ)) = (1 : ℕ))))))) := (hF.2.2.2.2.2.2.2.2.2.2.2.2.2.2.2.2.2.2.2.2.2.2.2.2.2.2.2.2.2.2.2.2.2.2.2.2.2.2.2.2.2.2.1)
theorem _root_.Facts.radii (hF : Facts) : (((0 : ℝ) < (Numerics.NV (7 : ℕ) (0 : ℕ))) ∧ (((0 : ℝ) < (Numerics.NV (9 : ℕ) (1 : ℕ))) ∧ (((0 : ℝ) < (Numerics.WT (2 : ℕ) (0 : ℕ))) ∧ (((0 : ℝ) < (Numerics.WT (2 : ℕ) (1 : ℕ))) ∧ (∀ i : ℕ, i < (7 : ℕ) → ((|(Numerics.NV i (0 : ℕ))|) < ((Numerics.NV (7 : ℕ) (0 : ℕ)) / (2 : ℝ)))))))) := (hF.2.2.2.2.2.2.2.2.2.2.2.2.2.2.2.2.2.2.2.2.2.2.2.2.2.2.2.2.2.2.2.2.2.2.2.2.2.2.2.2.2.2.2.1)
theorem _root_.Facts.small (hF : Facts) : (((Numerics.ETA) < (0.00001 : ℝ)) ∧ ((((3 : ℝ) * (Numerics.ETA)) < ((0.95 : ℝ) ^ ((2 : ℕ) * (Numerics.GV (1 : ℕ) (0 : ℕ))))) ∧ (((1000 : ℝ) < (Numerics.AR)) ∧ ((((Numerics.ETA) * (Numerics.AR)) < (0.1 : ℝ)) ∧ (((Numerics.TH) < (0.95 : ℝ)) ∧ (((Numerics.KA) < (0.01 : ℝ)) ∧ (((Numerics.RES (0 : ℕ)) < (0.02 : ℝ)) ∧ (((Numerics.HI (0 : ℕ) (0 : ℕ)) < (1.001 : ℝ)) ∧ (((0.999 : ℝ) < (Numerics.LO (0 : ℕ) (0 : ℕ))) ∧ (((Numerics.TF (Numerics.Fl) (Numerics.Fj)) < (0.0001 : ℝ)) ∧ (((Numerics.WB) < (0.04 : ℝ)) ∧ (((Numerics.ERR) < (0.1 : ℝ)) ∧ (((0.4 : ℝ) < (Numerics.M0)) ∧ ((Numerics.M0) < (0.5 : ℝ))))))))))))))) := (hF.2.2.2.2.2.2.2.2.2.2.2.2.2.2.2.2.2.2.2.2.2.2.2.2.2.2.2.2.2.2.2.2.2.2.2.2.2.2.2.2.2.2.2.2.1)
theorem _root_.Facts.result (hF : Facts) : (((0.201434085 : ℝ) < ((((Numerics.M0) ^ (2 : ℕ)) - ((Numerics.TOT) / (4 : ℝ))) - (0.000000001 : ℝ))) ∧ (((((Numerics.M0) ^ (2 : ℕ)) + ((Numerics.TOT) / (4 : ℝ))) + (0.000000001 : ℝ)) < (0.201481863 : ℝ))) := (hF.2.2.2.2.2.2.2.2.2.2.2.2.2.2.2.2.2.2.2.2.2.2.2.2.2.2.2.2.2.2.2.2.2.2.2.2.2.2.2.2.2.2.2.2.2.1)
end G

end

section -- A.Lin
noncomputable section
namespace N
open Matrix Finset Filter Topology
open scoped Matrix.Norms.L2Operator Kronecker Real
variable {ι κ μ ν : Type} [Fintype ι] [DecidableEq ι] [Fintype κ] [DecidableEq κ] [Fintype μ] [DecidableEq μ] [Fintype ν] [DecidableEq ν]

abbrev Mat (ι : Type) := Matrix ι ι ℝ
abbrev nrm (x : ι → ℝ) : ℝ := ‖WithLp.toLp 2 x‖
notation "mexp" => NormedSpace.exp

theorem nrm_sq (x : ι → ℝ) : nrm x ^ 2 = x ⬝ᵥ x := by
  rw [EuclideanSpace.norm_sq_eq]; /-> ⊢ ∑ i, ‖(WithLp.toLp 2 x).ofLp i‖ ^ 2 = x ⬝ᵥ x -/ simp [dotProduct, sq]
theorem nrm_eq (x : ι → ℝ) : nrm x = √(x ⬝ᵥ x) := by simp [← nrm_sq]
theorem dot_nn (x : ι → ℝ) : 0 ≤ x ⬝ᵥ x := by simp [← nrm_sq]
theorem dot_le (x y : ι → ℝ) : |x ⬝ᵥ y| ≤ nrm x * nrm y := by
  rw [dotProduct_comm]; exact abs_real_inner_le_norm (WithLp.toLp 2 x) (WithLp.toLp 2 y)
theorem nrm_add (x y : ι → ℝ) : nrm (x + y) ≤ nrm x + nrm y := norm_add_le (WithLp.toLp 2 x) (.toLp 2 y)
theorem nrm_sub (x y : ι → ℝ) : nrm (x - y) ≤ nrm x + nrm y := norm_sub_le (WithLp.toLp 2 x) (.toLp 2 y)
theorem nrm_neg (x : ι → ℝ) : nrm (-x) = nrm x := norm_neg (WithLp.toLp 2 x)
theorem nrm_smul (c : ℝ) (x : ι → ℝ) : nrm (c • x) = |c| * nrm x := norm_smul c (WithLp.toLp 2 x)
theorem nrm_sum {α} (s : Finset α) (x : α → ι → ℝ) : nrm (∑ a ∈ s, x a) ≤ ∑ a ∈ s, nrm (x a) := by
  simpa [nrm] using norm_sum_le _ _
theorem nrm_mul (A : Matrix ι κ ℝ) (x) : nrm (A *ᵥ x) ≤ ‖A‖ * nrm x := l2_opNorm_mulVec A (.toLp 2 x)
theorem norm_le_of {A : Matrix ι κ ℝ} (h0 : 0 ≤ c) (h : ∀ x, nrm (A *ᵥ x) ≤ c * nrm x) : ‖A‖ ≤ c :=
  ContinuousLinearMap.opNorm_le_bound _ h0 fun x => h x
@[simp] theorem norm_tr (A : Matrix ι κ ℝ) : ‖Aᵀ‖ = ‖A‖ := l2_opNorm_conjTranspose A
theorem norm_one1 : ‖(1 : Mat ι)‖ ≤ 1 := norm_le_of zero_le_one (by simp)
theorem norm_mul1 {A B : Mat ι} (a : ‖A‖ ≤ 1) (b : ‖B‖ ≤ 1) : ‖A * B‖ ≤ 1 := by grw [norm_mul_le, a, b]; /-> ⊢ 1 * 1 ≤ 1 -/ simp
theorem norm_pow {A : Mat ι} (a : ‖A‖ ≤ c) : ∀ n, ‖A ^ n‖ ≤ c ^ n
  | 0 => norm_one1
  | n + 1 => norm_mul_le_of_le (norm_pow a n) a
theorem norm_pow1 {A : Mat ι} (a : ‖A‖ ≤ 1) (n) : ‖A ^ n‖ ≤ 1 := by simpa using norm_pow a n
theorem mul_dot (A : Matrix ι κ ℝ) (x y) : A *ᵥ x ⬝ᵥ y = x ⬝ᵥ Aᵀ *ᵥ y := by
  rw [dotProduct_mulVec, vecMul_transpose]
theorem dot_sym {A : Mat ι} (h : Aᵀ = A) (x y) : x ⬝ᵥ A *ᵥ y = y ⬝ᵥ A *ᵥ x := by
  rw [dotProduct_comm, mul_dot, h]
theorem quad_le (A : Mat ι) {x y} (a : x ⬝ᵥ x = 1) (b : y ⬝ᵥ y = 1) : |x ⬝ᵥ A *ᵥ y| ≤ ‖A‖ := by
  grw [dot_le, nrm_mul]; /-> ⊢ nrm x * (‖A‖ * nrm y) ≤ ‖A‖ -/ simp [nrm_eq, a, b]
theorem iso_dot {V : Matrix ι κ ℝ} (h : Vᵀ * V = 1) (x y) : V *ᵥ x ⬝ᵥ V *ᵥ y = x ⬝ᵥ y := by
  simp [mul_dot, h]
theorem iso_norm {V : Matrix ι κ ℝ} (h : Vᵀ * V = 1) : ‖V‖ ≤ 1 :=
  norm_le_of zero_le_one (by simp [nrm_eq, iso_dot h])
theorem pow_app {A : Mat ι} {c : ℝ} (h : A *ᵥ x = c • x) (n : ℕ) : A ^ n *ᵥ x = c ^ n • x := by
  induction n <;> simp [pow_succ, ← mulVec_mulVec, mulVec_smul, smul_smul, mul_comm, *]
theorem mexp_one (c : ℝ) : mexp (c • 1 : Mat ι) = rexp c • 1 := by
  simpa [Algebra.algebraMap_eq_smul_one, Real.exp_eq_exp_ℝ] using (NormedSpace.algebraMap_exp_comm (𝔸 := Mat ι) c).symm
theorem mexp_shift (A : Mat ι) (c : ℝ) : mexp (A + c • 1) = rexp c • mexp A := by
  rw [exp_add_of_commute _ _ ((Commute.one_right A).smul_right c)]; /-> ⊢ mexp A * mexp (c • 1) = rexp c • mexp A -/ simp [mexp_one]
theorem mexp_semi {A B C : Mat ι} (h : C * A = B * C) : C * mexp A = mexp B * C :=
  let _ : NormedAlgebra ℚ (Mat ι) := .restrictScalars ℚ ℝ _
  SemiconjBy.exp_right h
theorem mexp_app {A : Mat ι} {c : ℝ} (h : A *ᵥ x = c • x) : mexp A *ᵥ x = rexp c • x := by
  have := mexp_semi (C := vecMulVec x 1) (A := c • 1) (B := A) (by rw [mul_vecMulVec]; /-> ⊢ vecMulVec x 1 * c • 1 = vecMulVec (A *ᵥ x) 1 -/ simp [h])
  --> this : vecMulVec x 1 * mexp (c • 1) = mexp A * vecMulVec x 1
  ext i; /-> i : ι  ⊢ (mexp A *ᵥ x) i = (rexp c • x) i -/ simpa [mexp_one, mul_vecMulVec, vecMulVec_apply, -vecMulVec_one] using congr($this.symm i i)

structure Eig (A : Mat ι) (v : ι → ι → ℝ) (d : ι → ℝ) : Prop where
  mat : of v * (of v)ᵀ = 1
  sym : Aᵀ = A
  app i : A *ᵥ v i = d i • v i

theorem eig {A : Mat ι} (h : Aᵀ = A) : ∃ v d, Eig A v d :=
  have H : A.IsHermitian := h
  ⟨fun i => H.eigenvectorBasis i, _, H.eigenvectorUnitary.2.1, h, H.mulVec_eigenvectorBasis⟩

namespace Eig
variable {A : Mat ι} {v d} (h : Eig A v d)
include h
theorem orth (i j) : v i ⬝ᵥ v j = if i = j then 1 else 0 := congr($h.mat i j)
theorem unit (i) : v i ⬝ᵥ v i = 1 := by simp [h.orth]
theorem dot (x y) : x ⬝ᵥ y = ∑ i, (v i ⬝ᵥ x) * (v i ⬝ᵥ y) := (iso_dot (mul_eq_one_comm.1 h.mat) x y).symm
theorem co (i x) : v i ⬝ᵥ A *ᵥ x = d i * v i ⬝ᵥ x := by rw [← h.sym, ← mul_dot, h.app]; /-> ⊢ d i • v i ⬝ᵥ x = d i * v i ⬝ᵥ x -/ simp
theorem quad (x) : x ⬝ᵥ A *ᵥ x = ∑ i, (v i ⬝ᵥ x) ^ 2 * d i := by
  rw [h.dot]; simp only [h.co]; congr! 1; /-> x✝ : ι;  a✝ : x✝ ∈ univ  ⊢ v x✝ ⬝ᵥ x * (d x✝ * v x✝ ⬝ᵥ x) = (v x✝ ⬝ᵥ x) ^ 2 * d x✝ -/ ring
theorem sq (x) : ∑ i, (v i ⬝ᵥ x) ^ 2 = x ⬝ᵥ x := by simp [h.dot x, _root_.sq]
theorem tr_any (M : Mat ι) : M.trace = ∑ i, v i ⬝ᵥ M *ᵥ v i := by
  change _ = (of v * (M * (of v)ᵀ)).trace
  --> ⊢ trace M = (of v * (M * (of v)ᵀ)).trace
  rw [trace_mul_comm, mul_assoc, mul_eq_one_comm.1 h.mat, mul_one]
theorem tr_mul (M : Mat ι) : (M * A).trace = ∑ i, d i * v i ⬝ᵥ M *ᵥ v i := by
  simp [h.tr_any, ← mulVec_mulVec, h.app, mulVec_smul]
theorem tr : A.trace = ∑ i, d i := by simpa [h.unit] using h.tr_mul 1
theorem tr_le (M : Mat ι) : |(M * A).trace| ≤ ‖M‖ * ∑ i, |d i| := by
  grw [h.tr_mul, abs_sum_le_sum_abs, Finset.mul_sum]; gcongr with i
  --> i : ι;  a✝ : i ∈ univ  ⊢ |d i * v i ⬝ᵥ M *ᵥ v i| ≤ ‖M‖ * |d i|
  grw [abs_mul, quad_le M (h.unit i) (h.unit i), mul_comm]
theorem pow (n : ℕ) : Eig (A ^ n) v (d · ^ n) := ⟨h.mat, IsSymm.pow h.sym n, fun i => pow_app (h.app i) n⟩
theorem exp : Eig (mexp A) v fun i => rexp (d i) := ⟨h.mat, IsSymm.exp h.sym, fun i => mexp_app (h.app i)⟩
theorem smul (c : ℝ) : Eig (c • A) v (c * d ·) := ⟨h.mat, by simp [h.sym], by simp [smul_mulVec, h.app, smul_smul]⟩
theorem sub (g : Eig B v e) : Eig (A - B) v fun i => d i - e i :=
  ⟨h.mat, by simp [h.sym, g.sym], by simp [sub_mulVec, h.app, g.app, sub_smul]⟩
theorem le (i) : |d i| ≤ ‖A‖ := by simpa [h.co, h.unit] using quad_le A (h.unit i) (h.unit i)
theorem norm_le (h0 : 0 ≤ c) (H : ∀ i, |d i| ≤ c) : ‖A‖ ≤ c := norm_le_of h0 fun x => by
  --> ⊢ nrm (A *ᵥ x) ≤ c * nrm x
  refine le_of_sq_le_sq ?_ (by positivity)
  --> ⊢ nrm (A *ᵥ x) ^ 2 ≤ (c * nrm x) ^ 2
  rw [mul_pow, nrm_sq, nrm_sq, ← h.sq, ← h.sq, Finset.mul_sum]; gcongr with i
  --> i : ι;  a✝ : i ∈ univ  ⊢ (v i ⬝ᵥ A *ᵥ x) ^ 2 ≤ c ^ 2 * (v i ⬝ᵥ x) ^ 2
  grw [h.co, mul_pow, ← sq_abs, H]
theorem top : ‖A‖ = 0 ∨ ∃ i, |d i| = ‖A‖ := by
  rcases isEmpty_or_nonempty ι with _ | _
  --> h✝ : IsEmpty ι
  · simp [Subsingleton.elim A 0]
  --> h✝ : Nonempty ι
  obtain ⟨i, hi⟩ := Finite.exists_max (|d ·|)
  --> i : ι;  hi : ∀ (x : ι), |d x| ≤ |d i|
  exact .inr ⟨i, (h.le i).antisymm (h.norm_le (abs_nonneg _) hi)⟩
theorem ofFun (e : ι → ℝ) : Eig ((of v)ᵀ * diagonal e * of v) v e := ⟨h.mat, by simp [mul_assoc], fun i => by
  --> ⊢ ((of v)ᵀ * diagonal e * of v) *ᵥ v i = e i • v i
  have : of v *ᵥ v i = Pi.single i 1 := by ext j; /-> j : ι  ⊢ (of v *ᵥ v i) j = Pi.single i 1 j -/ simp [mulVec, h.orth, Pi.single_apply]
  ext; simp [← mulVec_mulVec, this, -mulVec_single, diagonal_mulVec_single]; /-> ⊢ ((of v)ᵀ *ᵥ Pi.single i (e i)) x✝ = e i * v i x✝ -/ simp [mul_comm]⟩
end Eig

def ZH {𝕜} [RCLike 𝕜] (H : Matrix ι ι 𝕜) (t : ℝ) : 𝕜 := (mexp (-t • H)).trace

theorem Eig.Z {H : Mat ι} (h : Eig H v d) (t) : ZH H t = ∑ i, rexp (-t * d i) := (h.smul (-t)).exp.tr
theorem ZH_nn {H : Mat ι} (h : Hᵀ = H) (t) : 0 ≤ ZH H t := by
  obtain ⟨v, d, h⟩ := eig h; rw [h.Z]; /-> v : ι → ι → ℝ;  d : ι → ℝ;  h : Eig H v d  ⊢ 0 ≤ ∑ i, rexp (-t * d i) -/ positivity
theorem ZH_shift (H : Mat ι) (c t : ℝ) : ZH (H + c • 1) t = rexp (-t * c) * ZH H t := by
  rw [ZH, smul_add, smul_smul, mexp_shift, trace_smul]; /-> ⊢ rexp (-t * c) • trace (mexp (-t • H)) = rexp (-t * c) * ZH H t -/ rfl

theorem peierls {H : Mat ι} (h : Hᵀ = H) (x : κ → ι → ℝ) (hx : ∀ i j, x i ⬝ᵥ x j = if i = j then 1 else 0) (t) :
    ∑ i, rexp (-t * x i ⬝ᵥ H *ᵥ x i) ≤ ZH H t := by
  obtain ⟨v, d, h⟩ := eig h
  --> v : ι → ι → ℝ;  d : ι → ℝ;  h : Eig H v d
  trans ∑ i, ∑ j, (v j ⬝ᵥ x i) ^ 2 • rexp (-t * d j)
  --> ⊢ ∑ i, rexp (-t * x i ⬝ᵥ H *ᵥ x i) ≤ ∑ i, ∑ j, (v j ⬝ᵥ x i) ^ 2 • rexp (-t * d j)
  · gcongr with i
    --> i : κ;  a✝ : i ∈ univ  ⊢ rexp (-t * x i ⬝ᵥ H *ᵥ x i) ≤ ∑ j, (v j ⬝ᵥ x i) ^ 2 • rexp (-t * d j)
    refine le_trans ?_ (convexOn_exp.map_sum_le (by simp [sq_nonneg]) (by simp [h.sq, hx]) (by simp))
    --> ⊢ rexp (-t * x i ⬝ᵥ H *ᵥ x i) ≤ rexp (∑ i_1, (v i_1 ⬝ᵥ x i) ^ 2 • (-t * d i_1))
    simp [h.quad, Finset.mul_sum, mul_left_comm]
  --> ⊢ ∑ i, ∑ j, (v j ⬝ᵥ x i) ^ 2 • rexp (-t * d j) ≤ ZH H t
  rw [sum_comm, h.Z]; gcongr with j
  --> j : ι;  a✝ : j ∈ univ  ⊢ ∑ x_1, (v j ⬝ᵥ x x_1) ^ 2 • rexp (-t * d j) ≤ rexp (-t * d j)
  have n := iso_norm (V := (of x)ᵀ) (Matrix.ext hx)
  --> n : ‖(of x)ᵀ‖ ≤ 1
  have : nrm (of x *ᵥ v j) ^ 2 ≤ 1 := by grw [nrm_mul, ← norm_tr, n]; /-> ⊢ (1 * nrm (v j)) ^ 2 ≤ 1 -/ simp [nrm_eq, h.unit]
  rw [← sum_smul]; refine mul_le_of_le_one_left (by positivity) (le_of_eq_of_le ?_ this)
  --> ⊢ ∑ i, (v j ⬝ᵥ x i) ^ 2 = nrm (of x *ᵥ v j) ^ 2
  rw [nrm_sq]; simp only [sq, dotProduct_comm (v j)]; /-> ⊢ ∑ x_1, x x_1 ⬝ᵥ v j * x x_1 ⬝ᵥ v j = of x *ᵥ v j ⬝ᵥ of x *ᵥ v j -/ rfl

theorem ZH_le {H : Mat ι} {K : Mat κ} (h : Hᵀ = H) (k : Kᵀ = K) {V : Matrix ι κ ℝ} (hV : Vᵀ * V = 1) (ht : 0 ≤ t)
    (hc : ∀ x, x ⬝ᵥ x = 1 → x ⬝ᵥ (Vᵀ * H * V - K) *ᵥ x ≤ c) : ZH K t ≤ rexp (t * c) * ZH H t := by
  obtain ⟨v, d, k⟩ := eig k
  --> v : κ → κ → ℝ;  d : κ → ℝ;  k : Eig K v d
  grw [k.Z, ← peierls h (V *ᵥ v ·) (by simp [iso_dot hV, k.orth]), Finset.mul_sum]; gcongr with i
  --> i : κ;  a✝ : i ∈ univ  ⊢ rexp (-t * d i) ≤ rexp (t * c) * rexp (-t * V *ᵥ v i ⬝ᵥ H *ᵥ V *ᵥ v i)
  have := hc _ (k.unit i)
  --> this : v i ⬝ᵥ (Vᵀ * H * V - K) *ᵥ v i ≤ c
  simp only [sub_mulVec, dotProduct_sub, k.co, k.unit, ← mulVec_mulVec, ← mul_dot] at this
  --> this : V *ᵥ v i ⬝ᵥ H *ᵥ V *ᵥ v i - d i * 1 ≤ c
  rw [← Real.exp_add]; gcongr; /-> ⊢ -t * d i ≤ t * c + -t * V *ᵥ v i ⬝ᵥ H *ᵥ V *ᵥ v i -/ nlinarith

theorem ZH_convex {A B : Mat ι} (a : Aᵀ = A) (b : Bᵀ = B) {x r : ℝ} (h : |x| ≤ r) (t) :
    ZH (A + x • B) t ≤ max (ZH (A + -r • B) t) (ZH (A + r • B) t) := by
  have s (x : ℝ) : (A + x • B)ᵀ = A + x • B := by simp [a, b]
  obtain ⟨v, d, k⟩ := eig (s x)
  --> v : ι → ι → ℝ;  d : ι → ℝ;  k : Eig (A + x • B) v d
  obtain ⟨p, q, hp, hq, e, hx⟩ := Icc_subset_segment (abs_le.1 h)
  --> p q : ℝ;  hp : 0 ≤ p;  hq : 0 ≤ q;  e : p + q = 1;  hx : p • -r + q • r = x
  refine le_trans ?_ (Convex.combo_le_max _ _ hp hq e)
  --> ⊢ ZH (A + x • B) t ≤ p • ZH (A + -r • B) t + q • ZH (A + r • B) t
  grw [k.Z, ← peierls (s _) v k.orth, ← peierls (s _) v k.orth, smul_sum, smul_sum, ← sum_add_distrib]
  --> ⊢ ∑ i, rexp (-t * d i) ≤ ∑ x, (p • rexp (-t * v x ⬝ᵥ (A + -r • B) *ᵥ v x) + q • rexp (-t * v x ⬝ᵥ (A + r • B) *ᵥ v x))
  gcongr with i
  --> i : ι;  a✝ : i ∈ univ
  --> ⊢ rexp (-t * d i) ≤ p • rexp (-t * v i ⬝ᵥ (A + -r • B) *ᵥ v i) + q • rexp (-t * v i ⬝ᵥ (A + r • B) *ᵥ v i)
  refine le_trans ?_ (convexOn_exp.2 trivial trivial hp hq e)
  --> ⊢ rexp (-t * d i) ≤ rexp (p • (-t * v i ⬝ᵥ (A + -r • B) *ᵥ v i) + q • (-t * v i ⬝ᵥ (A + r • B) *ᵥ v i))
  have := k.co i (v i)
  --> this : v i ⬝ᵥ (A + x • B) *ᵥ v i = d i * v i ⬝ᵥ v i
  simp [add_mulVec, smul_mulVec, k.unit, -neg_smul] at this hx ⊢
  --> this : v i ⬝ᵥ A *ᵥ v i + x * v i ⬝ᵥ B *ᵥ v i = d i;  hx : -(p * r) + q * r = x
  --> ⊢ q * (t * (v i ⬝ᵥ A *ᵥ v i + r * v i ⬝ᵥ B *ᵥ v i)) + p * (t * (v i ⬝ᵥ A *ᵥ v i + -(r * v i ⬝ᵥ B *ᵥ v i))) ≤ t * d i
  subst hx; /-> h : |-(p * r) + q * r| ≤ r;  k : Eig (A + (-(p * r) + q * r) • B) v d;  this : v i ⬝ᵥ A *ᵥ v i + (-(p * r) + q * r) * v i ⬝ᵥ B *ᵥ v i = d i -/ linear_combination t * this + t * v i ⬝ᵥ A *ᵥ v i * e

theorem mexp_equiv {𝕜} [RCLike 𝕜] (H : Matrix ι ι 𝕜) (e : κ ≃ ι) : mexp (H.submatrix e e) = (mexp H).submatrix e e :=
  let _ : NormedAlgebra ℚ (Matrix ι ι 𝕜) := .restrictScalars ℚ 𝕜 _
  (NormedSpace.map_exp (reindexAlgEquiv 𝕜 𝕜 e.symm) (continuous_id.matrix_submatrix _ _) H).symm
theorem trace_equiv {𝕜} [RCLike 𝕜] (H : Matrix ι ι 𝕜) (e : κ ≃ ι) : (H.submatrix e e).trace = H.trace := e.sum_comp fun i => H i i
theorem ZH_equiv {𝕜} [RCLike 𝕜] (H : Matrix ι ι 𝕜) (e : κ ≃ ι) (t) : ZH (H.submatrix e e) t = ZH H t := by
  rw [ZH, ZH, ← trace_equiv _ e, ← mexp_equiv]; /-> ⊢ (mexp (-t • H.submatrix ⇑e ⇑e)).trace = (mexp ((-t • H).submatrix ⇑e ⇑e)).trace -/ rfl

theorem mexp_nn {A : Mat ι} (h : ∀ i j, i ≠ j → 0 ≤ A i j) (i j) : 0 ≤ mexp A i j := by
  obtain ⟨c, hc⟩ := Finite.exists_le fun i => -A i i
  --> c : ℝ;  hc : ∀ (i : ι), -A i i ≤ c
  have s := Pi.hasSum.1 (Pi.hasSum.1 (NormedSpace.exp_series_hasSum_exp' (𝕂 := ℝ) (A + c • 1)) i) j
  --> s : HasSum (fun i_1 => ((↑i_1.factorial)⁻¹ • (A + c • 1) ^ i_1) i j) (mexp (A + c • 1) i j)
  rw [mexp_shift] at s
  --> s : HasSum (fun i_1 => ((↑i_1.factorial)⁻¹ • (A + c • 1) ^ i_1) i j) ((rexp c • mexp A) i j)
  refine nonneg_of_mul_nonneg_right (s.nonneg fun n => mul_nonneg (by positivity) (pow_apply_nonneg (fun i j => ?_) _ _ _)) c.exp_pos
  --> s : HasSum (fun i => ((↑i.factorial)⁻¹ • (A + c • 1) ^ i) i✝ j✝) ((rexp c • mexp A) i✝ j✝);  n : ℕ
  --> ⊢ 0 ≤ (A + c • 1) i j
  have := hc i
  --> this : -A i i ≤ c
  simp [one_apply]; /-> ⊢ 0 ≤ A i j + if i = j then c else 0 -/ grind

theorem gersh {A : Mat ι} (h : Aᵀ = A) {g : ι → ℝ} (g0 : ∀ i, 0 < g i)
    (H : ∀ i, 0 ≤ ∑ j, (if i = j then A i j else -|A i j|) * g j) (x) : 0 ≤ x ⬝ᵥ A *ᵥ x := by
  obtain ⟨y, rfl⟩ : ∃ y, x = g * y := ⟨x / g, by ext i; /-> i : ι  ⊢ x i = (g * (x / g)) i -/ simp [mul_div_cancel₀ _ (g0 i).ne']⟩
  --> ⊢ 0 ≤ (g * y) ⬝ᵥ A *ᵥ (g * y)
  let f i j := g i * y i * (A i j * (g j * y j)) - g i * y i ^ 2 * ((if i = j then A i j else -|A i j|) * g j)
  have a : 0 ≤ ∑ i, ∑ j, (f i j + f j i) := sum_nonneg fun i _ => sum_nonneg fun j _ => by
    --> i : ι;  x✝¹ : i ∈ univ;  j : ι;  x✝ : j ∈ univ  ⊢ 0 ≤ f i j + f j i
    simp only [f, show A j i = A i j from congr($h i j), eq_comm (a := j)]
    --> ⊢ 0 ≤ g i * y i * (A i j * (g j * y j)) - g i * y i ^ 2 * ((if i = j then A i j else -|A i j|) * g j) + (g j * y j * (A i j * (g i * y i)) - g j * y j ^ 2 * ((if i = j then A i j else -|A i j|) * g i))
    split_ifs with e
    --> e : i = j
    --> ⊢ 0 ≤ g i * y i * (A i j * (g j * y j)) - g i * y i ^ 2 * (A i j * g j) + (g j * y j * (A i j * (g i * y i)) - g j * y j ^ 2 * (A i j * g i))
    · subst e; /-> ⊢ 0 ≤ g i * y i * (A i i * (g i * y i)) - g i * y i ^ 2 * (A i i * g i) + (g i * y i * (A i i * (g i * y i)) - g i * y i ^ 2 * (A i i * g i)) -/ linarith
    --> e : ¬i = j
    --> ⊢ 0 ≤ g i * y i * (A i j * (g j * y j)) - g i * y i ^ 2 * (-|A i j| * g j) + (g j * y j * (A i j * (g i * y i)) - g j * y j ^ 2 * (-|A i j| * g i))
    have := mul_nonneg (mul_pos (g0 i) (g0 j)).le (abs_nonneg (A i j))
    --> this : 0 ≤ g i * g j * |A i j|
    rcases abs_choice (A i j) with e | e <;> rw [e] at this ⊢ <;> nlinarith only [this, sq_nonneg (y i - y j), sq_nonneg (y i + y j)]
  have b := sum_nonneg fun i (_ : i ∈ univ) => mul_nonneg (mul_nonneg (g0 i).le (sq_nonneg (y i))) (H i)
  --> b : 0 ≤ ∑ i, g i * y i ^ 2 * ∑ j, (if i = j then A i j else -|A i j|) * g j
  simp only [sum_add_distrib] at a; rw [sum_comm (f := fun i j => f j i)] at a
  --> a : 0 ≤ ∑ x, ∑ x_1, f x x_1 + ∑ y, ∑ x, f y x
  simp only [f, sum_sub_distrib, ← Finset.mul_sum] at a
  --> a : 0 ≤ ∑ x, g x * y x * ∑ i, A x i * (g i * y i) - ∑ x, g x * y x ^ 2 * ∑ i, (if x = i then A x i else -|A x i|) * g i + (∑ x, g x * y x * ∑ i, A x i * (g i * y i) - ∑ x, g x * y x ^ 2 * ∑ i, (if x = i then A x i else -|A x i|) * g i)
  simp only [dotProduct, mulVec, Pi.mul_apply]; /-> ⊢ 0 ≤ ∑ x, g x * y x * ∑ x_1, A x x_1 * (g x_1 * y x_1) -/ linarith

end N
end
end

section -- A.Lie
noncomputable section
namespace N
open Matrix Finset Filter Topology
open scoped Matrix.Norms.L2Operator Kronecker Real
variable {ι κ μ ν : Type} [Fintype ι] [DecidableEq ι] [Fintype κ] [DecidableEq κ] [Fintype μ] [DecidableEq μ] [Fintype ν] [DecidableEq ν]

variable {𝕜 α : Type} [RCLike 𝕜] {l : Filter α} {n : α → ℕ}

local instance : NormedAlgebra ℝ (Matrix ι ι 𝕜) := ⟨fun r A => by rw [← algebraMap_smul 𝕜 r, norm_smul]; /-> ⊢ ‖(algebraMap ℝ 𝕜) r‖ * ‖A‖ ≤ ‖r‖ * ‖A‖ -/ simp⟩

theorem lim_exp {X : α → Matrix ι ι 𝕜} (hn : Tendsto n l atTop) (h : Tendsto (fun k => (n k : ℝ) • (X k - 1)) l (𝓝 R)) :
    Tendsto (fun k => X k ^ n k) l (𝓝 (mexp R)) := by
  rw [NormedSpace.exp_eq_tsum ℝ]
  --> ⊢ Tendsto (fun k => X k ^ n k) l (𝓝 ((fun x => ∑' (n : ℕ), (↑n.factorial)⁻¹ • x ^ n) R))
  refine (tendsto_tsum_of_dominated_convergence (f := fun k j => (((n k).choose j : ℝ) * (n k : ℝ)⁻¹ ^ j) • ((n k : ℝ) • (X k - 1)) ^ j)
    ((Real.summable_pow_div_factorial (‖R‖ + 1)).mul_left ‖(1 : Matrix ι ι 𝕜)‖) (fun j => .smul ?_ (h.pow j)) ?_).congr' ?_
  --> j : ℕ  ⊢ Tendsto (fun x => ↑((n x).choose j) * (↑(n x))⁻¹ ^ j) l (𝓝 (↑j.factorial)⁻¹)
  · simpa using! (ProbabilityTheory.tendsto_choose_mul_pow_atTop (r := 1) (p := fun n => (n : ℝ)⁻¹) j
      (tendsto_const_nhds.congr' ((eventually_ne_atTop 0).mono (by simp +contextual)))).comp hn
  --> ⊢ ∀ᶠ (n_1 : α) in l, ∀ (k : ℕ), ‖(↑((n n_1).choose k) * (↑(n n_1))⁻¹ ^ k) • (↑(n n_1) • (X n_1 - 1)) ^ k‖ ≤ ‖1‖ * ((‖R‖ + 1) ^ k / ↑k.factorial)
  · filter_upwards [h.norm.eventually_le_const (lt_add_one _), hn.eventually_ne_atTop 0] with k b c j
    --> k : α;  b : ‖↑(n k) • (X k - 1)‖ ≤ ‖R‖ + 1;  c : n k ≠ 0;  j : ℕ
    --> ⊢ ‖(↑((n k).choose j) * (↑(n k))⁻¹ ^ j) • (↑(n k) • (X k - 1)) ^ j‖ ≤ ‖1‖ * ((‖R‖ + 1) ^ j / ↑j.factorial)
    generalize (n k : ℝ) • (X k - 1) = Y at b
    --> Y : Matrix ι ι 𝕜;  b : ‖Y‖ ≤ ‖R‖ + 1
    --> ⊢ ‖(↑((n k).choose j) * (↑(n k))⁻¹ ^ j) • Y ^ j‖ ≤ ‖1‖ * ((‖R‖ + 1) ^ j / ↑j.factorial)
    have : ‖Y ^ j‖ ≤ ‖(1 : Matrix ι ι 𝕜)‖ * (‖R‖ + 1) ^ j := by
      induction j with
      --> ⊢ ‖Y ^ 0‖ ≤ ‖1‖ * (‖R‖ + 1) ^ 0
      | zero => simp
      --> ih : ‖Y ^ j‖ ≤ ‖1‖ * (‖R‖ + 1) ^ j  ⊢ ‖Y ^ (j + 1)‖ ≤ ‖1‖ * (‖R‖ + 1) ^ (j + 1)
      | succ j ih => simpa [pow_succ, mul_assoc] using norm_mul_le_of_le ih b
    grw [norm_smul, Real.norm_of_nonneg (by positivity), this, Nat.choose_le_pow_div (α := ℝ), inv_pow]; field_simp; /-> ⊢ ‖1‖ ≤ ‖1‖ -/ rfl
  --> ⊢ (fun x => ∑' (k : ℕ), (↑((n x).choose k) * (↑(n x))⁻¹ ^ k) • (↑(n x) • (X x - 1)) ^ k) =ᶠ[l] fun k => X k ^ n k
  filter_upwards [hn.eventually_ne_atTop 0] with k c
  --> k : α;  c : n k ≠ 0
  --> ⊢ ∑' (k_1 : ℕ), (↑((n k).choose k_1) * (↑(n k))⁻¹ ^ k_1) • (↑(n k) • (X k - 1)) ^ k_1 = X k ^ n k
  conv_rhs => rw [← sub_add_cancel (X k) 1, (Commute.one_right _).add_pow]
  --> ⊢ … = ∑ m ∈ range (n k + 1), (X k - 1) ^ m * 1 ^ (n k - m) * ↑((n k).choose m)
  rw [tsum_eq_sum (s := range (n k + 1)) (by simp +contextual [Nat.choose_eq_zero_iff])]
  --> ⊢ ∑ b ∈ range (n k + 1), (↑((n k).choose b) * (↑(n k))⁻¹ ^ b) • (↑(n k) • (X k - 1)) ^ b = …
  simp [smul_pow, smul_smul, c]; /-> ⊢ ∑ x ∈ range (n k + 1), ↑((n k).choose x) • (X k - 1) ^ x = ∑ x ∈ range (n k + 1), (X k - 1) ^ x * ↑((n k).choose x) -/ simp [Nat.cast_smul_eq_nsmul, Nat.cast_comm]

theorem lie (A B : Matrix ι ι 𝕜) :
    Tendsto (fun k : ℕ => ‖((mexp ((2 ^ k : ℝ)⁻¹ • A) * mexp ((2 ^ k : ℝ)⁻¹ • B)) ^ 2 ^ k).trace‖) atTop (𝓝 ‖(mexp (A + B)).trace‖) := by
  refine ((continuous_id.matrix_trace.tendsto _).comp (lim_exp (tendsto_pow_atTop_atTop_of_one_lt one_lt_two) ?_)).norm
  --> ⊢ Tendsto (fun k => ↑(2 ^ k) • (mexp ((2 ^ k)⁻¹ • A) * mexp ((2 ^ k)⁻¹ • B) - 1)) atTop (𝓝 (A + B))
  simpa [Function.comp_def] using ((hasDerivAt_exp_smul_const A (0 : ℝ)).mul (hasDerivAt_exp_smul_const B 0)).tendsto_slope_zero_right.comp
    (tendsto_inv_atTop_nhdsGT_zero.comp (tendsto_pow_atTop_atTop_of_one_lt one_lt_two))

theorem tr_pow_comm (A B : Matrix ι ι 𝕜) : ∀ n : ℕ, ((A * B) ^ n).trace = ((B * A) ^ n).trace
  | 0 => rfl
  | n + 1 => by rw [pow_succ', mul_assoc, trace_mul_comm, mul_assoc, mul_pow_mul, pow_succ', mul_assoc]

open Pointwise in
def ball2 (C : ℝ) (k : ℕ) : Set (Matrix ι ι 𝕜) := {A | ‖((A * Aᴴ) ^ 2 ^ k).trace‖ ≤ C}
open Pointwise in
theorem holder2 (C : ℝ) (k : ℕ) : ∀ M ∈ (ball2 C k * ball2 C k : Set (Matrix ι ι 𝕜)) ^ 2 ^ k, ‖M.trace‖ ≤ C := by
  induction k with
  | zero =>
    --> ⊢ ∀ M ∈ (ball2 C 0 * ball2 C 0) ^ 2 ^ 0, ‖M.trace‖ ≤ C
    rw [pow_zero, pow_one]; rintro _ ⟨A, a, B, b, rfl⟩
    --> A : Matrix ι ι 𝕜;  a : A ∈ ball2 C 0;  B : Matrix ι ι 𝕜;  b : B ∈ ball2 C 0
    --> ⊢ ‖((fun x1 x2 => x1 * x2) A B).trace‖ ≤ C
    have e (A : Matrix ι ι 𝕜) : ‖(A * Aᴴ).trace‖ = ∑ i, ∑ j, ‖A i j‖ ^ 2 := by
      simp [trace, Matrix.mul_apply, RCLike.mul_conj]; norm_cast; /-> ⊢ |∑ i, ∑ i_1, ‖A i i_1‖ ^ 2| = ∑ i, ∑ j, ‖A i j‖ ^ 2 -/ exact abs_of_nonneg (by positivity)
    simp [ball2, e] at a b; rw [sum_comm] at b
    --> a : ∑ i, ∑ j, ‖A i j‖ ^ 2 ≤ C;  b : ∑ y, ∑ x, ‖B x y‖ ^ 2 ≤ C
    have : ‖(A * B).trace‖ ≤ ∑ i, ∑ j, (‖A i j‖ ^ 2 + ‖B j i‖ ^ 2) / 2 := norm_sum_le_of_le _ fun i _ => norm_sum_le_of_le _ fun j _ => by
      --> i : ι;  x✝¹ : i ∈ univ;  j : ι;  x✝ : j ∈ univ
      --> ⊢ ‖(fun j => A i j) j * (fun j => B j i) j‖ ≤ (‖A i j‖ ^ 2 + ‖B j i‖ ^ 2) / 2
      rw [norm_mul]; /-> ⊢ ‖(fun j => A i j) j‖ * ‖(fun j => B j i) j‖ ≤ (‖A i j‖ ^ 2 + ‖B j i‖ ^ 2) / 2 -/ linarith [sq_nonneg (‖A i j‖ - ‖B j i‖)]
    simp only [← sum_div, sum_add_distrib] at this; /-> this : ‖(A * B).trace‖ ≤ (∑ x, ∑ x_1, ‖A x x_1‖ ^ 2 + ∑ x, ∑ x_1, ‖B x_1 x‖ ^ 2) / 2 -/ linarith
  | succ k ih =>
    --> ih : ∀ M ∈ (ball2 C k * ball2 C k) ^ 2 ^ k, ‖M.trace‖ ≤ C
    --> ⊢ ∀ M ∈ (ball2 C (k + 1) * ball2 C (k + 1)) ^ 2 ^ (k + 1), ‖M.trace‖ ≤ C
    rw [pow_succ', pow_mul, sq]
    --> ⊢ ∀ M ∈ (ball2 C (k + 1) * ball2 C (k + 1) * (ball2 C (k + 1) * ball2 C (k + 1))) ^ 2 ^ k, ‖M.trace‖ ≤ C
    suffices s : (ball2 C (k + 1) * ball2 C (k + 1) : Set (Matrix ι ι 𝕜)) ⊆ ball2 C k from fun M h => ih M (Set.pow_subset_pow_left (Set.mul_subset_mul s s) h)
    rintro _ ⟨A, a : _ ≤ C, B, b : _ ≤ C, rfl⟩
    --> A : Matrix ι ι 𝕜;  a : ‖((A * Aᴴ) ^ 2 ^ (k + 1)).trace‖ ≤ C;  B : Matrix ι ι 𝕜
    --> b : ‖((B * Bᴴ) ^ 2 ^ (k + 1)).trace‖ ≤ C  ⊢ (fun x1 x2 => x1 * x2) A B ∈ ball2 C k
    rw [tr_pow_comm] at a; rw [pow_succ', pow_mul, sq] at a b
    --> a : ‖((Aᴴ * A * (Aᴴ * A)) ^ 2 ^ k).trace‖ ≤ C;  b : ‖((B * Bᴴ * (B * Bᴴ)) ^ 2 ^ k).trace‖ ≤ C
    have := ih ((Aᴴ * A * (B * Bᴴ)) ^ 2 ^ k) (Set.pow_mem_pow (Set.mul_mem_mul (by simpa [ball2]) (by simpa [ball2])))
    --> this : ‖((Aᴴ * A * (B * Bᴴ)) ^ 2 ^ k).trace‖ ≤ C
    rw [mul_assoc, tr_pow_comm] at this; /-> this : ‖((A * (B * Bᴴ) * Aᴴ) ^ 2 ^ k).trace‖ ≤ C -/ simpa [ball2, mul_assoc] using this

theorem dyson (X : Matrix ι ι 𝕜) (k : ℕ) : ‖((X * X) ^ 2 ^ k).trace‖ ≤ ‖((X * Xᴴ) ^ 2 ^ k).trace‖ :=
  holder2 _ k _ (Set.pow_mem_pow (Set.mul_mem_mul (by simp [ball2]) (by simp [ball2])))

theorem mexp_mul (A : Matrix ι ι 𝕜) (a b : ℝ) : mexp (a • A) * mexp (b • A) = mexp ((a + b) • A) := by
  rw [add_smul, exp_add_of_commute _ _ (((Commute.refl A).smul_left a).smul_right b)]
theorem mexp_pow (A : Matrix ι ι 𝕜) (a : ℝ) (n : ℕ) : mexp (a • A) ^ n = mexp ((n * a) • A) := by
  rw [mul_smul, Nat.cast_smul_eq_nsmul, Matrix.exp_nsmul]

theorem ZH_real (H : Mat ι) (t) : ZH (H.map Complex.ofReal) t = ZH H t := by
  let _ : NormedAlgebra ℚ (Mat ι) := .restrictScalars ℚ ℝ _
  have := NormedSpace.map_exp (Complex.ofRealAm.mapMatrix (m := ι)) (continuous_id.matrix_map Complex.continuous_ofReal) (-t • H)
  --> this : Complex.ofRealAm.mapMatrix (mexp (-t • H)) = mexp (Complex.ofRealAm.mapMatrix (-t • H))
  rw [map_smul] at this
  --> this : Complex.ofRealAm.mapMatrix (mexp (-t • H)) = mexp (-t • Complex.ofRealAm.mapMatrix H)
  exact congr(trace $this.symm).trans (by simp [ZH, trace])

theorem ZH_herm {M : Matrix ι ι ℂ} {H : Mat ι} (h : M + Mᴴ = (2 : ℝ) • H.map Complex.ofReal) (t) : ‖ZH M t‖ ≤ |ZH H t| := by
  have := lie ((-t / 2) • M) ((-t / 2) • Mᴴ)
  --> this : Tendsto (fun k => ‖((mexp ((2 ^ k)⁻¹ • (-t / 2) • M) * mexp ((2 ^ k)⁻¹ • (-t / 2) • Mᴴ)) ^ 2 ^ k).trace‖) atTop (𝓝 ‖(mexp ((-t / 2) • M + (-t / 2) • Mᴴ)).trace‖)
  rw [← smul_add, h, smul_smul, div_mul_cancel₀ _ two_ne_zero, ← ZH, ZH_real, Complex.norm_real] at this
  --> this : Tendsto … atTop (𝓝 ‖ZH H t‖)
  refine ge_of_tendsto' this fun k => ?_
  --> k : ℕ
  --> ⊢ ‖ZH M t‖ ≤ ‖((mexp ((2 ^ k)⁻¹ • (-t / 2) • M) * mexp ((2 ^ k)⁻¹ • (-t / 2) • Mᴴ)) ^ 2 ^ k).trace‖
  convert! dyson (mexp ((2 ^ k : ℝ)⁻¹ • (-t / 2) • M)) k using 2
  --> ⊢ ZH M t = ((mexp ((2 ^ k)⁻¹ • (-t / 2) • M) * mexp ((2 ^ k)⁻¹ • (-t / 2) • M)) ^ 2 ^ k).trace
  · rw [smul_smul, mexp_mul, mexp_pow, ZH]; congr 3; push_cast; /-> ⊢ -t = 2 ^ k * ((2 ^ k)⁻¹ * (-t / 2) + (2 ^ k)⁻¹ * (-t / 2)) -/ field
  --> ⊢ … = ((mexp ((2 ^ k)⁻¹ • (-t / 2) • M) * (mexp ((2 ^ k)⁻¹ • (-t / 2) • M))ᴴ) ^ 2 ^ k).trace
  · simp [← exp_conjTranspose]

theorem golden {A B : Mat ι} (a : Aᵀ = A) (b : Bᵀ = B) : (mexp (A + B)).trace ≤ |(mexp B * mexp A).trace| := by
  refine (le_abs_self _).trans (le_of_tendsto' (lie A B) fun k => ?_)
  --> k : ℕ  ⊢ ‖((mexp ((2 ^ k)⁻¹ • A) * mexp ((2 ^ k)⁻¹ • B)) ^ 2 ^ k).trace‖ ≤ |(mexp B * mexp A).trace|
  rw [tr_pow_comm]
  --> ⊢ ‖((mexp ((2 ^ k)⁻¹ • B) * mexp ((2 ^ k)⁻¹ • A)) ^ 2 ^ k).trace‖ ≤ |(mexp B * mexp A).trace|
  induction k with
  --> ⊢ ‖((mexp ((2 ^ 0)⁻¹ • B) * mexp ((2 ^ 0)⁻¹ • A)) ^ 2 ^ 0).trace‖ ≤ |(mexp B * mexp A).trace|
  | zero => simp
  | succ k ih =>
    --> ih : ‖((mexp ((2 ^ k)⁻¹ • B) * mexp ((2 ^ k)⁻¹ • A)) ^ 2 ^ k).trace‖ ≤ |(mexp B * mexp A).trace|
    --> ⊢ ‖((mexp ((2 ^ (k + 1))⁻¹ • B) * mexp ((2 ^ (k + 1))⁻¹ • A)) ^ 2 ^ (k + 1)).trace‖ ≤ |(mexp B * mexp A).trace|
    grw [pow_succ' (2 : ℕ), pow_mul, sq, dyson, ← ih, conjTranspose_mul, ← mul_assoc, tr_pow_comm]
    --> ⊢ ‖(((mexp ((2 ^ (k + 1))⁻¹ • B))ᴴ * (mexp ((2 ^ (k + 1))⁻¹ • B) * mexp ((2 ^ (k + 1))⁻¹ • A) * (mexp ((2 ^ (k + 1))⁻¹ • A))ᴴ)) ^ 2 ^ k).trace‖ ≤ ‖((mexp ((2 ^ k)⁻¹ • B) * mexp ((2 ^ k)⁻¹ • A)) ^ 2 ^ k).trace‖
    simp only [conjTranspose_eq_transpose_of_trivial, ← exp_transpose, transpose_smul, a, b]
    --> ⊢ ‖((mexp ((2 ^ (k + 1))⁻¹ • B) * (… * mexp ((2 ^ (k + 1))⁻¹ • A))) ^ 2 ^ k).trace‖ ≤ …
    rw [mul_assoc, mexp_mul, ← mul_assoc, mexp_mul, show (2 ^ (k + 1) : ℝ)⁻¹ + (2 ^ (k + 1))⁻¹ = (2 ^ k)⁻¹ by ring]

end N
end
end

section -- A.Pi
noncomputable section
namespace N
open Matrix Finset Filter Topology
open scoped Matrix.Norms.L2Operator Kronecker Real
variable {ι κ μ ν : Type} [Fintype ι] [DecidableEq ι] [Fintype κ] [DecidableEq κ] [Fintype μ] [DecidableEq μ] [Fintype ν] [DecidableEq ν]

variable {𝕜 I X : Type} [RCLike 𝕜] [Fintype I] [DecidableEq I] [TopologicalSpace X]
notation "Mk[" k "] " ι:max => Matrix ι ι k

section
variable {τ : I → Type} [∀ i, Fintype (τ i)] [∀ i, DecidableEq (τ i)]

def piK (M : ∀ i, Mk[𝕜] (τ i)) : Mk[𝕜] (∀ i, τ i) := of fun s t => ∏ i, M i (s i) (t i)

theorem piK_mul (A B : ∀ i, Mk[𝕜] (τ i)) : piK A * piK B = piK fun i => A i * B i := by
  ext; /-> i✝ j✝ : (i : I) → τ i  ⊢ (piK A * piK B) i✝ j✝ = piK (fun i => A i * B i) i✝ j✝ -/ simp [piK, Matrix.mul_apply, Fintype.prod_sum, prod_mul_distrib]
@[simp] theorem piK_diag (d : ∀ i, τ i → 𝕜) : piK (fun i => diagonal (d i)) = diagonal fun s => ∏ i, d i (s i) := by
  ext; /-> i✝ j✝ : (i : I) → τ i  ⊢ piK (fun i => diagonal (d i)) i✝ j✝ = diagonal (fun s => ∏ i, d i (s i)) i✝ j✝ -/ simp [piK, diagonal_apply, prod_ite_zero, funext_iff]
@[simp] theorem piK_one : piK (fun i => (1 : Mk[𝕜] (τ i))) = 1 := by simpa using piK_diag (𝕜 := 𝕜) (τ := τ) fun _ _ => 1
theorem piK_tr (A : ∀ i, Mk[𝕜] (τ i)) : (piK A)ᵀ = piK fun i => (A i)ᵀ := rfl
theorem piK_smul (c : I → 𝕜) (A : ∀ i, Mk[𝕜] (τ i)) : piK (fun i => c i • A i) = (∏ i, c i) • piK A := by
  ext; /-> i✝ j✝ : (i : I) → τ i  ⊢ piK (fun i => c i • A i) i✝ j✝ = ((∏ i, c i) • piK A) i✝ j✝ -/ simp [piK, prod_mul_distrib]
theorem piK_sum (A : ∀ i, κ → Mk[𝕜] (τ i)) : piK (fun i => ∑ a, A i a) = ∑ a : I → κ, piK fun i => A i (a i) := by
  ext; /-> i✝ j✝ : (i : I) → τ i  ⊢ piK (fun i => ∑ a, A i a) i✝ j✝ = (∑ a, piK fun i => A i (a i)) i✝ j✝ -/ simp [piK, Matrix.sum_apply, Fintype.prod_sum]
@[fun_prop] theorem piK_cont : Continuous (piK (τ := τ) (𝕜 := 𝕜)) :=
  continuous_matrix fun _ _ => continuous_finsetProd _ fun i _ => (continuous_apply i).matrix_elem _ _

theorem piK_single (i) (M : Mk[𝕜] (τ i)) (s t) :
    piK (Pi.mulSingle i M) s t = if ∀ j, j ≠ i → s j = t j then M (s i) (t i) else 0 := by
  rw [piK, of_apply, Fintype.prod_eq_mul_prod_compl i, prod_congr rfl fun j h => by rw [Pi.mulSingle_eq_of_ne (by simpa using h)]]
  --> ⊢ Pi.mulSingle i M i (s i) (t i) * ∏ j ∈ {i}ᶜ, 1 (s j) (t j) = …
  simp [one_apply, prod_ite_zero]

def on (i : I) : Mk[𝕜] (τ i) →ₐ[𝕜] Mk[𝕜] (∀ i, τ i) :=
  .ofLinearMap ⟨⟨fun M => piK (Pi.mulSingle i M), by intros; ext; simp [piK_single, ite_add_zero]⟩, by intros; ext; /-> m✝ : 𝕜;  x✝ : Matrix (τ i) (τ i) 𝕜;  i✝ j✝ : (i : I) → τ i  ⊢ { toFun := fun M => piK (Pi.mulSingle i M), map_add' := ⋯ }.toFun (m✝ • x✝) i✝ j✝ = ((RingHom.id 𝕜) m✝ • { toFun := fun M => piK (Pi.mulSingle i M), map_add' := ⋯ }.toFun x✝) i✝ j✝ -/ simp [piK_single]⟩
    (by simpa using! piK_one) (by simp [piK_mul, Pi.mulSingle_mul, Pi.mul_def])

theorem on_eq (i) (M : Mk[𝕜] (τ i)) : on i M = piK (Pi.mulSingle i M) := rfl
theorem on_apply (i) (M : Mk[𝕜] (τ i)) (s t) : on i M s t = if ∀ j, j ≠ i → s j = t j then M (s i) (t i) else 0 := piK_single ..
@[simp] theorem on_tr (i) (M : Mk[𝕜] (τ i)) : (on i M)ᵀ = on i Mᵀ := by ext; /-> i✝ j✝ : (i : I) → τ i  ⊢ ((on i) M)ᵀ i✝ j✝ = (on i) Mᵀ i✝ j✝ -/ simp [on_apply, eq_comm]
theorem on_semi {A : ∀ i, Mk[𝕜] (τ i)} {M K} (h : A i * M = K * A i) : piK A * on i M = on i K * piK A := by
  simp only [on_eq, piK_mul]; congr! 2 with j
  --> j : I  ⊢ A j * Pi.mulSingle i M j = Pi.mulSingle i K j * A j
  obtain rfl | e := eq_or_ne j i <;> simp [*]
theorem on_comm {i j : I} (h : i ≠ j) (M : Mk[𝕜] (τ i)) (K) : on i M * on j K = on j K * on i M := on_semi (by simp [h])

/-- `M = M0 + ε D + o(ε)` -/
def First {E} [AddCommGroup E] [Module 𝕜 E] [TopologicalSpace E] (ε : X → 𝕜) (M M0 D : X → E) :=
  ∃ R : X → E, Continuous R ∧ (∀ x, M x = M0 x + ε x • R x) ∧ ∀ x, ε x = 0 → R x = D x

def wt (ε : 𝕜) (a : Option κ) : 𝕜 := if a = none then 1 else ε

theorem first {ε : X → 𝕜} (h : Continuous ε) (f : X → (I → Option κ) → Mk[𝕜] ι) (c : ∀ a, Continuous (f · a)) :
    First ε (fun x => ∑ a, (∏ i, wt (ε x) (a i)) • f x a) (f · fun _ => none) fun x => ∑ i, ∑ a, f x fun j => if j = i then some a else none := by
  refine ⟨fun x => ∑ a ∈ {fun _ => none}ᶜ, ε x ^ (#{i | a i ≠ none} - 1) • f x a, by fun_prop, fun x => ?_, fun x e => ?_⟩ <;> dsimp only
  --> x : X
  --> ⊢ ∑ a, (∏ i, wt (ε x) (a i)) • f x a = (f x fun x => none) + ε x • ∑ a ∈ {fun x => none}ᶜ, ε x ^ (#{i | a i ≠ none} - 1) • f x a
  · rw [Fintype.sum_eq_add_sum_compl fun _ => none, smul_sum]; congr! 2 with a e
    --> ⊢ ((∏ i, wt (ε x) ((fun x => none) i)) • f x fun x => none) = f x fun x => none
    · simp [wt]
    --> a : I → Option κ;  e : a ∈ {fun x => none}ᶜ
    --> ⊢ (∏ i, wt (ε x) (a i)) • f x a = ε x • ε x ^ (#{i | a i ≠ none} - 1) • f x a
    rw [smul_smul, mul_pow_sub_one (by simpa [funext_iff] using e)]; /-> ⊢ (∏ i, wt (ε x) (a i)) • f x a = ε x ^ #{i | a i ≠ none} • f x a -/ simp [wt, prod_ite]
  --> x : X;  e : ε x = 0  ⊢ ∑ a ∈ {fun x => none}ᶜ, ε x ^ (#{i | a i ≠ none} - 1) • f x a = …
  rw [← Fintype.sum_prod_type', e]; symm
  --> ⊢ (∑ x_1, f x fun j => if j = x_1.1 then some x_1.2 else none) = ∑ a ∈ {fun x => none}ᶜ, 0 ^ (#{i | a i ≠ none} - 1) • f x a
  refine sum_of_injOn (fun c j => if j = c.1 then some c.2 else none) (fun a _ b _ e => ?_) (by simp [Set.MapsTo, funext_iff]) (fun a b e => ?_) (by simp [filter_eq'])
  --> a : I × κ;  x✝¹ : a ∈ ↑univ;  b : I × κ;  x✝ : b ∈ ↑univ
  --> e : (fun c j => if j = c.1 then some c.2 else none) a = (fun c j => if j = c.1 then some c.2 else none) b
  --> ⊢ a = b
  · have := congr($e a.1); /-> this : (fun c j => if j = c.1 then some c.2 else none) a a.1 = (fun c j => if j = c.1 then some c.2 else none) b a.1 -/ grind
  --> a : I → Option κ;  b : a ∈ {fun x => none}ᶜ
  --> e : a ∉ (fun c j => if j = c.1 then some c.2 else none) '' ↑univ
  --> ⊢ 0 ^ (#{i | a i ≠ none} - 1) • f x a = 0
  obtain ⟨i, c, b⟩ : ∃ i c, a i = some c := by simpa [funext_iff, Option.ne_none_iff_exists'] using b
  rw [zero_pow, zero_smul]; contrapose! e
  --> e : #{i | a i ≠ none} - 1 = 0  ⊢ a ∈ (fun c j => if j = c.1 then some c.2 else none) '' ↑univ
  simp [Nat.sub_eq_zero_iff_le, card_le_one] at e
  --> e : ∀ (a_1 : I), ¬a a_1 = none → ∀ (b : I), ¬a b = none → a_1 = b
  exact ⟨(i, c), by simp, funext fun j => by grind⟩

theorem first_piK {ε : X → 𝕜} (h : Continuous ε) (H : X → ∀ i, Mk[𝕜] (τ i)) (c : Continuous H) :
    First ε (fun x => piK fun i => 1 - ε x • H x i) 1 fun x => -∑ i, on i (H x i) := by
  convert! first (κ := Unit) h (fun x a => piK fun i => (a i).elim 1 fun _ => -H x i) fun a => piK_cont.comp (continuous_pi fun i => ?_) using 2 with x x
  --> x : X
  --> ⊢ (piK fun i => 1 - ε x • H x i) = ∑ a, (∏ i, wt (ε x) (a i)) • piK fun i => (a i).elim 1 fun x_1 => -H x i
  · simp only [← piK_smul]; rw [← piK_sum fun i a => wt (ε x) a • a.elim 1 fun _ => -H x i]; /-> ⊢ (piK fun i => 1 - ε x • H x i) = piK fun i => ∑ a, wt (ε x) a • a.elim 1 fun x_1 => -H x i -/ simp [wt, sub_eq_add_neg]
  --> x : X  ⊢ 1 x = piK fun i => ((fun x => none) i).elim 1 fun x_1 => -H x i
  · simp
  --> x✝ : X
  --> ⊢ -∑ i, (on i) (H x✝ i) = ∑ i, ∑ a, piK fun i_1 => ((fun j => if j = i then some a else none) i_1).elim 1 fun x => -H x✝ i_1
  · simp only [← sum_neg_distrib, ← map_neg]; simp [on_eq]; congr! 3 with i _ j
    --> i : I;  a✝ : i ∈ univ;  j : I
    --> ⊢ Pi.mulSingle i (-H x✝ i) j = (if j = i then some PUnit.unit else none).elim 1 fun x => -H x✝ j
    obtain rfl | e := eq_or_ne j i <;> simp [*]
  --> a : I → Option Unit;  i : I
  --> ⊢ Continuous[inst✝², instTopologicalSpaceMatrix] fun a_1 => (a i).elim 1 fun x => -H a_1 i
  · cases a i <;> dsimp <;> fun_prop
end

def lprod {M} [Monoid M] {n} (f : Fin n → M) : M := (List.ofFn f).prod
theorem lprod_succ {M} [Monoid M] {n} (f : Fin (n + 1) → M) : lprod f = f 0 * lprod fun i : Fin n => f i.succ := by simp [lprod]
@[simp] theorem lprod_const {M} [Monoid M] (n) (x : M) : lprod (fun _ : Fin n => x) = x ^ n := by simp [lprod]
@[simp] theorem lprod_nil {M} [Monoid M] (f : Fin 0 → M) : lprod f = 1 := by simp [lprod]

def nx {n} : Fin n ≃ Fin n := finRotate n
theorem nx_val {n} (i : Fin n) : (nx i).1 = (i + 1) % n := by simp [nx, Fin.val_add]
theorem nx_ne {n} (h : 2 ≤ n) (i : Fin n) : nx i ≠ i := Equiv.Perm.mem_support.1 (support_finRotate_of_le h ▸ mem_univ i)

theorem tr_lprod {n} (h : n ≠ 0) (M : Fin n → Mk[𝕜] ι) : (lprod M).trace = ∑ s : Fin n → ι, ∏ j, M j (s j) (s (nx j)) := by
  obtain _ | n := n; /-> h : 0 ≠ 0;  M : Fin 0 → Matrix ι ι 𝕜 -/ contradiction
  --> h : n + 1 ≠ 0;  M : Fin (n + 1) → Matrix ι ι 𝕜
  have e a b : lprod M a b = ∑ s : Fin n → ι, ∏ j, M j (Fin.cons (α := fun _ => ι) a s j) (Fin.snoc (α := fun _ => ι) s b j) := by
    induction n generalizing a with
    --> h : 0 + 1 ≠ 0;  M : Fin (0 + 1) → Matrix ι ι 𝕜
    | zero => simp [lprod, Fin.snoc_zero]
    | succ n ih =>
      --> ih : n + 1 ≠ 0 → ∀ (M : Fin (n + 1) → Matrix ι ι 𝕜) (a : ι), lprod M a b = ∑ s, ∏ j, M j (Fin.cons a s j) (Fin.snoc s b j)
      --> h : n + 1 + 1 ≠ 0;  M : Fin (n + 1 + 1) → Matrix ι ι 𝕜
      rw [lprod_succ, Matrix.mul_apply, ← (Fin.consEquiv _).sum_comp, Fintype.sum_prod_type]
      --> ⊢ ∑ j, M 0 a j * lprod (fun i => M i.succ) j b = ∑ x, ∑ y, ∏ j, M j (Fin.cons a ((Fin.consEquiv fun i => ι) (x, y)) j) (Fin.snoc ((Fin.consEquiv fun i => ι) (x, y)) b j)
      simp [ih, Finset.mul_sum, Fin.prod_univ_succ (n := n + 1), Fin.consEquiv, ← Fin.cons_snoc_eq_snoc_cons]
  rw [← (Fin.consEquiv _).sum_comp, Fintype.sum_prod_type]
  --> ⊢ (lprod M).trace = ∑ x, ∑ y, ∏ j, M j ((Fin.consEquiv fun i => ι) (x, y) j) ((Fin.consEquiv fun i => ι) (x, y) (nx j))
  simp only [trace, Matrix.diag, e, Fin.snoc_eq_cons_rotate]; /-> ⊢ ∑ i, ∑ x, ∏ x_1, M x_1 (Fin.cons i x x_1) (Fin.cons i x ((finRotate (n + 1)) x_1)) = … -/ rfl

def TM {m} (W : Fin m → κ → κ → Mk[𝕜] ι) : Mk[𝕜] (Fin m → κ) := of fun a b => (lprod fun j => W j (a j) (b j)).trace

theorem TM_mul {m} (W : Fin (m + 1) → κ → κ → Mk[𝕜] ι) (g : Fin (m + 1) → Mk[𝕜] κ) :
    TM W * piK g = TM fun j a b => ∑ c, g j c b • W j a c := by
  ext; simp [TM, piK, Matrix.mul_apply, tr_lprod, Matrix.sum_apply, Fintype.prod_sum, Finset.sum_mul]
  --> i✝ j✝ : Fin (m + 1) → κ
  --> ⊢ ∑ j, ∑ i, (∏ j_1, W j_1 (i✝ j_1) (j j_1) (i j_1) (i (nx j_1))) * ∏ i, g i (j i) (j✝ i) = ∑ x, ∑ x_1, ∏ i, g i (x_1 i) (j✝ i) * W i (i✝ i) (x_1 i) (x i) (x (nx i))
  rw [sum_comm]; /-> ⊢ ∑ y, ∑ x, (∏ j, W j (i✝ j) (x j) (y j) (y (nx j))) * ∏ i, g i (x i) (j✝ i) = … -/ simp [prod_mul_distrib, mul_comm]
theorem mul_TM {m} (W : Fin (m + 1) → κ → κ → Mk[𝕜] ι) (g : Fin (m + 1) → Mk[𝕜] κ) :
    piK g * TM W = TM fun j a b => ∑ c, g j a c • W j c b :=
  transpose_injective ((transpose_mul ..).trans (TM_mul (fun j a b => W j b a) fun j => (g j)ᵀ))

@[simp] def opt {A} (C : A) (L R : κ → A) (G : Matrix κ κ A) : Option κ → Option κ → A
  | none, none => C
  | some a, none => L a
  | none, some b => R b
  | some a, some b => G a b

def mix (g : Mk[𝕜] κ) (P : κ → Mk[𝕜] ι) (b : κ) := ∑ a, g a b • P a
def hat (N : ℕ) (g : Mk[𝕜] κ) := piK fun _ : Fin (N + 1) => of (opt 1 0 0 g)
def ten (s : 𝕜) (C : Mk[𝕜] ι) (L R : κ → Mk[𝕜] ι) := opt C (s • L) (s • R) 0
def sN (t : ℝ) (N : ℕ) : ℝ := √(t / (N + 1))
/-- The transfer matrix of a site, with `N + 1` time slices. The first has the insertion `O`, and its weight is `c`. -/
def TO (s : 𝕜) (N : ℕ) (c : 𝕜) (O H : Mk[𝕜] ι) (P : κ → Mk[𝕜] ι) :=
  TM fun j : Fin (N + 1) => if j = 0 then ten (c * s) (O - (c * s) ^ 2 • H) P P else ten s (1 - s ^ 2 • H) P P

theorem ten_hat (s : 𝕜) (C : Mk[𝕜] ι) (L R) (g : Mk[𝕜] κ) (a b) : ∑ c, opt 1 0 0 g c b • ten s C L R a c = ten s C L (mix g R) a b := by
  cases a <;> cases b <;> simp [ten, mix, smul_sum, smul_comm s]

variable {n : ℕ} {τ : Fin n → Type} [∀ i, Fintype (τ i)] [∀ i, DecidableEq (τ i)]

def ringH (g : Fin n → Mk[𝕜] κ) (H : ∀ i, Mk[𝕜] (τ i)) (P : ∀ i, κ → Mk[𝕜] (τ i)) : Mk[𝕜] (∀ i, τ i) :=
  ∑ i, on i (H i) - ∑ i, ∑ a, on i (mix (g i) (P i) a) * on (nx i) (P (nx i) a)
def ringOp (W : ∀ i, κ → κ → Mk[𝕜] (τ i)) := ∑ a : Fin n → κ, piK fun i => W i (a i) (a (nx i))

theorem tr_TM {m} (h : n ≠ 0) (W : ∀ i, Fin (m + 1) → κ → κ → Mk[𝕜] (τ i)) :
    (lprod fun i => TM (W i)).trace = (lprod fun j => ringOp (W · j)).trace := by
  simp [tr_lprod, h, TM, ringOp, piK, Matrix.sum_apply, Fintype.prod_sum]
  --> ⊢ ∑ s, ∑ x, ∏ i, ∏ j, W i j (s i j) (s (nx i) j) (x i j) (x i (nx j)) = ∑ x, ∑ x_1, ∏ i, ∏ x_2, W x_2 i (x_1 i x_2) (x_1 i (nx x_2)) (x i x_2) (x (nx i) x_2)
  rw [sum_comm]
  --> ⊢ ∑ y, ∑ x, ∏ i, ∏ j, W i j (x i j) (x (nx i) j) (y i j) (y i (nx j)) = …
  exact Fintype.sum_equiv (.piComm _) _ _ fun s => Fintype.sum_equiv (.piComm _) _ _ fun a => prod_comm

theorem first_ring (h : 2 ≤ n) (s : X → 𝕜) (C : X → ∀ i, Mk[𝕜] (τ i)) (L R : X → ∀ i, κ → Mk[𝕜] (τ i))
    (c : Continuous fun x => (s x, C x, L x, R x)) : ∃ D, First (s · ^ 2) (fun x => ringOp fun i => ten (s x) (C x i) (L x i) (R x i)) (fun x => piK (C x)) D ∧
      ∀ x, C x = 1 → D x = ∑ i, ∑ a, on i (R x i a) * on (nx i) (L x (nx i) a) := by
  simp only [continuous_prodMk] at c; obtain ⟨_, _, _, _⟩ := c
  --> left✝² : Continuous[inst✝², PseudoMetricSpace.toUniformSpace.toTopologicalSpace] s
  --> left✝¹ : Continuous[inst✝², Pi.topologicalSpace] C;  left✝ : Continuous[inst✝², Pi.topologicalSpace] L
  --> right✝ : Continuous[inst✝², Pi.topologicalSpace] R
  have := first (ε := (s · ^ 2)) (by fun_prop) (fun x a => piK fun i => opt (C x i) (L x i) (R x i) 0 (a i) (a (nx i)))
    fun a => piK_cont.comp (continuous_pi fun i => by cases a i <;> cases a (nx i) <;> dsimp <;> fun_prop)
  --> this : First (fun x => s x ^ 2) (fun x => ∑ a, (∏ i, wt (s x ^ 2) (a i)) • piK fun i => opt (C x i) (L x i) (R x i) 0 (a i) (a (nx i))) (fun x => piK fun i => opt (C x i) (L x i) (R x i) 0 ((fun x => none) i) ((fun x => none) (nx i))) fun x => ∑ i, ∑ a, piK fun i_1 => opt (C x i_1) (L x i_1) (R x i_1) 0 ((fun j => if j = i then some a else none) i_1) ((fun j => if j = i then some a else none) (nx i_1))
  refine ⟨_, by
    --> ⊢ First (fun x => s x ^ 2) … (fun x => piK (C x)) ?m.440
    convert! this using 2 with x
    --> x : X
    --> ⊢ (ringOp …) = ∑ a, (∏ i, wt (s x ^ 2) (a i)) • piK fun i => opt (C x i) (L x i) (R x i) 0 (a i) (a (nx i))
    refine sum_congr rfl fun a _ => ?_
    --> a : Fin n → Option κ;  x✝ : a ∈ univ
    --> ⊢ (piK fun i => (fun i => ten (s x) (C x i) (L x i) (R x i)) i (a i) (a (nx i))) = …
    trans (∏ i, wt (s x) (a i) * wt (s x) (a (nx i))) • piK fun i => opt (C x i) (L x i) (R x i) 0 (a i) (a (nx i))
    --> ⊢ … = (∏ i, wt (s x) (a i) * wt (s x) (a (nx i))) • …
    · rw [← piK_smul]; congr! 2 with i; /-> i : Fin n  ⊢ … = (wt (s x) (a i) * wt (s x) (a (nx i))) • … -/ cases a i <;> cases a (nx i) <;> simp [ten, wt]
    --> ⊢ ((∏ i, wt (s x) (a i) * wt (s x) (a (nx i))) • …) = (∏ i, wt (s x ^ 2) (a i)) • piK fun i => opt (C x i) (L x i) (R x i) 0 (a i) (a (nx i))
    rw [prod_mul_distrib, nx.prod_comp fun i => wt _ (a i), ← prod_mul_distrib]; congr! 2; grind [wt], fun x e => ?_⟩
  --> x : X;  e : C x = 1
  --> ⊢ (∑ i, ∑ a, piK fun i_1 => opt (C x i_1) (L x i_1) (R x i_1) 0 ((fun j => if j = i then some a else none) i_1) ((fun j => if j = i then some a else none) (nx i_1))) = …
  rw [← nx.sum_comp]; simp only [on_eq, piK_mul, e, nx.apply_eq_iff_eq]; congr! 4 with i _ a _ j
  --> i : Fin n;  a✝¹ : i ∈ univ;  a : κ;  a✝ : a ∈ univ;  j : Fin n
  --> ⊢ opt (1 j) (L x j) (R x j) 0 (if j = nx i then some a else none) (if j = i then some a else none) = Pi.mulSingle i (R x i a) j * Pi.mulSingle (nx i) (L x (nx i) a) j
  have := nx_ne h i
  --> this : nx i ≠ i
  obtain rfl | p := eq_or_ne j i; /-> a✝ : j ∈ univ;  this : nx j ≠ j  ⊢ opt (1 j) (L x j) (R x j) 0 (if j = nx j then some a else none) (if j = j then some a else none) = Pi.mulSingle j (R x j a) j * Pi.mulSingle (nx j) (L x (nx j) a) j -/ simp [this.symm]
  --> p : j ≠ i
  obtain rfl | q := eq_or_ne j (nx i); simp [p]; /-> q : j ≠ nx i -/ simp [p, q]

theorem sN_sq (h : 0 ≤ t) : sN t N ^ 2 = t / (N + 1) := Real.sq_sqrt (by positivity)
theorem sN_lim (t) : Tendsto (fun N => (sN t N : 𝕜)) atTop (𝓝 0) := by
  simpa using! ((RCLike.continuous_ofReal (K := 𝕜)).tendsto _).comp ((tendsto_const_div_atTop_nhds_zero_nat (t : ℝ)).comp (tendsto_add_atTop_nat 1)).sqrt

theorem ring_lim {α : Type} {l : Filter α} {N : α → ℕ} (hN : Tendsto N l atTop) (h : 2 ≤ n) (ht : 0 ≤ t) (c : Fin n → 𝕜) (g : Fin n → Mk[𝕜] κ)
    (O : ∀ i, Mk[𝕜] (τ i)) {H P} {S : α → (∀ i, Mk[𝕜] (τ i)) × ∀ i, κ → Mk[𝕜] (τ i)} (hS : Tendsto S l (𝓝 (H, P))) :
    Tendsto (fun k => (lprod fun i => TO (sN t (N k) : 𝕜) (N k) (c i) (O i) ((S k).1 i) ((S k).2 i) * hat _ (g i)).trace) l
      (𝓝 (piK O * mexp (-t • ringH g H P)).trace) := by
  obtain ⟨D, ⟨R, r1, r2, r3⟩, r4⟩ := first_ring (X := 𝕜 × _ × ∀ i, κ → Mk[𝕜] (τ i)) h (·.1) (·.2.1) (·.2.2) (fun x i => mix (g i) (x.2.2 i)) (by unfold mix; /-> ⊢ Continuous[instTopologicalSpaceProd, instTopologicalSpaceProd] fun x => (x.1, x.2.1, x.2.2, fun i b => ∑ a, g i a b • x.2.2 i a) -/ fun_prop)
  --> D : 𝕜 × ((i : Fin n) → Matrix (τ i) (τ i) 𝕜) × ((i : Fin n) → κ → Matrix (τ i) (τ i) 𝕜) → Matrix ((i : Fin n) → τ i) ((i : Fin n) → τ i) 𝕜
  --> r4 : ∀ (x : 𝕜 × ((i : Fin n) → Matrix (τ i) (τ i) 𝕜) × ((i : Fin n) → κ → Matrix (τ i) (τ i) 𝕜)), x.2.1 = 1 → D x = ∑ i, ∑ a, (on i) (mix (g i) (x.2.2 i) a) * (on (nx i)) (x.2.2 (nx i) a)
  --> R : 𝕜 × ((i : Fin n) → Matrix (τ i) (τ i) 𝕜) × ((i : Fin n) → κ → Matrix (τ i) (τ i) 𝕜) → Matrix ((i : Fin n) → τ i) ((i : Fin n) → τ i) 𝕜
  --> r1 : Continuous[instTopologicalSpaceProd, instTopologicalSpaceMatrix] R
  --> r2 : ∀ (x : 𝕜 × ((i : Fin n) → Matrix (τ i) (τ i) 𝕜) × ((i : Fin n) → κ → Matrix (τ i) (τ i) 𝕜)), (fun x => ringOp fun i => ten x.1 (x.2.1 i) (x.2.2 i) (mix (g i) (x.2.2 i))) x = (fun x => piK x.2.1) x + (fun x => x.1 ^ 2) x • R x
  --> r3 : ∀ (x : 𝕜 × ((i : Fin n) → Matrix (τ i) (τ i) 𝕜) × ((i : Fin n) → κ → Matrix (τ i) (τ i) 𝕜)), (fun x => x.1 ^ 2) x = 0 → R x = D x
  obtain ⟨Q, q1, q2, q3⟩ := first_piK (X := 𝕜 × ∀ i, Mk[𝕜] (τ i)) continuous_fst _ continuous_snd
  --> Q : 𝕜 × ((i : Fin n) → Matrix (τ i) (τ i) 𝕜) → Matrix ((i : Fin n) → τ i) ((i : Fin n) → τ i) 𝕜
  --> q1 : Continuous[instTopologicalSpaceProd, instTopologicalSpaceMatrix] Q
  --> q2 : ∀ (x : 𝕜 × ((i : Fin n) → Matrix (τ i) (τ i) 𝕜)), (fun x => piK fun i => 1 - x.1 • x.2 i) x = 1 x + x.1 • Q x
  --> q3 : ∀ (x : 𝕜 × ((i : Fin n) → Matrix (τ i) (τ i) 𝕜)), x.1 = 0 → Q x = (fun x => -∑ i, (on i) (x.2 i)) x
  simp only [Prod.forall] at r2 q2
  --> r2 : ∀ (a : 𝕜) (a_1 : (i : Fin n) → Matrix (τ i) (τ i) 𝕜) (b : (i : Fin n) → κ → Matrix (τ i) (τ i) 𝕜), (ringOp fun i => ten a (a_1 i) (b i) (mix (g i) (b i))) = piK a_1 + a ^ 2 • R (a, a_1, b)
  --> q2 : ∀ (a : 𝕜) (b : (i : Fin n) → Matrix (τ i) (τ i) 𝕜), (piK fun i => 1 - a • b i) = 1 (a, b) + a • Q (a, b)
  have s := (sN_lim (𝕜 := 𝕜) t).comp hN
  --> s : Tendsto ((fun N => ↑(sN t N)) ∘ N) l (𝓝 0)
  have e : Tendsto (fun k => (ringOp fun i => ten (sN t (N k) : 𝕜) (1 - (sN t (N k) : 𝕜) ^ 2 • (S k).1 i) ((S k).2 i) (mix (g i) ((S k).2 i))) ^ N k) l (𝓝 (mexp (-t • ringH g H P))) := by
    refine lim_exp hN ?_
    --> ⊢ Tendsto (fun k => ↑(N k) • (… - 1)) l (𝓝 (-t • ringH g H P))
    convert! (((tendsto_natCast_div_add_atTop (1 : ℝ)).comp hN).mul_const t).smul (((show Continuous fun x : 𝕜 × _ × _ =>
      Q (x.1 ^ 2, x.2.1) + R (x.1, fun i => 1 - x.1 ^ 2 • x.2.1 i, x.2.2) by fun_prop).tendsto _).comp (s.prodMk_nhds hS)) using 2 with k
    --> k : α
    --> ⊢ … = (((fun n => ↑n / (↑n + 1)) ∘ N) k * t) • ((fun x => Q (x.1 ^ 2, x.2.1) + R (x.1, fun i => 1 - x.1 ^ 2 • x.2.1 i, x.2.2)) ∘ fun c => (((fun N => ↑(sN t N)) ∘ N) c, S c)) k
    · rw [r2, q2, add_assoc, ← smul_add, Pi.one_apply, add_sub_cancel_left]
      --> ⊢ ↑(N k) • ↑(sN t (N k)) ^ 2 • (Q (↑(sN t (N k)) ^ 2, (S k).1) + R (↑(sN t (N k)), fun i => 1 - ↑(sN t (N k)) ^ 2 • (S k).1 i, (S k).2)) = …
      nth_rw 1 [← RCLike.ofReal_pow, ← RCLike.real_smul_eq_coe_smul, smul_smul, sN_sq ht]; congr 1; dsimp; /-> ⊢ ↑(N k) * (t / (↑(N k) + 1)) = ↑(N k) / (↑(N k) + 1) * t -/ ring
    --> ⊢ -t • ringH g H P = (1 * t) • (Q ((0, H, P).1 ^ 2, (0, H, P).2.1) + R ((0, H, P).1, fun i => 1 - (0, H, P).1 ^ 2 • (0, H, P).2.1 i, (0, H, P).2.2))
    · simp [q3, r3, r4, Pi.one_def, ringH]; /-> ⊢ -(t • (∑ i, (on i) (H i) - ∑ i, ∑ a, (on i) (mix (g i) (P i) a) * (on (nx i)) (P (nx i) a))) = -(t • ∑ i, (on i) (H i)) + t • ∑ i, ∑ a, (on i) (mix (g i) (P i) a) * (on (nx i)) (P (nx i) a) -/ module
  have f (a b : Option κ) i : Continuous fun x : 𝕜 × (∀ i, Mk[𝕜] (τ i)) × ∀ i, κ → Mk[𝕜] (τ i) =>
      ten (c i * x.1) (O i - (c i * x.1) ^ 2 • x.2.1 i) (x.2.2 i) (mix (g i) (x.2.2 i)) a b := by
    cases a <;> cases b <;> dsimp [ten, mix] <;> fun_prop
  convert! (continuous_id.matrix_trace.tendsto _).comp ((tendsto_finsetSum univ fun (a : Fin n → _) _ =>
    ((piK_cont.comp (continuous_pi fun i => f (a i) (a (nx i)) i)).tendsto _).comp (s.prodMk_nhds hS)).mul e) using 2
  --> x✝ : α  ⊢ (long)
  · simp only [TO, hat, TM_mul]; rw [tr_TM (by omega), lprod_succ]; simp only [if_true, Fin.succ_ne_zero, if_false, of_apply, ten_hat, lprod_const]; rfl
  --> ⊢ … = (id ((∑ c_1, (piK ∘ fun a i => ten (c i * a.1) (O i - (c i * a.1) ^ 2 • a.2.1 i) (a.2.2 i) (mix (g i) (a.2.2 i)) (c_1 i) (c_1 (nx i))) (0, H, P)) * mexp (-t • ringH g H P))).trace
  congr 2
  --> ⊢ piK O = ∑ c_1, …
  simpa [ringOp, ten] using (r2 0 O P).symm

end N
end
end

section -- A.Spec
noncomputable section
namespace N
open Matrix Finset Filter Topology
open scoped Matrix.Norms.L2Operator Kronecker Real
variable {ι κ μ ν : Type} [Fintype ι] [DecidableEq ι] [Fintype κ] [DecidableEq κ] [Fintype μ] [DecidableEq μ] [Fintype ν] [DecidableEq ν]

def pw (x : ℝ) (b n : ℕ) : ℝ := rexp (Real.log x / b * n)

theorem exp_nat (c : ℝ) (n : ℕ) : rexp (c * n) = rexp c ^ n := by rw [mul_comm, Real.exp_nat_mul]

/-- Sums of powers of nonnegative numbers have this property. -/
def Dec (r : ℕ → ℝ) := ∀ n ≥ 2, 0 ≤ r n ∧ ∀ θ ≥ 0, r n ≤ θ ^ n → r (n + 1) ≤ θ * r n

theorem root {x : ℝ} (h : 0 ≤ x) {n : ℕ} (hn : 2 ≤ n) : ∃ θ ≥ 0, θ ^ n = x :=
  ⟨_, by positivity, Real.rpow_inv_natCast_pow h (by omega)⟩

namespace Dec
variable {r s : ℕ → ℝ} {b n : ℕ}
theorem geo (h : 0 ≤ l) : Dec (l ^ ·) := fun n hn => ⟨by positivity, fun θ a b => by
  --> ⊢ (fun x => l ^ x) (n + 1) ≤ θ * (fun x => l ^ x) n
  dsimp only; rw [pow_succ']; gcongr; /-> ⊢ l ≤ θ -/ exact le_of_pow_le_pow_left₀ (by omega) a b⟩
theorem add (a : Dec r) (b : Dec s) : Dec fun n => r n + s n := fun n hn => by
  --> ⊢ 0 ≤ (fun n => r n + s n) n ∧ ∀ θ ≥ 0, (fun n => r n + s n) n ≤ θ ^ n → (fun n => r n + s n) (n + 1) ≤ θ * (fun n => r n + s n) n
  obtain ⟨a0, a⟩ := a n hn; obtain ⟨b0, b⟩ := b n hn
  --> a0 : 0 ≤ r n;  a : ∀ θ ≥ 0, r n ≤ θ ^ n → r (n + 1) ≤ θ * r n;  b0 : 0 ≤ s n
  --> b : ∀ θ ≥ 0, s n ≤ θ ^ n → s (n + 1) ≤ θ * s n
  exact ⟨by positivity, fun θ h e => by linarith [a θ h (by linarith), b θ h (by linarith)]⟩
theorem sum {α} (s : Finset α) {r : α → ℕ → ℝ} (h : ∀ a, Dec (r a)) : Dec fun n => ∑ a ∈ s, r a n := by
  induction s using Finset.cons_induction with
  --> ⊢ Dec fun n => ∑ a ∈ ∅, r a n
  | empty => simp [Dec]
  --> a : α;  h✝ : a ∉ s;  ih : Dec fun n => ∑ a ∈ s, r a n  ⊢ Dec fun n => ∑ a ∈ cons a s h✝, r a n
  | cons a s _ ih => simpa using (h a).add ih
theorem congr (a : Dec r) (h : ∀ n ≥ 2, s n = r n) : Dec s := fun n hn => by
  --> ⊢ 0 ≤ s n ∧ ∀ θ ≥ 0, s n ≤ θ ^ n → s (n + 1) ≤ θ * s n
  rw [h n hn, h _ (by omega)]; /-> ⊢ 0 ≤ r n ∧ ∀ θ ≥ 0, r n ≤ θ ^ n → r (n + 1) ≤ θ * r n -/ exact a n hn
theorem lim {l : Filter ℕ} [l.NeBot] {s : ℕ → ℕ → ℝ} (a : ∀ N, Dec (s N)) (h : ∀ n ≥ 2, Tendsto (s · n) l (𝓝 (r n))) : Dec r := fun n hn => by
  --> ⊢ 0 ≤ r n ∧ ∀ θ ≥ 0, r n ≤ θ ^ n → r (n + 1) ≤ θ * r n
  have r0 := ge_of_tendsto' (h n hn) (a · n hn |>.1)
  --> r0 : 0 ≤ r n
  refine ⟨r0, fun θ t e => le_of_pow_le_pow_left₀ (n := n) (by omega) (by positivity) ?_⟩
  --> θ : ℝ;  t : θ ≥ 0;  e : r n ≤ θ ^ n  ⊢ r (n + 1) ^ n ≤ (θ * r n) ^ n
  refine (le_of_tendsto_of_tendsto' ((h _ (by omega)).pow n) ((h n hn).pow (n + 1)) fun N => ?_).trans ?_
  --> N : ℕ  ⊢ s N (n + 1) ^ n ≤ s N n ^ (n + 1)
  · obtain ⟨x, x0, e⟩ := root (a N n hn).1 hn
    --> x : ℝ;  x0 : x ≥ 0;  e : x ^ n = s N n
    have := (a N (n + 1) (by omega)).1
    --> this : 0 ≤ s N (n + 1)
    grw [(a N n hn).2 x x0 e.ge, mul_pow, e, pow_succ']
  --> ⊢ r n ^ (n + 1) ≤ (θ * r n) ^ n
  rw [pow_succ', mul_pow]; /-> ⊢ r n * r n ^ n ≤ θ ^ n * r n ^ n -/ gcongr
theorem le (a : Dec r) (t : 0 ≤ θ) (h : r b ≤ θ ^ b) (hb : 2 ≤ b) (hn : b ≤ n) : r n ≤ θ ^ n := by
  induction n, hn using Nat.le_induction with
  --> ⊢ r b ≤ θ ^ b
  | base => exact h
  --> ih : r n ≤ θ ^ n  ⊢ r (n + 1) ≤ θ ^ (n + 1)
  | succ n hn ih => grw [(a n (by omega)).2 θ t ih, ih, pow_succ']
theorem exp (a : Dec r) (h : r b ≤ rexp (c * b)) (hb : 2 ≤ b) (hn : b ≤ n) : r n ≤ rexp (c * n) := by
  rw [exp_nat] at *; /-> h : r b ≤ rexp c ^ b  ⊢ r n ≤ rexp c ^ n -/ exact a.le c.exp_nonneg h hb hn
theorem pw (a : Dec r) (h : r b ≤ x) (hb : 2 ≤ b) (hn : b ≤ n) : r n ≤ pw x b n :=
  a.exp (by rw [div_mul_cancel₀ _ (by positivity)]; exact h.trans x.le_exp_log) hb hn
theorem scale (a : Dec r) (h : 0 < l) : Dec fun n => r n / l ^ n := fun n hn => by
  --> ⊢ 0 ≤ (fun n => r n / l ^ n) n ∧ ∀ θ ≥ 0, (fun n => r n / l ^ n) n ≤ θ ^ n → (fun n => r n / l ^ n) (n + 1) ≤ θ * (fun n => r n / l ^ n) n
  obtain ⟨a0, a⟩ := a n hn
  --> a0 : 0 ≤ r n;  a : ∀ θ ≥ 0, r n ≤ θ ^ n → r (n + 1) ≤ θ * r n
  refine ⟨by positivity, fun θ t e => ?_⟩
  --> θ : ℝ;  t : θ ≥ 0;  e : (fun n => r n / l ^ n) n ≤ θ ^ n
  dsimp only at *; rw [div_le_iff₀ (by positivity), ← mul_pow] at e
  --> e : r n ≤ (θ * l) ^ n  ⊢ r (n + 1) / l ^ (n + 1) ≤ θ * (r n / l ^ n)
  grw [a _ (by positivity) e, pow_succ]; field_simp; /-> ⊢ θ * r n ≤ θ * r n -/ rfl
end Dec

structure Spec' (f : ℕ → ℝ) (l : ℝ) : Prop where
  nn : 0 ≤ l
  rest : Dec fun n => f n - l ^ n
  step : ∀ n ≥ 2, f (n + 1) ≤ l * f n

@[irreducible] def top (f : ℕ → ℝ) := Classical.epsilon (Spec' f)
abbrev Spec (f : ℕ → ℝ) := Spec' f (top f)

theorem le_of_geo {l m C : ℝ} (m0 : 0 ≤ m) (h : ∀ n : ℕ, l ^ (n + 2) ≤ C * m ^ n) : l ≤ m := by
  by_contra! a
  --> a : m < l  ⊢ False
  have l0 := m0.trans_lt a
  --> l0 : 0 < l
  have := ge_of_tendsto' (b := l ^ 2) ((tendsto_pow_atTop_nhds_zero_of_lt_one (by positivity) ((div_lt_one l0).2 a)).const_mul C)
    fun n => by rw [div_pow]; field_simp; /-> n : ℕ  ⊢ l ^ 2 * l ^ n ≤ C * m ^ n -/ linear_combination h n
  --> this : l ^ 2 ≤ C * 0
  nlinarith

theorem bern {x y : ℝ} (a : 0 ≤ x) (b : 0 ≤ y) (n : ℕ) : n * x ^ n * (y - x) ≤ x * (y ^ n - x ^ n) := by
  rcases n with _ | n; /-> ⊢ ↑0 * x ^ 0 * (y - x) ≤ x * (y ^ 0 - x ^ 0) -/ simp
  --> ⊢ ↑(n + 1) * x ^ (n + 1) * (y - x) ≤ x * (y ^ (n + 1) - x ^ (n + 1))
  have := pow_add_mul_le_add_pow a (b := y - x) (by linarith) (n + 1)
  --> this : x ^ (n + 1) + ↑(n + 1) * x ^ (n + 1 - 1) * (y - x) ≤ (x + (y - x)) ^ (n + 1)
  simp at this ⊢; /-> this : x ^ (n + 1) + (↑n + 1) * x ^ n * (y - x) ≤ y ^ (n + 1)  ⊢ (↑n + 1) * x ^ (n + 1) * (y - x) ≤ x * (y ^ (n + 1) - x ^ (n + 1)) -/ linear_combination x * this

def grow (c Z : ℝ) (b n : ℕ) := rexp (c * n) + pw (Z - rexp (c * b)) b n

namespace Spec'
variable {f g : ℕ → ℝ} {l m : ℝ} {b n : ℕ} (h : Spec' f l)
include h
theorem spec : Spec f := by unfold Spec top; /-> ⊢ Spec' f (Classical.epsilon (Spec' f)) -/ exact Classical.epsilon_spec ⟨l, h⟩
theorem dec : Dec f := (h.rest.add (.geo h.nn)).congr (by simp)
theorem low (hn : 2 ≤ n) : l ^ n ≤ f n := sub_nonneg.1 (h.rest n hn).1
theorem pos (hn : 2 ≤ n) : 0 ≤ f n := (h.dec n hn).1
theorem up (hb : 2 ≤ b) : ∀ n, f (n + b) ≤ l ^ n * f b
  | 0 => by simp
  | n + 1 => by have := h.nn; /-> this : 0 ≤ l  ⊢ f (n + 1 + b) ≤ l ^ (n + 1) * f b -/ grw [add_right_comm, h.step _ (by omega), up hb n, pow_succ', mul_assoc]
theorem congr (e : ∀ n ≥ 2, g n = f n) : Spec' g l :=
  ⟨h.nn, h.rest.congr (by simpa), fun n hn => by rw [e n hn, e _ (by omega)]; /-> ⊢ f (n + 1) ≤ l * f n -/ exact h.step n hn⟩
theorem le_of (m0 : 0 ≤ m) (C) (e : ∀ n ≥ 2, f n ≤ C * m ^ n) : l ≤ m :=
  le_of_geo (C := C * m ^ 2) m0 fun n => by linear_combination h.low (n := n + 2) (by simp) + e (n + 2) (by simp)
theorem le (k : Spec' g m) (C : ℝ) (e : ∀ n ≥ 2, f n ≤ C * g n) (c : 0 ≤ C := by positivity) : l ≤ m :=
  le_of_geo (C := C * g 2) k.nn fun n => by linear_combination h.low (n := n + 2) (by simp) + e (n + 2) (by simp) + C * k.up le_rfl n
theorem eq : top f = l := (h.spec.le h 1 (by simp)).antisymm (h.le h.spec 1 (by simp))
theorem add (k : Spec' g m) (e : m ≤ l) : Spec' (fun n => f n + g n) l :=
  ⟨h.nn, (h.rest.add k.dec).congr (by intros; ring), fun n hn => by nlinarith [h.step n hn, k.step n hn, k.pos hn]⟩
theorem major {L θ : ℝ} (a : l ≤ L) (t0 : 0 ≤ θ) (t : θ ≤ L) (e : f b ≤ L ^ b + θ ^ b) (hb : 2 ≤ b) (hn : b ≤ n) :
    f n ≤ L ^ n + θ ^ n := by
  induction n, hn using Nat.le_induction with
  --> ⊢ f b ≤ L ^ b + θ ^ b
  | base => exact e
  | succ n hn ih =>
  --> ih : f n ≤ L ^ n + θ ^ n  ⊢ f (n + 1) ≤ L ^ (n + 1) + θ ^ (n + 1)
  replace hn := hb.trans hn
  --> hn : 2 ≤ n
  obtain ⟨r0, r⟩ := h.rest n hn
  --> r0 : 0 ≤ (fun n => f n - l ^ n) n
  --> r : ∀ θ ≥ 0, (fun n => f n - l ^ n) n ≤ θ ^ n → (fun n => f n - l ^ n) (n + 1) ≤ θ * (fun n => f n - l ^ n) n
  obtain ⟨x, x0, e⟩ := root r0 hn
  --> x : ℝ;  x0 : x ≥ 0;  e : x ^ n = (fun n => f n - l ^ n) n
  have l0 := h.nn
  --> l0 : 0 ≤ l
  have p : l ^ n ≤ L ^ n := by gcongr
  obtain ⟨m, ml, mx, s⟩ : ∃ m ≤ l, m ≤ x ∧ f (n + 1) - l ^ (n + 1) ≤ m * (f n - l ^ n) :=
    (le_total l x).elim (⟨l, le_rfl, ·, by linear_combination h.step n hn⟩) (⟨x, ·, le_rfl, r x x0 e.ge⟩)
  clear r; simp only [pow_succ] at *
  --> r0 : 0 ≤ f n - l ^ n;  e : x ^ n = f n - l ^ n;  s : f (n + 1) - l ^ n * l ≤ m * (f n - l ^ n)
  --> ⊢ f (n + 1) ≤ L ^ n * L + θ ^ n * θ
  rcases le_total m θ with c | c
  --> c : m ≤ θ
  · linear_combination s + mul_le_mul_of_nonneg_right c r0 + θ * ih + l ^ n * a + mul_le_mul_of_nonneg_right p (sub_nonneg.2 t)
  --> c : θ ≤ m
  have m0 := t0.trans c
  --> m0 : 0 ≤ m
  have q : m ^ n ≤ x ^ n := by gcongr
  have : θ ^ n * (m - θ) ≤ L ^ n * (L - l) := le_of_mul_le_mul_left (a := (n : ℝ))
    (by nlinarith only [bern t0 m0 n, bern (t0.trans t) l0 n, p, t, t0, show m ^ n - θ ^ n ≤ L ^ n - l ^ n by linarith]) (by positivity)
  nlinarith only [this, s, ih, m0, ml, p]
theorem grow (a : l ≤ rexp c) (e : f b ≤ Z) (z : rexp (c * b) < Z ∧ Z < 2 * rexp (c * b)) (hb : 2 ≤ b) (hn : b ≤ n) :
    f n ≤ grow c Z b n := by
  have : pw (Z - rexp (c * b)) b b = Z - rexp (c * b) := by
    rw [pw, div_mul_cancel₀ _ (by positivity), Real.exp_log (by linarith)]
  simp only [N.grow, pw, exp_nat] at *
  --> z : rexp c ^ b < Z ∧ Z < 2 * rexp c ^ b
  --> this : rexp (Real.log (Z - rexp c ^ b) / ↑b) ^ b = Z - rexp c ^ b
  --> ⊢ f n ≤ rexp c ^ n + rexp (Real.log (Z - rexp c ^ b) / ↑b) ^ n
  exact h.major a (by positivity) (le_of_pow_le_pow_left₀ (n := b) (by omega) (by positivity) (by linarith)) (by linarith) hb hn
/-- The defect at `n`, from a bound at `b`. -/
theorem defect (a : rexp c ≤ l) (e : f b ≤ rexp (c * b) * (1 + x)) (hb : 2 ≤ b) (hn : b ≤ n) : f n ≤ l ^ n * (1 + pw x b n) := by
  have l0 := c.exp_pos.trans_le a
  --> l0 : 0 < l
  have : 0 ≤ 1 + x := nonneg_of_mul_nonneg_right ((h.pos hb).trans e) (by positivity)
  grw [exp_nat, a] at e
  --> e : f b ≤ l ^ b * (1 + x)
  have := (h.rest.scale l0).pw (x := x) (by field_simp; linarith) hb hn
  --> this : (f n - l ^ n) / l ^ n ≤ pw x b n
  field_simp at this; /-> this : f n - l ^ n ≤ l ^ n * pw x b n -/ linarith
end Spec'

end N
end
end

section -- A.Rep
noncomputable section
namespace N
open Matrix Finset Filter Topology
open scoped Matrix.Norms.L2Operator Kronecker Real
variable {ι κ μ ν : Type} [Fintype ι] [DecidableEq ι] [Fintype κ] [DecidableEq κ] [Fintype μ] [DecidableEq μ] [Fintype ν] [DecidableEq ν]

def UF : Filter ℕ := hyperfilter ℕ
instance : UF.NeBot := (hyperfilter ℕ).neBot
abbrev Lim (x : ℕ → ℝ) (a : ℝ) := Tendsto x UF (𝓝 a)
theorem Lim.c (a : ℝ) : Lim (fun _ => a) a := tendsto_const_nhds
theorem Lim.le (a : Lim x p) (b : Lim y q) (h : ∀ N, x N ≤ y N) : p ≤ q := le_of_tendsto_of_tendsto' a b h
theorem Lim.of (a : Lim x p) (h : ∀ N, y N = x N) (e : q = p) : Lim y q := by rwa [funext h, e]

section
variable {T P G : Mat ι} {b n i j : ℕ}
theorem spec_mat (h : Tᵀ = T) : Spec' (fun n => (T ^ (2 * n)).trace) (‖T‖ ^ 2) := by
  obtain ⟨v, d, h⟩ := eig h
  --> v : ι → ι → ℝ;  d : ι → ℝ;  h : Eig T v d
  simp only [(h.pow _).tr]; simp only [pow_mul]
  --> ⊢ Spec' (fun n => ∑ x, (d x ^ 2) ^ n) (‖T‖ ^ 2)
  have D s := Dec.sum s fun i => .geo (sq_nonneg (d i))
  --> D : ∀ (s : Finset ι), Dec fun n => ∑ a ∈ s, (d a ^ 2) ^ n
  refine ⟨by positivity, ?_, fun n _ => ?_⟩
  --> ⊢ Dec fun n => ∑ x, (d x ^ 2) ^ n - (‖T‖ ^ 2) ^ n
  · obtain e | ⟨i, e⟩ := h.top
    --> e : ‖T‖ = 0
    · exact (D univ).congr (by simp [e]; /-> ⊢ ∀ (n : ℕ), 2 ≤ n → ¬n = 0 -/ omega)
    --> i : ι;  e : |d i| = ‖T‖
    · exact (D (univ.erase i)).congr (by simp [← e])
  --> n : ℕ;  x✝ : n ≥ 2  ⊢ ∑ x, (d x ^ 2) ^ (n + 1) ≤ ‖T‖ ^ 2 * ∑ x, (d x ^ 2) ^ n
  simp only [Finset.mul_sum, pow_succ' _ n]; gcongr 2 with i
  --> i : ι;  a✝ : i ∈ univ  ⊢ d i ^ 2 ≤ ‖T‖ ^ 2
  grw [← sq_abs, h.le]

theorem abs_pow2 (x : ℝ) (n : ℕ) : |x| ^ (2 * n) = x ^ (2 * n) := by simp [pow_mul]
theorem pow2_nn (x : ℝ) (n : ℕ) : 0 ≤ x ^ (2 * n) := by rw [pow_mul]; positivity
theorem pow2_le {x : ℝ} (h : |x| ≤ 1) (e : b ≤ n) : x ^ (2 * n) ≤ x ^ (2 * b) := by
  simp only [← abs_pow2 x]; /-> ⊢ |x| ^ (2 * n) ≤ |x| ^ (2 * b) -/ exact pow_le_pow_of_le_one (abs_nonneg x) h (by omega)

theorem gap_quad (h : Tᵀ = T) (t : 0 ≤ θ) (e : (T ^ (2 * b)).trace < ‖T‖ ^ (2 * b) + θ ^ (2 * b)) (l : θ < ‖T‖) (u) :
    ‖T‖ * (u ⬝ᵥ T ^ 1 *ᵥ u - θ * u ⬝ᵥ T ^ 0 *ᵥ u) ≤ u ⬝ᵥ T ^ 2 *ᵥ u - θ * u ⬝ᵥ T ^ 1 *ᵥ u := by
  obtain ⟨v, d, h⟩ := eig h
  --> v : ι → ι → ℝ;  d : ι → ℝ;  h : Eig T v d
  obtain ⟨i, hi⟩ := h.top.resolve_left (by linarith)
  --> i : ι;  hi : |d i| = ‖T‖
  simp only [(h.pow _).quad, (h.pow _).tr, Finset.mul_sum, ← sum_sub_distrib] at e ⊢
  --> e : ∑ i, d i ^ (2 * b) < ‖T‖ ^ (2 * b) + θ ^ (2 * b)
  --> ⊢ ∑ i, ‖T‖ * ((v i ⬝ᵥ u) ^ 2 * d i ^ 1 - θ * ((v i ⬝ᵥ u) ^ 2 * d i ^ 0)) ≤ ∑ x, ((v x ⬝ᵥ u) ^ 2 * d x ^ 2 - θ * ((v x ⬝ᵥ u) ^ 2 * d x ^ 1))
  gcongr 1 with j
  --> j : ι;  a✝ : j ∈ univ
  --> ⊢ ‖T‖ * ((v j ⬝ᵥ u) ^ 2 * d j ^ 1 - θ * ((v j ⬝ᵥ u) ^ 2 * d j ^ 0)) ≤ (v j ⬝ᵥ u) ^ 2 * d j ^ 2 - θ * ((v j ⬝ᵥ u) ^ 2 * d j ^ 1)
  suffices 0 ≤ (θ - d j) * (‖T‖ - d j) by linear_combination (v j ⬝ᵥ u) ^ 2 * this
  rcases le_total (d j) θ with c | c
  --> c : d j ≤ θ
  · nlinarith
  --> c : θ ≤ d j
  obtain rfl | ne := eq_or_ne i j
  --> a✝ : i ∈ univ;  c : θ ≤ d i  ⊢ 0 ≤ (θ - d i) * (‖T‖ - d i)
  · simp [← hi, abs_of_nonneg (t.trans c)]
  --> ne : i ≠ j
  grw [← add_le_sum (fun k _ => pow2_nn (d k) b) (mem_univ i) (mem_univ j) ne, c, ← hi, abs_pow2] at e
  --> e : d i ^ (2 * b) + d j ^ (2 * b) < d i ^ (2 * b) + d j ^ (2 * b)
  simp at e

theorem flat (h : Tᵀ = T) (t : ‖T‖ ≤ 1) (o : ‖P‖ ≤ 1) (hi : b ≤ i ∧ i ≤ n) (hj : b ≤ j ∧ j ≤ n) :
    |(P * T ^ (2 * i)).trace - (P * T ^ (2 * j)).trace| ≤ (T ^ (2 * b)).trace - (T ^ (2 * n)).trace := by
  obtain ⟨v, d, h⟩ := eig h
  --> v : ι → ι → ℝ;  d : ι → ℝ;  h : Eig T v d
  grw [← trace_sub, ← mul_sub, ((h.pow _).sub (h.pow _)).tr_le, o, one_mul, (h.pow _).tr, (h.pow _).tr, ← sum_sub_distrib]
  --> ⊢ ∑ i_1, |d i_1 ^ (2 * i) - d i_1 ^ (2 * j)| ≤ ∑ x, (d x ^ (2 * b) - d x ^ (2 * n))
  gcongr with k
  --> k : ι;  a✝ : k ∈ univ  ⊢ |d k ^ (2 * i) - d k ^ (2 * j)| ≤ d k ^ (2 * b) - d k ^ (2 * n)
  have l := (h.le k).trans t
  --> l : |d k| ≤ 1
  exact abs_sub_le_of_le_of_le (pow2_le l hi.2) (pow2_le l hi.1) (pow2_le l hj.2) (pow2_le l hj.1)

theorem tr_small (h : Tᵀ = T) (t : ‖T‖ ≤ 1) (hi : 2 * b ≤ i) (P : Mat ι) : |(P * T ^ i).trace| ≤ ‖P‖ * (T ^ (2 * b)).trace := by
  obtain ⟨v, d, h⟩ := eig h
  --> v : ι → ι → ℝ;  d : ι → ℝ;  h : Eig T v d
  grw [(h.pow _).tr_le, (h.pow _).tr]; gcongr with k
  --> k : ι;  a✝ : k ∈ univ  ⊢ |d k ^ i| ≤ d k ^ (2 * b)
  rw [abs_pow, ← abs_pow2]; /-> ⊢ |d k| ^ i ≤ |d k| ^ (2 * b) -/ exact pow_le_pow_of_le_one (abs_nonneg _) ((h.le k).trans t) hi

structure Inv (T G : Mat ι) : Prop where
  sym : Gᵀ = G
  sq : G * G = 1
  comm : Commute G T
structure Proj (T P : Mat ι) : Prop where
  tsym : Tᵀ = T
  sym : Pᵀ = P
  sq : P * P = P
  comm : Commute P T
def pr (s : ℝ) (G : Mat ι) : Mat ι := (2⁻¹ : ℝ) • (1 + s • G)

theorem pr_comm (h : Commute G T) (s) : Commute (pr s G) T := ((Commute.one_left T).add_left (h.smul_left s)).smul_left _
theorem Inv.proj (g : Inv T G) (h : Tᵀ = T) (e : s = 1 ∨ s = -1) : Proj T (pr s G) :=
  ⟨h, by simp [pr, g.sym], by rcases e with rfl | rfl <;> simp [pr, mul_add, add_mul, g.sq] <;> module, pr_comm g.comm s⟩
namespace Proj
theorem one (h : Tᵀ = T) : Proj T 1 := ⟨h, by simp, by simp, by simp⟩
variable (p : Proj T P)
include p
theorem mul (g : Proj T G) (c : Commute P G) : Proj T (P * G) :=
  ⟨p.tsym, by simp [p.sym, g.sym, c.eq], IsIdempotentElem.mul_of_commute c p.sq g.sq, p.comm.mul_left g.comm⟩
theorem msym : (P * T)ᵀ = P * T := by simp [p.sym, p.tsym, p.comm.eq]
theorem pow (h : n ≠ 0) : (P * T) ^ n = P * T ^ n := by rw [p.comm.mul_pow, IsIdempotentElem.pow_eq p.sq h]
theorem mom (u) (n : ℕ) : P *ᵥ u ⬝ᵥ (P * T) ^ n *ᵥ P *ᵥ u = u ⬝ᵥ (P * T ^ n) *ᵥ u := by
  by_cases h : n = 0 <;> simp [mul_dot, p.sym, p.pow, h, p.sq, mul_assoc, ← (p.comm.pow_right n).eq]
  --> h : ¬n = 0  ⊢ u ⬝ᵥ (P * (P * (P * T ^ n))) *ᵥ u = u ⬝ᵥ (P * T ^ n) *ᵥ u
  simp [← mul_assoc, p.sq]
end Proj
end

variable {Λ : ℕ → Type} [∀ N, Fintype (Λ N)] [∀ N, DecidableEq (Λ N)] {T P G : ∀ N, Mat (Λ N)} {f g z y : ℕ → ℝ}

structure Rep (T : ∀ N, Mat (Λ N)) (f : ℕ → ℝ) : Prop where
  sym N : (T N)ᵀ = T N
  lim : ∀ n ≥ 2, Lim (fun N => (T N ^ (2 * n)).trace) (f n)

theorem Rep.spec (h : Rep T f) : Spec f ∧ Lim (‖T ·‖) √(top f) := by
  have s N := spec_mat (h.sym N)
  --> s : ∀ (N : ℕ), Spec' (fun n => trace (T N ^ (2 * n))) (‖T N‖ ^ 2)
  obtain ⟨l, ⟨l0, -⟩, hl : Lim (‖T ·‖) l⟩ := (isCompact_Icc (a := 0) (b := √√(f 2 + 1))).ultrafilter_le_nhds' ((hyperfilter ℕ).map (‖T ·‖))
    (((h.lim 2 le_rfl).eventually_le_const (lt_add_one _)).mono fun N e =>
      ⟨norm_nonneg _, Real.le_sqrt_of_sq_le (Real.le_sqrt_of_sq_le (((s N).low le_rfl).trans e))⟩)
  --> l : ℝ;  hl : Lim (fun x => ‖T x‖) l;  l0 : 0 ≤ l
  have : Spec' f (l ^ 2) := ⟨by positivity, .lim (s · |>.rest) fun n hn => (h.lim n hn).sub ((hl.pow 2).pow n),
    fun n hn => (h.lim _ (by omega)).le ((hl.pow 2).mul (h.lim n hn)) (s · |>.step n hn)⟩
  exact ⟨this.spec, by rwa [this.eq, Real.sqrt_sq l0]⟩

theorem Rep.scale {O : κ → ∀ N, Mat (Λ N)} {g : κ → ℕ → ℝ} (h : ∀ k, Rep (O k) (g k)) (l0 : 0 < l) (e : ∀ k, top (g k) ≤ l) :
    ∃ c, Lim c (√l)⁻¹ ∧ ∀ N k, ‖c N • O k N‖ ≤ 1 := by
  obtain ⟨c, a, b⟩ : ∃ c, Lim c √l ∧ ∀ N, ∀ k ∈ univ, ‖O k N‖ ≤ c N := by
    induction (univ : Finset κ) using Finset.cons_induction with
    --> ⊢ ∃ c, Lim c √l ∧ ∀ (N : ℕ), ∀ k ∈ ∅, ‖O k N‖ ≤ c N
    | empty => exact ⟨_, .c _, by simp⟩
    | cons k s _ ih =>
      --> k : κ;  s : Finset κ;  h✝ : k ∉ s;  ih : ∃ c, Lim c √l ∧ ∀ (N : ℕ), ∀ k ∈ s, ‖O k N‖ ≤ c N
      --> ⊢ ∃ c, Lim c √l ∧ ∀ (N : ℕ), ∀ k_1 ∈ cons k s h✝, ‖O k_1 N‖ ≤ c N
      obtain ⟨c, a, b⟩ := ih
      --> c : ℕ → ℝ;  a : Lim c √l;  b : ∀ (N : ℕ), ∀ k ∈ s, ‖O k N‖ ≤ c N
      exact ⟨_, max_eq_left (Real.sqrt_le_sqrt (e k)) ▸ a.max (h k).spec.2, by simp +contextual [b]⟩
  refine ⟨_, a.inv₀ (by positivity), fun N k => ?_⟩
  --> N : ℕ;  k : κ  ⊢ ‖(c N)⁻¹ • O k N‖ ≤ 1
  grw [norm_smul, b N k (mem_univ k), (c N).le_norm_self, norm_inv, inv_mul_le_one]

structure Ins (T : ∀ N, Mat (Λ N)) (u : ∀ N, Λ N → ℝ) (P : ∀ N, Mat (Λ N)) (f z : ℕ → ℝ) : Prop where
  tr : ∀ n ≥ 2, Lim (fun N => (P N * T N ^ (2 * n)).trace) (f n)
  mom : ∀ k ≤ 2, Lim (fun N => u N ⬝ᵥ (P N * T N ^ k) *ᵥ u N) (z k)

def av (s : ℝ) (f g : ℕ → ℝ) (n : ℕ) := (f n + s * g n) / 2

theorem Ins.av {u Q} (a : Ins T u P f z) (b : Ins T u Q g y) (e : ∀ N, P N * G N = Q N) (s) :
    Ins T u (fun N => P N * pr s (G N)) (av s f g) (av s z y) := by
  refine ⟨fun n h => (((a.1 n h).add ((b.1 n h).const_mul s)).div_const 2).congr fun N => ?_,
    fun n h => (((a.2 n h).add ((b.2 n h).const_mul s)).div_const 2).congr fun N => ?_⟩ <;>
  simp [pr, mul_add, add_mul, e, add_mulVec, smul_mulVec] <;> ring

/-- The traces of even powers, and the moments of a vector. -/
structure Mom (f z : ℕ → ℝ) : Prop where
  spec : Spec f
  le : ∀ k ≤ 2, |z k| ≤ √(top f) ^ k * z 0
  quad : ∀ b ≥ 2, ∀ θ ≥ 0, f b < √(top f) ^ (2 * b) + θ ^ (2 * b) → θ < √(top f) → √(top f) * (z 1 - θ * z 0) ≤ z 2 - θ * z 1

theorem Ins.toMom {u} (a : Ins T u P f z) (p : ∀ N, Proj (T N) (P N)) : Mom f z := by
  have r : Rep (fun N => P N * T N) f := ⟨(p · |>.msym), fun n h => (a.1 n h).congr fun N => by rw [(p N).pow (by omega)]⟩
  have m k h := (a.2 k h).congr fun N => ((p N).mom _ _).symm
  --> m : ∀ k ≤ 2, Tendsto (fun N => P N *ᵥ u N ⬝ᵥ (P N * T N) ^ k *ᵥ P N *ᵥ u N) UF (𝓝 (z k))
  have l := r.spec.2
  --> l : Lim (fun x => ‖P x * T x‖) √(top f)
  refine ⟨r.spec.1, fun k h => Lim.le (m k h).abs ((l.pow k).mul (m 0 (by simp))) fun N => ?_, fun b hb θ t e c => ?_⟩
  --> k : ℕ;  h : k ≤ 2;  N : ℕ
  --> ⊢ |P N *ᵥ u N ⬝ᵥ (P N * T N) ^ k *ᵥ P N *ᵥ u N| ≤ ‖P N * T N‖ ^ k * P N *ᵥ u N ⬝ᵥ (P N * T N) ^ 0 *ᵥ P N *ᵥ u N
  · grw [dot_le, nrm_mul (_ ^ k), norm_pow le_rfl, pow_zero, one_mulVec, ← nrm_sq]; /-> ⊢ nrm (P N *ᵥ u N) * (‖P N * T N‖ ^ k * nrm (P N *ᵥ u N)) ≤ ‖P N * T N‖ ^ k * nrm (P N *ᵥ u N) ^ 2 -/ linarith
  --> b : ℕ;  hb : b ≥ 2;  θ : ℝ;  t : θ ≥ 0;  e : f b < √(top f) ^ (2 * b) + θ ^ (2 * b);  c : θ < √(top f)
  --> ⊢ √(top f) * (z 1 - θ * z 0) ≤ z 2 - θ * z 1
  refine le_of_tendsto_of_tendsto (l.mul ((m 1 (by simp)).sub ((m 0 (by simp)).const_mul θ))) ((m 2 le_rfl).sub ((m 1 (by simp)).const_mul θ)) ?_
  --> ⊢ (fun x => ‖P x * T x‖ * (P x *ᵥ u x ⬝ᵥ (P x * T x) ^ 1 *ᵥ P x *ᵥ u x - θ * P x *ᵥ u x ⬝ᵥ (P x * T x) ^ 0 *ᵥ P x *ᵥ u x)) ≤ᶠ[UF] fun x => P x *ᵥ u x ⬝ᵥ (P x * T x) ^ 2 *ᵥ P x *ᵥ u x - θ * P x *ᵥ u x ⬝ᵥ (P x * T x) ^ 1 *ᵥ P x *ᵥ u x
  filter_upwards [(r.lim b hb).eventually_lt ((l.pow _).add_const _) e, l.eventually_const_lt c] with N e c
  --> N : ℕ;  e : trace ((P N * T N) ^ (2 * b)) < ‖P N * T N‖ ^ (2 * b) + θ ^ (2 * b);  c : θ < ‖P N * T N‖
  --> ⊢ ‖P N * T N‖ * (P N *ᵥ u N ⬝ᵥ (P N * T N) ^ 1 *ᵥ P N *ᵥ u N - θ * P N *ᵥ u N ⬝ᵥ (P N * T N) ^ 0 *ᵥ P N *ᵥ u N) ≤ P N *ᵥ u N ⬝ᵥ (P N * T N) ^ 2 *ᵥ P N *ᵥ u N - θ * P N *ᵥ u N ⬝ᵥ (P N * T N) ^ 1 *ᵥ P N *ᵥ u N
  exact gap_quad (r.sym N) t e c _

def tgap (Z0 Z1 F : ℝ) (b : ℕ) := pw (F - (Z1 / Z0) ^ (2 * b) + 0.000000001) (2 * b) 1
def temple (Z0 Z1 Z2 θ : ℝ) := (Z2 - θ * Z1) / (Z1 - θ * Z0)
theorem pw_pos : 0 < pw x b n := Real.exp_pos _
theorem le_pw (x) (h : b ≠ 0) : x ≤ pw x b 1 ^ b := by simp [pw, ← exp_nat, h, Real.le_exp_log]

theorem Mom.low (m : Mom f z) (h0 : z 0 ≤ Z0) (h1 : Z1 ≤ z 1) : Z1 / Z0 ≤ √(top f) := by
  have a := m.le 0 (by simp); have b := m.le 1 (by simp)
  --> a : |z 0| ≤ √(top f) ^ 0 * z 0;  b : |z 1| ≤ √(top f) ^ 1 * z 0
  grw [← le_abs_self, h0, ← h1, pow_one] at b
  --> b : Z1 ≤ √(top f) * Z0
  exact div_le_of_le_mul₀ (by linarith [abs_nonneg (z 0)]) (by positivity) b

theorem Mom.temple (m : Mom f z) (h0 : z 0 ≤ Z0) (h1 : Z1 ≤ z 1) (h2 : z 2 ≤ Z2) (hf : f b ≤ F) (hb : 2 ≤ b)
    (e : θ = tgap Z0 Z1 F b) (c : 0 < Z0 ∧ θ * Z0 < Z1) :
    √(top f) ≤ temple Z0 Z1 Z2 θ ∧ √(top f) * (z 1 - θ * z 0) ≤ z 2 - θ * z 1 := by
  have t : 0 < θ := e ▸ pw_pos
  have l := m.low h0 h1
  --> l : Z1 / Z0 ≤ √(top f)
  have k := (lt_div_iff₀ c.1).2 c.2
  --> k : θ < Z1 / Z0
  have q := m.quad b hb θ t.le (by have := t.trans k; grw [e, tgap, ← le_pw _ (by omega), l]; linarith) (k.trans_le l)
  --> q : √(top f) * (z 1 - θ * z 0) ≤ z 2 - θ * z 1
  refine ⟨(le_div_iff₀ (by linarith)).2 (le_trans ?_ (q.trans ?_)), q⟩ <;> gcongr

end N
end
end

section -- A.Site
noncomputable section
namespace N
open Matrix Finset Filter Topology
open scoped Matrix.Norms.L2Operator Kronecker Real
variable {ι κ μ ν : Type} [Fintype ι] [DecidableEq ι] [Fintype κ] [DecidableEq κ] [Fintype μ] [DecidableEq μ] [Fintype ν] [DecidableEq ν]

variable {𝕜 : Type} [RCLike 𝕜]

abbrev Site (𝕜 ι κ : Type) := Mk[𝕜] ι × (κ → Mk[𝕜] ι)
abbrev Lab (κ : Type) (N : ℕ) := Fin (N + 1) → Option κ

@[simp] theorem mix_one (P : κ → Mk[𝕜] ι) : mix 1 P = P := by ext1; /-> x✝ : κ  ⊢ mix 1 P x✝ = P x✝ -/ simp [mix, one_apply]
@[simp] theorem mix_zero (P : κ → Mk[𝕜] ι) : mix 0 P = 0 := by ext1; /-> x✝ : κ  ⊢ mix 0 P x✝ = 0 x✝ -/ simp [mix]
theorem mix_mix (g c : Mk[𝕜] κ) (P : κ → Mk[𝕜] ι) : mix g (mix c P) = mix (c * g) P := by
  ext1; simp [mix, Matrix.mul_apply, smul_sum, sum_smul, smul_smul]; rw [sum_comm]; /-> x✝ : κ  ⊢ ∑ y, ∑ x, (g x x✝ * c y x) • P y = ∑ a, ∑ i, (c a i * g i x✝) • P a -/ simp [mul_comm]
theorem hat_mul (N) (g c : Mk[𝕜] κ) : hat N g * hat N c = hat N (g * c) := by
  rw [hat, hat, piK_mul]; congr; /-> ⊢ (fun i => of (opt 1 0 0 g) * of (opt 1 0 0 c)) = fun x => of (opt 1 0 0 (g * c)) -/ ext _ (_ | a) (_ | b) <;> simp [Matrix.mul_apply]
@[simp] theorem hat_one (N) : hat N (1 : Mk[𝕜] κ) = 1 := by
  rw [hat, ← piK_one]; congr; /-> ⊢ (fun x => of (opt 1 0 0 1)) = fun i => 1 -/ ext _ (_ | a) (_ | b) <;> simp [one_apply]
theorem hat_tr (N) (g : Mk[𝕜] κ) : (hat N g)ᵀ = hat N gᵀ := by
  rw [hat, piK_tr]; congr; /-> ⊢ (fun i => (of (opt 1 0 0 g))ᵀ) = fun x => of (opt 1 0 0 gᵀ) -/ ext _ (_ | a) (_ | b) <;> rfl
theorem TO_sym (s : 𝕜) (N c) (O H : Mk[𝕜] ι) (P : κ → _) : (TO s N c O H P)ᵀ = TO s N c O H P := by
  ext a b; dsimp [TO, TM]; congr! 3 with j; /-> a b : Fin (N + 1) → Option κ;  j : Fin (N + 1)  ⊢ (if j = 0 then ten (c * s) (O - (c * s) ^ 2 • H) P P else ten s (1 - s ^ 2 • H) P P) (b j) (a j) = (if j = 0 then ten (c * s) (O - (c * s) ^ 2 • H) P P else ten s (1 - s ^ 2 • H) P P) (a j) (b j) -/ cases a j <;> cases b j <;> split <;> rfl

def TS (s : 𝕜) (N) (S : Site 𝕜 ι κ) := TO s N 1 1 S.1 S.2
def vec (s : 𝕜) (N) (S : Site 𝕜 ι κ) (a : Lab κ N) := TS s N S a fun _ => none
theorem TS_eq (s : 𝕜) (N) (S : Site 𝕜 ι κ) : TS s N S = TM fun _ => ten s (1 - s ^ 2 • S.1) S.2 S.2 := by simp [TS, TO]
theorem TS_sym (s : 𝕜) (N) (S : Site 𝕜 ι κ) : (TS s N S)ᵀ = TS s N S := TO_sym ..
def twist (g : Mk[𝕜] κ) (S : Site 𝕜 ι κ) : Site 𝕜 ι κ := (S.1, mix g S.2)
@[simp] theorem twist_one (S : Site 𝕜 ι κ) : twist 1 S = S := by simp [twist]

theorem hat_ten (s : 𝕜) (C : Mk[𝕜] ι) (L R) (g : Mk[𝕜] κ) (a b) : ∑ c, opt 1 0 0 g c a • ten s C L R c b = ten s C (mix g L) R a b := by
  cases a <;> cases b <;> simp [ten, mix, smul_sum, smul_comm s]
theorem TO_mix (s : 𝕜) (N c) (O H : Mk[𝕜] ι) (P) (g : Mk[𝕜] κ) : (hat N g)ᵀ * TO s N c O H P * hat N g = TO s N c O H (mix g P) := by
  simp only [hat, TO, piK_tr, mul_TM, TM_mul]; congr! 4
  --> x✝² : Fin (N + 1);  x✝¹ x✝ : Option κ
  --> ⊢ ∑ c_1, of (opt 1 0 0 g) c_1 x✝ • ∑ c_2, (of (opt 1 0 0 g))ᵀ x✝¹ c_2 • (if x✝² = 0 then ten (c * s) (O - (c * s) ^ 2 • H) P P else ten s (1 - s ^ 2 • H) P P) c_2 c_1 = (if x✝² = 0 then ten (c * s) (O - (c * s) ^ 2 • H) (mix g P) (mix g P) else ten s (1 - s ^ 2 • H) (mix g P) (mix g P)) x✝¹ x✝
  split <;> simp only [transpose_apply, of_apply, hat_ten, ten_hat]
theorem hat_none (N) (g : Mk[𝕜] κ) (a) : hat N g a (fun _ => none) = if a = fun _ => none then 1 else 0 := by
  rw [← one_apply, ← hat_one]; dsimp [hat, piK]; congr! 1 with j; /-> j : Fin (N + 1);  a✝ : j ∈ univ  ⊢ (match a j, none with | none, none => 1 | some a, none => 0 | none, some b => 0 | some a, some b => g a b) = match a j, none with | none, none => 1 | some a, none => 0 | none, some b => 0 | some a, some b => 1 a b -/ cases a j <;> rfl
theorem vec_twist (s : 𝕜) (N) (S : Site 𝕜 ι κ) (g) : vec s N (twist g S) = (hat N g)ᵀ *ᵥ vec s N S := by
  ext; /-> x✝ : Lab κ N  ⊢ vec s N (twist g S) x✝ = ((hat N g)ᵀ *ᵥ vec s N S) x✝ -/ simp [vec, TS, twist, ← TO_mix, Matrix.mul_apply, hat_none, mulVec, dotProduct]

def ext (B : Site 𝕜 ι κ) (C : Site 𝕜 μ κ) : Site 𝕜 (ι × μ) κ :=
  (B.1 ⊗ₖ 1 + 1 ⊗ₖ C.1 - ∑ a, B.2 a ⊗ₖ C.2 a, fun a => 1 ⊗ₖ C.2 a)
def exts (s : 𝕜) (B : Site 𝕜 ι κ) (C : Site 𝕜 μ κ) := ext B C - s ^ 2 • (B.1 ⊗ₖ C.1, fun a => B.1 ⊗ₖ C.2 a)
def Zl (B : Site 𝕜 ι κ) (C : Site 𝕜 μ κ) := ZH (ext B C).1

theorem TS_vec (s : 𝕜) (N) (B : Site 𝕜 ι κ) (C : Site 𝕜 μ κ) : TS s N C *ᵥ vec s N B = vec s N (exts s B C) := by
  have e a x y : ten s (1 - s ^ 2 • (exts s B C).1) (exts s B C).2 (exts s B C).2 a none x y =
      ∑ b, ten s (1 - s ^ 2 • C.1) C.2 C.2 a b x.2 y.2 * ten s (1 - s ^ 2 • B.1) B.2 B.2 b none x.1 y.1 := by
    rw [← one_kronecker_one]
    --> ⊢ ten s (kroneckerMap (fun x1 x2 => x1 * x2) 1 1 - s ^ 2 • (exts s B C).1) (exts s B C).2 (exts s B C).2 a none x y = …
    cases a <;> simp [ten, exts, ext, Matrix.sum_apply, -kroneckerMap_one_one, mul_mul_mul_comm s _ s, ← Finset.mul_sum, mul_comm (B.2 _ _ _)] <;> ring
  ext a; simp only [mulVec, dotProduct, vec, TS_eq, TM, of_apply, tr_lprod N.succ_ne_zero, e, Fintype.prod_sum, prod_mul_distrib]
  --> a : Fin (N + 1) → Option κ
  --> ⊢ ∑ x, (∑ s_1, ∏ j, ten s (1 - s ^ 2 • C.1) C.2 C.2 (a j) (x j) (s_1 j) (s_1 (nx j))) * ∑ x_1, ∏ x_2, ten s (1 - s ^ 2 • B.1) B.2 B.2 (x x_2) none (x_1 x_2) (x_1 (nx x_2)) = ∑ x, ∑ x_1, (∏ x_2, ten s (1 - s ^ 2 • C.1) C.2 C.2 (a x_2) (x_1 x_2) (x x_2).2 (x (nx x_2)).2) * ∏ x_2, ten s (1 - s ^ 2 • B.1) B.2 B.2 (x_1 x_2) none (x x_2).1 (x (nx x_2)).1
  rw [sum_comm]; congr! 1
  --> a✝ : x✝ ∈ univ
  --> ⊢ (∑ s_1, ∏ j, ten s (1 - s ^ 2 • C.1) C.2 C.2 (a j) (x✝ j) (s_1 j) (s_1 (nx j))) * ∑ x, ∏ x_1, ten s (1 - s ^ 2 • B.1) B.2 B.2 (x✝ x_1) none (x x_1) (x (nx x_1)) = ∑ x, (∏ x_1, ten s (1 - s ^ 2 • C.1) C.2 C.2 (a x_1) (x✝ x_1) (x x_1).2 (x (nx x_1)).2) * ∏ x_1, ten s (1 - s ^ 2 • B.1) B.2 B.2 (x✝ x_1) none (x x_1).1 (x (nx x_1)).1
  rw [sum_mul_sum, ← (Equiv.arrowProdEquivProdArrow ..).symm.sum_comp, Fintype.sum_prod_type_right]; rfl
theorem vec_dot (s : 𝕜) (N) (B : Site 𝕜 ι κ) (C : Site 𝕜 μ κ) : vec s N B ⬝ᵥ vec s N C = ((1 - s ^ 2 • (exts s B C).1) ^ (N + 1)).trace := by
  convert! congr($(TS_vec s N B C) fun _ => none) using 1
  --> ⊢ vec s N B ⬝ᵥ vec s N C = (TS s N C *ᵥ vec s N B) fun x => none
  · rw [← TS_sym, dotProduct_comm]; /-> ⊢ vec s N C ⬝ᵥ vec s N B = ((TS s N C)ᵀ *ᵥ vec s N B) fun x => none -/ rfl
  --> ⊢ ((1 - s ^ 2 • (exts s B C).1) ^ (N + 1)).trace = vec s N (exts s B C) fun x => none
  · simp [vec, TS_eq, TM, ten]

@[fun_prop] theorem kron_cont {X} [TopologicalSpace X] {A : X → Mk[𝕜] ι} {B : X → Mk[𝕜] κ} (a : Continuous A) (b : Continuous B) :
    Continuous fun x => A x ⊗ₖ B x := continuous_matrix fun _ _ => (a.matrix_elem _ _).mul (b.matrix_elem _ _)

section
variable {α : Type} {l : Filter α} {N : α → ℕ} (hN : Tendsto N l atTop) {B : Site 𝕜 ι κ} {C : Site 𝕜 μ κ} {X : α → Site 𝕜 ι κ} {Y : α → Site 𝕜 μ κ}
  (b : Tendsto X l (𝓝 B)) (c : Tendsto Y l (𝓝 C)) {t : ℝ}
include hN b c
theorem exts_lim (t) : Tendsto (fun k => exts (sN t (N k) : 𝕜) (X k) (Y k)) l (𝓝 (ext B C)) := by
  simpa [exts] using! ((show Continuous fun x : 𝕜 × Site 𝕜 ι κ × Site 𝕜 μ κ => exts x.1 x.2.1 x.2.2 by unfold exts ext; fun_prop).tendsto _).comp
    (((sN_lim t).comp hN).prodMk_nhds (b.prodMk_nhds c))
theorem dot_lim (ht : 0 ≤ t) : Tendsto (fun k => vec (sN t (N k) : 𝕜) (N k) (X k) ⬝ᵥ vec (sN t (N k) : 𝕜) (N k) (Y k)) l (𝓝 (Zl B C t)) := by
  simp only [vec_dot]
  --> ⊢ Tendsto (fun k => ((1 - ↑(sN t (N k)) ^ 2 • (exts (↑(sN t (N k))) (X k) (Y k)).1) ^ (N k + 1)).trace) l (𝓝 (Zl B C t))
  refine (continuous_id.matrix_trace.tendsto _).comp (lim_exp ((tendsto_add_atTop_nat 1).comp hN) (((exts_lim hN b c t).fst_nhds.const_smul (-t)).congr fun k => ?_))
  --> k : α  ⊢ -t • … = ↑(N k + 1) • (1 - ↑(sN t (N k)) ^ 2 • (exts (↑(sN t (N k))) (X k) (Y k)).1 - 1)
  rw [← RCLike.ofReal_pow, ← RCLike.real_smul_eq_coe_smul, sN_sq ht]; simp [smul_smul]; /-> ⊢ t • … = ((↑(N k) + 1) * (t / (↑(N k) + 1))) • … -/ field_simp
end

theorem UF_le : Tendsto (fun N => N) UF atTop := Nat.hyperfilter_le_atTop

def zm (A B : Site ℝ ι κ) (C : Site ℝ μ κ) (t : ℝ) : ℕ → ℝ
  | 0 => Zl A B t
  | 1 => Zl (ext A C) B t
  | _ => Zl (ext A C) (ext B C) t

theorem zm_lim (ht : 0 ≤ t) (g) (B : Site ℝ ι κ) (C : Site ℝ μ κ) (k) (h : k ≤ 2) :
    Lim (fun N => vec (sN t N) N B ⬝ᵥ (hat N g * TS (sN t N) N C ^ k) *ᵥ vec (sN t N) N B) (zm (twist g B) B C t k) := by
  have c {ι} (B : Site ℝ ι κ) := tendsto_const_nhds (x := B) (f := UF)
  --> c : ∀ {ι : Type} (B : Site ℝ ι κ), Tendsto (fun x => B) UF (𝓝 B)
  have e (B : Site ℝ ι κ) := exts_lim UF_le (c B) (c C) t
  --> e : ∀ (B : Site ℝ ι κ), Tendsto (fun k => exts (↑(sN t k)) B C) UF (𝓝 (ext B C))
  simp only [← mulVec_mulVec, dotProduct_mulVec _ (hat _ g), ← mulVec_transpose, ← vec_twist]
  --> ⊢ Lim (fun N => vec (sN t N) N (twist g B) ⬝ᵥ TS (sN t N) N C ^ k *ᵥ vec (sN t N) N B) (zm (twist g B) B C t k)
  interval_cases k
  --> h : 0 ≤ 2
  --> ⊢ Lim (fun N => vec (sN t N) N (twist g B) ⬝ᵥ TS (sN t N) N C ^ 0 *ᵥ vec (sN t N) N B) (zm (twist g B) B C t 0)
  · simpa using! dot_lim UF_le (c _) (c B) ht
  --> h : 1 ≤ 2
  --> ⊢ Lim (fun N => vec (sN t N) N (twist g B) ⬝ᵥ TS (sN t N) N C ^ 1 *ᵥ vec (sN t N) N B) (zm (twist g B) B C t 1)
  · simpa [← TS_vec, mul_dot, TS_sym] using! dot_lim UF_le (e _) (c B) ht
  --> h : 2 ≤ 2
  --> ⊢ Lim (fun N => vec (sN t N) N (twist g B) ⬝ᵥ TS (sN t N) N C ^ 2 *ᵥ vec (sN t N) N B) (zm (twist g B) B C t 2)
  · simpa [← TS_vec, mul_dot, TS_sym, sq] using! dot_lim UF_le (e _) (e B) ht

/-- Twists on the first and the last link. -/
def wrap {n} (f g : Mat κ) (i : Fin n) := if i + 1 = n then g else if i.1 = 0 then f else 1

theorem lprod_ends {M} [Monoid M] {k} (f : Fin (k + 2) → M) (b) (h : ∀ i, i.1 ≠ 0 → i.1 ≠ k + 1 → f i = b) : lprod f = f 0 * b ^ k * f (.last _) := by
  rw [lprod_succ, lprod, List.ofFn_succ', funext fun i : Fin k => h i.castSucc.succ (by simp) (by simp [i.2.ne])]; /-> ⊢ f 0 * ((List.ofFn fun i => b).concat (f (Fin.last k).succ)).prod = f 0 * b ^ k * f (Fin.last (k + 1)) -/ simp [mul_assoc]

section
variable {n : ℕ} {τ : Fin n → Type} [∀ i, Fintype (τ i)] [∀ i, DecidableEq (τ i)] {t : ℝ}
def rH (g : Fin n → Mat κ) (S : ∀ i, Site ℝ (τ i) κ) := ringH g (fun i => (S i).1) fun i => (S i).2
def ZO (O H : Mat ι) (t : ℝ) := (O * mexp (-t • H)).trace
@[simp] theorem ZO_one (H : Mat ι) : ZO 1 H = ZH H := by ext; /-> x✝ : ℝ  ⊢ ZO 1 H x✝ = ZH H x✝ -/ simp [ZO, ZH]

theorem rH_lim (h : 2 ≤ n) (ht : 0 ≤ t) (c : Fin n → ℝ) (g) (O : ∀ i, Mat (τ i)) (S : ∀ i, Site ℝ (τ i) κ) :
    Lim (fun N => (lprod fun i => TO (sN t N) N (c i) (O i) (S i).1 (S i).2 * hat N (g i)).trace) (ZO (piK O) (rH g S) t) :=
  ring_lim UF_le h ht c g O (S := fun _ => (fun i => (S i).1, fun i => (S i).2)) tendsto_const_nhds

theorem open_eq {k} (h : n = k + 2) (hk : k ≤ 2) (ht : 0 ≤ t) (f) (S : ∀ i, Site ℝ (τ i) κ) (B : Site ℝ ι κ) (C : Site ℝ μ κ)
    (e : ∀ s N i, TS s N (S i) = if i.1 = 0 ∨ i + 1 = n then TS s N B else TS s N C) : ZH (rH (wrap f 0) S) t = zm (twist f B) B C t k := by
  subst h
  --> τ : Fin (k + 2) → Type;  S : (i : Fin (k + 2)) → Site ℝ (τ i) κ
  --> e : ∀ (s : ℝ) (N : ℕ) (i : Fin (k + 2)), TS s N (S i) = if ↑i = 0 ∨ ↑i + 1 = k + 2 then TS s N B else TS s N C
  refine tendsto_nhds_unique ((rH_lim (by omega) ht 1 (wrap f 0) (fun _ => 1) S).of (fun N => ?_) (by simp)) (zm_lim ht f B C k hk)
  --> N : ℕ
  --> ⊢ vec (sN t N) N B ⬝ᵥ (hat N f * TS (sN t N) N C ^ k) *ᵥ vec (sN t N) N B = (lprod fun i => TO (sN t N) N (1 i) 1 (S i).1 (S i).2 * hat N (wrap f 0 i)).trace
  change _ = (lprod fun i => TS _ N (S i) * _).trace
  --> ⊢ … = (lprod fun i => TS (sN t N) N (S i) * hat N (wrap f 0 i)).trace
  rw [lprod_ends _ (TS (sN t N) N C) (by simp +contextual [e, wrap])]
  --> ⊢ … = (TS (sN t N) N (S 0) * hat N (wrap f 0 0) * TS (sN t N) N C ^ k * (TS (sN t N) N (S (Fin.last (k + 1))) * hat N (wrap f 0 (Fin.last (k + 1))))).trace
  have z : hat N (0 : Mat κ) = single (fun _ => none) (fun _ => none) 1 := by
    ext a b; simp only [hat, piK, single, of_apply, funext_iff, ← forall_and]; trans ∏ j, if none = a j ∧ none = b j then 1 else 0; swap; /-> a b : Fin (N + 1) → Option κ  ⊢ (∏ j, if none = a j ∧ none = b j then 1 else 0) = if ∀ (x : Fin (N + 1)), none = a x ∧ none = b x then 1 else 0 -/ simp [prod_ite_zero]
    --> a b : Fin (N + 1) → Option κ
    --> ⊢ ∏ i, opt 1 0 0 0 (a i) (b i) = ∏ j, if none = a j ∧ none = b j then 1 else 0
    congr! 1 with j; /-> j : Fin (N + 1);  a✝ : j ∈ univ  ⊢ opt 1 0 0 0 (a j) (b j) = if none = a j ∧ none = b j then 1 else 0 -/ cases a j <;> cases b j <;> simp
  --> z : hat N 0 = single (fun x => none) (fun x => none) 1
  simp [e, wrap, ← mul_assoc, z, trace_mul_single]
  --> ⊢ … = (TS (sN t N) N B * hat N f * TS (sN t N) N C ^ k * TS (sN t N) N B) (fun x => none) fun x => none
  nth_rw 1 [← TS_sym _ _ B]; rw [mul_assoc _ (hat N f), mul_assoc]; /-> ⊢ … = ((TS (sN t N) N B)ᵀ * (hat N f * TS (sN t N) N C ^ k * TS (sN t N) N B)) (fun x => none) fun x => none -/ rfl

/-- `U` intertwines `S'` with `S` twisted by `g`. -/
structure Iso (g : Mat κ) (U : Mat ι) (S' S : Site ℝ ι κ) : Prop where
  H : U * S'.1 = S.1 * U
  P a : U * S'.2 a = mix g S.2 a * U

theorem rH_iso {c : Mat κ} (o : c * cᵀ = 1) {g : Fin n → Mat κ} (k : ∀ i, Commute (g i) c) {U} {S' S : ∀ i, Site ℝ (τ i) κ}
    (h : ∀ i, Iso c (U i) (S' i) (S i)) : piK U * rH g S' = rH g S * piK U := by
  have e i a : U i * mix (g i) (S' i).2 a = mix c (mix (g i) (S i).2) a * U i := by
    rw [mix_mix, k, ← mix_mix, mix, mix]; /-> ⊢ U i * ∑ a_1, g i a_1 a • (S' i).2 a_1 = (∑ a_1, g i a_1 a • mix c (S i).2 a_1) * U i -/ simp [Finset.mul_sum, Finset.sum_mul, (h i).P]
  simp only [rH, ringH, mul_sub, Finset.mul_sum, ← mul_assoc, on_semi (h _).H, on_semi (e _ _)]
  --> ⊢ ∑ x, (on x) (S x).1 * piK U - ∑ x, ∑ x_1, (on x) (mix c (mix (g x) (S x).2) x_1) * piK U * (on (nx x)) ((S' (nx x)).2 x_1) = (∑ x, (on x) (S x).1 - ∑ x, ∑ x_1, (on x) (mix (g x) (S x).2 x_1) * (on (nx x)) ((S (nx x)).2 x_1)) * piK U
  simp only [mul_assoc, on_semi ((h _).P _)]
  --> ⊢ ∑ x, (on x) (S x).1 * piK U - ∑ x, ∑ x_1, … * ((on (nx x)) (mix c (S (nx x)).2 x_1) * piK U) = …
  simp only [← mul_assoc, ← Finset.sum_mul, ← sub_mul]; congr! 3 with i
  --> i : Fin n;  a✝ : i ∈ univ
  --> ⊢ ∑ i_1, (on i) (mix c (mix (g i) (S i).2) i_1) * (on (nx i)) (mix c (S (nx i)).2 i_1) = ∑ x, (on i) (mix (g i) (S i).2 x) * (on (nx i)) ((S (nx i)).2 x)
  generalize mix (g i) _ = P
  --> P : κ → Matrix (τ i) (τ i) ℝ
  --> ⊢ ∑ i_1, (on i) (mix c P i_1) * … = ∑ x, (on i) (P x) * (on (nx i)) ((S (nx i)).2 x)
  have o a b : ∑ x, c a x * c b x = if a = b then 1 else 0 := congr($o a b)
  simp only [mix, map_sum, map_smul, sum_mul_sum, smul_mul_smul]
  --> ⊢ ∑ x, ∑ x_1, ∑ x_2, (c x_1 x * c x_2 x) • ((on i) (P x_1) * (on (nx i)) ((S (nx i)).2 x_2)) = …
  rw [sum_comm]; congr! 1; rw [sum_comm]; /-> x✝ : κ;  a✝ : x✝ ∈ univ  ⊢ ∑ y, ∑ x, (c x✝ x * c y x) • ((on i) (P x✝) * (on (nx i)) ((S (nx i)).2 y)) = (on i) (P x✝) * (on (nx i)) ((S (nx i)).2 x✝) -/ simp [← sum_smul, o]

abbrev Site2 (ι κ : Type) := Mat ι × (κ → Mat ι) × (κ → Mat ι)
abbrev sx (S : Site2 ι κ) : Site ℝ ι κ := (S.1, S.2.1)
abbrev sw (S : Site2 ι κ) : Site2 ι κ := (S.1, S.2.2, S.2.1)
def ring (g : Fin n → Mat κ) (S : ∀ i, Site2 (τ i) κ) : Site ℝ (∀ i, τ i) (Fin n × κ) :=
  (rH g fun i => sx (S i), fun c => on c.1 ((S c.1).2.2 c.2))
def up (n : ℕ) (g : Mat κ) := (1 : Mat (Fin n)) ⊗ₖ g
@[simp] theorem up_one : up n (1 : Mat κ) = 1 := one_kronecker_one
@[simp] theorem up_zero : up n (0 : Mat κ) = 0 := kronecker_zero _
theorem up_mul (g c : Mat κ) : up n g * up n c = up n (g * c) := by simp [up, ← mul_kronecker_mul]
theorem up_tr (g : Mat κ) : (up n g)ᵀ = up n gᵀ := by simp [up, ← kroneckerMap_transpose]
theorem up_wrap {m} (f g : Mat κ) : (fun i : Fin m => up n (wrap f g i)) = wrap (up n f) (up n g) := by
  ext1; /-> x✝ : Fin m  ⊢ up n (wrap f g x✝) = wrap (up n f) (up n g) x✝ -/ simp [wrap, apply_ite (up n)]
theorem mix_up (g : Mat κ) (P : _ → Mat ι) (c) : mix (up n g) P c = mix g (fun a => P (c.1, a)) c.2 := by
  simp [mix, up, Fintype.sum_prod_type, one_apply]

theorem ring_iso {c d : Mat κ} (o : c * cᵀ = 1) {g : Fin n → Mat κ} (k : ∀ i, Commute (g i) c) {U} {S' S : ∀ i, Site2 (τ i) κ}
    (h : ∀ i, Iso c (U i) (sx (S' i)) (sx (S i)) ∧ Iso d (U i) (sx (sw (S' i))) (sx (sw (S i)))) : Iso (up n d) (piK U) (ring g S') (ring g S) :=
  ⟨rH_iso o k (h · |>.1), fun a => (on_semi ((h _).2.P _)).trans (by rw [mix_up]; /-> ⊢ (on a.1) (mix d (sx (sw (S a.1))).2 a.2) * piK U = mix d (fun a_1 => (ring g S).2 (a.1, a_1)) a.2 * piK U -/ simp [mix, ring])⟩

theorem on_on {L} (x : Fin L) (y) (M : Mat (τ y)) :
    reindexAlgEquiv ℝ ℝ (.piComm _) (on (τ := fun _ => ∀ y, τ y) x (on y M)) = on (τ := fun y => Fin L → τ y) y (on x M) := by
  ext s t; simp [on_apply, ← ite_and, funext_iff, Function.swap]; congr 1; /-> s t : (b : Fin n) → Fin L → τ b  ⊢ ((∀ (j : Fin L), ¬j = x → ∀ (x : Fin n), s x j = t x j) ∧ ∀ (j : Fin n), ¬j = y → s j x = t j x) = ((∀ (j : Fin n), ¬j = y → ∀ (x : Fin L), s j x = t j x) ∧ ∀ (j : Fin L), ¬j = x → s y j = t y j) -/ grind

theorem grid_eq {L} (f : Fin L → Mat κ) (g) (S : ∀ y, Site2 (τ y) κ) (O : Fin L → ∀ y, Mat (τ y)) (t) :
    ZO (piK fun x => piK (O x)) (rH (fun x => up n (f x)) fun _ => ring g fun y => sw (S y)) t =
    ZO (piK fun y => piK (O · y)) (rH (fun y => up L (g y)) fun y => ring f fun _ => S y) t := by
  rw [ZO, ← trace_equiv _ (Equiv.piComm _).symm, ← submatrix_mul_equiv _ _ _ (Equiv.piComm _).symm, ← mexp_equiv, ZO]
  --> ⊢ ((piK fun x => piK (O x)).submatrix ⇑(Equiv.piComm fun a => τ).symm ⇑(Equiv.piComm fun a => τ).symm * mexp (submatrix (-t • rH (fun x => up n (f x)) fun x => ring g fun y => sw (S y)) ⇑(Equiv.piComm fun a => τ).symm ⇑(Equiv.piComm fun a => τ).symm)).trace = ((piK fun y => piK fun x => O x y) * mexp (-t • rH (fun y => up L (g y)) fun y => ring f fun x => S y)).trace
  congr 2
  --> ⊢ … = piK fun y => piK fun x => O x y
  · ext; dsimp [piK]; /-> i✝ j✝ : (b : Fin n) → Fin L → τ b  ⊢ ∏ i, ∏ i_1, O i i_1 ((Equiv.piComm (Function.swap fun a => τ)) i✝ i i_1) ((Equiv.piComm (Function.swap fun a => τ)) j✝ i i_1) = ∏ i, ∏ i_1, O i_1 i (i✝ i i_1) (j✝ i i_1) -/ exact Finset.prod_comm
  --> ⊢ mexp (submatrix (-t • rH (fun x => up n (f x)) fun x => ring g fun y => sw (S y)) ⇑(Equiv.piComm fun a => τ).symm ⇑(Equiv.piComm fun a => τ).symm) = mexp (-t • rH (fun y => up L (g y)) fun y => ring f fun x => S y)
  change mexp (-t • reindexAlgEquiv ℝ ℝ (Equiv.piComm fun (_ : Fin L) y => τ y) (rH _ _)) = _
  --> ⊢ mexp (-t • (reindexAlgEquiv ℝ ℝ (Equiv.piComm fun x y => τ y)) (rH (fun x => up n (f x)) fun x => ring g fun y => sw (S y))) = …
  simp only [rH, ringH, mix_up]; simp only [ring, rH, ringH, mix, map_sub, map_sum, map_mul, map_smul, on_on, sum_sub_distrib]
  rw [sub_right_comm]; simp only [Fintype.sum_prod_type, sum_comm (s := (univ : Finset (Fin L))) (t := (univ : Finset (Fin n)))]
end

end N
end
end

section -- A.Cyl
set_option backward.isDefEq.respectTransparency false
noncomputable section
namespace N
open Matrix Finset Filter Topology
open scoped Matrix.Norms.L2Operator Kronecker Real
variable {ι κ μ ν : Type} [Fintype ι] [DecidableEq ι] [Fintype κ] [DecidableEq κ] [Fintype μ] [DecidableEq μ] [Fintype ν] [DecidableEq ν]

variable {t : ℝ} {n : ℕ}

def Aut (g : Mat κ) (U : Mat ι) (S : Site ℝ ι κ) := U * Uᵀ = 1 ∧ Iso g U S S
abbrev Pm (s : ℝ) := s = 1 ∨ s = -1
theorem pm1 : Pm 1 := .inl rfl
theorem pm2 : Pm (-1) := .inr rfl

theorem Aut.to {g U O O'} {S : Site ℝ ι κ} (h : Aut g U S) (o : U * O' = O * U) (s N c) : TO s N c O S.1 (mix g S.2) = TO s N c O' S.1 S.2 := by
  have k {n} (f g : Fin n → Mat ι) (e : ∀ j, f j * U = U * g j) : (lprod f).trace = (lprod g).trace := by
    have : SemiconjBy U (lprod g) (lprod f) := by
      induction n with
      --> f g : Fin 0 → Mat ι;  e : ∀ (j : Fin 0), f j * U = U * g j
      | zero => simp
      --> ih : ∀ (f g : Fin n → Mat ι), (∀ (j : Fin n), f j * U = U * g j) → SemiconjBy U (lprod g) (lprod f)
      --> f g : Fin (n + 1) → Mat ι;  e : ∀ (j : Fin (n + 1)), f j * U = U * g j
      | succ n ih => rw [lprod_succ, lprod_succ]; /-> ⊢ SemiconjBy U (g 0 * lprod fun i => g i.succ) (f 0 * lprod fun i => f i.succ) -/ exact .mul_right (e 0).symm (ih _ _ fun _ => e _)
    rw [← mul_one (lprod f), ← h.1, ← mul_assoc, ← this, trace_mul_cycle, mul_eq_one_comm.1 h.1, one_mul]
  ext a b; refine k _ _ fun j => ?_
  --> a b : Fin (N + 1) → Option κ;  j : Fin (N + 1)
  --> ⊢ (fun j => if j = 0 then ten (c * s) (O - (c * s) ^ 2 • S.1) (mix g S.2) (mix g S.2) else ten s (1 - s ^ 2 • S.1) (mix g S.2) (mix g S.2)) j (a j) (b j) * U = U * (fun j => if j = 0 then ten (c * s) (O' - (c * s) ^ 2 • S.1) S.2 S.2 else ten s (1 - s ^ 2 • S.1) S.2 S.2) j (a j) (b j)
  cases a j <;> cases b j <;> by_cases e : j = 0 <;> simp [e, ten, mul_sub, sub_mul, o, h.2.H, h.2.P]
theorem Aut.inv {g U O} {S : Site ℝ ι κ} (h : Aut g U S) (i : Inv 1 g) (o : U * O = O * U) (s N c) : Inv (TO s N c O S.1 S.2) (hat N g) := by
  refine ⟨by rw [hat_tr, i.sym], by simp [hat_mul, i.sq], (?_ : _ = _)⟩
  --> ⊢ hat N g * TO s N c O S.1 S.2 = TO s N c O S.1 S.2 * hat N g
  nth_rw 1 [← h.to o, ← TO_mix]; /-> ⊢ hat N g * ((hat N g)ᵀ * TO s N c O S.1 S.2 * hat N g) = TO s N c O S.1 S.2 * hat N g -/ simp [← mul_assoc, hat_tr, hat_mul, i.sym, i.sq]
theorem Aut.vec {g U} {S : Site ℝ ι κ} (h : Aut g U S) (s N) : (hat N g)ᵀ *ᵥ vec s N S = vec s N S := by
  rw [← vec_twist]; ext a; /-> a : Lab κ N  ⊢ _root_.N.vec s N (twist g S) a = _root_.N.vec s N S a -/ exact congr($(h.to (O := 1) (O' := 1) (by simp) s N 1) a _)

def Zc (S : Site ℝ ι κ) (O : Mat ι) (g : Mat κ) (t : ℝ) (l : ℕ) := ZO (piK fun _ : Fin (2 * l) => O) (rH (wrap 1 g) fun _ => S) t

theorem Zc_lim (ht : 0 ≤ t) (S : Site ℝ ι κ) (c O g l) (h : l ≥ 2) :
    Lim (fun N => (hat N g * TO (sN t N) N c O S.1 S.2 ^ (2 * l)).trace) (Zc S O g t l) := by
  refine (rH_lim (by omega) ht (fun _ => c) _ _ _).congr fun N => ?_
  --> N : ℕ  ⊢ (lprod fun i => TO (sN t N) N c O S.1 S.2 * hat N (wrap 1 g i)).trace = …
  rw [show 2 * l = 2 * l - 2 + 2 by omega, lprod_ends _ (TO (sN t N) N c O S.1 S.2) (by simp +contextual [wrap]), trace_mul_comm (hat N g)]
  --> ⊢ (TO (sN t N) N c O S.1 S.2 * hat N (wrap 1 g 0) * TO (sN t N) N c O S.1 S.2 ^ (2 * l - 2) * (TO (sN t N) N c O S.1 S.2 * hat N (wrap 1 g (Fin.last (2 * l - 2 + 1))))).trace = (TO (sN t N) N c O S.1 S.2 ^ (2 * l - 2 + 2) * hat N g).trace
  simp [wrap, ← mul_assoc, ← pow_succ, ← pow_succ']
theorem Zc_rep (ht : 0 ≤ t) (S : Site ℝ ι κ) (c O) : Rep (fun N => TO (sN t N) N c O S.1 S.2) (Zc S O 1 t) :=
  ⟨fun _ => TO_sym .., by simpa using Zc_lim ht S c O 1⟩
theorem Zc_spec (ht : 0 ≤ t) (S : Site ℝ ι κ) (O) : Spec (Zc S O 1 t) := (Zc_rep ht S 1 O).spec.1

theorem Rep.av {Λ : ℕ → Type} [∀ N, Fintype (Λ N)] [∀ N, DecidableEq (Λ N)] {T G : ∀ N, Mat (Λ N)} {g : ℕ → ℝ} (r : Rep T f)
    (i : ∀ N, Inv (T N) (G N)) (l : ∀ n ≥ 2, Lim (fun N => (G N * T N ^ (2 * n)).trace) (g n)) (e : Pm s) : Rep (fun N => pr s (G N) * T N) (av s f g) := by
  have p N := (i N).proj (r.sym N) e
  --> p : ∀ (N : ℕ), Proj (T N) (pr s (G N))
  refine ⟨(p · |>.msym), fun n h => (((r.lim n h).add ((l n h).const_mul s)).div_const 2).congr fun N => ?_⟩
  --> n : ℕ;  h : n ≥ 2;  N : ℕ
  --> ⊢ (trace (T N ^ (2 * n)) + s * trace (G N * T N ^ (2 * n))) / 2 = trace ((pr s (G N) * T N) ^ (2 * n))
  rw [(p N).pow (by omega)]; simp [pr, add_mul]; /-> ⊢ … = 2⁻¹ * trace (T N ^ (2 * n)) + 2⁻¹ * (s * trace (G N * T N ^ (2 * n))) -/ ring
theorem Aut.spec {g U O} {S : Site ℝ ι κ} (h : Aut g U S) (i : Inv 1 g) (o : U * O = O * U) (ht : 0 ≤ t) (e : Pm s) :
    Spec (av s (Zc S O 1 t) (Zc S O g t)) := ((Zc_rep ht S 1 O).av (fun _ => h.inv i o ..) (Zc_lim ht S 1 O g) e).spec.1

def tt (j : ℕ) : ℝ := j * 2.25
theorem tt_nn {j} : 0 ≤ tt j := by unfold tt; /-> ⊢ 0 ≤ ↑j * 2.25 -/ positivity
def eH (H : Mat ι) := mexp ((-tt 1 / 2) • H)
theorem eH_pow (H : Mat ι) (j) : eH H ^ (2 * j) = mexp (-tt j • H) := by rw [eH, mexp_pow]; congr 2; simp [tt]; /-> ⊢ 2 * ↑j * (-2.25 / 2) = -(↑j * 2.25) -/ ring
theorem ZH_rep {H : Mat ι} (h : Hᵀ = H) : Rep (fun _ => eH H) (ZH H <| tt ·) :=
  ⟨fun _ => (IsSymm.smul h _).exp, fun n _ => by rw [eH_pow]; /-> ⊢ Lim (fun N => trace (mexp (-tt n • H))) (ZH H (tt n)) -/ exact .c _⟩
theorem ZH_spec {H : Mat ι} (h : Hᵀ = H) : Spec (ZH H <| tt ·) := (ZH_rep h).spec.1
theorem Inv.exp {H G : Mat ι} (i : Inv H G) : Inv (eH H) G := ⟨i.1, i.2, mexp_semi (i.3.smul_right _)⟩
theorem Inv.rep {H G : Mat ι} (i : Inv H G) (h : Hᵀ = H) (e : Pm s) : Rep (fun _ => pr s G * eH H) (av s (ZH H <| tt ·) (ZO G H <| tt ·)) :=
  (ZH_rep h).av (fun _ => i.exp) (fun n _ => by rw [eH_pow]; exact .c _) e
theorem Spec'.tw (h : Spec (av (-1) f g)) (hn : 2 ≤ n) : g n ≤ f n := by have := h.pos hn; unfold av at this; /-> this : 0 ≤ (f n + -1 * g n) / 2 -/ linarith
theorem Spec'.even (h : Spec (av 1 f g)) (o : Spec (av (-1) f g)) (k : Spec f) (p : ∀ n ≥ 2, 0 ≤ g n) : Spec' (av 1 f g) (top f) := by
  rwa [(k.le h 2 fun n e => by unfold av; linarith [p n e]).antisymm (h.le k 1 fun n e => by unfold av; /-> n : ℕ;  e : n ≥ 2  ⊢ (f n + 1 * g n) / 2 ≤ 1 * f n -/ linarith [o.tw e])]

def tr9 : Fin 9 → Fin 9 := ![0, 2, 1, 3, 5, 4, 6, 8, 7]
@[simp] theorem tr9_tr9 : ∀ a, tr9 (tr9 a) = a := by decide
@[simp] theorem tr9_mod : ∀ a, (tr9 a).1 % 3 = 0 ↔ a.1 % 3 = 0 := by decide
def sp (x y : ℝ) (f : Bool) : Mat (Fin 9) := of fun a b => if a = (if f then tr9 b else b) then (if b.1 % 3 = 0 then x else y) else 0
@[simp] theorem sp_mul : sp x y f * sp u v g = sp (x * u) (y * v) (f ^^ g) := by
  ext a b; rw [Matrix.mul_apply, Fintype.sum_eq_single (if g then tr9 b else b) (by simp +contextual [sp])]
  --> a b : Fin 9
  --> ⊢ sp x y f a (if g = true then tr9 b else b) * sp u v g (if g = true then tr9 b else b) b = sp (x * u) (y * v) (f ^^ g) a b
  cases f <;> cases g <;> by_cases h : b.1 % 3 = 0 <;> simp [sp, h]
@[simp] theorem sp_tr : (sp x y f)ᵀ = sp x y f := by ext a b; have := tr9_tr9; have := tr9_mod; simp [sp]; /-> a b : Fin 9;  this✝ : ∀ (a : Fin 9), tr9 (tr9 a) = a;  this : ∀ (a : Fin 9), ↑(tr9 a) % 3 = 0 ↔ ↑a % 3 = 0  ⊢ (if b = if f = true then tr9 a else a then if ↑a % 3 = 0 then x else y else 0) = if a = if f = true then tr9 b else b then if ↑b % 3 = 0 then x else y else 0 -/ grind
@[simp] theorem sp_one : sp 1 1 false = 1 := by ext; /-> i✝ j✝ : Fin 9  ⊢ sp 1 1 false i✝ j✝ = 1 i✝ j✝ -/ simp [sp, one_apply]
@[simp] theorem sp_zero : sp 0 0 f = 0 := by ext; /-> i✝ j✝ : Fin 9  ⊢ sp 0 0 f i✝ j✝ = 0 i✝ j✝ -/ simp [sp]
theorem mix_sp (P : _ → Mat ι) : mix (sp x y f) P b = (if b.1 % 3 = 0 then x else y) • P (if f then tr9 b else b) := by
  rw [mix, Fintype.sum_eq_single (if f then tr9 b else b)] <;> simp +contextual [sp]
abbrev gP := sp 1 (-1) false
abbrev gF := sp (-1) 1 true
abbrev gQ := sp (-1) (-1) true
abbrev gT := sp 1 1 true
def Tw (g : Mat (Fin 9)) := ∃ x y f, g = sp x y f
@[simp] theorem Tw.sp : Tw (sp x y f) := ⟨_, _, _, rfl⟩
@[simp] theorem Tw.one : Tw 1 := sp_one ▸ .sp
@[simp] theorem Tw.zero : Tw 0 := @sp_zero true ▸ .sp
theorem Tw.comm : Tw g → Commute g (N.sp x y f) := by rintro ⟨_, _, _, rfl⟩; /-> ⊢ Commute (N.sp w✝² w✝¹ w✝) (N.sp x y f) -/ simp [commute_iff_eq, mul_comm, Bool.xor_comm]
theorem Tw.tr : Tw g → g (tr9 a) (tr9 b) = g a b := by rintro ⟨_, _, _, rfl⟩; have := tr9_tr9; simp [N.sp]; /-> w✝² w✝¹ : ℝ;  w✝ : Bool;  this : ∀ (a : Fin 9), tr9 (tr9 a) = a  ⊢ (if tr9 a = if w✝ = true then b else tr9 b then if ↑b % 3 = 0 then w✝² else w✝¹ else 0) = if a = if w✝ = true then tr9 b else b then if ↑b % 3 = 0 then w✝² else w✝¹ else 0 -/ grind
theorem Tw.wrap (a : Tw f) (b : Tw g) (i : Fin n) : Tw (wrap f g i) := by unfold N.wrap; /-> ⊢ Tw (if ↑i + 1 = n then g else if ↑i = 0 then f else 1) -/ split_ifs <;> simp [*]
theorem inv_up (a : Pm x) (b : Pm y) : Inv 1 (up n (sp x y f)) :=
  ⟨by simp [up_tr], by simp [up_mul, mul_self_eq_one_iff.2 a, mul_self_eq_one_iff.2 b], by simp⟩

def Herm (e : κ → κ) (S : Site ℝ ι κ) := S.1ᵀ = S.1 ∧ ∀ a, (S.2 a)ᵀ = S.2 (e a)
def Sym (c : Mat κ) (U : Mat ι) (S : Site2 ι κ) := Aut c U (sx S) ∧ Aut c U (sx (sw S))
structure Good (S : Site2 ι (Fin 9)) : Prop where
  herm : Herm tr9 (sx S) ∧ Herm tr9 (sx (sw S))
  par : ∃ U, Sym gP U S
theorem Good.sw {S : Site2 ι _} (h : Good S) : Good (sw S) := ⟨h.1.symm, h.2.imp fun _ => .symm⟩
@[simps] def trc : Fin n × Fin 9 ≃ Fin n × Fin 9 := ⟨fun c => (c.1, tr9 c.2), fun c => (c.1, tr9 c.2), fun _ => by simp, fun _ => by simp⟩
theorem rH_sym {τ : Fin n → Type} [∀ i, Fintype (τ i)] [∀ i, DecidableEq (τ i)] (hn : 2 ≤ n) {e : κ → κ} (b : e.Bijective) {g : Fin n → Mat κ}
    {S : ∀ i, Site ℝ (τ i) κ} (h : ∀ i, Herm e (S i)) (k : ∀ i a b, g i (e a) (e b) = g i a b) : (rH g S)ᵀ = rH g S := by
  simp [rH, ringH, transpose_sum, (h _).1, (h _).2, on_comm (nx_ne hn _)]
  --> ⊢ ∑ x, ∑ x_1, (on x) (mix (g x) (S x).2 x_1)ᵀ * (on (nx x)) ((S (nx x)).2 (e x_1)) = ∑ x, ∑ x_1, (on x) (mix (g x) (S x).2 x_1) * (on (nx x)) ((S (nx x)).2 x_1)
  congr! 1; refine Fintype.sum_bijective e b _ _ fun a => ?_; congr 2
  --> x✝ : Fin n;  a✝ : x✝ ∈ univ;  a : κ  ⊢ (mix (g x✝) (S x✝).2 a)ᵀ = mix (g x✝) (S x✝).2 (e a)
  rw [mix, transpose_sum]; /-> ⊢ ∑ i, (g x✝ i a • (S x✝).2 i)ᵀ = mix (g x✝) (S x✝).2 (e a) -/ exact Fintype.sum_bijective e b _ _ (by simp [k, (h _).2])
structure Blk (B : Site ℝ ι (Fin n × Fin 9)) : Prop where
  herm : Herm trc B
  par : ∃ U, Aut (up n gP) U B

section
variable {τ : Fin n → Type} [∀ i, Fintype (τ i)] [∀ i, DecidableEq (τ i)] {g : Fin n → Mat (Fin 9)} (k : ∀ i, Tw (g i)) {S : ∀ i, Site2 (τ i) (Fin 9)}
include k
theorem ring_aut {U : ∀ i, Mat (τ i)} (a : Pm x) (b : Pm y) (h : ∀ i, Sym (sp x y f) (U i) (S i)) : Aut (up n (sp x y f)) (piK U) (ring g S) :=
  ⟨by simp [piK_tr, piK_mul, (h _).1.1], ring_iso (by simp [mul_self_eq_one_iff.2 a, mul_self_eq_one_iff.2 b]) (k · |>.comm) fun i => ⟨(h i).1.2, (h i).2.2⟩⟩
theorem ring_blk (hn : 2 ≤ n) (h : ∀ i, Good (S i)) : Blk (ring g S) :=
  ⟨⟨rH_sym hn (by decide) (h · |>.1.1) fun i _ _ => (k i).tr, fun c => (on_tr ..).trans (congrArg _ ((h _).1.2.2 _))⟩,
    _, ring_aut k pm1 pm2 (h · |>.2.choose_spec)⟩
end

theorem Blk.rH {B : Site ℝ ι (Fin n × _)} (h : Blk B) {m} (hm : 2 ≤ m) {g : Fin m → _} (k : ∀ i, Tw (g i)) :
    (rH (fun i => up n (g i)) fun _ => B)ᵀ = rH (fun i => up n (g i)) fun _ => B :=
  rH_sym hm trc.bijective (fun _ => h.1) fun i _ _ => by simp [up, (k i).tr]
theorem Herm.ext {e : κ ≃ κ} {B : Site ℝ ι κ} {C : Site ℝ μ κ} (b : Herm e B) (c : Herm e C) : Herm e (ext B C) := by
  simp [Herm, N.ext, transpose_sum, ← kroneckerMap_transpose, b.1, b.2, c.1, c.2, e.sum_comp fun a => B.2 a ⊗ₖ C.2 a]

def shift {α} (c : ℝ) (S : Mat ι × α) := (S.1 + c • 1, S.2)
@[simp] theorem shift_zero {α} (S : Mat ι × α) : shift 0 S = S := by simp [shift]
@[simp] theorem shift_shift {α} (S : Mat ι × α) : shift a (shift b S) = shift (b + a) S := by simp [shift]; /-> ⊢ S.1 + b • 1 + a • 1 = S.1 + (b + a) • 1 -/ module
theorem ext_shift (B : Site ℝ ι κ) (C : Site ℝ μ κ) : ext (shift a B) (shift b C) = shift (a + b) (ext B C) := by
  simp [ext, shift, add_kronecker, kronecker_add, smul_kronecker, kronecker_smul]; /-> ⊢ kroneckerMap (fun x1 x2 => x1 * x2) B.1 1 + a • 1 + (kroneckerMap (fun x1 x2 => x1 * x2) 1 C.1 + b • 1) - ∑ x, kroneckerMap (fun x1 x2 => x1 * x2) (B.2 x) (C.2 x) = kroneckerMap (fun x1 x2 => x1 * x2) B.1 1 + kroneckerMap (fun x1 x2 => x1 * x2) 1 C.1 - ∑ a, kroneckerMap (fun x1 x2 => x1 * x2) (B.2 a) (C.2 a) + (a + b) • 1 -/ module
theorem Zl_shift (B : Site ℝ ι κ) (C : Site ℝ μ κ) : Zl (shift a B) (shift b C) t = rexp (-t * (a + b)) * Zl B C t := by
  rw [Zl, ext_shift]; /-> ⊢ ZH (shift (a + b) (ext B C)).1 t = rexp (-t * (a + b)) * Zl B C t -/ exact ZH_shift ..
theorem rH_shift {τ : Fin n → Type} [∀ i, Fintype (τ i)] [∀ i, DecidableEq (τ i)] (g) (c : Fin n → ℝ) (S : ∀ i, Site ℝ (τ i) κ) :
    rH g (fun i => shift (c i) (S i)) = rH g S + (∑ i, c i) • 1 := by simp [rH, ringH, shift, sum_add_distrib, sum_smul]; /-> ⊢ ∑ x, (on x) (S x).1 + ∑ x, c x • 1 - ∑ x, ∑ x_1, (on x) (mix (g x) (S x).2 x_1) * (on (nx x)) ((S (nx x)).2 x_1) = ∑ x, (on x) (S x).1 - ∑ x, ∑ x_1, (on x) (mix (g x) (S x).2 x_1) * (on (nx x)) ((S (nx x)).2 x_1) + ∑ i, c i • 1 -/ abel
theorem ring_shift {τ : Fin n → Type} [∀ i, Fintype (τ i)] [∀ i, DecidableEq (τ i)] (g) (c : Fin n → ℝ) (S : ∀ i, Site2 (τ i) κ) :
    ring g (fun i => shift (c i) (S i)) = shift (∑ i, c i) (ring g S) := Prod.ext (rH_shift g c (sx <| S ·)) rfl

section
variable {B : Site ℝ ι (Fin n × Fin 9)} {C : Site ℝ μ (Fin n × Fin 9)} (b : Blk B) (c : Blk C) (ht : 0 ≤ t)
include c in
theorem Blk.inv (s N) : Inv (TS s N C) (hat N (up n gP)) := c.2.choose_spec.inv (inv_up pm1 pm2) (by simp) ..
include b ht
theorem Blk.ins (k : Tw g) : Ins (fun N => TS (sN t N) N C) (fun N => vec (sN t N) N B) (fun N => hat N (up n g) * pr 1 (hat N (up n gP)))
    (av 1 (Zc C 1 (up n g) t) (Zc C 1 (up n (g * gP)) t)) (zm (twist (up n g) B) B C t) := by
  have i g : Ins _ _ _ _ _ := ⟨Zc_lim ht C 1 1 g, zm_lim ht g B C⟩
  --> i : ∀ (g : Mat (Fin n × Fin 9)), Ins (fun N => TO (sN t N) N 1 1 C.1 C.2) (fun N => vec (sN t N) N B) (fun N => hat N g) (Zc C 1 g t) (zm (twist g B) B C t)
  convert! (i (up n g)).av (y := zm (twist (up n g) B) B C t) (G := (hat · (up n gP))) ⟨(i (up n (g * gP))).1, fun j h => ((i _).2 j h).congr fun N => ?_⟩ (by simp [hat_mul, up_mul]) 1
  --> ⊢ zm (twist (up n g) B) B C t = av 1 (zm (twist (up n g) B) B C t) (zm (twist (up n g) B) B C t)
  · ext; /-> ⊢ zm (twist (up n g) B) B C t x✝ = av 1 (zm (twist (up n g) B) B C t) (zm (twist (up n g) B) B C t) x✝ -/ simp [av]
  --> j : ℕ;  h : j ≤ 2;  N : ℕ
  --> ⊢ vec (sN t N) N B ⬝ᵥ (hat N (up n g) * TO (sN t N) N 1 1 C.1 C.2 ^ j) *ᵥ vec (sN t N) N B = vec (sN t N) N B ⬝ᵥ (hat N (up n (g * gP)) * TO (sN t N) N 1 1 C.1 C.2 ^ j) *ᵥ vec (sN t N) N B
  rw [k.comm.eq, ← up_mul, ← hat_mul, mul_assoc, ← mulVec_mulVec _ (hat N (up n gP)), ← transpose_transpose (hat N (up n gP)), ← mul_dot, b.2.choose_spec.vec]
include c
theorem Blk.mom : Mom (av 1 (Zc C 1 1 t) (Zc C 1 (up n gP) t)) (zm B B C t) := by
  simpa using (b.ins ht .one).toMom fun N => by simpa using (c.inv _ N).proj (TS_sym ..) pm1
theorem Blk.mom2 {U} (f : Aut (up n gF) U C) (e : Pm s) :
    Mom (av s (av 1 (Zc C 1 1 t) (Zc C 1 (up n gP) t)) (av 1 (Zc C 1 (up n gF) t) (Zc C 1 (up n gQ) t))) (av s (zm B B C t) (zm (twist (up n gF) B) B C t)) := by
  have k N : Commute (pr 1 (hat N (up n gP))) (hat N (up n gF)) := pr_comm (by simp [commute_iff_eq, hat_mul, up_mul]) _
  simpa using ((b.ins ht .one).av (b.ins ht (g := gF) .sp) (by simpa using fun N => (k N).eq) s).toMom fun N => by
    --> N : ℕ  ⊢ Proj (TS (sN t N) N C) (hat N (up n 1) * pr 1 (hat N (up n gP)) * pr s (hat N (up n gF)))
    simpa using ((c.inv _ N).proj (TS_sym ..) pm1).mul ((f.inv (inv_up pm2 pm1) (by simp) ..).proj (TO_sym ..) e) (pr_comm (k N).symm s).symm
end

def row (L : ℕ) (g : Mat κ) (S : Site2 ι κ) := ring (wrap 1 g) fun _ : Fin L => S
theorem Good.row {S : Site2 ι _} (h : Good S) (hn : 2 ≤ n) (k : Tw g) : Blk (row n g S) := ring_blk (.wrap .one k) hn fun _ => h

end N
end
end

section -- A.Plane
set_option backward.isDefEq.respectTransparency false
noncomputable section
namespace N
open Matrix Finset Filter Topology
open scoped Matrix.Norms.L2Operator Kronecker Real
variable {ι κ μ ν : Type} [Fintype ι] [DecidableEq ι] [Fintype κ] [DecidableEq κ] [Fintype μ] [DecidableEq μ] [Fintype ν] [DecidableEq ν]

variable {T F : Mat ι} {p q : ι → ℝ} {α β η θ s : ℝ} {b k n : ℕ}

structure Ev (T : Mat ι) (p : ι → ℝ) (α : ℝ) : Prop where
  sym : Tᵀ = T
  unit : p ⬝ᵥ p = 1
  app : T *ᵥ p = α • p
def cut (T : Mat ι) (p : ι → ℝ) (α : ℝ) := T - α • vecMulVec p p
theorem cut_app (x) : cut T p α *ᵥ x = T *ᵥ x - (α * p ⬝ᵥ x) • p := by simp [cut, sub_mulVec, smul_mulVec, vecMulVec_mulVec, smul_smul]
theorem cut_tr (O : Mat ι) : (O * cut T p α).trace = (O * T).trace - α * p ⬝ᵥ O *ᵥ p := by simp [cut, mul_sub, mul_vecMulVec, dotProduct_comm]
theorem norm_le_tr (h : Tᵀ = T) (t : 0 ≤ θ) (hb : 2 ≤ b) (e : (T ^ (2 * b)).trace ≤ θ ^ (2 * b)) (x) : nrm (T *ᵥ x) ≤ θ * nrm x := by
  grw [← (spec_mat h).low hb, ← pow_mul] at e; /-> e : ‖T‖ ^ (2 * b) ≤ θ ^ (2 * b) -/ grw [nrm_mul, le_of_pow_le_pow_left₀ (by omega) t e]

namespace Ev
variable (h : Ev T p α)
include h
theorem co (x) : p ⬝ᵥ T *ᵥ x = α * p ⬝ᵥ x := by rw [← h.sym, ← mul_dot, h.app]; /-> ⊢ α • p ⬝ᵥ x = α * p ⬝ᵥ x -/ simp
theorem le : |α| ≤ ‖T‖ := by simpa [h.co, h.unit] using quad_le T h.unit h.unit
theorem csym : (cut T p α)ᵀ = cut T p α := by simp [cut, h.sym]
theorem pow (e : 1 ≤ n) : cut T p α ^ n = cut (T ^ n) p (α ^ n) := by
  induction n, e using Nat.le_induction with
  --> ⊢ cut T p α ^ 1 = cut (T ^ 1) p (α ^ 1)
  | base => simp
  --> ih : cut T p α ^ n = cut (T ^ n) p (α ^ n)  ⊢ cut T p α ^ (n + 1) = cut (T ^ (n + 1)) p (α ^ (n + 1))
  | succ n _ ih => exact ext_iff_mulVec.2 fun x => by simp [pow_succ', ih, ← mulVec_mulVec, cut_app, mulVec_sub, mulVec_smul, h.app, h.unit, co ⟨IsSymm.pow h.sym n, h.unit, pow_app h.app n⟩, mul_assoc]
theorem tr (e : 1 ≤ n) : (cut T p α ^ n).trace = (T ^ n).trace - α ^ n := by simpa [h.pow e, h.unit] using cut_tr (T := T ^ n) (p := p) (α := α ^ n) 1
end Ev

structure Top (T F : Mat ι) (s : ℝ) (p : ι → ℝ) (α η : ℝ) (k : ℕ) : Prop extends Ev T p α where
  par : Ev F p s
  le1 : |α| ≤ 1
  big : 1 - η ≤ α ^ (2 * k)

theorem Top.near (h : Top T F s p α η k) (e : n ≤ 2 * k) : 1 - η ≤ |α| ^ n ∧ |α| ^ n ≤ 1 :=
  ⟨by grw [h.big, ← abs_pow2]; exact pow_le_pow_of_le_one (abs_nonneg _) h.le1 e, pow_le_one₀ (abs_nonneg _) h.le1⟩

theorem Inv.top (i : Inv T F) (h : Tᵀ = T) (t : ‖T‖ ≤ 1) (m : Pm s) (hb : 2 ≤ b) (k0 : k ≠ 0) (e1 : η < 1)
    (u : max ((pr s F * T) ^ (2 * b)).trace 1 - ((pr s F * T) ^ (2 * (k + b))).trace ≤ η) : ∃ p α, Top T F s p α η k := by
  have P := i.proj h m
  --> P : Proj T (pr s F)
  obtain ⟨v, d, E⟩ := eig P.msym
  --> v : ι → ι → ℝ;  d : ι → ℝ;  E : Eig (pr s F * T) v d
  have l : 1 - η ≤ ‖pr s F * T‖ ^ (2 * k) := by
    have : ‖pr s F‖ ≤ 1 := by
      grw [pr, norm_smul, norm_add_le, norm_smul, norm_one1, iso_norm (i.sym.symm ▸ i.sq : Fᵀ * F = 1)]; /-> ⊢ ‖2⁻¹‖ * (1 + ‖s‖ * 1) ≤ 1 -/ norm_num [(abs_eq zero_le_one).2 m]
    grw [(spec_mat P.msym).up hb k, ← pow_mul] at u
    --> u : max ((pr s F * T) ^ (2 * b)).trace 1 - ‖pr s F * T‖ ^ (2 * k) * trace ((pr s F * T) ^ (2 * b)) ≤ η
    generalize trace ((pr s F * T) ^ _) = x at u
    --> x : ℝ;  u : max x 1 - ‖pr s F * T‖ ^ (2 * k) * x ≤ η
    nlinarith only [u, le_max_left x 1, le_max_right x 1, pow_le_one₀ (n := 2 * k) (norm_nonneg _) (norm_mul1 this t), pow2_nn ‖pr s F * T‖ k]
  obtain c | ⟨j, c⟩ := E.top; simp [c, k0] at l; /-> c : ‖pr s F * T‖ = 0;  l : 1 ≤ η -/ linarith
  --> j : ι;  c : |d j| = ‖pr s F * T‖
  rw [← c, abs_pow2] at l
  --> l : 1 - η ≤ d j ^ (2 * k)
  have f : F * pr s F = s • pr s F := by rcases m with rfl | rfl <;> simp [pr, mul_add, i.sq] <;> module
  have a := E.app j
  --> a : (pr s F * T) *ᵥ v j = d j • v j
  have f : F *ᵥ v j = s • v j := smul_right_injective (ι → ℝ) (show d j ≠ 0 by intro c; simp [c, k0] at l; linarith) (by
    --> ⊢ (fun x => d j • x) (F *ᵥ v j) = (fun x => d j • x) (s • v j)
    dsimp only; rw [← mulVec_smul, smul_comm (d j) s, ← a]; /-> ⊢ F *ᵥ (pr s F * T) *ᵥ v j = s • (pr s F * T) *ᵥ v j -/ simp [← mul_assoc, f, smul_mulVec])
  have a : Ev T (v j) (d j) := ⟨h, E.unit j, by
    --> ⊢ T *ᵥ v j = d j • v j
    rw [← a, P.comm.eq, ← mulVec_mulVec]; congr 1; /-> ⊢ v j = pr s F *ᵥ v j -/ rcases m with rfl | rfl <;> simp only [pr, add_mulVec, smul_mulVec, f, one_mulVec] <;> module⟩
  exact ⟨_, _, a, ⟨i.sym, a.unit, f⟩, a.le.trans t, l⟩

structure Two (T F : Mat ι) (s : ℝ) (p q : ι → ℝ) (α β η : ℝ) (b k : ℕ) : Prop where
  P : Top T F s p α η k
  Q : Top T F (-s) q β η k
  pm : Pm s
  nT : ‖T‖ ≤ 1
  bk : 2 ≤ b ∧ b ≤ k
  tr : (T ^ (2 * b)).trace ≤ 2 + η

namespace Two
variable (h : Two T F s p q α β η b k)
include h
theorem symm : Two T F (-s) q p β α η b k := ⟨h.Q, by simpa using h.P, by have := h.pm; grind, h.4, h.5, h.6⟩
theorem orth (e : F *ᵥ x = -s • x) : p ⬝ᵥ x = 0 := by have := h.P.par.co x; simp [e] at this; have := h.pm; /-> this✝ : -(s * p ⬝ᵥ x) = s * p ⬝ᵥ x;  this : Pm s -/ grind
theorem pq : p ⬝ᵥ q = 0 := h.orth h.Q.par.app
theorem odd {O : Mat ι} (e : F * O = -(O * F)) : p ⬝ᵥ O *ᵥ p = 0 :=
  h.orth (by rw [mulVec_mulVec, e, neg_mulVec, ← mulVec_mulVec]; /-> ⊢ -(O *ᵥ F *ᵥ p) = -s • O *ᵥ p -/ simp [h.P.par.app, mulVec_smul])
theorem ev : Ev (cut T p α) q β := ⟨h.P.csym, h.Q.unit, by simp [cut_app, h.pq, h.Q.app]⟩
theorem rest : (cut (cut T p α) q β ^ (2 * b)).trace ≤ 3 * η := by
  have := h.bk
  --> this : 2 ≤ b ∧ b ≤ k
  rw [h.ev.tr (by omega), h.P.tr (by omega)]; /-> ⊢ trace (T ^ (2 * b)) - α ^ (2 * b) - β ^ (2 * b) ≤ 3 * η -/ linarith [h.tr, h.P.big, h.Q.big, pow2_le h.P.le1 this.2, pow2_le h.Q.le1 this.2]
theorem one (e : η ≤ 0.1) (hn : 2 * b ≤ n) (O : Mat ι) : |(O * T ^ n).trace - α ^ n * p ⬝ᵥ O *ᵥ p - β ^ n * q ⬝ᵥ O *ᵥ q| ≤ ‖O‖ * (3 * η) := by
  have b := h.bk
  --> h : Two T F s p q α β η b✝ k;  hn : 2 * b✝ ≤ n;  b : 2 ≤ b✝ ∧ b✝ ≤ k
  have := tr_small h.ev.csym (norm_le_of zero_le_one (norm_le_tr h.ev.csym zero_le_one b.1 (by grw [h.rest, e]; norm_num))) hn O
  --> this : |(O * cut (cut T p α) q β ^ n).trace| ≤ ‖O‖ * trace (cut (cut T p α) q β ^ (2 * b✝))
  grw [h.rest, h.ev.pow (by omega), h.P.pow (by omega), cut_tr, cut_tr] at this; /-> this : |(O * T ^ n).trace - α ^ n * p ⬝ᵥ O *ᵥ p - β ^ n * q ⬝ᵥ O *ᵥ q| ≤ ‖O‖ * (3 * η) -/ exact this
theorem half (e : η ≤ 0.1) {i j} (hi : 2 * b ≤ i ∧ i ≤ 2 * k ∧ j ≤ 2 * k ∧ (i + j) % 2 = 0) {O R : Mat ι} (o : ‖O‖ ≤ 1 ∧ F * O = -(O * F)) (r : ‖R‖ ≤ 1 ∧ Rᵀ = R)
    {σ τ : ℝ} (a : Pm σ ∧ σ * |α| = α) (c : Pm τ ∧ τ * |β| = β) :
    |α ^ j * p ⬝ᵥ (O * T ^ i * R) *ᵥ p - (σ * τ) ^ i * (p ⬝ᵥ O *ᵥ q * p ⬝ᵥ R *ᵥ q)| ≤ 5 * η := by
  obtain ⟨a1, a2⟩ := h.P.near hi.2.2.1
  --> a1 : 1 - η ≤ |α| ^ j;  a2 : |α| ^ j ≤ 1
  obtain ⟨b1, b2⟩ := h.Q.near hi.2.1
  --> b1 : 1 - η ≤ |β| ^ i;  b2 : |β| ^ i ≤ 1
  have e0 : 0 ≤ η := by linarith
  have l := h.one e hi.1 (R * vecMulVec p p * O)
  --> l : |(R * vecMulVec p p * O * T ^ i).trace - α ^ i * p ⬝ᵥ (R * vecMulVec p p * O) *ᵥ p - β ^ i * q ⬝ᵥ (R * vecMulVec p p * O) *ᵥ q| ≤ ‖R * vecMulVec p p * O‖ * (3 * η)
  grw [norm_mul1 (norm_mul1 r.1 (norm_le_of zero_le_one fun x => by
    --> x : ι → ℝ  ⊢ nrm (vecMulVec p p *ᵥ x) ≤ 1 * nrm x
    grw [vecMulVec_mulVec, op_smul_eq_smul, nrm_smul, dot_le]; simp [nrm_eq p, h.P.unit])) o.1, mul_assoc, trace_mul_comm, ← mul_assoc, mul_vecMulVec, trace_vecMulVec, dotProduct_comm] at l
  --> l : |p ⬝ᵥ (O * T ^ i * R) *ᵥ p - … - …| ≤ 1 * (3 * η)
  generalize p ⬝ᵥ (O * T ^ i * R) *ᵥ p = X at *
  --> X : ℝ
  --> l : |X - α ^ i * p ⬝ᵥ (R * vecMulVec p p * O) *ᵥ p - β ^ i * q ⬝ᵥ (R * vecMulVec p p * O) *ᵥ q| ≤ 1 * (3 * η)
  --> ⊢ |α ^ j * X - (σ * τ) ^ i * (p ⬝ᵥ O *ᵥ q * p ⬝ᵥ R *ᵥ q)| ≤ 5 * η
  simp [← mulVec_mulVec, vecMulVec_mulVec, mulVec_smul, h.odd o.2, dot_sym r.2 q] at l
  --> l : |X - β ^ i * (p ⬝ᵥ O *ᵥ q * p ⬝ᵥ R *ᵥ q)| ≤ 3 * η
  have s : σ ^ j = σ ^ i := by rcases a.1 with rfl | rfl; simp; /-> a : Pm (-1) ∧ -1 * |α| = α  ⊢ (-1) ^ j = (-1) ^ i -/ exact neg_one_pow_congr (by grind)
  calc _ = |α ^ j * (X - β ^ i * (p ⬝ᵥ O *ᵥ q * p ⬝ᵥ R *ᵥ q)) + (σ * τ) ^ i * (p ⬝ᵥ O *ᵥ q * p ⬝ᵥ R *ᵥ q) * (|α| ^ j * |β| ^ i - 1)| := by
        congr 1; have := congr($(a.2) ^ j * $(c.2) ^ i); simp only [mul_pow, s] at this ⊢; /-> this : σ ^ i * |α| ^ j * (τ ^ i * |β| ^ i) = α ^ j * β ^ i  ⊢ α ^ j * X - σ ^ i * τ ^ i * (p ⬝ᵥ O *ᵥ q * p ⬝ᵥ R *ᵥ q) = … + σ ^ i * τ ^ i * (p ⬝ᵥ O *ᵥ q * p ⬝ᵥ R *ᵥ q) * (|α| ^ j * |β| ^ i - 1) -/ grind only
    _ ≤ _ := by
      grw [abs_add_le, abs_mul, l]; simp only [abs_mul, abs_pow, (abs_eq zero_le_one).2 a.1, (abs_eq zero_le_one).2 c.1]
      --> ⊢ |α| ^ j * (3 * η) + (1 * 1) ^ i * (|p ⬝ᵥ O *ᵥ q| * |p ⬝ᵥ R *ᵥ q|) * ||α| ^ j * |β| ^ i - 1| ≤ 5 * η
      grw [quad_le O h.P.unit h.Q.unit, quad_le R h.P.unit h.Q.unit, o.1, r.1, show abs (|α| ^ j * |β| ^ i - 1) ≤ 2 * η from
        abs_le.2 ⟨by nlinarith only [a1, a2, b1, b2], by grw [a2, b2]; linarith⟩, a2]
      --> ⊢ 1 * (3 * η) + (1 * 1) ^ i * (1 * 1) * (2 * η) ≤ 5 * η
      simp; /-> ⊢ 3 * η + 2 * η ≤ 5 * η -/ linarith
theorem two (e : η ≤ 0.1) : ∃ σ, Pm σ ∧ (0 < α → 0 < β → σ = 1) ∧ ∀ i j, 2 * b ≤ i ∧ 2 * b ≤ j ∧ i + j ≤ 2 * (k + b) ∧ (i + j) % 2 = 0 →
    ∀ O R : Mat ι, ‖O‖ ≤ 1 ∧ F * O = -(O * F) → Oᵀ = O → ‖R‖ ≤ 1 ∧ Rᵀ = R → |(O * T ^ i * R * T ^ j).trace - 2 * (σ ^ i * (p ⬝ᵥ O *ᵥ q * p ⬝ᵥ R *ᵥ q))| ≤ 13 * η := by
  have f (α : ℝ) : ∃ σ, Pm σ ∧ σ * |α| = α := (abs_choice α).elim (fun e => ⟨_, pm1, by simp [e]⟩) fun e => ⟨_, pm2, by simp [e]⟩
  obtain ⟨σ, a⟩ := f α; obtain ⟨τ, c⟩ := f β
  --> σ : ℝ;  a : Pm σ ∧ σ * |α| = α;  τ : ℝ;  c : Pm τ ∧ τ * |β| = β
  refine ⟨σ * τ, by rcases a.1 with rfl | rfl <;> rcases c.1 with rfl | rfl <;> simp [Pm], fun x y => ?_, fun i j l O R o s r => ?_⟩
  --> x : 0 < α;  y : 0 < β  ⊢ σ * τ = 1
  · simp [abs_of_pos, x, y, x.ne', y.ne'] at a c; /-> a : Pm σ ∧ σ = 1;  c : Pm τ ∧ τ = 1 -/ simp [a.2, c.2]
  --> h : Two T F s✝ p q α β η b k;  i j : ℕ
  --> l : 2 * b ≤ i ∧ 2 * b ≤ j ∧ i + j ≤ 2 * (k + b) ∧ (i + j) % 2 = 0;  O R : Mat ι
  --> o : ‖O‖ ≤ 1 ∧ F * O = -(O * F);  s : Oᵀ = O;  r : ‖R‖ ≤ 1 ∧ Rᵀ = R
  --> ⊢ |(O * T ^ i * R * T ^ j).trace - 2 * ((σ * τ) ^ i * (p ⬝ᵥ O *ᵥ q * p ⬝ᵥ R *ᵥ q))| ≤ 13 * η
  have x := h.half e (i := i) (j := j) (by omega) o r a c
  --> x : |α ^ j * p ⬝ᵥ (O * T ^ i * R) *ᵥ p - (σ * τ) ^ i * (p ⬝ᵥ O *ᵥ q * p ⬝ᵥ R *ᵥ q)| ≤ 5 * η
  have y := h.symm.half e (i := i) (j := j) (by omega) o r c a
  --> y : |β ^ j * q ⬝ᵥ (O * T ^ i * R) *ᵥ q - (τ * σ) ^ i * (q ⬝ᵥ O *ᵥ p * q ⬝ᵥ R *ᵥ p)| ≤ 5 * η
  have z := h.one e l.2.1 (O * T ^ i * R)
  --> z : |(O * T ^ i * R * T ^ j).trace - α ^ j * p ⬝ᵥ (O * T ^ i * R) *ᵥ p - β ^ j * q ⬝ᵥ (O * T ^ i * R) *ᵥ q| ≤ ‖O * T ^ i * R‖ * (3 * η)
  have : 0 ≤ η := by linarith [(abs_nonneg _).trans x]
  grw [norm_mul1 (norm_mul1 o.1 (norm_pow1 h.nT i)) r.1] at z
  --> z : … ≤ 1 * (3 * η)
  rw [dot_sym s, dot_sym r.2, mul_comm τ] at y
  --> y : |β ^ j * q ⬝ᵥ (O * T ^ i * R) *ᵥ q - (σ * τ) ^ i * (p ⬝ᵥ O *ᵥ q * p ⬝ᵥ R *ᵥ q)| ≤ 5 * η
  rw [abs_le] at *; constructor <;> linarith
end Two

/-- The partition function `Z` as one length grows, and `Y` with a flip along that length. -/
structure Dir (Z Y : ℕ → ℝ) : Prop where
  spec : Spec Z
  sec : ∀ s, Pm s → Spec (av s Z Y)
  zpos : ∀ n ≥ 2, 0 < Z n
  nn : ∀ n ≥ 2, 0 ≤ Y n
def dfc (Z Y : ℕ → ℝ) (b n : ℕ) := av 1 Z Y b / top Z ^ b - 1 + Y n / top Z ^ n / 2

namespace Dir
variable {Z Y : ℕ → ℝ} (d : Dir Z Y) {Λ : ℕ → Type} [∀ N, Fintype (Λ N)] [∀ N, DecidableEq (Λ N)] {T F : ∀ N, Mat (Λ N)} {c : ℕ → ℝ} {i j : ℕ}
include d
theorem pos : 0 < top Z := pos_of_mul_pos_left ((d.zpos 3 (by simp)).trans_le (d.spec.step 2 le_rfl)) (d.spec.pos le_rfl)
theorem even : Spec' (av 1 Z Y) (top Z) := (d.sec 1 pm1).even (d.sec _ pm2) d.spec d.nn
theorem ge (h : 2 ≤ n) : 0 ≤ Y n / top Z ^ n ∧ 1 ≤ av 1 Z Y n / top Z ^ n ∧ ∀ s, av s Z Y n / top Z ^ n = (Z n / top Z ^ n + s * (Y n / top Z ^ n)) / 2 :=
  have := pow_pos d.pos n
  ⟨div_nonneg (d.nn n h) this.le, (one_le_div this).2 (d.even.low h), fun s => by unfold av; /-> ⊢ (Z n + s * Y n) / 2 / top Z ^ n = (Z n / top Z ^ n + s * (Y n / top Z ^ n)) / 2 -/ ring⟩
theorem anti (hb : 2 ≤ b) (h : b ≤ n) : Z n / top Z ^ n ≤ Z b / top Z ^ b := by
  have := d.pos
  --> this : 0 < top Z
  obtain ⟨k, rfl⟩ := Nat.exists_eq_add_of_le' h
  --> k : ℕ;  h : b ≤ k + b  ⊢ Z (k + b) / top Z ^ (k + b) ≤ Z b / top Z ^ b
  grw [d.spec.up hb, pow_add]; field_simp; /-> ⊢ Z b ≤ Z b -/ rfl
theorem near (hb : 2 ≤ b) (h : b ≤ n) (e : dfc Z Y b n ≤ E) : Z b / top Z ^ b - Z n / top Z ^ n ≤ 2 * E ∧ Z b / top Z ^ b ≤ 2 + 2 * E ∧ 2 - 2 * E ≤ Z n / top Z ^ n := by
  obtain ⟨_, _, x⟩ := d.ge hb; obtain ⟨_, _, y⟩ := d.ge (hb.trans h)
  --> left✝³ : 0 ≤ Y b / top Z ^ b;  left✝² : 1 ≤ av 1 Z Y b / top Z ^ b
  --> x : ∀ (s : ℝ), av s Z Y b / top Z ^ b = (Z b / top Z ^ b + s * (Y b / top Z ^ b)) / 2
  --> left✝¹ : 0 ≤ Y n / top Z ^ n;  left✝ : 1 ≤ av 1 Z Y n / top Z ^ n
  --> y : ∀ (s : ℝ), av s Z Y n / top Z ^ n = (Z n / top Z ^ n + s * (Y n / top Z ^ n)) / 2
  unfold dfc at e; /-> e : av 1 Z Y b / top Z ^ b - 1 + Y n / top Z ^ n / 2 ≤ E -/ and_intros <;> linarith [x 1, y 1]
theorem lim (l : Lim c (√(top Z))⁻¹) {x} (h : Lim x a) (n) : Lim (fun N => c N ^ (2 * n) * x N) (a / top Z ^ n) :=
  Lim.of ((l.pow _).mul h) (fun _ => rfl) (by simp [pow_mul, d.spec.nn, div_eq_inv_mul])

theorem step {O : ∀ N, Mat (Λ N)} {C : ℕ → ℝ} (r : Rep T Z) (l : Lim c (√(top Z))⁻¹) (t : ∀ N, ‖c N • T N‖ ≤ 1) (o : ∀ N, ‖c N • O N‖ ≤ 1)
    (hC : ∀ i ≥ 2, Lim (fun N => (O N * T N ^ (2 * i + 1)).trace) (C (i + 1))) (a : |C j| ≤ Z j) (h : 2 < i ∧ i ≤ j)
    (e : dfc Z Y (i - 1) j ≤ E) (e1 : E ≤ 0.01) : |C j / Z j - C i / Z i| ≤ 2.1 * E := by
  have L i (h : 2 < i) : Lim (fun N => (c N • O N * c N • T N * (c N • T N) ^ (2 * (i - 1))).trace) (C i / top Z ^ i) := by
    obtain _ | i := i; /-> e : dfc Z Y (i - 1) j ≤ E;  h : 2 < 0  ⊢ Lim (fun N => trace (c N • O N * c N • T N * (c N • T N) ^ (2 * (0 - 1)))) (C 0 / top Z ^ 0) -/ omega
    --> h : 2 < i + 1
    --> ⊢ Lim (fun N => trace (c N • O N * c N • T N * (c N • T N) ^ (2 * (i + 1 - 1)))) (C (i + 1) / top Z ^ (i + 1))
    refine (d.lim l (hC i (by omega)) _).congr fun N => ?_
    --> N : ℕ  ⊢ c N ^ (2 * (i + 1)) * trace (O N * T N ^ (2 * i + 1)) = …
    simp [smul_pow, pow_succ', mul_assoc]; /-> ⊢ c N ^ (2 * (i + 1)) * trace (O N * (T N * T N ^ (2 * i))) = c N ^ (2 * i) * (c N * (c N * (O N * (T N * T N ^ (2 * i))).trace)) -/ ring
  have R i h : Lim (fun N => ((c N • T N) ^ (2 * i)).trace) _ := (d.lim l (r.lim i h) i).congr (by simp [smul_pow])
  --> R : ∀ i ≥ 2, Lim (fun N => trace ((c N • T N) ^ (2 * i))) (Z i / top Z ^ i)
  have f := Lim.le ((L j (by omega)).sub (L i h.1)).abs ((R (i - 1) (by omega)).sub (R j (by omega))) fun N =>
    flat (by simp [r.sym]) (t N) (norm_mul1 (o N) (t N)) (by omega) (by omega)
  --> f : |C j / top Z ^ j - C i / top Z ^ i| ≤ Z (i - 1) / top Z ^ (i - 1) - Z j / top Z ^ j
  obtain ⟨x, -, y⟩ := d.near (by omega) (by omega) e
  --> x : Z (i - 1) / top Z ^ (i - 1) - Z j / top Z ^ j ≤ 2 * E;  y : 2 - 2 * E ≤ Z j / top Z ^ j
  have u := d.anti h.1.le h.2; have v := d.anti (by omega) (i.sub_le 1)
  --> u : Z j / top Z ^ j ≤ Z i / top Z ^ i;  v : Z i / top Z ^ i ≤ Z (i - 1) / top Z ^ (i - 1)
  have := d.pos; have := d.zpos i h.1.le; have := d.zpos j (by omega)
  --> this✝¹ : 0 < top Z;  this✝ : 0 < Z i;  this : 0 < Z j
  rw [show C j / Z j - C i / Z i = (C j / top Z ^ j - C i / top Z ^ i + C j / Z j * (Z i / top Z ^ i - Z j / top Z ^ j)) / (Z i / top Z ^ i) by field]
  --> ⊢ |(C j / top Z ^ j - C i / top Z ^ i + C j / Z j * (Z i / top Z ^ i - Z j / top Z ^ j)) / (Z i / top Z ^ i)| ≤ 2.1 * E
  grw [abs_div, abs_add_le, f, abs_mul, abs_div, a, abs_of_pos this, div_self_le_one, abs_of_nonneg (by linarith), abs_of_nonneg (by positivity), div_le_iff₀ (by positivity)]
  --> ⊢ Z (i - 1) / top Z ^ (i - 1) - Z j / top Z ^ j + 1 * (Z i / top Z ^ i - Z j / top Z ^ j) ≤ 2.1 * E * (Z i / top Z ^ i)
  nlinarith only [x, y, u, v, e1]

theorem two (r : Rep T Z) (l : Lim c (√(top Z))⁻¹) (t : ∀ N, ‖c N • T N‖ ≤ 1) (i : ∀ N, Inv (T N) (F N))
    (f : ∀ n ≥ 2, Lim (fun N => (F N * T N ^ (2 * n)).trace) (Y n)) (h : 2 ≤ b ∧ b ≤ k) (e : 2 * dfc Z Y b (k + b) < η) (e1 : η ≤ 0.1)
    {O : κ → ∀ N, Mat (Λ N)} (o : ∀ x N, ‖c N • O x N‖ ≤ 1 ∧ (O x N)ᵀ = O x N ∧ F N * O x N = -(O x N * F N)) {C : κ → κ → ℕ → ℕ → ℝ}
    (hC : ∀ x y m r, 0 < r → r < 2 * m → |C x y m r| ≤ Z m ∧ Lim (fun N => (O x N * T N ^ (r - 1) * O y N * T N ^ (2 * m - r - 1)).trace) (C x y m r)) :
    ∀ᶠ N in UF, ∃ p q α β σ, Two (c N • T N) (F N) 1 p q α β η b k ∧ Pm σ ∧ (0 < α → 0 < β → σ = 1) ∧ ∀ x y m r, 2 * b < r ∧ r + 2 * b < 2 * m ∧ m ≤ k + b →
      |C x y m r / Z m - σ ^ (r - 1) * (p ⬝ᵥ (c N • O x N) *ᵥ q * p ⬝ᵥ (c N • O y N) *ᵥ q)| ≤ 7.1 * η := by
  have n := d.near h.1 (b.le_add_left k) le_rfl
  --> n : Z b / top Z ^ b - Z (k + b) / top Z ^ (k + b) ≤ 2 * dfc Z Y b (k + b) ∧ Z b / top Z ^ b ≤ 2 + 2 * dfc Z Y b (k + b) ∧ 2 - 2 * dfc Z Y b (k + b) ≤ Z (k + b) / top Z ^ (k + b)
  have e0 : 0 < η := by linarith [d.anti h.1 (b.le_add_left k)]
  have S s (m : Pm s) : ∀ᶠ N in UF, ∃ p α, Top (c N • T N) (F N) s p α η k := by
    have R n h : Lim (fun N => ((pr s (F N) * c N • T N) ^ (2 * n)).trace) _ := (d.lim l ((r.av i f m).lim n h) n).congr (by simp [smul_pow])
    --> R : ∀ n ≥ 2, Lim (fun N => trace ((pr s (F N) * c N • T N) ^ (2 * n))) (av s Z Y n / top Z ^ n)
    refine ((((R b h.1).max (Lim.c 1)).sub (R (k + b) (by omega))).eventually_le_const ?_).mono fun N =>
      Inv.top ⟨(i N).1, (i N).2, (i N).3.smul_right _⟩ (by simp [r.sym]) (t N) m h.1 (by omega) (by linarith)
    --> ⊢ max (av s Z Y b / top Z ^ b) 1 - av s Z Y (k + b) / top Z ^ (k + b) < η
    obtain ⟨_, _, x⟩ := d.ge h.1; obtain ⟨_, _, y⟩ := d.ge (n := k + b) (by omega)
    --> left✝³ : 0 ≤ Y b / top Z ^ b;  left✝² : 1 ≤ av 1 Z Y b / top Z ^ b
    --> x : ∀ (s : ℝ), av s Z Y b / top Z ^ b = (Z b / top Z ^ b + s * (Y b / top Z ^ b)) / 2
    --> left✝¹ : 0 ≤ Y (k + b) / top Z ^ (k + b);  left✝ : 1 ≤ av 1 Z Y (k + b) / top Z ^ (k + b)
    --> y : ∀ (s : ℝ), av s Z Y (k + b) / top Z ^ (k + b) = (Z (k + b) / top Z ^ (k + b) + s * (Y (k + b) / top Z ^ (k + b))) / 2
    unfold dfc at e; rw [sub_lt_iff_lt_add, max_lt_iff, x, y]; /-> e : 2 * (av 1 Z Y b / top Z ^ b - 1 + Y (k + b) / top Z ^ (k + b) / 2) < η  ⊢ (Z b / top Z ^ b + s * (Y b / top Z ^ b)) / 2 < η + (Z (k + b) / top Z ^ (k + b) + s * (Y (k + b) / top Z ^ (k + b))) / 2 ∧ 1 < η + (Z (k + b) / top Z ^ (k + b) + s * (Y (k + b) / top Z ^ (k + b))) / 2 -/ rcases m with rfl | rfl <;> constructor <;> linarith [x 1, y 1]
  have A (x y : κ) (m r : Fin (2 * (k + b) + 1)) (a : 0 < r.1) (g : r < 2 * m.1) := Metric.tendsto_nhds.1 (d.lim l (hC x y m r a g).2 m) (η / 5) (by positivity)
  --> A : ∀ (x y : κ) (m r : Fin (2 * (k + b) + 1)), 0 < ↑r → ↑r < 2 * ↑m → ∀ᶠ (x_1 : ℕ) in UF, dist (c x_1 ^ (2 * ↑m) * (O x x_1 * T x_1 ^ (↑r - 1) * O y x_1 * T x_1 ^ (2 * ↑m - ↑r - 1)).trace) (C x y ↑m ↑r / top Z ^ ↑m) < η / 5
  simp only [← eventually_imp_distrib_left, ← eventually_all, Real.dist_eq] at A
  --> A : ∀ᶠ (x : ℕ) in UF, ∀ (i i_1 : κ) (i_2 i_3 : Fin (2 * (k + b) + 1)), 0 < ↑i_3 → ↑i_3 < 2 * ↑i_2 → |c x ^ (2 * ↑i_2) * (O i x * T x ^ (↑i_3 - 1) * O i_1 x * T x ^ (2 * ↑i_2 - ↑i_3 - 1)).trace - C i i_1 ↑i_2 ↑i_3 / top Z ^ ↑i_2| < η / 5
  filter_upwards [S 1 pm1, S _ pm2, A, (d.lim l (r.lim b h.1) b).eventually_le_const (u := 2 + η) (by linarith)] with N ⟨p, α, P⟩ ⟨q, β, Q⟩ A B
  --> N : ℕ;  p : Λ N → ℝ;  α : ℝ;  P : Top (c N • T N) (F N) 1 p α η k;  q : Λ N → ℝ;  β : ℝ
  --> Q : Top (c N • T N) (F N) (-1) q β η k
  --> A : ∀ (i i_1 : κ) (i_2 i_3 : Fin (2 * (k + b) + 1)), 0 < ↑i_3 → ↑i_3 < 2 * ↑i_2 → |c N ^ (2 * ↑i_2) * (O i N * T N ^ (↑i_3 - 1) * O i_1 N * T N ^ (2 * ↑i_2 - ↑i_3 - 1)).trace - C i i_1 ↑i_2 ↑i_3 / top Z ^ ↑i_2| < η / 5
  --> B : c N ^ (2 * b) * trace (T N ^ (2 * b)) ≤ 2 + η
  have W : Two _ _ _ _ _ _ _ _ _ _ := ⟨P, Q, pm1, t N, h, by simpa [smul_pow]⟩
  --> W : Two (c N • T N) (F N) 1 p q α β η b k
  obtain ⟨σ, s1, s2, s⟩ := W.two e1
  --> σ : ℝ;  s1 : Pm σ;  s2 : 0 < α → 0 < β → σ = 1
  --> s : ∀ (i j : ℕ), 2 * b ≤ i ∧ 2 * b ≤ j ∧ i + j ≤ 2 * (k + b) ∧ (i + j) % 2 = 0 → ∀ (O R : Mat (Λ N)), ‖O‖ ≤ 1 ∧ F N * O = -(O * F N) → Oᵀ = O → ‖R‖ ≤ 1 ∧ Rᵀ = R → |(O * (c N • T N) ^ i * R * (c N • T N) ^ j).trace - 2 * (σ ^ i * (p ⬝ᵥ O *ᵥ q * p ⬝ᵥ R *ᵥ q))| ≤ 13 * η
  refine ⟨p, q, α, β, σ, W, s1, s2, fun x y m r g => ?_⟩
  --> x y : κ;  m r : ℕ;  g : 2 * b < r ∧ r + 2 * b < 2 * m ∧ m ≤ k + b
  replace s := s (r - 1) (2 * m - r - 1) (by omega) (c N • O x N) (c N • O y N) (by simp [o]) (by simp [o]) (by simp [o])
  --> s : |(c N • O x N * (c N • T N) ^ (r - 1) * c N • O y N * (c N • T N) ^ (2 * m - r - 1)).trace - 2 * (σ ^ (r - 1) * (p ⬝ᵥ (c N • O x N) *ᵥ q * p ⬝ᵥ (c N • O y N) *ᵥ q))| ≤ 13 * η
  replace A := A x y ⟨m, by omega⟩ ⟨r, by omega⟩ (by dsimp; omega) (by dsimp; /-> ⊢ r < 2 * m -/ omega)
  --> A : |c N ^ (2 * ↑⟨m, ⋯⟩) * (O x N * T N ^ (↑⟨r, ⋯⟩ - 1) * O y N * T N ^ (2 * ↑⟨m, ⋯⟩ - ↑⟨r, ⋯⟩ - 1)).trace - C x y ↑⟨m, ⋯⟩ ↑⟨r, ⋯⟩ / top Z ^ ↑⟨m, ⋯⟩| < η / 5
  have B : |C x y m r / top Z ^ m - 2 * (C x y m r / Z m)| ≤ η := by
    have := d.zpos m (by omega)
    --> this : 0 < Z m
    rw [show _ - _ = C x y m r / Z m * (Z m / top Z ^ m - 2) by field]
    --> ⊢ |C x y m r / Z m * (Z m / top Z ^ m - 2)| ≤ η
    grw [abs_mul, abs_div, (hC x y m r (by omega) (by omega)).1, abs_of_pos this, div_self_le_one, one_mul, abs_le]
    --> ⊢ -η ≤ Z m / top Z ^ m - 2 ∧ Z m / top Z ^ m - 2 ≤ η
    constructor <;> linarith [d.anti (n := m) h.1 (by omega), d.anti (by omega) g.2.2]
  generalize σ ^ _ * _ = X at *
  --> X : ℝ
  --> s : |(c N • O x N * (c N • T N) ^ (r - 1) * c N • O y N * (c N • T N) ^ (2 * m - r - 1)).trace - 2 * X| ≤ 13 * η
  --> ⊢ |C x y m r / Z m - X| ≤ 7.1 * η
  rw [show c N ^ (2 * m) = c N ^ (r - 1 + (2 * m - r - 1) + 2) by congr 1; omega] at A
  --> A : |c N ^ (r - 1 + (2 * m - r - 1) + 2) * … - …| < η / 5
  simp [smul_pow] at s A
  --> A : |c N ^ (r - 1 + (2 * m - r - 1) + 2) * (O x N * T N ^ (r - 1) * O y N * T N ^ (2 * m - r - 1)).trace - C x y m r / top Z ^ m| < η / 5
  --> s : |c N ^ (2 * m - r - 1) * (c N * (c N ^ (r - 1) * (c N * (O x N * T N ^ (r - 1) * O y N * T N ^ (2 * m - r - 1)).trace))) - 2 * X| ≤ 13 * η
  rw [abs_le] at s B ⊢; rw [abs_lt] at A; constructor <;> ring_nf at s A B ⊢ <;> linarith only [s, A, B]
end Dir

end N
end
end

section -- A.Der
set_option backward.isDefEq.respectTransparency false
noncomputable section
namespace N
open Matrix Finset Filter Topology
open scoped Matrix.Norms.L2Operator Kronecker Real
variable {ι κ μ ν : Type} [Fintype ι] [DecidableEq ι] [Fintype κ] [DecidableEq κ] [Fintype μ] [DecidableEq μ] [Fintype ν] [DecidableEq ν]

variable {T F G a : Mat ι} {p q u : ι → ℝ} {α β η θ s A m : ℝ} {b k n : ℕ}

def perp (p q : ι → ℝ) : Mat ι := cut (cut 1 p 1) q 1
theorem perp_app (x) : perp p q *ᵥ x = x - (p ⬝ᵥ x) • p - (q ⬝ᵥ x) • q := by simp [perp, cut_app]
theorem perp_symm : perp q p = perp p q := sub_right_comm ..
theorem perp_comm (a : Ev T p α) (b : Ev T q β) (x) : perp p q *ᵥ T *ᵥ x = T *ᵥ perp p q *ᵥ x := by
  simp only [perp_app, mulVec_sub, mulVec_smul, a.co, b.co, a.app, b.app]; /-> ⊢ T *ᵥ x - (α * p ⬝ᵥ x) • p - (β * q ⬝ᵥ x) • q = T *ᵥ x - (p ⬝ᵥ x) • α • p - (q ⬝ᵥ x) • β • q -/ module
theorem Ev.nrm (h : Ev T p α) : nrm p = 1 := by simp [nrm_eq, h.unit]

def Gap (T G : Mat ι) (p q) (θ : ℝ) := ∀ x, G *ᵥ x = x → nrm (T *ᵥ perp p q *ᵥ x) ≤ θ * nrm (perp p q *ᵥ x)
structure Close (T F : Mat ι) (u : ι → ℝ) (η : ℝ) (b : ℕ) : Prop where
  res : nrm (T *ᵥ u - u) ≤ 0.02
  one : |u ⬝ᵥ u - 1| ≤ 0.001
  par : |u ⬝ᵥ F *ᵥ u| ≤ 0.0001
  eta : η ≤ 0.00001 ∧ 3 * η ≤ 0.95 ^ (2 * b)
def Ccr (a : Mat ι) (A : ℝ) := ∀ x, nrm (aᵀ *ᵥ x) ^ 2 ≤ nrm (a *ᵥ x) ^ 2 + A * nrm x ^ 2
structure Bos (T G a : Mat ι) (A : ℝ) : Prop where
  mul : a * T = T * aᵀ
  ccr : Ccr a A
  comm : Commute G aᵀ

theorem Ccr.sub (h : Ccr a A) (m : ℝ) : Ccr (a - m • 1) A := fun x => by
  --> ⊢ nrm ((a - m • 1)ᵀ *ᵥ x) ^ 2 ≤ nrm ((a - m • 1) *ᵥ x) ^ 2 + A * nrm x ^ 2
  have := h x; simp [nrm_sq, sub_mulVec, smul_mulVec, ← mul_dot, dotProduct_comm (_ *ᵥ x) x] at this ⊢; /-> this : x ⬝ᵥ (a * aᵀ) *ᵥ x ≤ a *ᵥ x ⬝ᵥ a *ᵥ x + A * x ⬝ᵥ x  ⊢ x ⬝ᵥ (a * aᵀ) *ᵥ x ≤ a *ᵥ x ⬝ᵥ a *ᵥ x - m * x ⬝ᵥ a *ᵥ x - m * (x ⬝ᵥ a *ᵥ x - m * x ⬝ᵥ x) + A * x ⬝ᵥ x + m * (x ⬝ᵥ a *ᵥ x - m * x ⬝ᵥ x) + m * x ⬝ᵥ a *ᵥ x -/ linarith
theorem Bos.sub (h : Bos T G a A) (m : ℝ) : Bos T G (a - m • 1) A :=
  ⟨by simp [sub_mul, mul_sub, h.1], h.2.sub m, by simp [commute_iff_eq, sub_mul, mul_sub, h.3.eq]⟩
theorem Bos.app (h : Bos T G a A) (x) : T *ᵥ aᵀ *ᵥ x = a *ᵥ T *ᵥ x := by simp [h.1]
theorem Bos.even (h : Bos T G a A) (e : G *ᵥ x = x) : G *ᵥ aᵀ *ᵥ x = aᵀ *ᵥ x := by rw [mulVec_mulVec, h.3, ← mulVec_mulVec, e]

theorem Ccr.pow (h : Ccr a A) (A0 : 0 < A) (c0 : 0 < c) (k : ℕ) (x) (e : (c + k * A) * nrm x ^ 2 < nrm (a *ᵥ x) ^ 2) :
    (∏ j ∈ range k, (c + j * A)) * nrm (a *ᵥ x) ^ 2 ≤ nrm (a ^ (k + 1) *ᵥ x) ^ 2 := by
  induction k generalizing x with
  --> e : (c + ↑0 * A) * nrm x ^ 2 < nrm (a *ᵥ x) ^ 2
  --> ⊢ (∏ j ∈ range 0, (c + ↑j * A)) * nrm (a *ᵥ x) ^ 2 ≤ nrm (a ^ (0 + 1) *ᵥ x) ^ 2
  | zero => simp
  | succ k ih =>
    --> ih : ∀ (x : ι → ℝ), (c + ↑k * A) * nrm x ^ 2 < nrm (a *ᵥ x) ^ 2 → (∏ j ∈ range k, (c + ↑j * A)) * nrm (a *ᵥ x) ^ 2 ≤ nrm (a ^ (k + 1) *ᵥ x) ^ 2
    --> e : (c + ↑(k + 1) * A) * nrm x ^ 2 < nrm (a *ᵥ x) ^ 2
    --> ⊢ (∏ j ∈ range (k + 1), (c + ↑j * A)) * nrm (a *ᵥ x) ^ 2 ≤ nrm (a ^ (k + 1 + 1) *ᵥ x) ^ 2
    have p : 0 < nrm (a *ᵥ x) ^ 2 := lt_of_le_of_lt (by positivity) e
    have q := pow_le_pow_left₀ (abs_nonneg _) (dot_le x (aᵀ *ᵥ a *ᵥ x)) 2
    --> q : |x ⬝ᵥ aᵀ *ᵥ a *ᵥ x| ^ 2 ≤ (nrm x * nrm (aᵀ *ᵥ a *ᵥ x)) ^ 2
    grw [← mul_dot, ← nrm_sq, sq_abs, mul_pow, h _] at q
    --> q : (nrm (a *ᵥ x) ^ 2) ^ 2 ≤ nrm x ^ 2 * (nrm (a *ᵥ a *ᵥ x) ^ 2 + A * nrm (a *ᵥ x) ^ 2)
    have : (c + k * A) * nrm (a *ᵥ x) ^ 2 < nrm (a *ᵥ a *ᵥ x) ^ 2 := by
      by_contra! l; grw [l] at q; push_cast at e; /-> q : (nrm (a *ᵥ x) ^ 2) ^ 2 ≤ nrm x ^ 2 * ((c + ↑k * A) * nrm (a *ᵥ x) ^ 2 + A * nrm (a *ᵥ x) ^ 2);  l : nrm (a *ᵥ a *ᵥ x) ^ 2 ≤ (c + ↑k * A) * nrm (a *ᵥ x) ^ 2;  e : (c + (↑k + 1) * A) * nrm x ^ 2 < nrm (a *ᵥ x) ^ 2  ⊢ False -/ linarith [mul_lt_mul_of_pos_left e p]
    grw [pow_succ a, ← mulVec_mulVec, ← ih _ this, ← this, prod_range_succ, mul_assoc]

def quadS (θ A V W : ℝ) := θ * (θ * V + √(V ^ 2 + 2.1 * (1 - θ ^ 2) * A * W ^ 2)) / (1 - θ ^ 2)
theorem bessel2 {c K W} (o : p ⬝ᵥ q = 0) (c0 : 0 < c) (a : c * nrm p ^ 2 ≤ K) (b : c * nrm q ^ 2 ≤ K) (w : nrm u ≤ W) : c * ((p ⬝ᵥ u) ^ 2 + (q ⬝ᵥ u) ^ 2) ≤ K * W ^ 2 := by
  grw [← w]; swap; grw [← a]; /-> ⊢ 0 ≤ c * nrm p ^ 2 -/ positivity
  --> ⊢ c * ((p ⬝ᵥ u) ^ 2 + (q ⬝ᵥ u) ^ 2) ≤ K * nrm u ^ 2
  obtain rfl | k := (a.trans' (c := 0) (by positivity)).eq_or_lt
  --> a : c * nrm p ^ 2 ≤ 0;  b : c * nrm q ^ 2 ≤ 0  ⊢ c * ((p ⬝ᵥ u) ^ 2 + (q ⬝ᵥ u) ^ 2) ≤ 0 * nrm u ^ 2
  · grw [← sq_abs, ← sq_abs (q ⬝ᵥ u), dot_le, dot_le]; /-> ⊢ c * ((nrm p * nrm u) ^ 2 + (nrm q * nrm u) ^ 2) ≤ 0 * nrm u ^ 2 -/ linear_combination nrm u ^ 2 * (a + b)
  --> k : 0 < K
  have := sq_nonneg (nrm (K • u - (c * p ⬝ᵥ u) • p - (c * q ⬝ᵥ u) • q))
  --> this : 0 ≤ nrm (K • u - (c * p ⬝ᵥ u) • p - (c * q ⬝ᵥ u) • q) ^ 2
  simp [nrm_sq, o, dotProduct_comm u, dotProduct_comm q p] at this a b ⊢
  --> this : c * q ⬝ᵥ u * (K * q ⬝ᵥ u - c * q ⬝ᵥ u * q ⬝ᵥ q) ≤ K * (K * u ⬝ᵥ u - c * p ⬝ᵥ u * p ⬝ᵥ u - c * q ⬝ᵥ u * q ⬝ᵥ u) - c * p ⬝ᵥ u * (K * p ⬝ᵥ u - c * p ⬝ᵥ u * p ⬝ᵥ p)
  --> a : c * p ⬝ᵥ p ≤ K;  b : c * q ⬝ᵥ q ≤ K  ⊢ c * ((p ⬝ᵥ u) ^ 2 + (q ⬝ᵥ u) ^ 2) ≤ K * u ⬝ᵥ u
  refine le_of_mul_le_mul_left ?_ k; /-> ⊢ K * (c * ((p ⬝ᵥ u) ^ 2 + (q ⬝ᵥ u) ^ 2)) ≤ K * (K * u ⬝ᵥ u) -/ linear_combination this + c * (p ⬝ᵥ u) ^ 2 * a + c * (q ⬝ᵥ u) ^ 2 * b

namespace Two
variable (h : Two T F s p q α β η b k)
include h
theorem pp (x) : p ⬝ᵥ perp p q *ᵥ x = 0 := by simp [perp_app, h.pq, h.P.unit]
theorem pyth (x y) : x ⬝ᵥ y = perp p q *ᵥ x ⬝ᵥ perp p q *ᵥ y + p ⬝ᵥ x * p ⬝ᵥ y + q ⬝ᵥ x * q ⬝ᵥ y := by
  simp [perp_app, h.pq, h.symm.pq, h.P.unit, h.Q.unit, dotProduct_comm x]; /-> ⊢ y ⬝ᵥ x = y ⬝ᵥ x - p ⬝ᵥ x * p ⬝ᵥ y - q ⬝ᵥ x * q ⬝ᵥ y + p ⬝ᵥ x * p ⬝ᵥ y + q ⬝ᵥ x * q ⬝ᵥ y -/ ring
theorem sq (x) : nrm x ^ 2 = nrm (perp p q *ᵥ x) ^ 2 + (p ⬝ᵥ x) ^ 2 + (q ⬝ᵥ x) ^ 2 := by rw [nrm_sq, nrm_sq, h.pyth]; /-> ⊢ perp p q *ᵥ x ⬝ᵥ perp p q *ᵥ x + p ⬝ᵥ x * p ⬝ᵥ x + q ⬝ᵥ x * q ⬝ᵥ x = perp p q *ᵥ x ⬝ᵥ perp p q *ᵥ x + (p ⬝ᵥ x) ^ 2 + (q ⬝ᵥ x) ^ 2 -/ ring
theorem small (g : Gap T G p q θ) (e : G *ᵥ u = u) : (1 - θ) * nrm (perp p q *ᵥ u) ≤ nrm (T *ᵥ u - u) := by
  have a x : nrm (perp p q *ᵥ x) ≤ nrm x := le_of_sq_le_sq (by rw [h.sq x]; nlinarith only) (by positivity)
  have := nrm_sub (perp p q *ᵥ T *ᵥ u) (perp p q *ᵥ (T *ᵥ u - u))
  --> this : nrm (perp p q *ᵥ T *ᵥ u - perp p q *ᵥ (T *ᵥ u - u)) ≤ nrm (perp p q *ᵥ T *ᵥ u) + nrm (perp p q *ᵥ (T *ᵥ u - u))
  rw [← mulVec_sub, sub_sub_cancel, perp_comm h.P.1 h.Q.1] at this; /-> this : nrm (perp p q *ᵥ u) ≤ nrm (T *ᵥ perp p q *ᵥ u) + nrm (perp p q *ᵥ (T *ᵥ u - u)) -/ linarith [g u e, a (T *ᵥ u - u)]
theorem small2 (g : Gap T G p q θ) (e : G *ᵥ u = u) : (1 - θ) * nrm (perp p q *ᵥ u) ^ 2 ≤ u ⬝ᵥ u - u ⬝ᵥ T *ᵥ u := by
  grw [← nrm_sq, h.sq u, h.pyth u, perp_comm h.P.1 h.Q.1, h.P.co, h.Q.co, le_abs_self (_ *ᵥ u ⬝ᵥ _), dot_le, g u e]
  --> ⊢ (1 - θ) * nrm (perp p q *ᵥ u) ^ 2 ≤ nrm (perp p q *ᵥ u) ^ 2 + (p ⬝ᵥ u) ^ 2 + (q ⬝ᵥ u) ^ 2 - (nrm (perp p q *ᵥ u) * (θ * nrm (perp p q *ᵥ u)) + p ⬝ᵥ u * (α * p ⬝ᵥ u) + q ⬝ᵥ u * (β * q ⬝ᵥ u))
  nlinarith only [le_of_abs_le h.P.le1, le_of_abs_le h.Q.le1]
theorem diff (u) : |(p ⬝ᵥ u) ^ 2 - (q ⬝ᵥ u) ^ 2| ≤ |u ⬝ᵥ F *ᵥ u| + ‖F‖ * nrm (perp p q *ᵥ u) ^ 2 := by
  calc _ = |s * (u ⬝ᵥ F *ᵥ u - perp p q *ᵥ u ⬝ᵥ F *ᵥ perp p q *ᵥ u)| := by
        rw [h.pyth u, perp_comm h.P.2 h.Q.2, h.P.2.co, h.Q.2.co]; congr 1; /-> ⊢ (p ⬝ᵥ u) ^ 2 - (q ⬝ᵥ u) ^ 2 = s * (perp p q *ᵥ u ⬝ᵥ F *ᵥ perp p q *ᵥ u + p ⬝ᵥ u * (s * p ⬝ᵥ u) + q ⬝ᵥ u * (-s * q ⬝ᵥ u) - perp p q *ᵥ u ⬝ᵥ F *ᵥ perp p q *ᵥ u) -/ rcases h.pm with rfl | rfl <;> ring
    _ ≤ _ := by grw [abs_mul, (abs_eq zero_le_one).2 h.pm, abs_sub, dot_le (_ *ᵥ u), nrm_mul F]; /-> ⊢ 1 * (|u ⬝ᵥ F *ᵥ u| + nrm (perp p q *ᵥ u) * (‖F‖ * nrm (perp p q *ᵥ u))) ≤ … -/ linarith
theorem fix (c : Close T F u η b) (f : ‖F‖ ≤ 1) : 1 - η ≤ α ∧ ∀ x, F *ᵥ x = s • x → T *ᵥ x = α • x → u ⬝ᵥ x = u ⬝ᵥ p → x = p := by
  have g : Gap T 1 p q 0.95 := fun x _ => by
    --> x : ι → ℝ;  x✝ : 1 *ᵥ x = x  ⊢ nrm (T *ᵥ perp p q *ᵥ x) ≤ 0.95 * nrm (perp p q *ᵥ x)
    simpa [cut_app, -mulVec_mulVec, h.pp, perp_symm (p := p) ▸ h.symm.pp] using norm_le_tr h.ev.csym (by norm_num) h.bk.1 (h.rest.trans c.eta.2) (perp p q *ᵥ x)
  have w : nrm (perp p q *ᵥ u) ^ 2 ≤ 0.4 ^ 2 := by gcongr; /-> ⊢ nrm (perp p q *ᵥ u) ≤ 0.4 -/ linarith [h.small g (one_mulVec u), c.res]
  have d := h.diff u; grw [f, c.par] at d
  --> d : |(p ⬝ᵥ u) ^ 2 - (q ⬝ᵥ u) ^ 2| ≤ 1e-4 + 1 * nrm (perp p q *ᵥ u) ^ 2
  have l : 0.3 ≤ (p ⬝ᵥ u) ^ 2 := by linarith [abs_le.1 d, abs_le.1 c.one, h.sq u, nrm_sq u]
  have r := dot_le p (T *ᵥ u - u); grw [c.res, h.P.nrm, dotProduct_sub, h.P.co, abs_le] at r
  --> r : -(1 * 2e-2) ≤ α * p ⬝ᵥ u - p ⬝ᵥ u ∧ α * p ⬝ᵥ u - p ⬝ᵥ u ≤ 1 * 2e-2
  have a := (h.P.near (n := 1) (by have := h.bk; omega)).1
  --> a : 1 - η ≤ |α| ^ 1
  rw [pow_one, abs_of_nonneg (by by_contra! a; nlinarith only [l, sq_le_sq' r.1 r.2, show 1 ≤ (α - 1) ^ 2 by nlinarith only [a]])] at a
  --> a : 1 - η ≤ α
  refine ⟨a, fun x e t v => ?_⟩
  --> x : ι → ℝ;  e : F *ᵥ x = s • x;  t : T *ᵥ x = α • x;  v : u ⬝ᵥ x = u ⬝ᵥ p
  replace g := g x (by simp)
  --> g : nrm (T *ᵥ perp p q *ᵥ x) ≤ 0.95 * nrm (perp p q *ᵥ x)
  grw [← perp_comm h.P.1 h.Q.1, t, mulVec_smul, nrm_smul, ← le_abs_self, ← a, c.eta.1] at g
  --> g : (1 - 1e-5) * nrm (perp p q *ᵥ x) ≤ 0.95 * nrm (perp p q *ᵥ x)
  have : nrm (perp p q *ᵥ x) ≤ 0 := by linarith only [g]
  have := congr($(norm_le_zero_iff.1 this).ofLp)
  --> this : (WithLp.toLp 2 (perp p q *ᵥ x)).ofLp = WithLp.ofLp 0
  simp [perp_app, h.symm.orth (x := x) (by simpa), sub_eq_zero] at this
  --> this : x = (p ⬝ᵥ x) • p
  rw [this, dotProduct_smul, dotProduct_comm u, smul_eq_mul, mul_eq_right₀ (by intro e; norm_num [e] at l)] at v
  --> v : p ⬝ᵥ x = 1
  rw [this, v, one_smul]

theorem gap1 (g : Inv T G) (f : Inv T F) (c : Commute G F) (e : G *ᵥ p = p) (t : 0 ≤ θ) (hn : 2 ≤ n ∧ n ≤ k)
    (l : (pr 1 G * pr s F * T ^ (2 * n)).trace ≤ 1 - η + θ ^ (2 * n)) (ex : G *ᵥ x = x) (o : p ⬝ᵥ x = 0) :
    x ⬝ᵥ (pr s F * T ^ 2) *ᵥ x ≤ θ ^ 2 * x ⬝ᵥ (pr s F * T ^ 0) *ᵥ x := by
  have P := (g.proj h.P.sym pm1).mul (f.proj h.P.sym h.pm) (pr_comm (pr_comm c.symm _).symm _)
  --> P : Proj T (pr 1 G * pr s F)
  have a {x} (e : G *ᵥ x = x) : pr 1 G *ᵥ x = x := by simp only [pr, add_mulVec, smul_mulVec, e, one_mulVec]; /-> ⊢ 2⁻¹ • (x + 1 • x) = x -/ module
  have b : (pr 1 G * pr s F) *ᵥ p = p := by
    rw [← mulVec_mulVec]; convert! a e; /-> ⊢ pr s F *ᵥ p = p -/ rcases h.pm with rfl | rfl <;> simp only [pr, add_mulVec, smul_mulVec, h.P.2.app, one_mulVec] <;> module
  have d (M) : x ⬝ᵥ (pr s F * M) *ᵥ x = x ⬝ᵥ (pr 1 G * pr s F * M) *ᵥ x := by
    nth_rw 1 [← a ex]; /-> ⊢ pr 1 G *ᵥ x ⬝ᵥ (pr s F * M) *ᵥ x = x ⬝ᵥ (pr 1 G * pr s F * M) *ᵥ x -/ simp [mul_dot, (g.proj h.P.sym pm1).sym, mul_assoc]
  rw [d, d, ← P.mom, ← P.mom]
  --> ⊢ (pr 1 G * pr s F) *ᵥ x ⬝ᵥ (pr 1 G * pr s F * T) ^ 2 *ᵥ (pr 1 G * pr s F) *ᵥ x ≤ θ ^ 2 * (pr 1 G * pr s F) *ᵥ x ⬝ᵥ (pr 1 G * pr s F * T) ^ 0 *ᵥ (pr 1 G * pr s F) *ᵥ x
  generalize pr 1 G * pr s F = Q at *
  --> Q : Matrix ι ι ℝ;  l : (Q * T ^ (2 * n)).trace ≤ 1 - η + θ ^ (2 * n);  P : Proj T Q;  b : Q *ᵥ p = p
  --> d : ∀ (M : Mat ι), x ⬝ᵥ (pr s F * M) *ᵥ x = x ⬝ᵥ (Q * M) *ᵥ x
  --> ⊢ Q *ᵥ x ⬝ᵥ (Q * T) ^ 2 *ᵥ Q *ᵥ x ≤ θ ^ 2 * Q *ᵥ x ⬝ᵥ (Q * T) ^ 0 *ᵥ Q *ᵥ x
  have E : Ev (Q * T) p α := ⟨P.msym, h.P.unit, by rw [← mulVec_mulVec, h.P.app, mulVec_smul, b]⟩
  have := pow_le_pow_left₀ (by positivity) (norm_le_tr E.csym t hn.1 (by
    --> ⊢ trace (cut (Q * T) p α ^ (2 * n)) ≤ θ ^ (2 * n)
    rw [E.tr (by omega), P.pow (by omega)]; linarith [h.P.big, pow2_le h.P.le1 hn.2]) (Q *ᵥ x)) 2
  --> this : nrm (cut (Q * T) p α *ᵥ Q *ᵥ x) ^ 2 ≤ (θ * nrm (Q *ᵥ x)) ^ 2
  rw [cut_app, dot_sym P.sym, b, dotProduct_comm, o, mul_zero, zero_smul, sub_zero, mul_pow, nrm_sq, nrm_sq, mul_dot, P.msym] at this
  --> this : Q *ᵥ x ⬝ᵥ (Q * T) *ᵥ (Q * T) *ᵥ Q *ᵥ x ≤ θ ^ 2 * Q *ᵥ x ⬝ᵥ Q *ᵥ x
  simpa [_root_.sq, mul_assoc] using this
theorem gap (g : Inv T G) (f : Inv T F) (c : Commute G F) (e : Ev G p 1) (e' : Ev G q 1) (t : 0 ≤ θ) (hn : 2 ≤ n ∧ n ≤ k)
    (l : ∀ s, Pm s → (pr 1 G * pr s F * T ^ (2 * n)).trace ≤ 1 - η + θ ^ (2 * n)) : Gap T G p q θ := fun x ex => by
  --> ⊢ nrm (T *ᵥ perp p q *ᵥ x) ≤ θ * nrm (perp p q *ᵥ x)
  replace ex := (perp_comm e e' x).symm.trans (congrArg _ ex)
  --> ex : G *ᵥ perp p q *ᵥ x = perp p q *ᵥ x
  have a := h.gap1 g f c (by simp [e.app]) t hn (l _ h.pm) ex (h.pp x)
  --> a : perp p q *ᵥ x ⬝ᵥ (pr s F * T ^ 2) *ᵥ perp p q *ᵥ x ≤ θ ^ 2 * perp p q *ᵥ x ⬝ᵥ (pr s F * T ^ 0) *ᵥ perp p q *ᵥ x
  have b := h.symm.gap1 g f c (by simp [e'.app]) t hn (l _ h.symm.pm) ex (perp_symm (p := p) ▸ h.symm.pp x)
  --> h : Two T F s p q α β η b✝ k
  --> b : perp p q *ᵥ x ⬝ᵥ (pr (-s) F * T ^ 2) *ᵥ perp p q *ᵥ x ≤ θ ^ 2 * perp p q *ᵥ x ⬝ᵥ (pr (-s) F * T ^ 0) *ᵥ perp p q *ᵥ x
  generalize perp p q *ᵥ x = y at *
  --> y : ι → ℝ;  ex : G *ᵥ y = y;  a : y ⬝ᵥ (pr s F * T ^ 2) *ᵥ y ≤ θ ^ 2 * y ⬝ᵥ (pr s F * T ^ 0) *ᵥ y
  --> b : y ⬝ᵥ (pr (-s) F * T ^ 2) *ᵥ y ≤ θ ^ 2 * y ⬝ᵥ (pr (-s) F * T ^ 0) *ᵥ y  ⊢ nrm (T *ᵥ y) ≤ θ * nrm y
  refine le_of_sq_le_sq ?_ (by positivity)
  --> ⊢ nrm (T *ᵥ y) ^ 2 ≤ (θ * nrm y) ^ 2
  simp [mul_pow, nrm_sq, mul_dot, h.P.sym, pr, add_mul, add_mulVec, smul_mulVec, neg_mulVec, _root_.sq T] at a b ⊢; /-> a : 2⁻¹ * y ⬝ᵥ (T * T) *ᵥ y + 2⁻¹ * (s * y ⬝ᵥ (F * (T * T)) *ᵥ y) ≤ θ ^ 2 * (2⁻¹ * y ⬝ᵥ y + 2⁻¹ * (s * y ⬝ᵥ F *ᵥ y));  b : 2⁻¹ * y ⬝ᵥ (T * T) *ᵥ y ≤ θ ^ 2 * (2⁻¹ * y ⬝ᵥ y + -(2⁻¹ * (s * y ⬝ᵥ F *ᵥ y))) + 2⁻¹ * (s * y ⬝ᵥ (F * (T * T)) *ᵥ y)  ⊢ y ⬝ᵥ (T * T) *ᵥ y ≤ θ ^ 2 * y ⬝ᵥ y -/ linarith

section
variable (B : Bos T G a A) (o : F * (a * T) = -(a * T * F)) (ha : 1 - η ≤ α) (hb : 1 - η ≤ β) (e : η ≤ 0.00001) (γ : |p ⬝ᵥ (a * T) *ᵥ q| ≤ A / 2)
  (g : Gap T G p q θ) (t : 0 ≤ θ ∧ θ ≤ 0.95) (hA : 1000 ≤ A ∧ η * A ≤ 0.1) (ep : Ev G p 1)
include B in
theorem asym : (a * T)ᵀ = a * T := by simp [B.1, h.P.sym]
include B o ha hb e γ g t hA ep
theorem fluct : (1 - θ ^ 2) * nrm (perp p q *ᵥ a *ᵥ p) ^ 2 ≤ 1.1 * θ ^ 2 * A ∧ nrm (a *ᵥ p) ≤ A := by
  have c := B.ccr p
  --> c : nrm (aᵀ *ᵥ p) ^ 2 ≤ nrm (a *ᵥ p) ^ 2 + A * nrm p ^ 2
  have g := pow_le_pow_left₀ (by positivity) (g _ (B.even (x := p) (by simp [ep.app]))) 2
  --> g : nrm (T *ᵥ perp p q *ᵥ aᵀ *ᵥ p) ^ 2 ≤ (θ * nrm (perp p q *ᵥ aᵀ *ᵥ p)) ^ 2
  have x := h.odd o
  --> x : p ⬝ᵥ (a * T) *ᵥ p = 0
  have y := h.Q.co (aᵀ *ᵥ p)
  --> y : q ⬝ᵥ T *ᵥ aᵀ *ᵥ p = β * q ⬝ᵥ aᵀ *ᵥ p
  rw [← perp_comm h.P.1 h.Q.1] at g; rw [dot_sym (h.asym B)] at γ
  --> γ : |q ⬝ᵥ (a * T) *ᵥ p| ≤ A / 2
  --> g : nrm (perp p q *ᵥ T *ᵥ aᵀ *ᵥ p) ^ 2 ≤ (θ * nrm (perp p q *ᵥ aᵀ *ᵥ p)) ^ 2
  have a0 : 0.99999 ≤ α := by linarith
  simp only [B.app, ← mulVec_mulVec, h.P.app, mulVec_smul, nrm_smul, dotProduct_smul, smul_eq_mul, abs_mul] at g x y γ
  --> g : (|α| * nrm (perp p q *ᵥ a *ᵥ p)) ^ 2 ≤ (θ * nrm (perp p q *ᵥ aᵀ *ᵥ p)) ^ 2
  --> x : α * p ⬝ᵥ a *ᵥ p = 0;  y : α * q ⬝ᵥ a *ᵥ p = β * q ⬝ᵥ aᵀ *ᵥ p;  γ : |α| * |q ⬝ᵥ a *ᵥ p| ≤ A / 2
  grw [← le_abs_self α, ← a0] at g γ
  --> g : (0.99999 * nrm (perp p q *ᵥ a *ᵥ p)) ^ 2 ≤ (θ * nrm (perp p q *ᵥ aᵀ *ᵥ p)) ^ 2
  --> γ : 0.99999 * |q ⬝ᵥ a *ᵥ p| ≤ A / 2
  rw [mul_eq_zero_iff_left (by linarith)] at x
  --> x : p ⬝ᵥ a *ᵥ p = 0
  rw [h.sq (_ *ᵥ p), h.sq (a *ᵥ p), h.P.nrm, x] at c
  --> c : nrm (perp p q *ᵥ aᵀ *ᵥ p) ^ 2 + (p ⬝ᵥ aᵀ *ᵥ p) ^ 2 + (q ⬝ᵥ aᵀ *ᵥ p) ^ 2 ≤ nrm (perp p q *ᵥ a *ᵥ p) ^ 2 + 0 ^ 2 + (q ⬝ᵥ a *ᵥ p) ^ 2 + A * 1 ^ 2
  have z : (q ⬝ᵥ a *ᵥ p) ^ 2 ≤ (0.51 * A) ^ 2 := by rw [← sq_abs]; gcongr; /-> ⊢ |q ⬝ᵥ a *ᵥ p| ≤ 0.51 * A -/ linarith
  have e0 : 0 ≤ η := by linarith [abs_le.1 h.P.le1]
  have v : ((1 - η) * |q ⬝ᵥ a *ᵥ p|) ^ 2 ≤ (1 * |q ⬝ᵥ aᵀ *ᵥ p|) ^ 2 := by
    have : 0 ≤ 1 - η := by linarith
    grw [ha, le_abs_self α, ← abs_mul, y, abs_mul, h.Q.le1]
  simp only [mul_pow, sq_abs] at v
  --> v : (1 - η) ^ 2 * (q ⬝ᵥ a *ᵥ p) ^ 2 ≤ 1 ^ 2 * (q ⬝ᵥ aᵀ *ᵥ p) ^ 2
  have w : nrm (perp p q *ᵥ aᵀ *ᵥ p) ^ 2 ≤ nrm (perp p q *ᵥ a *ᵥ p) ^ 2 + 1.06 * A := by
    nlinarith only [c, v, z, e0, hA, sq_nonneg (η * q ⬝ᵥ a *ᵥ p)]
  grw [mul_pow θ, w] at g
  --> g : (0.99999 * nrm (perp p q *ᵥ a *ᵥ p)) ^ 2 ≤ θ ^ 2 * (nrm (perp p q *ᵥ a *ᵥ p) ^ 2 + 1.06 * A)
  have t2 := pow_le_pow_left₀ t.1 t.2 2
  --> t2 : θ ^ 2 ≤ 0.95 ^ 2
  refine ⟨by nlinarith only [g, t2], le_of_sq_le_sq ?_ (by linarith)⟩
  --> ⊢ nrm (a *ᵥ p) ^ 2 ≤ A ^ 2
  rw [h.sq, x]; /-> ⊢ nrm (perp p q *ᵥ a *ᵥ p) ^ 2 + 0 ^ 2 + (q ⬝ᵥ a *ᵥ p) ^ 2 ≤ A ^ 2 -/ nlinarith only [g, t2, z, hA.1]

theorem last (eq : Ev G q 1) (eu : G *ᵥ u = u) (u1 : nrm u ≤ 1.1) (hm : |m| ≤ A) (hV : nrm ((a - m • 1) *ᵥ (T *ᵥ u - u)) + 5 * η * A ≤ V)
    (hw : w = perp p q *ᵥ u) (hW : nrm w ≤ W) : nrm (T *ᵥ (u - w) - (u - w)) ≤ 2.2 * η ∧ nrm (perp p q *ᵥ (a - m • 1) *ᵥ T *ᵥ w) ≤ √(θ ^ 2 * (V * (2 * quadS θ A V W + V) + A * W ^ 2) / (1 - θ ^ 2)) := by
  obtain ⟨p1, p2⟩ := h.fluct B o ha hb e γ g t hA ep
  --> p1 : (1 - θ ^ 2) * nrm (perp p q *ᵥ a *ᵥ p) ^ 2 ≤ 1.1 * θ ^ 2 * A;  p2 : nrm (a *ᵥ p) ≤ A
  obtain ⟨q1, q2⟩ := h.symm.fluct B o hb ha e (by rwa [dot_sym (h.asym B)]) (by rwa [Gap, perp_symm]) t hA eq
  --> q1 : (1 - θ ^ 2) * nrm (perp q p *ᵥ a *ᵥ q) ^ 2 ≤ 1.1 * θ ^ 2 * A;  q2 : nrm (a *ᵥ q) ≤ A
  rw [perp_symm] at q1
  --> q1 : (1 - θ ^ 2) * nrm (perp p q *ᵥ a *ᵥ q) ^ 2 ≤ 1.1 * θ ^ 2 * A
  have e0 : 0 ≤ η := by linarith [abs_le.1 h.P.le1]
  have d (M : Mat ι) : nrm (M *ᵥ (T *ᵥ (u - w) - (u - w))) ≤ 1.1 * η * (nrm (M *ᵥ p) + nrm (M *ᵥ q)) := by
    rw [show _ - (u - w) = (α - 1) • (p ⬝ᵥ u) • p + (β - 1) • (q ⬝ᵥ u) • q by simp only [hw, perp_app, mulVec_sub, mulVec_smul, h.P.app, h.Q.app]; /-> ⊢ T *ᵥ u - (T *ᵥ u - (p ⬝ᵥ u) • α • p - (q ⬝ᵥ u) • β • q) - (u - (u - (p ⬝ᵥ u) • p - (q ⬝ᵥ u) • q)) = … -/ module]
    --> ⊢ nrm (M *ᵥ ((α - 1) • (p ⬝ᵥ u) • p + (β - 1) • (q ⬝ᵥ u) • q)) ≤ 1.1 * η * (nrm (M *ᵥ p) + nrm (M *ᵥ q))
    grw [mulVec_add, nrm_add]; simp only [mulVec_smul, nrm_smul]
    --> ⊢ |α - 1| * (|p ⬝ᵥ u| * nrm (M *ᵥ p)) + |β - 1| * (|q ⬝ᵥ u| * nrm (M *ᵥ q)) ≤ …
    have k {α} (a : 1 - η ≤ α) (b : |α| ≤ 1) : |α - 1| ≤ η := by rw [abs_le] at b ⊢; /-> b : -1 ≤ α ∧ α ≤ 1  ⊢ -η ≤ α - 1 ∧ α - 1 ≤ η -/ constructor <;> linarith
    grw [k ha h.P.le1, k hb h.Q.le1, dot_le, dot_le, u1, ep.nrm, eq.nrm]; /-> ⊢ η * (1 * 1.1 * nrm (M *ᵥ p)) + η * (1 * 1.1 * nrm (M *ᵥ q)) ≤ 1.1 * η * (nrm (M *ᵥ p) + nrm (M *ᵥ q)) -/ linarith
  refine ⟨by have := d 1; simp only [one_mulVec, ep.nrm, eq.nrm] at this; linarith, ?_⟩
  --> ⊢ nrm (perp p q *ᵥ (a - m • 1) *ᵥ T *ᵥ w) ≤ √(θ ^ 2 * (V * (2 * quadS θ A V W + V) + A * W ^ 2) / (1 - θ ^ 2))
  have D := B.sub m
  --> D : Bos T G (a - m • 1) A
  have k x : (a - m • 1) *ᵥ x = a *ᵥ x - m • x := by simp [sub_mulVec, smul_mulVec]
  generalize a - m • 1 = b at *
  --> h : Two T F s p q α β η b✝ k✝;  b : Mat ι;  hV : nrm (b *ᵥ (T *ᵥ u - u)) + 5 * η * A ≤ V
  --> D : Bos T G b A;  k : ∀ (x : ι → ℝ), b *ᵥ x = a *ᵥ x - m • x
  --> ⊢ nrm (perp p q *ᵥ b *ᵥ T *ᵥ w) ≤ √(θ ^ 2 * (V * (2 * quadS θ A V W + V) + A * W ^ 2) / (1 - θ ^ 2))
  replace d := d b; grw [k p, k q, nrm_sub, nrm_sub, nrm_smul, nrm_smul, hm, p2, q2, ep.nrm, eq.nrm] at d
  --> d : nrm (b *ᵥ (T *ᵥ (u - w) - (u - w))) ≤ 1.1 * η * (A + A * 1 + (A + A * 1))
  have v : nrm (b *ᵥ w) ≤ nrm (b *ᵥ T *ᵥ w) + V := by
    rw [show b *ᵥ w = b *ᵥ T *ᵥ w - b *ᵥ (T *ᵥ u - u) + b *ᵥ (T *ᵥ (u - w) - (u - w)) by simp only [mulVec_sub]; /-> ⊢ b *ᵥ w = b *ᵥ T *ᵥ w - (b *ᵥ T *ᵥ u - b *ᵥ u) + (b *ᵥ T *ᵥ u - b *ᵥ T *ᵥ w - (b *ᵥ u - b *ᵥ w)) -/ abel]
    --> ⊢ nrm (b *ᵥ T *ᵥ w - b *ᵥ (T *ᵥ u - u) + b *ᵥ (T *ᵥ (u - w) - (u - w))) ≤ nrm (b *ᵥ T *ᵥ w) + V
    grw [nrm_add, nrm_sub]; /-> ⊢ nrm (b *ᵥ T *ᵥ w) + nrm (b *ᵥ (T *ᵥ u - u)) + nrm (b *ᵥ (T *ᵥ (u - w) - (u - w))) ≤ nrm (b *ᵥ T *ᵥ w) + V -/ nlinarith only [d, hV, e0, hA.1]
  have t2 : 0 < 1 - θ ^ 2 := by nlinarith only [t]
  have A0 : 0 ≤ A := by linarith
  have y {x} (o : x ⬝ᵥ w = 0) : x ⬝ᵥ bᵀ *ᵥ w = perp p q *ᵥ a *ᵥ x ⬝ᵥ w := by
    rw [← mul_dot, k, sub_dotProduct, smul_dotProduct, o, smul_zero, sub_zero, show a *ᵥ x ⬝ᵥ w = perp p q *ᵥ a *ᵥ x ⬝ᵥ w by
      rw [perp_app]; /-> ⊢ a *ᵥ x ⬝ᵥ w = (a *ᵥ x - (p ⬝ᵥ a *ᵥ x) • p - (q ⬝ᵥ a *ᵥ x) • q) ⬝ᵥ w -/ simp [hw, h.pp, perp_symm (p := p) ▸ h.symm.pp]]
  have y1 := bessel2 (by
    --> ⊢ perp p q *ᵥ a *ᵥ p ⬝ᵥ perp p q *ᵥ a *ᵥ q = 0
    have k := h.pyth ((a * T) *ᵥ p) ((a * T) *ᵥ q)
    --> h : Two T F s p q α β η b✝ k✝¹
    --> k : (a * T) *ᵥ p ⬝ᵥ (a * T) *ᵥ q = perp p q *ᵥ (a * T) *ᵥ p ⬝ᵥ perp p q *ᵥ (a * T) *ᵥ q + p ⬝ᵥ (a * T) *ᵥ p * p ⬝ᵥ (a * T) *ᵥ q + q ⬝ᵥ (a * T) *ᵥ p * q ⬝ᵥ (a * T) *ᵥ q
    rw [h.odd o, h.symm.odd o, mul_dot, h.asym B, h.orth (by
      --> k : p ⬝ᵥ (a * T) *ᵥ (a * T) *ᵥ q = … + 0 * p ⬝ᵥ (a * T) *ᵥ q + q ⬝ᵥ (a * T) *ᵥ p * 0
      --> ⊢ F *ᵥ (a * T) *ᵥ (a * T) *ᵥ q = -s • (a * T) *ᵥ (a * T) *ᵥ q
      rw [mulVec_mulVec, o, mulVec_mulVec, neg_mul, mul_assoc _ F, o]; simp [← mulVec_mulVec, h.Q.2.app, mulVec_smul, -neg_smul])] at k
    --> k : 0 = perp p q *ᵥ (a * T) *ᵥ p ⬝ᵥ perp p q *ᵥ (a * T) *ᵥ q + 0 * p ⬝ᵥ (a * T) *ᵥ q + q ⬝ᵥ (a * T) *ᵥ p * 0
    simpa [← mulVec_mulVec, h.P.app, h.Q.app, mulVec_smul, show α ≠ 0 by linarith only [ha, e], show β ≠ 0 by linarith only [hb, e]] using k) t2 p1 q1 hW
  --> y1 : (1 - θ ^ 2) * ((perp p q *ᵥ a *ᵥ p ⬝ᵥ w) ^ 2 + (perp p q *ᵥ a *ᵥ q ⬝ᵥ w) ^ 2) ≤ 1.1 * θ ^ 2 * A * W ^ 2
  rw [← y (hw ▸ h.pp u), ← y (by rw [hw, perp_symm, h.symm.pp])] at y1
  --> y1 : (1 - θ ^ 2) * ((p ⬝ᵥ bᵀ *ᵥ w) ^ 2 + (q ⬝ᵥ bᵀ *ᵥ w) ^ 2) ≤ 1.1 * θ ^ 2 * A * W ^ 2
  have g := pow_le_pow_left₀ (by positivity) (g _ (D.even (x := w) (by rw [hw, ← perp_comm ep eq, eu]))) 2
  --> g : nrm (T *ᵥ perp p q *ᵥ bᵀ *ᵥ w) ^ 2 ≤ (θ * nrm (perp p q *ᵥ bᵀ *ᵥ w)) ^ 2
  have c := D.ccr w; grw [v, hW, h.sq] at c
  --> c : nrm (perp p q *ᵥ bᵀ *ᵥ w) ^ 2 + (p ⬝ᵥ bᵀ *ᵥ w) ^ 2 + (q ⬝ᵥ bᵀ *ᵥ w) ^ 2 ≤ (nrm (b *ᵥ T *ᵥ w) + V) ^ 2 + A * W ^ 2
  have z := (h.sq (T *ᵥ bᵀ *ᵥ w)).le
  --> z : nrm (T *ᵥ bᵀ *ᵥ w) ^ 2 ≤ nrm (perp p q *ᵥ T *ᵥ bᵀ *ᵥ w) ^ 2 + (p ⬝ᵥ T *ᵥ bᵀ *ᵥ w) ^ 2 + (q ⬝ᵥ T *ᵥ bᵀ *ᵥ w) ^ 2
  grw [perp_comm h.P.1 h.Q.1, h.P.co, h.Q.co, D.app, mul_pow α, mul_pow β, ← sq_abs α, ← sq_abs β, h.P.le1, h.Q.le1] at z
  --> z : nrm (b *ᵥ T *ᵥ w) ^ 2 ≤ nrm (T *ᵥ perp p q *ᵥ bᵀ *ᵥ w) ^ 2 + 1 ^ 2 * (p ⬝ᵥ bᵀ *ᵥ w) ^ 2 + 1 ^ 2 * (q ⬝ᵥ bᵀ *ᵥ w) ^ 2
  have Y : nrm (b *ᵥ T *ᵥ w) ≤ quadS θ A V W := by
    rw [quadS, le_div_iff₀ t2, mul_add, ← sub_le_iff_le_add']
    --> ⊢ nrm (b *ᵥ T *ᵥ w) * (1 - θ ^ 2) - θ * (θ * V) ≤ θ * √(V ^ 2 + 2.1 * (1 - θ ^ 2) * A * W ^ 2)
    refine le_of_sq_le_sq ?_ (mul_nonneg t.1 (by positivity))
    --> ⊢ (nrm (b *ᵥ T *ᵥ w) * (1 - θ ^ 2) - θ * (θ * V)) ^ 2 ≤ (θ * √(V ^ 2 + 2.1 * (1 - θ ^ 2) * A * W ^ 2)) ^ 2
    rw [mul_pow, Real.sq_sqrt (by positivity)]
    --> ⊢ (nrm (b *ᵥ T *ᵥ w) * (1 - θ ^ 2) - θ * (θ * V)) ^ 2 ≤ θ ^ 2 * (V ^ 2 + 2.1 * (1 - θ ^ 2) * A * W ^ 2)
    linear_combination (1 - θ ^ 2) * (z + g + θ ^ 2 * c + y1)
  have : 0 ≤ V := hV.trans' (by positivity)
  rw [← perp_comm h.P.1 h.Q.1, D.app] at z g; refine Real.le_sqrt_of_sq_le ?_
  --> g : nrm (perp p q *ᵥ b *ᵥ T *ᵥ w) ^ 2 ≤ (θ * nrm (perp p q *ᵥ bᵀ *ᵥ w)) ^ 2
  --> z : nrm (b *ᵥ T *ᵥ w) ^ 2 ≤ nrm (perp p q *ᵥ b *ᵥ T *ᵥ w) ^ 2 + 1 ^ 2 * (p ⬝ᵥ bᵀ *ᵥ w) ^ 2 + 1 ^ 2 * (q ⬝ᵥ bᵀ *ᵥ w) ^ 2
  --> ⊢ nrm (perp p q *ᵥ b *ᵥ T *ᵥ w) ^ 2 ≤ θ ^ 2 * (V * (2 * quadS θ A V W + V) + A * W ^ 2) / (1 - θ ^ 2)
  grw [le_div_iff₀ t2, ← Y]; /-> ⊢ nrm (perp p q *ᵥ b *ᵥ T *ᵥ w) ^ 2 * (1 - θ ^ 2) ≤ θ ^ 2 * (V * (2 * nrm (b *ᵥ T *ᵥ w) + V) + A * W ^ 2) -/ linear_combination g + θ ^ 2 * (c + z)
end

theorem der (B : (a * T)ᵀ = a * T) (o : F * (a * T) = -(a * T * F)) (c : Close T F u η b) (f : ‖F‖ ≤ 1) (hw : w = perp p q *ᵥ u) (hW : nrm w ≤ W)
    (W1 : W ≤ 0.04) (m0 : 0 ≤ m) (l : nrm (T *ᵥ (u - w) - (u - w)) ≤ 2.2 * η ∧ nrm (perp p q *ᵥ (a - m • 1) *ᵥ T *ᵥ w) ≤ S)
    (hr : r = (a - m • 1) *ᵥ T *ᵥ u + T *ᵥ v - v) (hv : nrm v ≤ U) (hR : nrm r ≤ R) (hF : |v ⬝ᵥ (T *ᵥ u - u) + u ⬝ᵥ r| ≤ D) :
    abs (|p ⬝ᵥ (a * T) *ᵥ q| - m) ≤ 1.004 * (D + W * (2 * R + S) + 4.4 * η * U + 1.1 * m * (η + (W ^ 2 + 0.0001) ^ 2)) := by
  have a1 := (h.fix c f).1; have b1 := (h.symm.fix c f).1; have a2 := le_of_abs_le h.P.le1; have b2 := le_of_abs_le h.Q.le1
  --> a1 : 1 - η ≤ α;  b1 : 1 - η ≤ β;  a2 : α ≤ 1;  b2 : β ≤ 1
  have W0 : 0 ≤ W := (norm_nonneg _).trans hW
  have e0 : 0 ≤ η := by linarith
  have e : |2 * p ⬝ᵥ u * q ⬝ᵥ u * p ⬝ᵥ (a * T) *ᵥ q - m * (α * (p ⬝ᵥ u) ^ 2 + β * (q ⬝ᵥ u) ^ 2)| ≤ D + W * (2 * R + S) + 4.4 * η * U := calc
    _ = |(u - w) ⬝ᵥ (a * T - m • T) *ᵥ (u - w)| := by
      rw [hw, perp_app, sub_sub, sub_sub_cancel]; congr 1
      --> ⊢ … = ((p ⬝ᵥ u) • p + (q ⬝ᵥ u) • q) ⬝ᵥ (a * T - m • T) *ᵥ ((p ⬝ᵥ u) • p + (q ⬝ᵥ u) • q)
      simp [sub_mulVec, smul_mulVec, mulVec_add, mulVec_smul, h.odd o, h.symm.odd o, dot_sym B q p, h.P.app, h.Q.app, h.pq, h.symm.pq, h.P.unit, h.Q.unit]; /-> ⊢ … = p ⬝ᵥ u * (q ⬝ᵥ u * p ⬝ᵥ (a * T) *ᵥ q - m * (α * p ⬝ᵥ u)) + q ⬝ᵥ u * (p ⬝ᵥ u * p ⬝ᵥ (a * T) *ᵥ q - m * (β * q ⬝ᵥ u)) -/ ring
    _ = |v ⬝ᵥ (T *ᵥ u - u) + u ⬝ᵥ r - 2 * (w ⬝ᵥ r + v ⬝ᵥ (T *ᵥ (u - w) - (u - w))) + w ⬝ᵥ (a - m • 1) *ᵥ T *ᵥ w| := by
      congr 1; simp [hr, sub_mul, sub_mulVec, smul_mulVec, mulVec_sub, dot_sym B u w, dot_sym h.P.sym u, dot_sym h.P.sym w v, dotProduct_comm v]; /-> ⊢ u ⬝ᵥ (a * T) *ᵥ u - w ⬝ᵥ (a * T) *ᵥ u - m * (u ⬝ᵥ T *ᵥ u - w ⬝ᵥ T *ᵥ u) - (w ⬝ᵥ (a * T) *ᵥ u - w ⬝ᵥ (a * T) *ᵥ w - m * (w ⬝ᵥ T *ᵥ u - w ⬝ᵥ T *ᵥ w)) = T *ᵥ u ⬝ᵥ v - u ⬝ᵥ v + (u ⬝ᵥ (a * T) *ᵥ u - m * u ⬝ᵥ T *ᵥ u + T *ᵥ u ⬝ᵥ v - u ⬝ᵥ v) - 2 * (w ⬝ᵥ (a * T) *ᵥ u - m * w ⬝ᵥ T *ᵥ u + T *ᵥ w ⬝ᵥ v - w ⬝ᵥ v + (T *ᵥ u ⬝ᵥ v - T *ᵥ w ⬝ᵥ v - (u ⬝ᵥ v - w ⬝ᵥ v))) + (w ⬝ᵥ (a * T) *ᵥ w - m * w ⬝ᵥ T *ᵥ w) -/ ring
    _ ≤ _ := by grw [(show ∀ x, w ⬝ᵥ x = w ⬝ᵥ perp p q *ᵥ x from fun x => by rw [perp_app]; simp [dotProduct_comm w]; simp [hw, h.pp, perp_symm (p := p) ▸ h.symm.pp]) (_ *ᵥ _), abs_add_le, abs_sub, hF, abs_mul, abs_add_le, dot_le, dot_le, dot_le, hW, hR, l.1, l.2, hv, abs_two]; /-> ⊢ D + 2 * (W * R + U * (2.2 * η)) + W * S ≤ D + W * (2 * R + S) + 4.4 * η * U -/ linarith
  have d := h.diff u; grw [f, c.par, ← hw, hW, abs_le] at d
  --> d : -(1e-4 + 1 * W ^ 2) ≤ (p ⬝ᵥ u) ^ 2 - (q ⬝ᵥ u) ^ 2 ∧ (p ⬝ᵥ u) ^ 2 - (q ⬝ᵥ u) ^ 2 ≤ 1e-4 + 1 * W ^ 2
  have n := abs_le.1 c.one; rw [← nrm_sq, h.sq, ← hw] at n
  --> n : -1e-3 ≤ nrm w ^ 2 + (p ⬝ᵥ u) ^ 2 + (q ⬝ᵥ u) ^ 2 - 1 ∧ nrm w ^ 2 + (p ⬝ᵥ u) ^ 2 + (q ⬝ᵥ u) ^ 2 - 1 ≤ 1e-3
  replace d := sq_le_sq' d.1 d.2
  --> d : ((p ⬝ᵥ u) ^ 2 - (q ⬝ᵥ u) ^ 2) ^ 2 ≤ (1e-4 + 1 * W ^ 2) ^ 2
  have d1 : (W ^ 2 + 0.0001) ^ 2 ≤ 0.00001 ∧ nrm w ^ 2 ≤ 0.0016 := by grw [hW, W1]; /-> ⊢ (4e-2 ^ 2 + 1e-4) ^ 2 ≤ 1e-5 ∧ 4e-2 ^ 2 ≤ 16e-4 -/ norm_num
  generalize p ⬝ᵥ u = x, q ⬝ᵥ u = y at *
  --> x y : ℝ
  --> e : |2 * x * y * p ⬝ᵥ (a * T) *ᵥ q - m * (α * x ^ 2 + β * y ^ 2)| ≤ D + W * (2 * R + S) + 4.4 * η * U
  --> n : -1e-3 ≤ nrm w ^ 2 + x ^ 2 + y ^ 2 - 1 ∧ nrm w ^ 2 + x ^ 2 + y ^ 2 - 1 ≤ 1e-3
  --> d : (x ^ 2 - y ^ 2) ^ 2 ≤ (1e-4 + 1 * W ^ 2) ^ 2
  have z : |2 * x * y| ^ 2 = (2 * x * y) ^ 2 := sq_abs _
  have z1 : 0.997 ≤ |2 * x * y| := le_of_sq_le_sq (by nlinarith only [z, d, d1, show 0.9974 ≤ x ^ 2 + y ^ 2 by linarith]) (abs_nonneg _)
  have z2 : |2 * x * y| ≤ x ^ 2 + y ^ 2 := le_of_sq_le_sq (by linarith [sq_nonneg (x ^ 2 - y ^ 2)]) (by positivity)
  have z3 : x ^ 2 + y ^ 2 - |2 * x * y| ≤ (W ^ 2 + 0.0001) ^ 2 := by nlinarith only [z, z1, z2, d]
  have v1 : α * x ^ 2 + β * y ^ 2 ≤ x ^ 2 + y ^ 2 := by nlinarith only [a2, b2]
  have v2 : x ^ 2 + y ^ 2 - 1.1 * η ≤ α * x ^ 2 + β * y ^ 2 := by nlinarith only [a1, b1, n, e0]
  replace e := abs_le.1 ((abs_abs_sub_abs_le _ _).trans e)
  --> e : -(D + W * (2 * R + S) + 4.4 * η * U) ≤ |2 * x * y * p ⬝ᵥ (a * T) *ᵥ q| - |m * (α * x ^ 2 + β * y ^ 2)| ∧ |2 * x * y * p ⬝ᵥ (a * T) *ᵥ q| - |m * (α * x ^ 2 + β * y ^ 2)| ≤ D + W * (2 * R + S) + 4.4 * η * U
  rw [abs_mul, abs_of_nonneg (mul_nonneg m0 (by linarith [c.eta.1]))] at e
  --> e : … ≤ |2 * x * y| * |p ⬝ᵥ (a * T) *ᵥ q| - m * (α * x ^ 2 + β * y ^ 2) ∧ |2 * x * y| * |p ⬝ᵥ (a * T) *ᵥ q| - m * (α * x ^ 2 + β * y ^ 2) ≤ D + W * (2 * R + S) + 4.4 * η * U
  have : |2 * x * y| * abs (|p ⬝ᵥ (a * T) *ᵥ q| - m) ≤ D + W * (2 * R + S) + 4.4 * η * U + 1.1 * m * (η + (W ^ 2 + 0.0001) ^ 2) := by
    rw [← abs_abs (2 * x * y), ← abs_mul, abs_le]; /-> ⊢ -(D + W * (2 * R + S) + 4.4 * η * U + 1.1 * m * (η + (W ^ 2 + 1e-4) ^ 2)) ≤ |2 * x * y| * (|p ⬝ᵥ (a * T) *ᵥ q| - m) ∧ |2 * x * y| * (|p ⬝ᵥ (a * T) *ᵥ q| - m) ≤ … -/ constructor <;> nlinarith only [e, m0, z2, z3, v1, v2]
  nlinarith only [this, z1, abs_nonneg (|p ⬝ᵥ (a * T) *ᵥ q| - m)]
end Two

end N
end
end

section -- A.Ana
set_option backward.isDefEq.respectTransparency false
noncomputable section
namespace N
open Matrix Finset Filter Topology
open scoped Matrix.Norms.L2Operator Kronecker Real
variable {ι κ μ ν : Type} [Fintype ι] [DecidableEq ι] [Fintype κ] [DecidableEq κ] [Fintype μ] [DecidableEq μ] [Fintype ν] [DecidableEq ν]

variable {ρ M M' t : ℝ} {g : ℝ → ℝ} {v w : ℝ → ι → ℝ}

/-- `g` extends to an entire function that is at most `M` on the circle of radius `ρ`. -/
def AnaS (ρ M : ℝ) (g : ℝ → ℝ) := ∃ G : ℂ → ℂ, Differentiable ℂ G ∧ (∀ x : ℝ, G x = g x) ∧ ∀ z, ‖z‖ = ρ → ‖G z‖ ≤ M
def Ana (ρ M : ℝ) (v : ℝ → ι → ℝ) := ∃ G : ℂ → ι → ℂ, Differentiable ℂ G ∧ (∀ (x : ℝ) i, G x i = v x i) ∧ ∀ z, ‖z‖ = ρ → ‖WithLp.toLp 2 (G z)‖ ≤ M

theorem Ana.const (x : ι → ℝ) : Ana ρ (nrm x) fun _ => x := ⟨fun _ i => x i, by simp, by simp, by simp [EuclideanSpace.norm_eq]⟩
theorem Ana.dot : Ana ρ M v → Ana ρ M' w → AnaS ρ (M * M') fun h => v h ⬝ᵥ w h := fun ⟨F, _, a, b⟩ ⟨G, _, c, d⟩ =>
  ⟨fun z => ∑ i, F z i * G z i, by fun_prop, by simp [a, c, dotProduct], fun z h => by
    --> ⊢ ‖(fun z => ∑ i, F z i * G z i) z‖ ≤ M * M'
    have := (norm_nonneg _).trans (b z h)
    --> this : 0 ≤ M
    grw [norm_sum_le, ← d z h, ← b z h]; /-> ⊢ ∑ i, ‖F z i * G z i‖ ≤ ‖WithLp.toLp 2 (F z)‖ * ‖WithLp.toLp 2 (G z)‖ -/ simpa [EuclideanSpace.norm_eq] using Real.sum_mul_le_sqrt_mul_sqrt _ _ _⟩
theorem Ana.res (r0 : 0 ≤ ρ) (c e : ℝ) (k : |c| ≤ 1.01) : Ana ρ M v → Ana ρ M' w → Ana ρ (1.01 * M + (1 + |e| * ρ ^ 2) * M') fun h => c • v h - (1 + e * h ^ 2) • w h :=
  fun ⟨F, _, a, b⟩ ⟨G, _, p, d⟩ => ⟨fun z => c • F z - (1 + e * z ^ 2) • G z, by fun_prop, by simp [a, p], fun z h => by
    --> ⊢ ‖WithLp.toLp 2 ((fun z => c • F z - (1 + ↑e * z ^ 2) • G z) z)‖ ≤ 1.01 * M + (1 + |e| * ρ ^ 2) * M'
    simp only [WithLp.toLp_sub, WithLp.toLp_smul]; grw [norm_sub_le, norm_smul, norm_smul, norm_add_le, Real.norm_eq_abs, k, b z h, d z h]; /-> ⊢ 1.01 * M + (‖1‖ + ‖↑e * z ^ 2‖) * M' ≤ 1.01 * M + (1 + |e| * ρ ^ 2) * M' -/ simp [h]⟩

theorem AnaS.coef (h : AnaS ρ M g) (r : 0 < ρ) : ∃ c : ℕ → ℂ, (∀ k, c k = iteratedDeriv k g 0) ∧ (∀ k, ‖c k‖ ≤ k.factorial * M / ρ ^ k) ∧
    ∀ x : ℝ, HasSum (fun k => (k.factorial : ℂ)⁻¹ * (x ^ k * c k)) (g x) := by
  obtain ⟨G, d, e, b⟩ := h
  --> G : ℂ → ℂ;  d : Differentiable ℂ G;  e : ∀ (x : ℝ), G ↑x = ↑(g x);  b : ∀ (z : ℂ), ‖z‖ = ρ → ‖G z‖ ≤ M
  refine ⟨(iteratedDeriv · G 0), fun k => ?_, (Complex.norm_iteratedDeriv_le_of_forall_mem_sphere_norm_le · r d.diffContOnCl (by simpa)),
    fun x => by simpa [e] using Complex.hasSum_taylorSeries_of_entire d 0 x⟩
  --> k : ℕ  ⊢ (fun x => iteratedDeriv x G 0) k = ↑(iteratedDeriv k g 0)
  suffices ∀ x : ℝ, iteratedDeriv k G x = iteratedDeriv k g x from this 0
  induction k with
  --> ⊢ ∀ (x : ℝ), iteratedDeriv 0 G ↑x = ↑(iteratedDeriv 0 g x)
  | zero => simpa
  | succ k ih =>
    --> ih : ∀ (x : ℝ), iteratedDeriv k G ↑x = ↑(iteratedDeriv k g x)
    --> ⊢ ∀ (x : ℝ), iteratedDeriv (k + 1) G ↑x = ↑(iteratedDeriv (k + 1) g x)
    intro x
    --> x : ℝ
    have a := (d.contDiff.differentiable_iteratedDeriv' k x).hasDerivAt
    --> a : HasDerivAt (iteratedDeriv k G) (deriv (iteratedDeriv k G) ↑x) ↑x
    have b := a.real_of_complex; have c := a.comp_ofReal
    --> b : HasDerivAt (fun x => (iteratedDeriv k G ↑x).re) (deriv (iteratedDeriv k G) ↑x).re x
    --> c : HasDerivAt (fun y => iteratedDeriv k G ↑y) (deriv (iteratedDeriv k G) ↑x) x
    simp only [ih, Complex.ofReal_re, iteratedDeriv_succ] at b c ⊢
    --> b : HasDerivAt (fun x => iteratedDeriv k g x) (deriv (iteratedDeriv k G) ↑x).re x
    --> c : HasDerivAt (fun y => ↑(iteratedDeriv k g y)) (deriv (iteratedDeriv k G) ↑x) x
    --> ⊢ deriv (iteratedDeriv k G) ↑x = ↑(deriv (iteratedDeriv k g) x)
    rw [b.deriv]; /-> ⊢ deriv (iteratedDeriv k G) ↑x = ↑(deriv (iteratedDeriv k G) ↑x).re -/ exact c.unique b.ofReal_comp

theorem nrm_dual {x : ι → ℝ} (c0 : 0 ≤ c) (h : |x ⬝ᵥ x| ≤ nrm x * c) : nrm x ≤ c := by
  grw [← le_abs_self, ← nrm_sq] at h; /-> h : nrm x ^ 2 ≤ nrm x * c -/ nlinarith
theorem Ana.nn (h : Ana ρ M v) (r : 0 < ρ) : 0 ≤ M := (norm_nonneg _).trans (h.choose_spec.2.2 ρ (by simp [r.le]))
theorem der_dot {v' w'} (a : HasDerivAt v v' x) (b : HasDerivAt w w' x) : HasDerivAt (fun h => v h ⬝ᵥ w h) (v' ⬝ᵥ w x + v x ⬝ᵥ w') x := by
  simp only [dotProduct, ← sum_add_distrib]; /-> ⊢ HasDerivAt (fun h => ∑ i, v h i * w h i) (∑ x_1, (v' x_1 * w x x_1 + v x x_1 * w' x_1)) x -/ exact .fun_sum fun i _ => (hasDerivAt_pi.1 a i).mul (hasDerivAt_pi.1 b i)
theorem Ana.high {d : ℕ → ℝ → ι → ℝ} (h : Ana ρ M (d 0)) (r : 0 < ρ) (e : ∀ k x, HasDerivAt (d k) (d (k + 1) x) x) (k) :
    nrm (d k 0) ≤ k.factorial * M / ρ ^ k := nrm_dual (by have := h.nn r; positivity) <| by
  --> ⊢ |d k 0 ⬝ᵥ d k 0| ≤ nrm (d k 0) * (↑k.factorial * M / ρ ^ k)
  obtain ⟨c, a, b, -⟩ := ((Ana.const (d k 0)).dot h).coef r
  --> c : ℕ → ℂ;  a : ∀ (k_1 : ℕ), c k_1 = ↑(iteratedDeriv k_1 (fun h => d k 0 ⬝ᵥ d 0 h) 0)
  --> b : ∀ (k_1 : ℕ), ‖c k_1‖ ≤ ↑k_1.factorial * (nrm (d k 0) * M) / ρ ^ k_1
  have i y : iteratedDeriv k (y ⬝ᵥ d 0 ·) = (y ⬝ᵥ d k ·) := by
    clear a b; induction k <;> ext x <;> simp [iteratedDeriv_succ, (der_dot (hasDerivAt_const x y) (e _ x)).deriv, *]
  have := b k; rw [a, i, Complex.norm_real] at this; /-> this : ‖(fun x => d k 0 ⬝ᵥ d k x) 0‖ ≤ ↑k.factorial * (nrm (d k 0) * M) / ρ ^ k -/ exact this.trans_eq (by ring)

def remd (ρ : ℝ) (n : ℕ) (w h : ℕ → ℝ) :=
  ∑ k ∈ range 41, |∑ i ∈ range n, w i * h i ^ k - if k = 1 then 1 else 0| / ρ ^ k + (∑ i ∈ range n, |w i|) / 1099511627776

theorem AnaS.nodes (a : AnaS ρ M g) (r : 0 < ρ) (d : HasDerivAt g g' 0) (n) (w h : ℕ → ℝ) (l : ∀ i < n, |h i| ≤ ρ / 2) :
    |g'| ≤ |∑ i ∈ range n, w i * g (h i)| + M * remd ρ n w h := by
  obtain ⟨c, e, b, s⟩ := a.coef r
  --> c : ℕ → ℂ;  e : ∀ (k : ℕ), c k = ↑(iteratedDeriv k g 0)
  --> b : ∀ (k : ℕ), ‖c k‖ ≤ ↑k.factorial * M / ρ ^ k
  --> s : ∀ (x : ℝ), HasSum (fun k => (↑k.factorial)⁻¹ * (↑x ^ k * c k)) ↑(g x)
  simp only [e, Complex.norm_real, Real.norm_eq_abs] at b s
  --> b : ∀ (k : ℕ), |iteratedDeriv k g 0| ≤ ↑k.factorial * M / ρ ^ k
  --> s : ∀ (x : ℝ), HasSum (fun k => (↑k.factorial)⁻¹ * (↑x ^ k * ↑(iteratedDeriv k g 0))) ↑(g x)
  have M0 : 0 ≤ M := by simpa using (abs_nonneg _).trans (b 0)
  let f k := iteratedDeriv k g 0 / k.factorial
  replace b k : |f k| ≤ M / ρ ^ k := by grw [abs_div, b, Nat.abs_cast]; field_simp; /-> ⊢ M ≤ M -/ rfl
  replace s x : HasSum (fun k => x ^ k * f k) (g x) := Complex.hasSum_ofReal.1 ((s x).congr_fun fun k => by simp [f]; /-> x : ℝ;  k : ℕ  ⊢ ↑x ^ k * (↑(iteratedDeriv k g 0) / ↑k.factorial) = (↑k.factorial)⁻¹ * (↑x ^ k * ↑(iteratedDeriv k g 0)) -/ ring)
  replace s : HasSum (fun k => (∑ i ∈ range n, w i * h i ^ k - if k = 1 then 1 else 0) * f k) (∑ i ∈ range n, w i * g (h i) - g') :=
    ((hasSum_sum fun i _ => (s _).mul_left _).sub (hasSum_ite_eq 1 g')).congr_fun fun k => by
      --> k : ℕ
      --> ⊢ (∑ i ∈ range n, w i * h i ^ k - if k = 1 then 1 else 0) * f k = ∑ i ∈ range n, w i * (h i ^ k * f k) - if k = 1 then g' else 0
      simp +contextual [sub_mul, Finset.sum_mul, mul_assoc, f, d.deriv]
  have := ((hasSum_nat_add_iff' 41).2 s).norm_le_of_bounded (hasSum_geometric_two' (M * ((∑ i ∈ range n, |w i|) / 1099511627776))) fun k => by
    --> k : ℕ
    --> ⊢ ‖(∑ i ∈ range n, w i * h i ^ (k + 41) - if k + 41 = 1 then 1 else 0) * f (k + 41)‖ ≤ M * ((∑ i ∈ range n, |w i|) / 1099511627776) / 2 / 2 ^ k
    grw [if_neg (by omega), sub_zero, Real.norm_eq_abs, abs_mul, b, abs_sum_le_sum_abs,
      sum_le_sum (g := fun i => |w i| * (ρ / 2) ^ (k + 41)) fun i m => by grw [abs_mul, abs_pow, l i (mem_range.1 m)], ← Finset.sum_mul, div_pow]
    --> ⊢ (∑ i ∈ range n, |w i|) * (ρ ^ (k + 41) / 2 ^ (k + 41)) * (M / ρ ^ (k + 41)) ≤ …
    exact le_of_eq (by field)
  --> this : ‖∑ i ∈ range n, w i * g (h i) - g' - ∑ i ∈ range 41, (∑ i_1 ∈ range n, w i_1 * h i_1 ^ i - if i = 1 then 1 else 0) * f i‖ ≤ M * ((∑ i ∈ range n, |w i|) / 1099511627776)
  grw [← sub_le_iff_le_add', abs_sub_abs_le_abs_sub, abs_sub_comm, remd, mul_add, ← this, ← norm_sub_norm_le,
    norm_sum_le_of_le (range 41) fun k _ => norm_mul_le_of_le le_rfl (b k)]
  --> ⊢ |∑ i ∈ range n, w i * g (h i) - g'| ≤ M * ∑ k ∈ range 41, |∑ i ∈ range n, w i * h i ^ k - if k = 1 then 1 else 0| / ρ ^ k + (‖∑ i ∈ range n, w i * g (h i) - g'‖ - ∑ b ∈ range 41, ‖∑ i ∈ range n, w i * h i ^ b - if b = 1 then 1 else 0‖ * (M / ρ ^ b))
  simp [Finset.mul_sum, mul_div_left_comm M]

theorem Ana.nodes {v'} (a : Ana ρ M v) (r : 0 < ρ) (d : HasDerivAt v v' 0) (n) (w h : ℕ → ℝ) (l : ∀ i < n, |h i| ≤ ρ / 2) :
    nrm v' ≤ ∑ i ∈ range n, |w i| * nrm (v (h i)) + M * remd ρ n w h := nrm_dual (by have := a.nn r; unfold remd; positivity) <| by
  --> ⊢ |v' ⬝ᵥ v'| ≤ nrm v' * (∑ i ∈ range n, |w i| * nrm (v (h i)) + M * remd ρ n w h)
  have := ((Ana.const v').dot a).nodes r (der_dot (hasDerivAt_const 0 v') d) n w h l
  --> this : |0 ⬝ᵥ v 0 + v' ⬝ᵥ v'| ≤ |∑ i ∈ range n, w i * v' ⬝ᵥ v (h i)| + nrm v' * M * remd ρ n w h
  rw [zero_dotProduct, zero_add] at this
  --> this : |v' ⬝ᵥ v'| ≤ |∑ i ∈ range n, w i * v' ⬝ᵥ v (h i)| + nrm v' * M * remd ρ n w h
  grw [this, mul_add, mul_assoc, abs_sum_le_sum_abs, Finset.mul_sum]; gcongr
  --> i : ℕ;  a✝ : i ∈ range n  ⊢ |w i * v' ⬝ᵥ v (h i)| ≤ nrm v' * (|w i| * nrm (v (h i)))
  grw [abs_mul, dot_le, mul_left_comm]

def smap {𝕜} [RCLike 𝕜] (f : 𝕜 →+* ℂ) (S : Site 𝕜 ι κ) : Site ℂ ι κ := (S.1.map f, fun a => (S.2 a).map f)
theorem vec_map {𝕜} [RCLike 𝕜] (f : 𝕜 →+* ℂ) (s N) (S : Site 𝕜 ι κ) (a) : f (vec s N S a) = vec (f s) N (smap f S) a := by
  simp [vec, TS_eq, TM, tr_lprod]; congr! 2 with _ _ j; /-> x✝ : Fin (N + 1) → ι;  a✝¹ : x✝ ∈ univ;  j : Fin (N + 1);  a✝ : j ∈ univ  ⊢ f (ten s (1 - s ^ 2 • S.1) S.2 S.2 (a j) none (x✝ j) (x✝ (nx j))) = ten (f s) (1 - f s ^ 2 • (smap f S).1) (smap f S).2 (smap f S).2 (a j) none (x✝ j) (x✝ (nx j)) -/ cases a j <;> simp [ten, smap, one_apply]
def pert {α} (S : Mat ι × α) (h : ℝ) (D : Mat ι) := (S.1 + h • D, S.2)
@[simp] theorem pert_zero {α} (S : Mat ι × α) (D) : pert S 0 D = S := by simp [pert]
def quadr {𝕜} [RCLike 𝕜] (X : ℝ → Site 𝕜 ι κ) (z : 𝕜) := (1 - z ^ 2) • X 0 + (z * (z + 1) / 2) • X 1 + (z * (z - 1) / 2) • X (-1)

theorem ana_vec {X : ℕ → ℝ → Site ℝ ι κ} {B : Site ℝ ι κ} {e : κ ≃ κ} (b : Herm e B) (d : Dᵀ = D) (ht : 0 ≤ t) (M0 : 0 ≤ M)
    (q : ∀ N h, X N h = quadr (X N) h) (l : ∀ h, Tendsto (X · h) UF (𝓝 (pert B h D)))
    (m : ∀ h, h = ρ ∨ h = -ρ → Zl (shift (h * c) (pert B h D)) (shift (h * c) (pert B h D)) t < M ^ 2) :
    ∀ᶠ N in UF, Ana ρ M fun h => rexp (-t * (h * c)) • vec (sN t N) N (X N h) := by
  let Y N := quadr fun h => smap Complex.ofRealHom (X N h)
  let G N (z : ℂ) := (-t * (z * c)).exp • vec (sN t N : ℂ) N (Y N z)
  suffices ∀ᶠ p in UF ×ˢ 𝓝ˢ (Metric.sphere (0 : ℂ) ρ), ‖WithLp.toLp 2 (G p.1 p.2)‖ ≤ M by
    --> this : ∀ᶠ (p : ℕ × ℂ) in UF ×ˢ 𝓝ˢ (Metric.sphere 0 ρ), ‖WithLp.toLp 2 (G p.1 p.2)‖ ≤ M
    refine this.curry.mono fun N h => ⟨G N, .fun_smul (c := fun z : ℂ => (-t * (z * c)).exp) (by fun_prop) (differentiable_pi.2 fun a => ?_), fun x a => ?_, fun z e => h.self_of_nhdsSet z (by simpa)⟩
    --> N : ℕ;  h : ∀ᶠ (y : ℂ) in 𝓝ˢ (Metric.sphere 0 ρ), ‖WithLp.toLp 2 (G (N, y).1 (N, y).2)‖ ≤ M
    --> a : Lab κ N  ⊢ Differentiable ℂ fun x => vec (↑(sN t N)) N (Y N x) a
    · simp only [vec, TS_eq, TM, of_apply, tr_lprod N.succ_ne_zero]
      --> ⊢ Differentiable ℂ fun x => ∑ x_1, ∏ x_2, ten (↑(sN t N)) (1 - ↑(sN t N) ^ 2 • (Y N x).1) (Y N x).2 (Y N x).2 (a x_2) none (x_1 x_2) (x_1 (nx x_2))
      refine .fun_sum fun s _ => .fun_finsetProd fun j _ => ?_
      --> s : Fin N.succ → ι;  x✝¹ : s ∈ univ;  j : Fin N.succ;  x✝ : j ∈ univ
      --> ⊢ Differentiable ℂ fun x => ten (↑(sN t N)) (1 - ↑(sN t N) ^ 2 • (Y N x).1) (Y N x).2 (Y N x).2 (a j) none (s j) (s (nx j))
      cases a j <;> dsimp [ten, Y, quadr] <;> fun_prop
    --> N : ℕ;  h : ∀ᶠ (y : ℂ) in 𝓝ˢ (Metric.sphere 0 ρ), ‖WithLp.toLp 2 (G (N, y).1 (N, y).2)‖ ≤ M;  x : ℝ
    --> a : Lab κ N  ⊢ G N (↑x) a = ↑((fun h => rexp (-t * (h * c)) • vec (sN t N) N (X N h)) x a)
    simp [G]; refine .trans ?_ (vec_map Complex.ofRealHom ..).symm
    --> ⊢ vec (↑(sN t N)) N (Y N ↑x) a = vec (Complex.ofRealHom (sN t N)) N (smap Complex.ofRealHom (X N x)) a
    rw [q]; congr 1; /-> ⊢ Y N ↑x = smap Complex.ofRealHom (quadr (X N) x) -/ ext <;> simp [Y, quadr, smap]
  refine (isCompact_sphere ..).mem_prod_nhdsSet_of_forall fun z hz => ?_
  --> z : ℂ;  hz : z ∈ Metric.sphere 0 ρ  ⊢ {x | (fun p => ‖WithLp.toLp 2 (G p.1 p.2)‖ ≤ M) x} ∈ UF ×ˢ 𝓝 z
  let Z (z : ℂ) := smap Complex.ofRealHom B + z • smap Complex.ofRealHom (D, 0)
  have L {f : ℂ → ℂ} (k : Continuous f) : Tendsto (fun p => Y p.1 (f p.2)) (UF ×ˢ 𝓝 z) (𝓝 (Z (f z))) := by
    convert! ((show Continuous fun p : (ℝ → Site ℝ ι κ) × ℂ => quadr (fun h => smap Complex.ofRealHom (p.1 h)) (f p.2) by
      have : Continuous Complex.ofRealHom := Complex.continuous_ofReal
      unfold quadr smap; fun_prop).tendsto _).comp ((tendsto_pi_nhds.2 l).comp tendsto_fst |>.prodMk_nhds tendsto_snd) using 2
    --> ⊢ Z (f z) = quadr (fun h => smap Complex.ofRealHom ((fun x => pert B x D, z).1 h)) (f (fun x => pert B x D, z).2)
    ext <;> simp [Z, quadr, smap, pert] <;> ring
  have E h : (ext (shift (h * c) (pert B h D)) (shift (h * c) (pert B h D))).1 = (ext B B).1 + h • (D ⊗ₖ 1 + 1 ⊗ₖ D + (2 * c) • 1) := by
    rw [ext_shift]; simp [ext, shift, pert, add_kronecker, kronecker_add, smul_kronecker, kronecker_smul]; module
  have s := (b.ext b).1
  --> s : (ext B B).1ᵀ = (ext B B).1
  simp only [Zl, E] at m
  --> m : ∀ (h : ℝ), h = ρ ∨ h = -ρ → ZH ((ext B B).1 + h • (kroneckerMap (fun x1 x2 => x1 * x2) D 1 + kroneckerMap (fun x1 x2 => x1 * x2) 1 D + (2 * c) • 1)) t < M ^ 2
  have k := (ZH_convex (B := D ⊗ₖ 1 + 1 ⊗ₖ D + (2 * c) • 1) s (by simp [← kroneckerMap_transpose, d]) (z.abs_re_le_norm.trans_eq (mem_sphere_zero_iff_norm.1 hz)) t).trans_lt
    (max_lt (m _ (.inr rfl)) (m _ (.inl rfl)))
  --> k : ZH ((ext B B).1 + z.re • (kroneckerMap (fun x1 x2 => x1 * x2) D 1 + kroneckerMap (fun x1 x2 => x1 * x2) 1 D + (2 * c) • 1)) t < M ^ 2
  rw [← E, ← Zl, Zl_shift] at k
  --> k : rexp (-t * (z.re * c + z.re * c)) * Zl (pert B z.re D) (pert B z.re D) t < M ^ 2
  have p : Herm e (pert B z.re D) := ⟨by simp [pert, b.1, d], b.2⟩
  refine ((((show Continuous fun z : ℂ => rexp (-t * (z.re * c + z.re * c)) by fun_prop).tendsto z |>.comp tendsto_snd).mul
    (dot_lim (UF_le.comp tendsto_fst) (L continuous_id) (L continuous_star) ht).norm).eventually_le_const (lt_of_le_of_lt ?_ k)).mono fun p h => ?_
  --> ⊢ rexp (-t * (z.re * c + z.re * c)) * ‖Zl (Z (id z)) (Z (star z)) t‖ ≤ rexp (-t * (z.re * c + z.re * c)) * Zl (pert B z.re D) (pert B z.re D) t
  · gcongr; refine (ZH_herm ?_ t).trans_eq (abs_of_nonneg (ZH_nn (p.ext p).1 t))
    --> ⊢ (ext (Z (id z)) (Z (star z))).1 + (ext (Z (id z)) (Z (star z))).1ᴴ = 2 • (ext (pert B z.re D) (pert B z.re D)).1.map Complex.ofReal
    ext i j
    --> i j : ι × ι  ⊢ ((ext (Z (id z)) (Z (star z))).1 + (ext (Z (id z)) (Z (star z))).1ᴴ) i j = (2 • …) i j
    have s := congr(($s i j : ℂ)); have d i j : D j i = D i j := congr($d i j)
    --> s : ↑((ext B B).1ᵀ i j) = ↑((ext B B).1 i j)
    simp [Z, ext, smap, pert, Matrix.sum_apply, one_apply, eq_comm (a := j.1), eq_comm (a := j.2), d i.1, d i.2, apply_ite Complex.ofReal, apply_ite (starRingEnd ℂ), Complex.re_eq_add_conj] at s ⊢
    --> s : ((if i.2 = j.2 then ↑(B.1 j.1 i.1) else 0) + if i.1 = j.1 then ↑(B.1 j.2 i.2) else 0) - ∑ x, ↑(B.2 x j.1 i.1) * ↑(B.2 x j.2 i.2) = ((if i.2 = j.2 then ↑(B.1 i.1 j.1) else 0) + if i.1 = j.1 then ↑(B.1 i.2 j.2) else 0) - ∑ x, ↑(B.2 x i.1 j.1) * ↑(B.2 x i.2 j.2)
    --> ⊢ (long)
    split_ifs at s ⊢ <;> linear_combination s
  --> p : ℕ × ℂ
  --> h : ((fun z => rexp (-t * (z.re * c + z.re * c))) ∘ Prod.snd) p * ‖vec (↑(sN t (((fun N => N) ∘ Prod.fst) p))) (((fun N => N) ∘ Prod.fst) p) (Y p.1 (id p.2)) ⬝ᵥ vec (↑(sN t (((fun N => N) ∘ Prod.fst) p))) (((fun N => N) ∘ Prod.fst) p) (Y p.1 (star p.2))‖ ≤ M ^ 2
  --> ⊢ ‖WithLp.toLp 2 (G p.1 p.2)‖ ≤ M
  refine le_of_sq_le_sq (le_of_eq_of_le ?_ h) M0
  --> ⊢ ‖WithLp.toLp 2 (G p.1 p.2)‖ ^ 2 = ((fun z => rexp (-t * (z.re * c + z.re * c))) ∘ Prod.snd) p * ‖vec (↑(sN t (((fun N => N) ∘ Prod.fst) p))) (((fun N => N) ∘ Prod.fst) p) (Y p.1 (id p.2)) ⬝ᵥ vec (↑(sN t (((fun N => N) ∘ Prod.fst) p))) (((fun N => N) ∘ Prod.fst) p) (Y p.1 (star p.2))‖
  have : vec (sN t p.1 : ℂ) p.1 (Y p.1 (starRingEnd ℂ p.2)) = fun a => starRingEnd ℂ (vec (sN t p.1) p.1 (Y p.1 p.2) a) := by
    ext1; rw [vec_map]; congr 1; simp; /-> x✝ : Lab κ p.1  ⊢ Y p.1 ((starRingEnd ℂ) p.2) = smap (starRingEnd ℂ) (Y p.1 p.2) -/ ext <;> simp [Y, quadr, smap, map_ofNat]
  simp only [G, WithLp.toLp_smul, norm_smul, mul_pow, EuclideanSpace.norm_sq_eq]; congr 1
  --> ⊢ ‖Complex.exp (-↑t * (p.2 * ↑c))‖ ^ 2 = ((fun z => rexp (-t * (z.re * c + z.re * c))) ∘ Prod.snd) p
  · simp [Complex.norm_exp, sq, ← Real.exp_add]; /-> ⊢ -(t * (p.2.re * c)) + -(t * (p.2.re * c)) = -(t * (p.2.re * c + p.2.re * c)) -/ ring
  --> ⊢ ∑ x, ‖vec (↑(sN t p.1)) p.1 (Y p.1 p.2) x‖ ^ 2 = …
  simp [this, dotProduct, Complex.mul_conj']; norm_cast; /-> ⊢ ∑ x, ‖vec (↑(sN t p.1)) p.1 (Y p.1 p.2) x‖ ^ 2 = ‖∑ i, ‖vec (↑(sN t p.1)) p.1 (Y p.1 p.2) i‖ ^ 2‖ -/ exact (abs_of_nonneg (by positivity)).symm

end N
end
end

section -- A.Boson
set_option backward.isDefEq.respectTransparency false
noncomputable section
namespace N
open Matrix Finset Filter Topology
open scoped Matrix.Norms.L2Operator Kronecker Real
variable {ι κ μ ν : Type} [Fintype ι] [DecidableEq ι] [Fintype κ] [DecidableEq κ] [Fintype μ] [DecidableEq μ] [Fintype ν] [DecidableEq ν]

variable {t s h : ℝ} {N : ℕ} {e : κ → ℝ}

section
variable {τ : ι → Type} [∀ i, Fintype (τ i)] [∀ i, DecidableEq (τ i)]
theorem on_app (i) (M : Mat (τ i)) (x s) : (on i M *ᵥ x) s = ∑ a, M (s i) a * x (Function.update s i a) := by
  refine (Fintype.sum_of_injective _ (Function.update_injective s i) _ _ (fun t h => ?_) (by simp +contextual [on_apply])).symm
  --> t : (a : ι) → τ a;  h : t ∉ Set.range (Function.update s i)  ⊢ (fun j => (on i) M s j) t * x t = 0
  simp [Function.update_eq_iff] at h; simp [on_apply]; /-> h : ∃ x, ¬x = i ∧ ¬s x = t x  ⊢ (∀ (j : ι), ¬j = i → s j = t j) → M (s i) (t i) = 0 ∨ x t = 0 -/ grind
theorem on_diag (i) (d : τ i → ℝ) : on i (diagonal d) = diagonal fun s => d (s i) :=
  ext_iff_mulVec.2 fun x => by ext; /-> x✝ : (i : ι) → τ i  ⊢ ((on i) (diagonal d) *ᵥ x) x✝ = ((diagonal fun s => d (s i)) *ᵥ x) x✝ -/ simp [on_app, mulVec_diagonal, diagonal_apply]
theorem mexp_on (M : ∀ i, Mat (τ i)) (z : ∀ i, M i * M i = 0) : mexp (∑ i, on i (M i)) = piK fun i => 1 + M i := by
  obtain ⟨R, a, b, c⟩ := first_piK continuous_id (fun _ : ℝ => -M) continuous_const
  --> R : ℝ → Matrix ((i : ι) → τ i) ((i : ι) → τ i) ℝ;  a : Continuous R
  --> b : ∀ (x : ℝ), (fun x => piK fun i => 1 - id x • (-M) i) x = 1 x + id x • R x
  --> c : ∀ (x : ℝ), id x = 0 → R x = (fun x => -∑ i, (on i) ((-M) i)) x
  have p (x : ℝ) (n : ℕ) : (piK fun i => 1 + x • M i) ^ n = piK fun i => 1 + (n * x) • M i := by
    clear b; induction n <;> simp [pow_succ, piK_mul, mul_add, add_mul, add_smul, add_assoc, *]
  have n := eventually_ne_atTop (0 : ℕ)
  --> n : ∀ᶠ (x : ℕ) in atTop, x ≠ 0
  refine tendsto_nhds_unique_of_eventuallyEq (lim_exp (X := fun n : ℕ => piK fun i => 1 + (n : ℝ)⁻¹ • M i) tendsto_id ?_) tendsto_const_nhds (n.mono (by simp +contextual [p]))
  --> ⊢ Tendsto (fun k => ↑(id k) • ((piK fun i => 1 + (↑k)⁻¹ • M i) - 1)) atTop (𝓝 (∑ i, (on i) (M i)))
  simp at b c
  --> b : ∀ (x : ℝ), (piK fun i => 1 + x • M i) = 1 + x • R x;  c : R 0 = ∑ x, (on x) (M x)
  exact c ▸ ((a.tendsto 0).comp tendsto_inv_atTop_nhds_zero_nat).congr' (n.mono (by simp +contextual [b]))
end

def low (e : κ → ℝ) : Mat (Option κ) := of (opt 0 0 e 0)
def aa (s : ℝ) (N) (e : κ → ℝ) : Mat (Lab κ N) := s • ∑ j, on j (low e)
def Pe (e : κ → ℝ) (S : Site ℝ ι κ) := ∑ a, e a • S.2 a

theorem aa_exp : mexp (h • aa s N e) = piK fun _ => 1 + h • s • low e := by
  rw [← mexp_on]; /-> ⊢ mexp (h • aa s N e) = mexp (∑ i, (on i) (h • s • low e)) -/ simp [aa, smul_sum]
  --> ⊢ ∀ (i : Fin (N + 1)), h • s • low e * h • s • low e = 0
  intro; /-> i✝ : Fin (N + 1) -/ ext (_ | a) (_ | b) <;> simp [Matrix.mul_apply, low]
theorem exp_TS (S : Site ℝ ι κ) : mexp (h • aa s N e) * TS s N S = TS s N (pert S h (-Pe e S)) := by
  simp only [aa_exp, TS_eq, mul_TM]; congr! 4 with _ a b
  --> x✝ : Fin (N + 1);  a b : Option κ
  --> ⊢ ∑ c, (1 + h • s • low e) a c • ten s (1 - s ^ 2 • S.1) S.2 S.2 c b = ten s (1 - s ^ 2 • (pert S h (-Pe e S)).1) (pert S h (-Pe e S)).2 (pert S h (-Pe e S)).2 a b
  cases a <;> cases b <;> simp [low, ten, pert, one_apply, Pe]
  --> ⊢ 1 - s ^ 2 • S.1 + ∑ x, (h * (s * e x)) • s • S.2 x = 1 - (s ^ 2 • S.1 + -(s ^ 2 • h • ∑ a, e a • S.2 a))
  simp [sub_add_eq_sub_sub, smul_sum, smul_smul]; congr! 2; /-> x✝ : κ;  a✝ : x✝ ∈ univ  ⊢ h * (s * e x✝) * s = s ^ 2 * (h * e x✝) -/ ring
theorem exp_vec (S : Site ℝ ι κ) : mexp (h • aa s N e) *ᵥ vec s N S = vec s N (pert S h (-Pe e S)) := funext fun a => congr($(exp_TS S) a _)
def tilt (e : κ → ℝ) (h : ℝ) (S : Site ℝ ι κ) (s : ℝ := 0) : Site ℝ ι κ := (S.1, fun a => S.2 a + (h * e a) • (1 - s ^ 2 • S.1))
theorem expT_vec (S : Site ℝ ι κ) : (mexp (h • aa s N e))ᵀ *ᵥ vec s N S = vec s N (tilt e h S s) := by
  ext a; change ((mexp (h • aa s N e))ᵀ * TS s N S) a _ = _
  --> a : Lab κ N  ⊢ (((mexp (h • aa s N e))ᵀ * TS s N S) a fun x => none) = vec s N (tilt e h S s) a
  simp only [vec, aa_exp, TS_eq, piK_tr, mul_TM]; dsimp only [TM, of_apply]; congr! 3 with j
  --> j : Fin (N + 1)
  --> ⊢ ∑ c, (1 + h • s • low e)ᵀ (a j) c • ten s (1 - s ^ 2 • S.1) S.2 S.2 c none = ten s (1 - s ^ 2 • (tilt e h S s).1) (tilt e h S s).2 (tilt e h S s).2 (a j) none
  cases a j <;> simp [low, ten, tilt, one_apply]; /-> val✝ : κ  ⊢ (h * (s * e val✝)) • (1 - s ^ 2 • S.1) + s • S.2 val✝ = s • S.2 val✝ + s • (h * e val✝) • (1 - s ^ 2 • S.1) -/ module

theorem aa_ccr (ht : 0 ≤ t) : Ccr (aa (sN t N) N e) (t * e ⬝ᵥ e) := fun x => by
  --> ⊢ nrm ((aa (sN t N) N e)ᵀ *ᵥ x) ^ 2 ≤ nrm (aa (sN t N) N e *ᵥ x) ^ 2 + t * e ⬝ᵥ e * nrm x ^ 2
  let l (j) : Mat (Lab κ N) := on j (low e)
  have d : low e * (low e)ᵀ = diagonal fun a => if a = none then e ⬝ᵥ e else 0 := by
    ext (_ | a) (_ | b) <;> simp [Matrix.mul_apply, low, dotProduct, diagonal_apply]
  have k i j : x ⬝ᵥ (l i * (l j)ᵀ) *ᵥ x ≤ x ⬝ᵥ ((l j)ᵀ * l i) *ᵥ x + if i = j then e ⬝ᵥ e * x ⬝ᵥ x else 0 := by
    split_ifs with c; swap; /-> c : ¬i = j  ⊢ x ⬝ᵥ (l i * (l j)ᵀ) *ᵥ x ≤ x ⬝ᵥ ((l j)ᵀ * l i) *ᵥ x + 0 -/ simp [l, on_comm c]
    --> c : i = j  ⊢ x ⬝ᵥ (l i * (l j)ᵀ) *ᵥ x ≤ x ⬝ᵥ ((l j)ᵀ * l i) *ᵥ x + e ⬝ᵥ e * x ⬝ᵥ x
    grw [c, ← mulVec_mulVec _ (l j)ᵀ, ← mul_dot, ← dot_nn (_ *ᵥ x), on_tr, ← map_mul, d, on_diag, zero_add, dotProduct.eq_1 x x, Finset.mul_sum]
    --> ⊢ x ⬝ᵥ (diagonal fun s => if s j = none then e ⬝ᵥ e else 0) *ᵥ x ≤ ∑ i, e ⬝ᵥ e * (x i * x i)
    refine sum_le_sum fun a _ => ?_
    --> a : Lab κ N;  x✝ : a ∈ univ
    --> ⊢ x a * ((diagonal fun s => if s j = none then e ⬝ᵥ e else 0) *ᵥ x) a ≤ e ⬝ᵥ e * (x a * x a)
    rw [mulVec_diagonal]; /-> ⊢ x a * ((if a j = none then e ⬝ᵥ e else 0) * x a) ≤ e ⬝ᵥ e * (x a * x a) -/ split <;> nlinarith [dot_nn e, sq_nonneg (x a)]
  have k := sum_le_sum fun j (_ : j ∈ univ) => sum_le_sum fun i (_ : i ∈ univ) => k i j
  --> k : ∑ i, ∑ i_1, x ⬝ᵥ (l i_1 * (l i)ᵀ) *ᵥ x ≤ ∑ i, ∑ i_1, (x ⬝ᵥ ((l i)ᵀ * l i_1) *ᵥ x + if i_1 = i then e ⬝ᵥ e * x ⬝ᵥ x else 0)
  simp [sum_add_distrib, ← dotProduct_sum, ← sum_mulVec, ← Finset.mul_sum, ← Finset.sum_mul, ← transpose_sum] at k
  --> k : x ⬝ᵥ ((∑ i, l i) * (∑ i, l i)ᵀ) *ᵥ x ≤ x ⬝ᵥ ((∑ i, l i)ᵀ * ∑ i, l i) *ᵥ x + (↑N + 1) * (e ⬝ᵥ e * x ⬝ᵥ x)
  simp only [aa, transpose_smul, smul_mulVec, nrm_smul, mul_pow, sq_abs, sN_sq ht, nrm_sq, mul_dot, mulVec_mulVec, transpose_transpose]
  --> ⊢ t / (↑N + 1) * x ⬝ᵥ ((∑ j, (on j) (low e)) * (∑ j, (on j) (low e))ᵀ) *ᵥ x ≤ t / (↑N + 1) * x ⬝ᵥ ((∑ j, (on j) (low e))ᵀ * ∑ j, (on j) (low e)) *ᵥ x + t * e ⬝ᵥ e * x ⬝ᵥ x
  grw [k]; /-> ⊢ t / (↑N + 1) * (x ⬝ᵥ ((∑ i, l i)ᵀ * ∑ i, l i) *ᵥ x + (↑N + 1) * (e ⬝ᵥ e * x ⬝ᵥ x)) ≤ … -/ exact le_of_eq (by unfold l; /-> ⊢ t / (↑N + 1) * (x ⬝ᵥ ((∑ i, (on i) (low e))ᵀ * ∑ i, (on i) (low e)) *ᵥ x + (↑N + 1) * (e ⬝ᵥ e * x ⬝ᵥ x)) = … -/ field)

theorem hat_aa {g : Mat κ} {c : ℝ} (h : c • e ᵥ* g = e) : hat N g * aa s N e = c • (aa s N e * hat N g) := by
  have k j := on_semi (i := j) (A := fun _ : Fin (N + 1) => of (opt 1 0 0 g)) (M := low e) (K := c • low e) (by
    --> j : Fin (N + 1)  ⊢ of (opt 1 0 0 g) * low e = c • low e * of (opt 1 0 0 g)
    ext (_ | a) (_ | b) <;> simp [Matrix.mul_apply, low]; /-> b : κ  ⊢ e b = ∑ x, c * e x * g x b -/ simpa [vecMul, dotProduct, Finset.mul_sum, mul_assoc] using congr($h.symm b))
  --> k : ∀ (j : Fin (N + 1)), (piK fun x => of (opt 1 0 0 g)) * (on j) (low e) = (on j) (c • low e) * piK fun x => of (opt 1 0 0 g)
  simp [aa, hat, Finset.mul_sum, Finset.sum_mul, k, ← smul_sum, smul_comm s]

def slide (j : Fin (N + 1)) : Lab κ N ≃ Lab κ N := (Equiv.addRight j).arrowCongr (.refl _)
theorem TM_slide (W : Fin (N + 1) → _ → Option κ → Mat ι) (j) : (TM W).submatrix (slide j).symm (slide j).symm = TM fun i => W (i - j) := by
  ext a b; simp only [TM, submatrix_apply, of_apply, tr_lprod N.succ_ne_zero]
  --> a b : Lab κ N
  --> ⊢ ∑ s, ∏ j_1, W j_1 ((slide j).symm a j_1) ((slide j).symm b j_1) (s j_1) (s (nx j_1)) = ∑ s, ∏ j_1, W (j_1 - j) (a j_1) (b j_1) (s j_1) (s (nx j_1))
  refine Fintype.sum_equiv ((Equiv.addRight j).arrowCongr (.refl _)) _ _ fun s => Fintype.prod_equiv (.addRight j) _ _ fun i => ?_
  --> s : Fin (N + 1) → ι;  i : Fin (N + 1)
  --> ⊢ W i ((slide j).symm a i) ((slide j).symm b i) (s i) (s (nx i)) = W ((Equiv.addRight j) i - j) (a ((Equiv.addRight j) i)) (b ((Equiv.addRight j) i)) ((Equiv.arrowCongr (Equiv.addRight j) (Equiv.refl ι)) s ((Equiv.addRight j) i)) ((Equiv.arrowCongr (Equiv.addRight j) (Equiv.refl ι)) s (nx ((Equiv.addRight j) i)))
  simp [slide, nx, add_right_comm i j]

def TL (s : ℝ) (N) (S : Site ℝ ι κ) : Mat ι →ₗ[ℝ] Mat (Lab κ N) := by
  refine ⟨⟨fun O => TO s N 0 O S.1 S.2, ?_⟩, ?_⟩ <;> intros <;> ext a b <;> simp [TO, TM, lprod_succ] <;> cases a 0 <;> cases b 0 <;> simp [ten, add_mul]

theorem aa_TS (S : Site ℝ ι κ) : aa s N e * TS s N S = s ^ 2 • ∑ j, (TL s N S (Pe e S)).submatrix (slide j).symm (slide j).symm := by
  rw [aa, smul_mul, Finset.sum_mul, sq, mul_smul]; congr 1; rw [smul_sum]; congr! 1 with j
  --> j : Fin (N + 1);  a✝ : j ∈ univ
  --> ⊢ (on j) (low e) * TS s N S = s • submatrix ((TL s N S) (Pe e S)) ⇑(slide j).symm ⇑(slide j).symm
  change _ = (s • TL s N S (Pe e S)).submatrix _ _
  --> ⊢ (on j) (low e) * TS s N S = submatrix (s • (TL s N S) (Pe e S)) ⇑(slide j).symm ⇑(slide j).symm
  rw [← map_smul, TS_eq, on_eq, mul_TM]; refine .trans ?_ (TM_slide ..).symm; congr! 4 with i a b
  --> i : Fin (N + 1);  a b : Option κ
  --> ⊢ ∑ c, Pi.mulSingle j (low e) i a c • ten s (1 - s ^ 2 • S.1) S.2 S.2 c b = (if i - j = 0 then ten (0 * s) (s • Pe e S - (0 * s) ^ 2 • S.1) S.2 S.2 else ten s (1 - s ^ 2 • S.1) S.2 S.2) a b
  by_cases c : i = j <;> simp [c, sub_eq_zero, one_apply]
  --> c : i = j
  --> ⊢ low e a none • ten s (1 - s ^ 2 • S.1) S.2 S.2 none b + ∑ i, low e a (some i) • ten s (1 - s ^ 2 • S.1) S.2 S.2 (some i) b = ten 0 (s • Pe e S) S.2 S.2 a b
  cases a <;> cases b <;> simp [low, ten, Pe, smul_sum, smul_comm s]
theorem aa_sym (S : Site ℝ ι κ) : aa s N e * TS s N S = TS s N S * (aa s N e)ᵀ := by
  nth_rw 2 [← TS_sym]; rw [← transpose_mul, aa_TS]; /-> ⊢ s ^ 2 • ∑ j, submatrix ((TL s N S) (Pe e S)) ⇑(slide j).symm ⇑(slide j).symm = (s ^ 2 • ∑ j, submatrix ((TL s N S) (Pe e S)) ⇑(slide j).symm ⇑(slide j).symm)ᵀ -/ simp [transpose_sum, TL, TO_sym]

theorem Two.slid {S : Site ℝ ι κ} {B : Site ℝ μ κ} {c : ℝ} {g p q} (w : Two (c • TS s N S) (hat N g) σ p q α β η b k)
    (l : Close (c • TS s N S) (hat N g) (vec s N B) η b) (f : ‖hat N g‖ ≤ 1) (j) : p ∘ slide j = p := by
  have k {M : Mat (Lab κ N)} (h : M.submatrix (slide j).symm (slide j).symm = M) : M *ᵥ p ∘ slide j = (M *ᵥ p) ∘ slide j := by
    nth_rw 2 [← h]; /-> ⊢ M *ᵥ p ∘ ⇑(slide j) = (submatrix M ⇑(slide j).symm ⇑(slide j).symm *ᵥ p) ∘ ⇑(slide j) -/ simp [submatrix_mulVec_equiv, Function.comp_assoc]
  have t {ι} [Fintype ι] [DecidableEq ι] (S : Site ℝ ι κ) := k (M := TS s N S) (by rw [TS_eq, TM_slide])
  --> t : ∀ {ι : Type} [inst : Fintype ι] [inst_1 : DecidableEq ι] (S : Site ℝ ι κ), TS s N S *ᵥ p ∘ ⇑(slide j) = (TS s N S *ᵥ p) ∘ ⇑(slide j)
  refine (w.fix l f).2 _ ((k ?_).trans congr($(w.P.2.app) ∘ _)) (by rw [smul_mulVec, t, ← Pi.smul_comp, ← smul_mulVec, w.P.app]; rfl) ?_
  --> ⊢ (hat N g).submatrix ⇑(slide j).symm ⇑(slide j).symm = hat N g
  · ext a b; /-> w : Two (c • TS s N S) (hat N g) σ p q α β η b✝ k✝;  l : Close (c • TS s N S) (hat N g) (vec s N B) η b✝;  a b : Lab κ N  ⊢ (hat N g).submatrix (⇑(slide j).symm) (⇑(slide j).symm) a b = hat N g a b -/ exact (Equiv.addRight j).prod_comp univ (hs := by simp) fun i => opt 1 0 0 g (a i) (b i)
  --> ⊢ vec s N B ⬝ᵥ p ∘ ⇑(slide j) = vec s N B ⬝ᵥ p
  have := t B; rw [← TS_sym] at this; /-> this : (TS s N B)ᵀ *ᵥ p ∘ ⇑(slide j) = ((TS s N B)ᵀ *ᵥ p) ∘ ⇑(slide j) -/ exact congr($this fun _ => none)

def fld (e : κ → ℝ) (c h : ℝ) (S : Site ℝ ι κ) := shift (h * c) (pert S h (-Pe e S))
theorem zm_shift (A B : Site ℝ ι κ) (C : Site ℝ μ κ) {k} (hk : k ≤ 2) : zm (shift a A) (shift a B) (shift c C) t k = rexp (-t * (2 * a + k * c)) * zm A B C t k := by
  interval_cases k <;> simp only [zm, ext_shift, Zl_shift] <;> congr 3 <;> push_cast <;> ring

def uu (t N) (B : Site ℝ ι κ) := vec (sN t N) N B
def Eb (t N) (e : κ → ℝ) (c h : ℝ) := mexp (h • (aa (sN t N) N e - (t * c) • 1))
theorem Eb_eq : Eb t N e c h = rexp (-t * (h * c)) • mexp (h • aa (sN t N) N e) := by rw [Eb, ← mexp_shift]; congr 1; /-> ⊢ h • (aa (sN t N) N e - (t * c) • 1) = h • aa (sN t N) N e + (-t * (h * c)) • 1 -/ module
def vv (t N e c h) (B : Site ℝ ι κ) (C : Site ℝ μ κ) := Eb t N e c h *ᵥ TS (sN t N) N C *ᵥ uu t N B
theorem vv_eq (B : Site ℝ ι κ) (C : Site ℝ μ κ) : vv t N e c h B C = rexp (-t * (h * c)) • vec (sN t N) N (exts (sN t N) B (pert C h (-Pe e C))) := by
  simp [vv, uu, Eb_eq, exp_TS, smul_mulVec, ← TS_vec]
theorem vv_lim (ht : 0 ≤ t) (e c h) (B : Site ℝ ι κ) (C : Site ℝ μ κ) : Lim (fun N => uu t N B ⬝ᵥ uu t N B) (zm B B (fld e c h C) t 0) ∧
    Lim (fun N => vv t N e c h B C ⬝ᵥ uu t N B) (zm B B (fld e c h C) t 1) ∧ Lim (fun N => vv t N e c h B C ⬝ᵥ vv t N e c h B C) (zm B B (fld e c h C) t 2) := by
  have b := tendsto_const_nhds (x := B) (f := UF)
  --> b : Tendsto (fun x => B) UF (𝓝 B)
  have x := exts_lim UF_le b (tendsto_const_nhds (x := pert C h (-Pe e C))) t
  --> x : Tendsto (fun k => exts (↑(sN t k)) B (pert C h (-Pe e C))) UF (𝓝 (ext B (pert C h (-Pe e C))))
  have s k := zm_shift (a := 0) (c := h * c) (t := t) (k := k) B B (pert C h (-Pe e C))
  --> s : ∀ k ≤ 2, zm (shift 0 B) (shift 0 B) (shift (h * c) (pert C h (-Pe e C))) t k = rexp (-t * (2 * 0 + ↑k * (h * c))) * zm B B (pert C h (-Pe e C)) t k
  rw [shift_zero] at s; rw [fld, s 1 (by simp), s 2 le_rfl]
  --> s : ∀ k ≤ 2, zm B B … t k = …
  --> ⊢ Lim (fun N => uu t N B ⬝ᵥ uu t N B) (zm B B (shift (h * c) (pert C h (-Pe e C))) t 0) ∧ Lim … (rexp (-t * (2 * 0 + ↑1 * (h * c))) * zm B B (pert C h (-Pe e C)) t 1) ∧ Lim … (rexp (-t * (2 * 0 + ↑2 * (h * c))) * zm B B (pert C h (-Pe e C)) t 2)
  refine ⟨dot_lim UF_le b b ht, ((dot_lim UF_le x b ht).const_mul _).congr ?_, ((dot_lim UF_le x x ht).const_mul _).congr ?_⟩ <;>
  simp [vv_eq, uu, two_mul, mul_add, Real.exp_add, mul_assoc]
theorem zm_tilt (ht : 0 ≤ t) (B : Site ℝ ι κ) (C : Site ℝ μ κ) : zm B B (fld e c h C) t 2 = zm (shift (h * c) (tilt e h B)) (shift (h * c) (tilt e h B)) C t 2 := by
  nth_rw 2 [← shift_zero C]; rw [zm_shift _ _ _ le_rfl]
  --> ⊢ zm B B (fld e c h C) t 2 = rexp (-t * (2 * (h * c) + ↑2 * 0)) * zm (tilt e h B) (tilt e h B) C t 2
  have x := exts_lim UF_le (((show Continuous (tilt e h B ·) by unfold tilt; fun_prop).tendsto 0).comp ((sN_lim t).comp UF_le)) (tendsto_const_nhds (x := C)) t
  --> x : Tendsto (fun k => exts (↑(sN t k)) (((fun x => tilt e h B x) ∘ (fun N => ↑(sN t N)) ∘ fun N => N) k) C) UF (𝓝 (ext (tilt e h B) C))
  refine tendsto_nhds_unique (vv_lim ht e c h B C).2.2 (((dot_lim UF_le x x ht).const_mul _).congr fun N => ?_)
  --> N : ℕ
  --> ⊢ rexp (-t * (2 * (h * c) + ↑2 * 0)) * vec (↑(sN t N)) N (exts (↑(sN t N)) (((fun x => tilt e h B x) ∘ (fun N => ↑(sN t N)) ∘ fun N => N) N) C) ⬝ᵥ vec (↑(sN t N)) N (exts (↑(sN t N)) (((fun x => tilt e h B x) ∘ (fun N => ↑(sN t N)) ∘ fun N => N) N) C) = vv t N e c h B C ⬝ᵥ vv t N e c h B C
  have := congr($(exp_TS (h := h) (s := sN t N) (N := N) (e := e) C)ᵀ)
  --> this : (mexp (h • aa (sN t N) N e) * TS (sN t N) N C)ᵀ = (TS (sN t N) N (pert C h (-Pe e C)))ᵀ
  simp only [transpose_mul, TS_sym] at this
  --> this : TS (sN t N) N C * (mexp (h • aa (sN t N) N e))ᵀ = TS (sN t N) N (pert C h (-Pe e C))
  simp [vv_eq, two_mul, mul_add, Real.exp_add, mul_assoc, ← TS_vec, ← expT_vec, this]
theorem zm_mid (ht : 0 ≤ t) (B : Site ℝ ι κ) (C : Site ℝ μ κ) : 2 * zm B B C t 1 ≤ zm B B C t 0 + zm B B C t 2 := by
  obtain ⟨a, b, c⟩ := vv_lim ht 0 0 0 B C
  --> a : Lim (fun N => uu t N B ⬝ᵥ uu t N B) (zm B B (fld 0 0 0 C) t 0)
  --> b : Lim (fun N => vv t N 0 0 0 B C ⬝ᵥ uu t N B) (zm B B (fld 0 0 0 C) t 1)
  --> c : Lim (fun N => vv t N 0 0 0 B C ⬝ᵥ vv t N 0 0 0 B C) (zm B B (fld 0 0 0 C) t 2)
  simpa [fld] using Lim.le (b.const_mul 2) (a.add c) fun N => by
    --> N : ℕ
    --> ⊢ 2 * vv t N 0 0 0 B C ⬝ᵥ uu t N B ≤ uu t N B ⬝ᵥ uu t N B + vv t N 0 0 0 B C ⬝ᵥ vv t N 0 0 0 B C
    grw [← nrm_sq, ← nrm_sq, le_abs_self (_ ⬝ᵥ _), dot_le, ← two_mul_le_add_sq]; /-> ⊢ 2 * (nrm (vv t N 0 0 0 B C) * nrm (uu t N B)) ≤ 2 * nrm (uu t N B) * nrm (vv t N 0 0 0 B C) -/ linarith

theorem odd_twice (ht : 0 ≤ t) (S : Site ℝ ι κ) (q : ι → ZMod 4) (c : κ → ZMod 4) (H : ∀ i j, S.1 i j ≠ 0 → q j = q i) (P : ∀ a i j, S.2 a i j ≠ 0 → q j - q i = c a) :
    Dec fun n => (Zc S 1 1 t n - Zc S 1 (diagonal fun a => (-1) ^ (c a).val) t n) / 4 := by
  refine .lim (fun N => ?_) fun n h => ((Zc_lim ht S 1 1 _ n h).sub (Zc_lim ht S 1 1 _ n h)).div_const 4
  --> N : ℕ
  --> ⊢ Dec fun n => ((hat N 1 * TO (sN t N) N 1 1 S.1 S.2 ^ (2 * n)).trace - (hat N … * TO (sN t N) N 1 1 S.1 S.2 ^ (2 * n)).trace) / 4
  let χ (a : Lab κ N) := ∑ j, (a j).elim 0 c
  let Q k : Mat (Lab κ N) := diagonal fun a => if χ a = k then 1 else 0
  have z a b (h : TS (sN t N) N S a b ≠ 0) : χ a + χ b = 0 := by
    simp only [TS_eq, TM, of_apply, tr_lprod N.succ_ne_zero] at h
    --> h : ∑ s, ∏ j, ten (sN t N) (1 - sN t N ^ 2 • S.1) S.2 S.2 (a j) (b j) (s j) (s (nx j)) ≠ 0
    obtain ⟨x, -, h⟩ := exists_ne_zero_of_sum_ne_zero h
    --> x : Fin N.succ → ι
    --> h : ∏ j, ten (sN t N) (1 - sN t N ^ 2 • S.1) S.2 S.2 (a j) (b j) (x j) (x (nx j)) ≠ 0
    rw [← sub_eq_zero.2 (nx.sum_comp (q <| x ·)), ← sum_add_distrib, ← sum_sub_distrib]; congr! 1 with j
    --> j : Fin (N + 1);  a✝ : j ∈ univ  ⊢ (a j).elim 0 c + (b j).elim 0 c = q (x (nx j)) - q (x j)
    replace h := prod_ne_zero_iff.1 h j (mem_univ j); revert h
    --> h : ∑ s, ∏ j, ten (sN t N) (1 - sN t N ^ 2 • S.1) S.2 S.2 (a j) (b j) (s j) (s (nx j)) ≠ 0
    --> ⊢ ten (sN t N) (1 - sN t N ^ 2 • S.1) S.2 S.2 (a j) (b j) (x j) (x (nx j)) ≠ 0 → …
    cases a j <;> cases b j <;> simp [ten, one_apply] <;> grind
  replace z k : Q k * TS (sN t N) N S = TS (sN t N) N S * Q (-k) := by ext a b; have := z a b; simp [Q]; /-> a : Lab κ N;  b : Fin (N + 1) → Option κ;  this : TS (sN t N) N S a b ≠ 0 → χ a + χ b = 0  ⊢ (if χ a = k then TS (sN t N) N S a b else 0) = if χ b = -k then TS (sN t N) N S a b else 0 -/ grind only
  have g : hat N (diagonal fun a => (-1 : ℝ) ^ (c a).val) = 1 - (2 : ℝ) • (Q 1 + Q (-1)) := by
    let f := AddChar.zmodChar 4 (ζ := (-1 : ℝ)) (by norm_num)
    trans piK fun _ => diagonal fun a => f (a.elim 0 c)
    --> ⊢ hat N (diagonal fun a => (-1) ^ (c a).val) = piK fun x => diagonal fun a => f (a.elim 0 c)
    · unfold hat; congr; ext _ (_ | a) (_ | b) <;> simp [diagonal_apply]; /-> x✝ : Fin (N + 1);  a b : κ  ⊢ (if a = b then (-1) ^ (c a).val else 0) = if a = b then f (c a) else 0 -/ rfl
    --> ⊢ (piK fun x => diagonal fun a => f (a.elim 0 c)) = 1 - 2 • (Q 1 + Q (-1))
    have this (a : Lab κ N) : ∏ j, f ((a j).elim 0 c) = (-1) ^ (χ a).val := (map_sum f.toAddMonoidHom ..).symm
    ext a b; by_cases h : a = b <;> simp [this, Q, h]
    --> a b : Fin (N + 1) → Option κ;  h : a = b
    --> ⊢ (-1) ^ (χ b).val = 1 - 2 * ((if χ b = 1 then 1 else 0) + if χ b = -1 then 1 else 0)
    rcases (by decide : ∀ k : ZMod 4, k = 0 ∨ k = 1 ∨ k = 2 ∨ k = 3) (χ b) with e | e | e | e <;> norm_num +decide [e, neg_one_pow_eq_ite]
  have y := TS_sym (sN t N) N S
  --> y : (TS (sN t N) N S)ᵀ = TS (sN t N) N S
  rw [← TS]; generalize TS _ N S = T at *
  --> T : Matrix (Fin (N + 1) → Option κ) (Fin (N + 1) → Option κ) ℝ
  --> z : ∀ (k : ZMod 4), Q k * T = T * Q (-k);  y : Tᵀ = T
  --> ⊢ Dec fun n => ((hat N 1 * T ^ (2 * n)).trace - (… * T ^ (2 * n)).trace) / 4
  have p : Proj (T ^ 2) (Q 1) := ⟨IsSymm.pow y 2, by simp [Q], by simp +contextual [Q], by rw [commute_iff_eq, sq, ← mul_assoc, z, mul_assoc, z]; /-> ⊢ T * (T * Q (- -1)) = T * T * Q 1 -/ simp [mul_assoc]⟩
  obtain ⟨v, d, E⟩ := eig p.msym
  --> v : Lab κ N → Lab κ N → ℝ;  d : Lab κ N → ℝ;  E : Eig (Q 1 * T ^ 2) v d
  refine (Dec.sum univ fun i => .geo (l := d i) ?_).congr fun n h => ?_
  --> i : Lab κ N  ⊢ 0 ≤ d i
  · have := dot_nn ((T * Q 1) *ᵥ v i)
    --> this : 0 ≤ (T * Q 1) *ᵥ v i ⬝ᵥ (T * Q 1) *ᵥ v i
    rwa [mul_dot, mulVec_mulVec, transpose_mul, y, p.sym, mul_assoc, ← mul_assoc T, ← sq, ← p.comm, ← mul_assoc, p.sq, E.co, E.unit, mul_one] at this
  --> n : ℕ;  h : n ≥ 2  ⊢ … = ∑ a, d a ^ n
  have : (Q (-1) * T ^ (2 * n)).trace = (Q 1 * T ^ (2 * n)).trace := by
    rw [← mul_pow_sub_one (by omega), ← mul_assoc, z, mul_assoc, trace_mul_comm, mul_assoc, pow_mul_comm', neg_neg]
  rw [← (E.pow n).tr, p.pow (by omega), g]; simp [sub_mul, add_mul, this, ← pow_mul]; /-> ⊢ (2 * (Q 1 * T ^ (2 * n)).trace + 2 * (Q 1 * T ^ (2 * n)).trace) / 4 = (Q 1 * T ^ (2 * n)).trace -/ ring

end N
end
end

section -- A.Fro
set_option backward.isDefEq.respectTransparency false
noncomputable section
namespace N
open Matrix Finset Filter Topology
open scoped Matrix.Norms.L2Operator Kronecker Real
variable {ι κ μ ν : Type} [Fintype ι] [DecidableEq ι] [Fintype κ] [DecidableEq κ] [Fintype μ] [DecidableEq μ] [Fintype ν] [DecidableEq ν]

variable {A B : Matrix ι κ ℝ} {c e : ℝ}

def fro (A : Matrix ι κ ℝ) := nrm fun p : ι × κ => A p.1 p.2
def ip (A B : Matrix ι κ ℝ) := (A * Bᵀ).trace
theorem ip_eq : ip A B = ∑ i, ∑ j, A i j * B i j := rfl
theorem fro_sq : fro A ^ 2 = ip A A := (nrm_sq _).trans (Fintype.sum_prod_type _)
theorem fro_nn : 0 ≤ fro A := norm_nonneg _
theorem fro_eq : fro A = √(∑ i, ∑ j, A i j ^ 2) := by simp only [sq]; /-> ⊢ fro A = √(∑ x, ∑ x_1, A x x_1 * A x x_1) -/ rw [← ip_eq, ← fro_sq, Real.sqrt_sq fro_nn]
theorem fro_tr : fro Aᵀ = fro A := by rw [fro_eq, fro_eq, sum_comm]; /-> ⊢ √(∑ y, ∑ x, Aᵀ x y ^ 2) = √(∑ i, ∑ j, A i j ^ 2) -/ rfl
theorem fro_add : fro (A + B) ≤ fro A + fro B := nrm_add ..
theorem fro_neg : fro (-A) = fro A := nrm_neg _
theorem fro_sub : fro (A - B) ≤ fro A + fro B := nrm_sub ..
theorem fro_sum (A : μ → Matrix ι κ ℝ) : fro (∑ a, A a) ≤ ∑ a, fro (A a) := le_sum_of_subadditive fro (by simp [fro_eq]) (fun _ _ => fro_add) ..
theorem fro_mulr (X : Matrix κ μ ℝ) : fro (A * X) ≤ fro A * ‖X‖ := le_of_sq_le_sq (by
  --> ⊢ fro (A * X) ^ 2 ≤ (fro A * ‖X‖) ^ 2
  rw [mul_pow, fro_sq, fro_sq, ip_eq, ip_eq, Finset.sum_mul]; gcongr with i
  --> i : ι;  a✝ : i ∈ univ  ⊢ ∑ j, (A * X) i j * (A * X) i j ≤ (∑ j, A i j * A i j) * ‖X‖ ^ 2
  change A i ᵥ* X ⬝ᵥ A i ᵥ* X ≤ A i ⬝ᵥ A i * _
  --> ⊢ A i ᵥ* X ⬝ᵥ A i ᵥ* X ≤ A i ⬝ᵥ A i * ‖X‖ ^ 2
  grw [← nrm_sq, ← nrm_sq, ← mulVec_transpose, nrm_mul, norm_tr]; linarith) (mul_nonneg fro_nn (norm_nonneg _))
theorem fro_mul (X : Matrix κ μ ℝ) : fro (A * X) ≤ ‖A‖ * fro X := by grw [← fro_tr, transpose_mul, fro_mulr, fro_tr, norm_tr, mul_comm]
theorem fro_le {x : κ → ℝ} (h : ∀ i j, |A i j| ≤ x j) : fro A ≤ √(Fintype.card ι) * nrm x := by
  simp only [fro_eq, ← sq_abs (A _ _)]; grw [h _ _]; /-> ⊢ √(∑ x_1, ∑ x_2, x x_2 ^ 2) ≤ √↑(Fintype.card ι) * nrm x -/ simp [nrm_eq, dotProduct, sq]
theorem nrm_const (e0 : 0 ≤ e) : nrm (fun _ : ι => e) = e * √(Fintype.card ι) := by simp [nrm_eq, dotProduct, e0, mul_comm e]
theorem fro_le' {A : Mat ι} (h : ∀ i j, |A i j| ≤ e) : fro A ≤ Fintype.card ι * e := by
  rcases isEmpty_or_nonempty ι with _ | ⟨⟨i⟩⟩; /-> h✝ : IsEmpty ι -/ simp [fro_eq]
  --> i : ι
  grw [fro_le h, nrm_const ((abs_nonneg _).trans (h i i)), mul_comm e]; /-> ⊢ √↑(Fintype.card ι) * (√↑(Fintype.card ι) * e) ≤ ↑(Fintype.card ι) * e -/ simp [← mul_assoc]
theorem le_fro : ‖A‖ ≤ fro A := norm_le_of fro_nn fun x => le_of_sq_le_sq (by
  --> ⊢ nrm (A *ᵥ x) ^ 2 ≤ (fro A * nrm x) ^ 2
  rw [mul_pow, fro_sq, nrm_sq, ip_eq, Finset.sum_mul, nrm_sq]
  --> ⊢ A *ᵥ x ⬝ᵥ A *ᵥ x ≤ ∑ i, (∑ j, A i j * A i j) * x ⬝ᵥ x
  exact sum_le_sum fun i _ => by simpa only [sq] using! sum_mul_sq_le_sq_mul_sq univ (A i) x) (mul_nonneg fro_nn (norm_nonneg _))
theorem mul_ent {X : Matrix κ μ ℝ} {i j} (a : ∀ k, |A i k| ≤ e) (b : ∑ k, |X k j| ≤ c) (k : κ) : |(A * X) i j| ≤ e * c := by
  have := (abs_nonneg _).trans (a k)
  --> this : 0 ≤ e
  grw [Matrix.mul_apply, abs_sum_le_sum_abs, ← b, Finset.mul_sum]; gcongr; /-> a : ∀ (k : κ), |A i✝ k| ≤ e;  i : κ;  a✝ : i ∈ univ  ⊢ |A i✝ i * X i j| ≤ e * |X i j| -/ grw [abs_mul, a]
theorem ent_mul {X : Matrix κ μ ℝ} {i j} (b : ∑ k, |A i k| ≤ c) (a : ∀ k, |X k j| ≤ e) (k : κ) : |(A * X) i j| ≤ c * e := by
  simpa [← transpose_mul, mul_comm] using mul_ent (A := Xᵀ) (X := Aᵀ) a b k
theorem schur [h : Nonempty ι] {A : Mat ι} (a : ∀ i, ∑ j, |A i j| ≤ c) (b : ∀ i, ∑ j, |Aᵀ i j| ≤ c) : ‖A‖ ≤ c := by
  have c0 : 0 ≤ c := le_trans (by positivity) (a h.some)
  refine norm_le_of c0 fun x => le_of_sq_le_sq ?_ (by positivity)
  --> x : ι → ℝ  ⊢ nrm (A *ᵥ x) ^ 2 ≤ (c * nrm x) ^ 2
  have k i : (A *ᵥ x) i ^ 2 ≤ c * ∑ j, |Aᵀ j i| * x j ^ 2 := by
    grw [← a i]; /-> ⊢ (A *ᵥ x) i ^ 2 ≤ (∑ j, |A i j|) * ∑ j, |Aᵀ j i| * x j ^ 2 -/ refine sum_sq_le_sum_mul_sum_of_sq_le_mul _ ?_ ?_ (by simp [← mul_assoc, ← sq, mul_pow]) <;> intros <;> positivity
  simp only [mul_pow, nrm_sq, dotProduct, ← sq]; grw [k _, ← Finset.mul_sum, sum_comm]; simp only [← Finset.sum_mul]; grw [b _, ← Finset.mul_sum]; /-> ⊢ c * (c * ∑ i, x i ^ 2) ≤ c ^ 2 * ∑ x_1, x x_1 ^ 2 -/ linarith

theorem kron_app (A : Matrix ι κ ℝ) (B : Matrix μ ν ℝ) (X : Matrix κ ν ℝ) : (A ⊗ₖ B) *ᵥ (fun p => X p.1 p.2) = fun p => (A * X * Bᵀ) p.1 p.2 :=
  (kronecker_mulVec_vec B Xᵀ A).trans (congrArg Matrix.vec (by simp [Matrix.mul_assoc] : _ = (A * X * Bᵀ)ᵀ))
theorem norm_kron (A : Matrix ι κ ℝ) (B : Matrix μ ν ℝ) : ‖A ⊗ₖ B‖ ≤ ‖A‖ * ‖B‖ := norm_le_of (by positivity) fun x => by
  --> ⊢ nrm (kroneckerMap (fun x1 x2 => x1 * x2) A B *ᵥ x) ≤ ‖A‖ * ‖B‖ * nrm x
  erw [kron_app A B x.curry]; change fro _ ≤ _ * fro x.curry; grw [fro_mulr, fro_mul, norm_tr]; /-> ⊢ ‖A‖ * fro (Function.curry x) * ‖B‖ ≤ ‖A‖ * ‖B‖ * fro (Function.curry x) -/ linarith

theorem near_one {G : Mat ι} (s : Gᵀ = G) (h : ‖G - 1‖ ≤ e) (e1 : e ≤ 0.1) : ∃ R : Mat ι, Rᵀ = R ∧ R * G * R = 1 ∧ ∀ Y, ‖R * Y * R - Y‖ ≤ 3 * e * ‖Y‖ := by
  obtain ⟨v, d, E⟩ := eig s
  --> v : ι → ι → ℝ;  d : ι → ℝ;  E : Eig G v d
  have e0 := (norm_nonneg _).trans h
  --> e0 : 0 ≤ e
  have b i := abs_le.1 (((E.sub (E.pow 0)).le i).trans h); simp only [pow_zero] at b
  --> b : ∀ (i : ι), -e ≤ d i - 1 ∧ d i - 1 ≤ e
  have p i : 0 < d i := by linarith [b i]
  obtain ⟨R, K⟩ : ∃ R, Eig R v fun i => (√(d i))⁻¹ := ⟨_, E.ofFun _⟩
  have n : ‖R - 1‖ ≤ e := (K.sub (K.pow 0)).norm_le e0 fun i => by
    --> i : ι  ⊢ |(√(d i))⁻¹ - (√(d i))⁻¹ ^ 0| ≤ e
    have a := Real.sqrt_pos.2 (p i); have b := b i; rw [← Real.sq_sqrt (p i).le] at b; generalize √_ = x at a b ⊢
    --> x : ℝ;  a : 0 < x;  b : -e ≤ x ^ 2 - 1 ∧ x ^ 2 - 1 ≤ e  ⊢ |x⁻¹ - x⁻¹ ^ 0| ≤ e
    have : 0.9 ≤ x := by nlinarith only [a, b, e1]
    rw [abs_le]; field_simp; /-> ⊢ -(e * x) ≤ 1 - x ∧ 1 - x ≤ e * x -/ constructor <;> rcases le_total x 1 with c | c <;> nlinarith only [this, b, c, e0]
  refine ⟨R, K.sym, sub_eq_zero.1 (norm_le_zero_iff.1 (Eig.norm_le (d := 0) ⟨E.1, by simp [K.sym, s, mul_assoc], fun i => ?_⟩ le_rfl (by simp))), fun Y => ?_⟩
  --> i : ι  ⊢ (R * G * R - 1) *ᵥ v i = 0 i • v i
  · simp [sub_mulVec, ← mulVec_mulVec, mulVec_smul, K.app, E.app, smul_smul, ← div_eq_mul_inv, (Real.sqrt_pos.2 (p i)).ne']
  --> Y : Mat ι
  grw [show R * Y * R - Y = (R - 1) * Y * (R - 1) + (R - 1) * Y + Y * (R - 1) by noncomm_ring, norm_add₃_le, norm_mul₃_le, norm_mul_le, norm_mul_le, n, n]
  --> ⊢ e * ‖Y‖ * e + e * ‖Y‖ + ‖Y‖ * e ≤ 3 * e * ‖Y‖
  nlinarith only [e1, mul_nonneg e0 (norm_nonneg Y)]

def app (B : Site ℝ ι κ) (C : Site ℝ μ κ) (K : Matrix ι μ ℝ) := B.1 * K + K * C.1ᵀ - ∑ a, B.2 a * K * (C.2 a)ᵀ
def Trial (B : Site ℝ ι κ) (C : Site ℝ μ κ) (m r : ℝ) := ∃ K, 0.999 ≤ ip K K ∧ |ip K (app B C K)| ≤ m ∧ fro (app B C K) ≤ r

theorem Trial.temple {B : Site ℝ ι κ} {C : Site ℝ μ κ} {m r : ℝ} (h : Trial B C m r) (s : (ext B C).1ᵀ = (ext B C).1) : (∀ t ≥ 0, rexp (-t * (1.002 * m)) ≤ Zl B C t) ∧
    ∀ g > 1.002 * m, Zl B C (tt 2) ≤ rexp (-tt 2 * (1.002 * m)) + rexp (-tt 2 * g) → top (Zl B C <| tt ·) ≤ rexp (tt 1 * (1.002 * (r ^ 2 + g * m) / (g - 1.002 * m))) := by
  obtain ⟨K, a, b, c⟩ := h
  --> K : Matrix ι μ ℝ;  a : 0.999 ≤ ip K K;  b : |ip K (app B C K)| ≤ m;  c : fro (app B C K) ≤ r
  replace c := pow_le_pow_left₀ fro_nn c 2
  --> c : fro (app B C K) ^ 2 ≤ r ^ 2
  obtain ⟨v, d, E⟩ := eig s
  --> v : ι × μ → ι × μ → ℝ;  d : ι × μ → ℝ;  E : Eig (ext B C).1 v d
  obtain ⟨x, hx⟩ : ∃ x, x = fun p : ι × μ => K p.1 p.2 := ⟨_, rfl⟩
  have e p : app B C K p.1 p.2 = ((ext B C).1 *ᵥ x) p := by simp [hx, ext, app, sub_mulVec, add_mulVec, sum_mulVec, kron_app, Matrix.sum_apply]
  simp only [fro_sq, ip_eq, ← Fintype.sum_prod_type', e, ← congrFun hx] at a b c
  --> a : 0.999 ≤ ∑ x_1, x x_1 * x x_1;  b : |∑ x_1, x x_1 * ((ext B C).1 *ᵥ x) x_1| ≤ m
  --> c : ∑ x_1, ((ext B C).1 *ᵥ x) x_1 * ((ext B C).1 *ᵥ x) x_1 ≤ r ^ 2
  change _ ≤ x ⬝ᵥ x at a; rw [← dotProduct] at b c; rw [← E.sq] at a; rw [E.quad] at b; rw [E.dot] at c; simp only [E.co] at c
  --> b : |∑ i, (v i ⬝ᵥ x) ^ 2 * d i| ≤ m;  a : 0.999 ≤ ∑ i, (v i ⬝ᵥ x) ^ 2
  --> c : ∑ x_1, d x_1 * v x_1 ⬝ᵥ x * (d x_1 * v x_1 ⬝ᵥ x) ≤ r ^ 2
  generalize hw : (v · ⬝ᵥ x) = w; simp only [congrFun hw] at a b c; clear e hx hw
  --> w : ι × μ → ℝ;  a : 0.999 ≤ ∑ x, w x ^ 2;  b : |∑ x, w x ^ 2 * d x| ≤ m
  --> c : ∑ x, d x * w x * (d x * w x) ≤ r ^ 2
  have m0 := (abs_nonneg _).trans b; rw [abs_le] at b
  --> b : -m ≤ ∑ x, w x ^ 2 * d x ∧ ∑ x, w x ^ 2 * d x ≤ m;  m0 : 0 ≤ m
  obtain ⟨i, -, l⟩ := exists_min_image univ d (nonempty_of_sum_ne_zero (f := (w · ^ 2)) (by linarith))
  --> i : ι × μ;  l : ∀ x' ∈ univ, d i ≤ d x'
  have u : d i ≤ 1.002 * m := by have := b.2; grw [← l _ (mem_univ _), ← Finset.sum_mul] at this; /-> this : (∑ i, w i ^ 2) * d i ≤ m -/ nlinarith only [this, a, m0]
  simp only [Zl]; refine ⟨fun t h => ?_, fun g G z => ?_⟩
  --> t : ℝ;  h : t ≥ 0  ⊢ rexp (-t * (1.002 * m)) ≤ ZH (ext B C).1 t
  · grw [E.Z, ← single_le_sum (fun _ _ => by positivity) (mem_univ i), Real.exp_le_exp]; /-> ⊢ -t * (1.002 * m) ≤ -t * d i -/ nlinarith only [h, u]
  --> g : ℝ;  G : g > 1.002 * m;  z : ZH (ext B C).1 (tt 2) ≤ rexp (-tt 2 * (1.002 * m)) + rexp (-tt 2 * g)
  --> ⊢ (top fun x => ZH (ext B C).1 (tt x)) ≤ rexp (tt 1 * (1.002 * (r ^ 2 + g * m) / (g - 1.002 * m)))
  have k j : 0 ≤ (d j - d i) * (d j - g) := by
    obtain rfl | e := eq_or_ne i j; /-> ⊢ 0 ≤ (d i - d i) * (d i - g) -/ simp
    --> e : i ≠ j
    grw [E.Z, ← add_le_sum (fun _ _ => by positivity) (mem_univ i) (mem_univ j) e] at z
    --> z : rexp (-tt 2 * d i) + rexp (-tt 2 * d j) ≤ rexp (-tt 2 * (1.002 * m)) + rexp (-tt 2 * g)
    norm_num [tt] at z u; grw [u] at z; simp at z; /-> u : d i ≤ 501 / 500 * m;  z : g ≤ d j -/ nlinarith only [z, l j (mem_univ j)]
  have k : (d i + g) * ∑ j, w j ^ 2 * d j ≤ r ^ 2 + d i * g * ∑ j, w j ^ 2 := by
    grw [← c, Finset.mul_sum, Finset.mul_sum, ← sum_add_distrib]; gcongr with j; /-> j : ι × μ;  a✝ : j ∈ univ  ⊢ (d i + g) * (w j ^ 2 * d j) ≤ d j * w j * (d j * w j) + d i * g * w j ^ 2 -/ linear_combination w j ^ 2 * k j
  have K : Eig (eH (ext B C).1) _ _ := (E.smul _).exp
  --> K : Eig (eH (ext B C).1) v fun i => rexp (-tt 1 / 2 * d i)
  simp only [ZH, ← eH_pow]
  --> ⊢ (top fun x => trace (eH (ext B C).1 ^ (2 * x))) ≤ rexp (tt 1 * (1.002 * (r ^ 2 + g * m) / (g - 1.002 * m)))
  grw [(spec_mat K.sym).eq, K.norm_le (Real.exp_nonneg (-tt 1 / 2 * d i)) (by norm_num [tt, l]), ← Real.exp_nat_mul, Real.exp_le_exp]
  --> ⊢ ↑2 * (-tt 1 / 2 * d i) ≤ tt 1 * (1.002 * (r ^ 2 + g * m) / (g - 1.002 * m))
  suffices -d i ≤ 1.002 * (r ^ 2 + g * m) / (g - 1.002 * m) by simp only [tt]; push_cast; /-> this : -d i ≤ 1.002 * (r ^ 2 + g * m) / (g - 1.002 * m)  ⊢ 2 * (-(1 * 2.25) / 2 * d i) ≤ 1 * 2.25 * (1.002 * (r ^ 2 + g * m) / (g - 1.002 * m)) -/ linarith
  have g0 : 0 ≤ g := by linarith
  rw [le_div_iff₀ (by linarith)]; rcases le_total 0 (d i) with o | o; /-> o : 0 ≤ d i  ⊢ -d i * (g - 1.002 * m) ≤ 1.002 * (r ^ 2 + g * m) -/ nlinarith only [o, G, g0, m0]
  --> o : d i ≤ 0  ⊢ -d i * (g - 1.002 * m) ≤ 1.002 * (r ^ 2 + g * m)
  nlinarith only [k, a, b.1, b.2, o, g0, m0, mul_nonneg g0 (neg_nonneg.2 o)]

theorem fro_split {P R : Mat ι} (s : Pᵀ = P) (p : P * P = P) (r : Rᵀ = R) : fro R ^ 2 ≤ 2 * fro (R * P) ^ 2 + fro ((1 - P) * R * (1 - P)) ^ 2 := by
  have := sq_nonneg (fro (P * R * P))
  --> this : 0 ≤ fro (P * R * P) ^ 2
  have q (X : Mat ι) : X * P * P = X * P := by rw [mul_assoc, p]
  simp [fro_sq, ip, s, r, mul_sub, sub_mul, ← mul_assoc, q] at this ⊢
  --> this : 0 ≤ (P * R * P * R * P).trace
  --> ⊢ (R * R).trace ≤ 2 * (R * P * R).trace + ((R * R).trace - (P * R * R).trace - ((R * P * R).trace - (P * R * P * R).trace) - ((R * R * P).trace - (P * R * R * P).trace - ((R * P * R * P).trace - (P * R * P * R * P).trace)))
  have a := trace_mul_comm (P * R * R) P; simp only [← mul_assoc, p] at a
  --> a : (P * R * R * P).trace = (P * R * R).trace
  linarith [trace_mul_cycle R P R, trace_mul_cycle P R R, show (R * P * R * P).trace = (P * R * P * R).trace ∧ (P * R * P * R * P).trace = (P * R * P * R).trace by
    constructor <;> rw [trace_mul_comm _ P] <;> simp only [← mul_assoc, p]]
theorem fro_gram (X : μ → Matrix ι κ ℝ) (c : κ → ℝ) : fro (∑ a, X a * diagonal c * (X a)ᵀ) ^ 2 = ∑ a, ∑ b, ∑ i, ∑ j, c i * c j * ((X a)ᵀ * X b) i j ^ 2 := by
  simp only [fro_sq, ip, transpose_sum, sum_mul_sum, trace_sum]; congr! 2 with a _ b
  --> a : μ;  a✝¹ : a ∈ univ;  b : μ;  a✝ : b ∈ univ
  --> ⊢ (X a * diagonal c * (X a)ᵀ * (X b * diagonal c * (X b)ᵀ)ᵀ).trace = …
  trans ip (diagonal c * ((X a)ᵀ * X b) * diagonal c) ((X a)ᵀ * X b)
  --> ⊢ … = ip (diagonal c * ((X a)ᵀ * X b) * diagonal c) ((X a)ᵀ * X b)
  · simp [ip, Matrix.mul_assoc, trace_mul_comm (X a)]
  --> ⊢ ip (diagonal c * ((X a)ᵀ * X b) * diagonal c) ((X a)ᵀ * X b) = ∑ i, ∑ j, c i * c j * ((X a)ᵀ * X b) i j ^ 2
  rw [ip_eq]; congr! 2; simp; /-> x✝¹ : κ;  a✝¹ : x✝¹ ∈ univ;  x✝ : κ;  a✝ : x✝ ∈ univ  ⊢ c x✝¹ * ((X a)ᵀ * X b) x✝¹ x✝ * c x✝ * ((X a)ᵀ * X b) x✝¹ x✝ = c x✝¹ * c x✝ * ((X a)ᵀ * X b) x✝¹ x✝ ^ 2 -/ ring

end N
end
end

section -- A.Fx
set_option backward.isDefEq.respectTransparency false
noncomputable section
namespace N
open Matrix Finset Filter Topology
open scoped Matrix.Norms.L2Operator Kronecker Real
variable {ι κ μ ν : Type} [Fintype ι] [DecidableEq ι] [Fintype κ] [DecidableEq κ] [Fintype μ] [DecidableEq μ] [Fintype ν] [DecidableEq ν]

open Numerics G
class FF : Prop where F : Facts
theorem hF [FF] : Facts := FF.F
class Sp (g : ℕ) : Prop where lt : g < 16 * NJ
notation "𝐎" => (576460752303423488 : ℕ)
abbrev Ix (g) := Fin (NN g)
abbrev Z16 := ZMod 16
abbrev Ok (x : ℕ) := 0 < x ∧ x < 1152921504606846976
def qq (g) (i : Ix g) : Z16 := QQ g i
def toM (gl gr) (x : ℕ → ℕ → ℕ) : Matrix (Ix gl) (Ix gr) ℝ := of fun i j => vl (x i j)
abbrev On {gl gr} (sg s : ℕ) (i : Ix gl) (j : Ix gr) := qq gr j = s + sg * qq gl i
variable {F gl gr g sg R Km U M r f : ℕ} {sh K : ℕ → ℕ} {w : ℕ → ℕ → ℕ} {x y : ℕ → ℕ → ℕ → ℕ}

theorem val_def (x) : vl x = (x - 𝐎) * ulp := by simp only [vl_eq]; split <;> rw [Nat.cast_sub (by omega)]; /-> h✝ : ¬576460752303423488 ≤ x  ⊢ -(↑576460752303423488 - ↑x) * ulp = (↑x - ↑576460752303423488) * ulp -/ ring
@[simp] theorem val_O : vl 𝐎 = 0 := by simp [val_def]
theorem ulp_pos : 0 < ulp := by simp [ulp_eq]
theorem val_mag (x) : vl x = (if x < 𝐎 then -1 else 1) * mag x * ulp := by
  have : if x < 𝐎 then mag x + x = 𝐎 else 𝐎 + mag x = x := by simp only [mag_eq]; /-> ⊢ if x < 576460752303423488 then x - 576460752303423488 + (576460752303423488 - x) + x = 576460752303423488 else 576460752303423488 + (x - 576460752303423488 + (576460752303423488 - x)) = x -/ split <;> omega
  rw [val_def]; /-> ⊢ (↑x - ↑576460752303423488) * ulp = (if x < 576460752303423488 then -1 else 1) * ↑(mag x) * ulp -/ split_ifs at * <;> rify at this <;> push_cast <;> rw [← this] <;> ring
theorem abs_val (x) : |vl x| = mag x * ulp := by rw [val_mag]; /-> ⊢ |(if x < 576460752303423488 then -1 else 1) * ↑(mag x) * ulp| = ↑(mag x) * ulp -/ split <;> simp [ulp_pos.le]
theorem div_near (a b : ℕ) : ((a / b : ℕ) : ℝ) ≤ a / b ∧ a / b < ((a / b : ℕ) : ℝ) + 1 :=
  ⟨Nat.cast_div_le, by simpa [Nat.floor_div_eq_div] using Nat.lt_floor_add_one (a / b : ℝ)⟩
theorem val_round (x) : |vl (x / 16 * 16) - vl x| ≤ 16 * ulp := by
  have := div_near x 16; push_cast [val_def, ulp_eq, abs_le] at *; /-> this : ↑(x / 16) ≤ ↑x / 16 ∧ ↑x / 16 < ↑(x / 16) + 1  ⊢ -(16 * (1 / 18014398509481984)) ≤ (↑(x / 16) * 16 - 576460752303423488) * (1 / 18014398509481984) - (↑x - 576460752303423488) * (1 / 18014398509481984) ∧ (↑(x / 16) * 16 - 576460752303423488) * (1 / 18014398509481984) - (↑x - 576460752303423488) * (1 / 18014398509481984) ≤ 16 * (1 / 18014398509481984) -/ constructor <;> linarith
@[simp] theorem val_eye (i j : Fin n) : vl (eye i j) = (1 : Mat _) i j := by simp only [eye_eq, one_apply, Fin.val_inj]; /-> ⊢ vl (if i = j then 594475150812905472 else 576460752303423488) = if i = j then 1 else 0 -/ split <;> norm_num [val_def, ulp_eq]
theorem sum_near {α} {s : Finset α} {a b e : α → ℝ} (h : ∀ i ∈ s, |a i - b i| ≤ e i) : |∑ i ∈ s, a i - ∑ i ∈ s, b i| ≤ ∑ i ∈ s, e i := dist_sum_sum_le_of_le (f := a) (a := b) s h
theorem range_near {n} {a b : ℕ → ℝ} (h : ∀ i < n, |a i - b i| ≤ e) : |∑ i ∈ range n, a i - ∑ i ∈ range n, b i| ≤ n * e := by
  simpa using sum_near fun i m => h i (mem_range.1 m)
theorem near {a b c e d : ℝ} (h : |a - b| ≤ e) (k : |b - c| ≤ d) : |a - c| ≤ e + d := (abs_sub_le ..).trans (add_le_add h k)

theorem mac_near {x y B} (h : mac x y B < 9223372036854775808) : |mac x y B * ulp - (B * ulp + vl x * vl y)| ≤ ulp := by
  have e a b : mulhi a b = a * b / 18014398509481984 := by
    have := congr($(a.div_add_mod' 1073741824) * $(b.div_add_mod' 1073741824)); simp only [mulhi_eq, ← this]; ring_nf; omega
  have := div_near (mag x * mag y) 18014398509481984
  --> this : ↑(mag x * mag y / 18014398509481984) ≤ ↑(mag x * mag y) / ↑18014398509481984 ∧ ↑(mag x * mag y) / ↑18014398509481984 < ↑(mag x * mag y / 18014398509481984) + 1
  have k x : min (x / 𝐎) 1 = if x < 𝐎 then 0 else 1 := by split <;> omega
  simp only [mac_eq, e, k, val_mag] at h ⊢; generalize mag x * mag y / _ = p at *
  --> p : ℕ
  --> this : ↑p ≤ ↑(mag x * mag y) / ↑18014398509481984 ∧ ↑(mag x * mag y) / ↑18014398509481984 < ↑p + 1
  --> h : (if p ≤ B then B + 2 * p * ((((if x < 576460752303423488 then 0 else 1) + if y < 576460752303423488 then 0 else 1) + 1) % 2) - p else 9223372036854775808) < 9223372036854775808
  --> ⊢ |↑(if p ≤ B then B + 2 * p * ((((if x < 576460752303423488 then 0 else 1) + if y < 576460752303423488 then 0 else 1) + 1) % 2) - p else 9223372036854775808) * ulp - (↑B * ulp + (if x < 576460752303423488 then -1 else 1) * ↑(mag x) * ulp * ((if y < 576460752303423488 then -1 else 1) * ↑(mag y) * ulp))| ≤ ulp
  by_cases c : p ≤ B; swap; /-> c : ¬p ≤ B -/ simp [c] at h
  --> c : p ≤ B
  rw [if_pos c, Nat.cast_sub (by omega), abs_le]; /-> ⊢ -ulp ≤ (↑(B + …) - ↑p) * ulp - … ∧ (↑(B + 2 * p * ((((if x < 576460752303423488 then 0 else 1) + if y < 576460752303423488 then 0 else 1) + 1) % 2)) - ↑p) * ulp - (↑B * ulp + (if x < 576460752303423488 then -1 else 1) * ↑(mag x) * ulp * ((if y < 576460752303423488 then -1 else 1) * ↑(mag y) * ulp)) ≤ ulp -/ split_ifs <;> push_cast [ulp_eq] at this ⊢ <;> constructor <;> linarith only [this]
theorem mac_O {x y} (h : Ok (mac x y 𝐎)) : |vl (mac x y 𝐎) - vl x * vl y| ≤ ulp := by
  rw [val_def, sub_mul, sub_sub]; /-> ⊢ |↑(mac x y 576460752303423488) * ulp - (↑576460752303423488 * ulp + vl x * vl y)| ≤ ulp -/ exact mac_near (by omega)
theorem mac_sum {c o B} {x y : ℕ → ℕ} (hB : B = 4611686018427387904 / (c + 1)) (e : r = ∑ t ∈ range c, mac (x t) (y t) B + o - c * B) (h : Ok r) :
    |vl r - (∑ t ∈ range c, vl (x t) * vl (y t) + vl o)| ≤ c * ulp := by
  have b := hB ▸ Nat.mul_div_le _ (c + 1); rw [add_mul] at b; clear hB
  --> b : c * B + 1 * B ≤ 4611686018427387904
  convert! range_near (n := c) fun t l => mac_near ((single_le_sum (f := fun t => mac (x t) (y t) B) (by simp) (mem_range.2 l)).trans_lt (by omega)) using 2
  --> ⊢ … = ∑ i ∈ range c, ↑(mac (x i) (y i) B) * ulp - ∑ i ∈ range c, (↑B * ulp + vl (x i) * vl (y i))
  rw [val_def r, val_def o, e, Nat.cast_sub (by omega)]; simp [sum_add_distrib, ← Finset.sum_mul]; /-> ⊢ (∑ x_1 ∈ range c, ↑(mac (x x_1) (y x_1) B) + ↑o - ↑c * ↑B - 576460752303423488) * ulp - (∑ t ∈ range c, vl (x t) * vl (y t) + (↑o - 576460752303423488) * ulp) = (∑ i ∈ range c, ↑(mac (x i) (y i) B)) * ulp - (↑c * (↑B * ulp) + ∑ t ∈ range c, vl (x t) * vl (y t)) -/ ring

theorem _root_.G.Sift.mem (S : Sift R Km K U M w) (h : r < R) {t} (l : t < U * (S.c.ptr (r + 1) - S.c.ptr r)) {x} (e : S.c.T (U * S.c.ptr r + t) = x) (x0 : x ≠ 0) :
    x % M / 2 < K r ∧ x = w r (x % M / 2) ∧ ∀ s < t, S.c.T (U * S.c.ptr r + s) % M / 2 < x % M / 2 := by
  induction t generalizing x <;> have := (S.ok r h).1 _ l <;> simp [S.good_eq, ↓e, x0] at this
  --> l : 0 < U * (S.c.ptr (r + 1) - S.c.ptr r);  e : S.c.T (U * S.c.ptr r + 0) = x
  --> this : x % M / 2 < K r ∧ x = w r (x % M / 2)
  --> ⊢ x % M / 2 < K r ∧ x = w r (x % M / 2) ∧ ∀ s < 0, S.c.T (U * S.c.ptr r + s) % M / 2 < x % M / 2
  · simpa
  --> a✝ : n✝ < U * (S.c.ptr (r + 1) - S.c.ptr r) → ∀ {x : ℕ}, S.c.T (U * S.c.ptr r + n✝) = x → x ≠ 0 → x % M / 2 < K r ∧ x = w r (x % M / 2) ∧ ∀ s < n✝, S.c.T (U * S.c.ptr r + s) % M / 2 < x % M / 2
  --> l : n✝ + 1 < U * (S.c.ptr (r + 1) - S.c.ptr r);  e : S.c.T (U * S.c.ptr r + (n✝ + 1)) = x
  --> this : x % M / 2 < K r ∧ x = w r (x % M / 2) ∧ ¬S.c.T (U * S.c.ptr r + n✝) = 0 ∧ S.c.T (U * S.c.ptr r + n✝) % M / 2 < x % M / 2
  --> ⊢ x % M / 2 < K r ∧ x = w r (x % M / 2) ∧ ∀ s < n✝ + 1, S.c.T (U * S.c.ptr r + s) % M / 2 < x % M / 2
  rename_i t ih; exact ⟨this.1, this.2.1, fun s _ => by have := (ih (by omega) rfl this.2.2.1).2.2 s; grind only⟩
theorem _root_.G.Sift.sum (S : Sift R Km K U M w) (h : r < R) {A} [AddCommMonoid A] (F : ℕ → A) (F0 : F 0 = 0) :
    ∑ t ∈ range (U * (S.c.ptr (r + 1) - S.c.ptr r)), F (S.c.T (U * S.c.ptr r + t)) = ∑ k ∈ range (K r), F (w r k) := by
  have a (s) (f : ℕ → ℕ) : ∑ t ∈ s, F (f t) = ∑ t ∈ s with f t ≠ 0, F (f t) := (sum_filter_of_ne (by grind)).symm
  have b (s) (f : ℕ → ℕ) : ∑ t ∈ s, min (f t) 1 = #{t ∈ s | f t ≠ 0} := by rw [card_filter]; congr! 1; /-> a✝ : x✝ ∈ s  ⊢ min (f x✝) 1 = if f x✝ ≠ 0 then 1 else 0 -/ grind
  have c := (S.ok r h).2; have m t l := S.mem h (t := t) l rfl
  --> c : ∑ t ∈ range (U * (S.c.ptr (r + 1) - S.c.ptr r)), min (S.c.T (U * S.c.ptr r + t)) 1 = ∑ k ∈ range (K r), min (w r k) 1
  --> m : ∀ t < U * (S.c.ptr (r + 1) - S.c.ptr r), S.c.T (U * S.c.ptr r + t) ≠ 0 → S.c.T (U * S.c.ptr r + t) % M / 2 < K r ∧ S.c.T (U * S.c.ptr r + t) = w r (S.c.T (U * S.c.ptr r + t) % M / 2) ∧ ∀ s < t, S.c.T (U * S.c.ptr r + s) % M / 2 < S.c.T (U * S.c.ptr r + t) % M / 2
  rw [b, b] at c; rw [a, a _ (w r)]
  --> c : #({t ∈ … | S.c.T (U * S.c.ptr r + t) ≠ 0}) = #({t ∈ range (K r) | w r t ≠ 0})
  --> ⊢ ∑ t ∈ … with S.c.T (U * S.c.ptr r + t) ≠ 0, F (S.c.T (U * S.c.ptr r + t)) = ∑ t ∈ range (K r) with w r t ≠ 0, F (w r t)
  have i : Set.InjOn (fun t => S.c.T (U * S.c.ptr r + t) % M / 2) ({t ∈ range (U * (S.c.ptr (r + 1) - S.c.ptr r)) | S.c.T (U * S.c.ptr r + t) ≠ 0} : Finset _) :=
    fun s p t q e => by simp at p q e; have := (m s p.1 p.2).2.2 t; have := (m t q.1 q.2).2.2 s; omega
  --> i : Set.InjOn (fun t => S.c.T (U * S.c.ptr r + t) % M / 2) ↑({t ∈ range (U * (S.c.ptr (r + 1) - S.c.ptr r)) | S.c.T (U * S.c.ptr r + t) ≠ 0})
  rw [← eq_of_subset_of_card_le (image_subset_iff.2 ?_) ((card_image_of_injOn i).trans c).ge, sum_image i]; refine sum_congr rfl ?_
  --> ⊢ ∀ x ∈ {t ∈ … | S.c.T (U * S.c.ptr r + t) ≠ 0}, F (S.c.T (U * S.c.ptr r + x)) = F (w r (S.c.T (U * S.c.ptr r + x) % M / 2))
  all_goals simp only [mem_filter, mem_range]; intro t p; have := m t p.1 p.2; simp [this.1, ← this.2.1, p]
theorem _root_.G.Index.mem (S : Index R Km K w) (h : r < R) {t} (l : t < S.len r) : S.key (S.lo r + t) < K r ∧ w r (S.key (S.lo r + t)) ≠ 0 := by
  have o := S.ok r h t l; simp only [S.len_eq, S.lo_eq, S.key_eq] at *
  --> l : t < S.f.c.ptr (r + 1) - S.f.c.ptr r;  o : S.f.c.T (S.f.c.ptr r + t) ≠ 0
  --> ⊢ S.f.c.T (S.f.c.ptr r + t) / 2 < K r ∧ w r (S.f.c.T (S.f.c.ptr r + t) / 2) ≠ 0
  have := S.f.mem h (t := t) (by omega) (by simp) o; simp only [Nat.mod_zero] at this; /-> this : S.f.c.T (S.f.c.ptr r + t) / 2 < K r ∧ (S.f.c.T (S.f.c.ptr r + t) = if w r (S.f.c.T (S.f.c.ptr r + t) / 2) = 0 then 0 else 2 * (S.f.c.T (S.f.c.ptr r + t) / 2) + 1) ∧ ∀ s < t, S.f.c.T (1 * S.f.c.ptr r + s) / 2 < S.f.c.T (S.f.c.ptr r + t) / 2 -/ grind only
theorem _root_.G.Index.sum (S : Index R Km K w) (h : r < R) (F : ℕ → ℝ) :
    ∑ t ∈ range (S.len r), F (S.key (S.lo r + t)) = ∑ k ∈ range (K r), if w r k = 0 then 0 else F k := by
  have o := S.ok r h; have := S.f.sum h (fun x => if x = 0 then 0 else F (x / 2)) rfl
  --> o : ∀ t < S.len r, S.f.c.T (S.lo r + t) ≠ 0
  --> this : (∑ t ∈ range (1 * (S.f.c.ptr (r + 1) - S.f.c.ptr r)), if S.f.c.T (1 * S.f.c.ptr r + t) = 0 then 0 else F (S.f.c.T (1 * S.f.c.ptr r + t) / 2)) = ∑ k ∈ range (K r), if (if w r k = 0 then 0 else 2 * k + 1) = 0 then 0 else F ((if w r k = 0 then 0 else 2 * k + 1) / 2)
  simp only [S.len_eq, S.lo_eq, S.key_eq, one_mul] at *; /-> o : ∀ t < S.f.c.ptr (r + 1) - S.f.c.ptr r, S.f.c.T (S.f.c.ptr r + t) ≠ 0;  this : (∑ x ∈ range (S.f.c.ptr (r + 1) - S.f.c.ptr r), if S.f.c.T (S.f.c.ptr r + x) = 0 then 0 else F (S.f.c.T (S.f.c.ptr r + x) / 2)) = …  ⊢ ∑ x ∈ range (S.f.c.ptr (r + 1) - S.f.c.ptr r), F (S.f.c.T (S.f.c.ptr r + x) / 2) = … -/ convert! this using 2 <;> grind

variable [FF]
theorem space (g) [h : Sp g] : type_of% (hF.space g h.lt) := hF.space g h.lt
theorem on_iff [Sp gr] {s} {i : Ix gl} {j : Ix gr} : QQ gr j = sec gl sg s i ↔ On sg s i j := by
  rw [← Nat.mod_eq_of_lt ((space gr).2.1 j j.2).2.1, sec_eq, ← ZMod.natCast_eq_natCast_iff']; /-> ⊢ ↑(QQ gr ↑j) = ↑(s + sg * QQ gl ↑i) ↔ On sg s i j -/ simp [On, qq]
theorem On.col [Sp gr] {s} {i : Ix gl} {j : Ix gr} (h : On sg s i j) : colm gl gr sg s i (KK gr j) = j := by
  simp only [colm_eq, ← on_iff.2 h, (space gr).2.1 j j.2]
theorem KK_lt [Sp g] (j : Ix g) : KK g j < WW g := ((space g).2.1 j j.2).1
theorem sum_col (gr) [Sp gr] (sg s) (i : Ix gl) {F : ℕ → ℝ} (h : ∀ k, ¬colm gl gr sg s i k < NN gr → F k = 0) :
    ∑ k ∈ range (WW gr), F k = ∑ j : Ix gr, if On sg s i j then F (KK gr j) else 0 := by
  rw [← sum_filter]; refine (sum_of_injOn (fun j : Ix gr => KK gr j) (fun a p b q e => ?_) (by simp [Set.MapsTo, KK_lt]) (fun k p q => h k fun l => q ?_) (by simp)).symm
  --> a : Ix gr;  p : a ∈ ↑{a | On sg s i a};  b : Ix gr;  q : b ∈ ↑{a | On sg s i a}
  --> e : (fun j => KK gr ↑j) a = (fun j => KK gr ↑j) b  ⊢ a = b
  · simp at p q e; /-> e : KK gr ↑a = KK gr ↑b;  p : On sg s i a;  q : On sg s i b -/ rw [Fin.ext_iff, ← p.col, e, q.col]
  --> k : ℕ;  p : k ∈ range (WW gr);  q : k ∉ (fun j => KK gr ↑j) '' ↑{a | On sg s i a}
  --> l : colm gl gr sg s (↑i) k < NN gr  ⊢ k ∈ (fun j => KK gr ↑j) '' ↑{a | On sg s i a}
  refine ⟨⟨_, l⟩, ?_⟩; simp only [colm_eq] at l
  --> l : IX (16 * gr + sec gl sg s ↑i) k < NN gr
  --> ⊢ ⟨colm gl gr sg s (↑i) k, l✝⟩ ∈ ↑{a | On sg s i a} ∧ (fun j => KK gr ↑j) ⟨colm gl gr sg s (↑i) k, l✝⟩ = k
  simpa [← on_iff, colm_eq, l.not_ge] using (space gr).2.2 (sec gl sg s i) (by simp [sec_eq, Nat.mod_lt]) k (mem_range.1 p)

def Fx (F gl gr sg) (sh : ℕ → ℕ) (x : ℕ → ℕ → ℕ → ℕ) := ∀ f < F, ∀ (i : Ix gl) (j : Ix gr), x f i j < 1152921504606846976 ∧ (¬On sg (sh f) i j → x f i j = 𝐎)
omit [FF] in
theorem idx {n i : ℕ} (h : i < n) (f) : (f * n + i) / n = f ∧ (f * n + i) % n = i := (Nat.div_mod_unique h.pos).2 ⟨by ring, h⟩
theorem idx_lt {n i : ℕ} (l : f < F) (h : i < n) : f * n + i < F * n := by nlinarith
theorem Fx.round (h : Fx F gl gr sg sh x) : Fx F gl gr sg sh (x · · · / 16 * 16) := fun f l i j => by have := h f l i j; generalize On _ _ i j = p at *; /-> p : Prop;  this : x f ↑i ↑j < 1152921504606846976 ∧ (¬p → x f ↑i ↑j = 576460752303423488)  ⊢ (fun x1 x2 x3 => x x1 x2 x3 / 16 * 16) f ↑i ↑j < 1152921504606846976 ∧ (¬p → (fun x1 x2 x3 => x x1 x2 x3 / 16 * 16) f ↑i ↑j = 576460752303423488) -/ grind

theorem val_bump (x) : |vl (bump x / 16 * 16) - vl x| ≤ 16 * ulp := by
  have : x ≤ bump x / 16 * 16 + 16 ∧ bump x / 16 * 16 ≤ x + 16 := by simp only [bump_eq]; /-> ⊢ x ≤ (if x < 576460752303423488 then x + 15 else x) / 16 * 16 + 16 ∧ (if x < 576460752303423488 then x + 15 else x) / 16 * 16 ≤ x + 16 -/ split <;> omega
  generalize _ * 16 = n at this ⊢; rify at this; push_cast [val_def, ulp_eq, abs_le]; /-> n : ℕ;  this : ↑x ≤ ↑n + 16 ∧ ↑n ≤ ↑x + 16  ⊢ -(16 * (1 / 18014398509481984)) ≤ (↑n - 576460752303423488) * (1 / 18014398509481984) - (↑x - 576460752303423488) * (1 / 18014398509481984) ∧ (↑n - 576460752303423488) * (1 / 18014398509481984) - (↑x - 576460752303423488) * (1 / 18014398509481984) ≤ 16 * (1 / 18014398509481984) -/ constructor <;> linarith
theorem Fx.bump (h : Fx F gl gr sg sh x) : Fx F gl gr sg sh (bump <| x · · ·) := fun f l i j => by have := h f l i j; generalize On _ _ i j = p at *; rw [bump_eq]; /-> p : Prop;  this : x f ↑i ↑j < 1152921504606846976 ∧ (¬p → x f ↑i ↑j = 576460752303423488)  ⊢ (fun x1 x2 x3 => (fun x => if x < 576460752303423488 then x + 15 else x) (x x1 x2 x3)) f ↑i ↑j < 1152921504606846976 ∧ (¬p → (fun x1 x2 x3 => (fun x => if x < 576460752303423488 then x + 15 else x) (x x1 x2 x3)) f ↑i ↑j = 576460752303423488) -/ grind
theorem val_flp {x} (h : x < 1152921504606846976) (s) : vl (flp x s) = (-1) ^ s * vl x := by
  rw [neg_one_pow_eq_pow_mod_two]; rcases s.mod_two_eq_zero_or_one with e | e <;> simp [flp_eq, e, val_def, h.le]; /-> e : s % 2 = 1  ⊢ (1152921504606846976 - ↑x - 576460752303423488) * ulp = -((↑x - 576460752303423488) * ulp) -/ ring
theorem mirror [h : Sp g] (i : Ix g) : type_of% (hF.mirror g h.lt i i.2) := hF.mirror g h.lt i i.2
def mi [Sp g] (i : Ix g) : Ix g := ⟨_, (mirror i).1⟩
theorem mi_mi [Sp g] (i : Ix g) : mi (mi i) = i ∧ PI g (mi i) = PI g i := by simp [mi, mirror]
variable [Sp gr]
theorem _root_.G.Symm.eq [Sp gl] (S : Symm F gl gr sg sh x) (h : Fx F gl gr sg sh x) (l : f < F) (i : Ix gl) (j : Ix gr) :
    vl (x (S.fb f) (mi i) (mi j)) = (-1) ^ (PI gl i + PI gr j) * vl (x f i j) := by
  have k {f} (l : f < F) {i : Ix gl} {j : Ix gr} (o : On sg (sh f) i j) : vl (x (S.fb f) (mi i) (mi j)) = (-1) ^ (PI gl i + PI gr j) * vl (x f i j) := by
    have := S.ok.2.2 _ (idx_lt l i.2); simp only [idx i.2, S.bad_eq, sum_eq_zero_iff, mem_range] at this
    --> this : ∀ i_1 < WW gr, (if NN gr ≤ IX (16 * gr + sec gl sg (sh f) ↑i) i_1 ∨ x (S.fb f) (MI gl ↑i) (MI gr (IX (16 * gr + sec gl sg (sh f) ↑i) i_1)) = flp (x f (↑i) (IX (16 * gr + sec gl sg (sh f) ↑i) i_1)) (PI gl ↑i + PI gr (IX (16 * gr + sec gl sg (sh f) ↑i) i_1)) then 0 else 1) = 0
    have := this _ (KK_lt j); have c := o.col; simp only [colm_eq] at c; simp [c] at this; /-> c : IX (16 * gr + sec gl sg (sh f) ↑i) (KK gr ↑j) = ↑j;  this : x (S.fb f) (MI gl ↑i) (MI gr ↑j) = flp (x f ↑i ↑j) (PI gl ↑i + PI gr ↑j) -/ simp only [mi, this, val_flp (h f l i j).1]
  have p := S.ok.2.1 f l
  --> p : S.fb f < F ∧ S.fb (S.fb f) = f
  by_cases o : On sg (sh f) i j; /-> o : On sg (sh f) i j -/ exact k l o
  --> o : ¬On sg (sh f) i j
  by_cases e : On sg (sh (S.fb f)) (mi i) (mi j); /-> e : On sg (sh (S.fb f)) (mi i) (mi j) -/ simpa [mi_mi, p, (h f l i j).2 o] using k p.1 e
  --> e : ¬On sg (sh (S.fb f)) (mi i) (mi j)
  simp [(h f l i j).2 o, (h _ p.1 _ _).2 e]
theorem _root_.G.Fam.on (S : Fam F gl gr sg sh x) (l : f < F) {i : Ix gl} {j : Ix gr} (h : On sg (sh f) i j) : S.get f i j = x f i j ∧ Ok (x f i j) := by
  have := S.ok _ (idx_lt l i.2); simp only [idx i.2, S.bad_eq, sum_eq_zero_iff, mem_range] at this
  --> this : ∀ i_1 < WW gr, invalid (S.T f (↑i) i_1) = 0
  have := this _ (KK_lt j); /-> this : invalid (S.T f (↑i) (KK gr ↑j)) = 0 -/ simpa [S.get_eq, S.T_eq, on_iff.2 h, h.col, invalid_eq, Nat.sub_eq_zero_iff_le] using! this
theorem _root_.G.Fam.off (S : Fam F gl gr sg sh x) {i : Ix gl} {j : Ix gr} (h : ¬On sg (sh f) i j) : S.get f i j = 𝐎 := by rw [S.get_eq]; /-> ⊢ (fun f i j => if QQ gr j = sec gl sg (sh f) i then S.T f i (KK gr j) else 576460752303423488) f ↑i ↑j = 576460752303423488 -/ exact if_neg (mt on_iff.1 h)
theorem _root_.G.Fam.fx (S : Fam F gl gr sg sh x) : Fx F gl gr sg sh S.get := fun f l i j =>
  ⟨by by_cases h : On sg (sh f) i j; rw [(S.on l h).1]; exact (S.on l h).2.2; simp [S.off h], S.off⟩
theorem Fx.sum (h : Fx F gl gr sg sh x) (l : f < F) (i : Ix gl) (G : ℕ → ℕ → ℝ) (z : ∀ k, G 𝐎 k = 0) :
    ∑ k ∈ range (WW gr), G (if colm gl gr sg (sh f) i k < NN gr then x f i (colm gl gr sg (sh f) i k) else 𝐎) k = ∑ j : Ix gr, G (x f i j) (KK gr j) := by
  rw [sum_col gr sg (sh f) i fun k e => by rw [if_neg e, z]]; congr! 1 with j
  --> j : Ix gr;  a✝ : j ∈ univ
  --> ⊢ (if On sg (sh f) i j then G (if colm gl gr sg (sh f) (↑i) (KK gr ↑j) < NN gr then x f (↑i) (colm gl gr sg (sh f) (↑i) (KK gr ↑j)) else 576460752303423488) (KK gr ↑j) else 0) = G (x f ↑i ↑j) (KK gr ↑j)
  by_cases e : On sg (sh f) i j; simp [e.col, if_pos e]; /-> e : ¬On sg (sh f) i j -/ rw [if_neg e, (h f l i j).2 e, z]
theorem _root_.G.RowSum.le (S : RowSum F sh gl gr x) (h : Fx F gl gr 1 sh x) (l : f < F) (i) : ∑ j, |toM gl gr (x f) i j| ≤ S.l := by
  refine le_trans ?_ (S.ok f l i i.2).le
  --> ⊢ ∑ j, |toM gl gr (x f) i j| ≤ ↑(∑ k ∈ range (WW gr), S.ent f (↑i) k) * ulp * 1024
  erw [← h.sum l i (fun x _ => |vl x|) (by simp)]; simp only [Nat.cast_sum, Finset.sum_mul, S.ent_eq]; gcongr
  --> k : ℕ;  a✝ : k ∈ range (WW gr)
  --> ⊢ |vl (if colm gl gr 1 (sh f) (↑i) k < NN gr then x f (↑i) (colm gl gr 1 (sh f) (↑i) k) else 576460752303423488)| ≤ ↑(if colm gl gr 1 (sh f) (↑i) k < NN gr then (mag (x f (↑i) (colm gl gr 1 (sh f) (↑i) k)) + 1023) / 1024 else 0) * ulp * 1024
  split; swap; /-> h✝ : ¬colm gl gr 1 (sh f) (↑i) k < NN gr  ⊢ |vl 576460752303423488| ≤ ↑0 * ulp * 1024 -/ simp
  --> h✝ : colm gl gr 1 (sh f) (↑i) k < NN gr
  --> ⊢ |vl …| ≤ ↑((mag (x f (↑i) (colm gl gr 1 (sh f) (↑i) k)) + 1023) / 1024) * ulp * 1024
  rw [abs_val, mul_right_comm, mul_le_mul_iff_left₀ ulp_pos]; /-> ⊢ ↑(mag …) ≤ … * 1024 -/ exact (Nat.cast_le.2 (by omega)).trans (Nat.cast_mul _ 1024).le

theorem gap_ok {x y} (h : gap x y < (2 : ℝ) ^ 200) : Ok x ∧ Ok y ∧ |vl x - vl y| = gap x y * ulp := by
  simp only [gap_eq] at *; split_ifs at *; swap; grw [← x.zero_le] at h; /-> h✝ : ¬(0 < x ∧ x < 1152921504606846976 ∧ 0 < y ∧ y < 1152921504606846976);  h : ↑((0 + 2) ^ 200) < 2 ^ 200  ⊢ Ok x ∧ Ok y ∧ |vl x - vl y| = ↑((x + 2) ^ 200) * ulp -/ norm_num at h
  --> h✝ : 0 < x ∧ x < 1152921504606846976 ∧ 0 < y ∧ y < 1152921504606846976
  --> h : ↑(x - y + (y - x)) < 2 ^ 200  ⊢ Ok x ∧ Ok y ∧ |vl x - vl y| = ↑(x - y + (y - x)) * ulp
  refine ⟨by omega, by omega, ?_⟩; simp only [val_def, ← sub_mul, abs_mul, abs_of_pos ulp_pos]
  --> ⊢ |↑x - ↑576460752303423488 - (↑y - ↑576460752303423488)| * ulp = ↑(x - y + (y - x)) * ulp
  rcases le_total x y with h | h <;> simp [h, abs_of_nonpos, abs_of_nonneg]
theorem le_sum {α} {s : Finset α} {f : α → ℝ} (h : ∑ i ∈ s, f i ≤ c) (i) (m : i ∈ s := by simp [*]) (p : ∀ i, 0 ≤ f i := by intro; beta_reduce; positivity) : f i ≤ c :=
  (single_le_sum (fun i _ => p i) m).trans h
theorem _root_.G.Dst.le (S : G.Dst F gl gr sg sh r x y) (r0 : 0 < r := by simp) : ∃ E : ℕ → Ix gl → Ix gr → ℝ, √(∑ f ∈ range F, ∑ i, ∑ j, E f i j ^ 2) ≤ S.l ∧
    ∀ f < F, ∀ i j, if On sg (sh f) i j then Ok (x f i j) ∧ Ok (y f i j) ∧ E f i j = vl (x f i j) - vl (y f i j) else E f i j = 0 := by
  have u := ulp_pos
  --> u : 0 < ulp
  have a : √(∑ f ∈ range F, ∑ i : Ix gl, ∑ j : Ix gr, if On sg (sh f) i j then (gap (x f i j) (y f i j) * ulp) ^ 2 else 0) ≤ S.l := by
    grw [← S.ok.1, mul_assoc, ← Real.sqrt_sq (x := ulp * r) (by positivity), ← Real.sqrt_mul (by positivity)]
    --> ⊢ … ≤ √((∑ f ∈ range F, ∑ i ∈ range (NN gl), ↑(∑ k ∈ range (WW gr), S.ent f i k)) * (ulp * ↑r) ^ 2)
    simp only [Nat.cast_sum, Finset.sum_mul, sum_range (n := NN gl)]; gcongr 3 with f _ i
    --> f : ℕ;  a✝¹ : f ∈ range F;  i : Ix gl;  a✝ : i ∈ univ
    --> ⊢ (∑ j, …) ≤ ∑ i_1 ∈ range (WW gr), ↑(S.ent f (↑i) i_1) * (ulp * ↑r) ^ 2
    rw [sum_col gr sg (sh f) i fun k e => by simp [S.ent_eq, e]]; gcongr with j; split_ifs with e; swap; /-> j : Ix gr;  a✝ : j ∈ univ;  e : ¬On sg (sh f) i j  ⊢ 0 ≤ 0 -/ rfl
    --> j : Ix gr;  a✝ : j ∈ univ;  e : On sg (sh f) i j
    --> ⊢ (↑(gap (x f ↑i ↑j) (y f ↑i ↑j)) * ulp) ^ 2 ≤ ↑(S.ent f (↑i) (KK gr ↑j)) * (ulp * ↑r) ^ 2
    simp only [S.ent_eq, On.col e, j.2, if_true]; generalize gap _ _ = n
    --> n : ℕ  ⊢ (↑n * ulp) ^ 2 ≤ ↑((n + (r - 1)) / r * ((n + (r - 1)) / r)) * (ulp * ↑r) ^ 2
    nth_grw 1 [show n ≤ (n + (r - 1)) / r * r by have := Nat.lt_div_mul_add (a := n + (r - 1)) r0; omega]; push_cast; /-> ⊢ (↑((n + (r - 1)) / r) * ↑r * ulp) ^ 2 ≤ ↑((n + (r - 1)) / r) * ↑((n + (r - 1)) / r) * (ulp * ↑r) ^ 2 -/ linarith
  have b f l (i : Ix gl) (j : Ix gr) (e : On sg (sh f) i j) := gap_ok (x := x f i j) (y := y f i j) (by
    --> f : ℕ;  l : ?m.390 f;  i : Ix gl;  j : Ix gr;  e : On sg (sh f) i j
    --> ⊢ ↑(gap (x f ↑i ↑j) (y f ↑i ↑j)) < 2 ^ 200
    have a := le_sum (Real.sqrt_le_iff.1 (a.trans S.ok.2.le)).2 f (mem_range.2 (l : f < F)); have a := le_sum a i; have := le_sum a j
    --> l : f < F
    --> a✝ : (∑ i, ∑ j, if On sg (sh f) i j then (↑(gap (x f ↑i ↑j) (y f ↑i ↑j)) * ulp) ^ 2 else 0) ≤ 1000 ^ 2
    --> a : (∑ j, if On sg (sh f) i j then (↑(gap (x f ↑i ↑j) (y f ↑i ↑j)) * ulp) ^ 2 else 0) ≤ 1000 ^ 2
    --> this : (if On sg (sh f) i j then (↑(gap (x f ↑i ↑j) (y f ↑i ↑j)) * ulp) ^ 2 else 0) ≤ 1000 ^ 2
    rw [if_pos e, ulp_eq] at this; /-> this : (↑(gap (x f ↑i ↑j) (y f ↑i ↑j)) * (1 / 18014398509481984)) ^ 2 ≤ 1000 ^ 2 -/ linarith [le_of_sq_le_sq this (by simp)])
  --> b : ∀ f < F, ∀ (i : Ix gl) (j : Ix gr), On sg (sh f) i j → Ok (x f ↑i ↑j) ∧ Ok (y f ↑i ↑j) ∧ |vl (x f ↑i ↑j) - vl (y f ↑i ↑j)| = ↑(gap (x f ↑i ↑j) (y f ↑i ↑j)) * ulp
  refine ⟨fun f i j => if On sg (sh f) i j then vl (x f i j) - vl (y f i j) else 0, le_trans ?_ a, fun f l i j => ?_⟩
  --> ⊢ √(∑ f ∈ range F, ∑ i, ∑ j, (fun f i j => if On sg (sh f) i j then vl (x f ↑i ↑j) - vl (y f ↑i ↑j) else 0) f i j ^ 2) ≤ √(∑ f ∈ range F, ∑ i, ∑ j, if On sg (sh f) i j then (↑(gap (x f ↑i ↑j) (y f ↑i ↑j)) * ulp) ^ 2 else 0)
  · gcongr with f l i _ j; dsimp only; split_ifs with e; rw [← sq_abs, (b f (mem_range.1 l) i j e).2.2]; /-> f : ℕ;  l : f ∈ range F;  i : Ix gl;  a✝¹ : i ∈ univ;  j : Ix gr;  a✝ : j ∈ univ;  e : ¬On sg (sh f) i j  ⊢ 0 ^ 2 ≤ 0 -/ simp
  --> f : ℕ;  l : f < F;  i : Ix gl;  j : Ix gr
  --> ⊢ if On sg (sh f) i j then Ok (x f ↑i ↑j) ∧ Ok (y f ↑i ↑j) ∧ (fun f i j => if On sg (sh f) i j then vl (x f ↑i ↑j) - vl (y f ↑i ↑j) else 0) f i j = vl (x f ↑i ↑j) - vl (y f ↑i ↑j) else (fun f i j => if On sg (sh f) i j then vl (x f ↑i ↑j) - vl (y f ↑i ↑j) else 0) f i j = 0
  dsimp only; split_ifs with e; /-> e : On sg (sh f) i j  ⊢ Ok (x f ↑i ↑j) ∧ Ok (y f ↑i ↑j) ∧ vl (x f ↑i ↑j) - vl (y f ↑i ↑j) = vl (x f ↑i ↑j) - vl (y f ↑i ↑j) -/ exacts [⟨(b f l i j e).1, (b f l i j e).2.1, rfl⟩, rfl]

theorem word_spec {x k} (a : x < 1152921504606846976) (b : k < 4096) : word x k / 8192 = mag x / 16 ∧ (x ≠ 𝐎 → word x k % 8192 = k * 2 + if x < 𝐎 then 1 else 0) := by
  simp only [word_eq, mag_eq]; /-> ⊢ (if x = 576460752303423488 then 0 else (x - 576460752303423488 + (576460752303423488 - x)) / 16 * 8192 + 2 * k + (1 - x / 576460752303423488)) / 8192 = (x - 576460752303423488 + (576460752303423488 - x)) / 16 ∧ (x ≠ 576460752303423488 → (if x = 576460752303423488 then 0 else (x - 576460752303423488 + (576460752303423488 - x)) / 16 * 8192 + 2 * k + (1 - x / 576460752303423488)) % 8192 = …) -/ split_ifs <;> omega
theorem mag16 {x} (h : x % 16 = 0) : ((mag x / 16 : ℕ) : ℝ) = mag x / 16 := Nat.cast_div_charZero (by simp only [mag_eq]; /-> ⊢ 16 ∣ x - 576460752303423488 + (576460752303423488 - x) -/ omega)
/-- The entries are short enough for the kernel. -/
def Short (wide : ℕ) (x : ℕ → ℕ → ℕ → ℕ) := wide < 2 ∧ ∀ f i j, x f i j % 16 = 0 ∧ (wide = 0 → x f i j % 16777216 = 0)
theorem _root_.G.Fam.short (S : Fam F gl gr sg sh x) (h : Short r x) : Short r S.get := ⟨h.1, fun f i j => by
  --> ⊢ S.get f i j % 16 = 0 ∧ (r = 0 → S.get f i j % 16777216 = 0)
  simp only [S.get_eq, S.T_eq]; split_ifs; /-> h✝¹ : QQ gr j = sec gl sg (sh f) i;  h✝ : colm gl gr sg (sh f) i (KK gr j) < NN gr  ⊢ x f i (colm gl gr sg (sh f) i (KK gr j)) % 16 = 0 ∧ (r = 0 → x f i (colm gl gr sg (sh f) i (KK gr j)) % 16777216 = 0) -/ exacts [h.2 .., by simp, by simp]⟩
theorem _root_.G.Sparse.sum (S : Sparse F gl gr sg sh x) (h : Fx F gl gr sg sh x) (l : f < F) (i : Ix gl) (e : r = f * NN gl + i) (G : ℕ → ℝ) (z : G 0 = 0) :
    ∑ t ∈ range (5 * (S.L.c.ptr (r + 1) - S.L.c.ptr r)), G (S.L.c.T (5 * S.L.c.ptr r + t)) = ∑ j : Ix gr, G (word (x f i j) (KK gr j)) := by
  rw [S.L.sum (by rw [S.n_eq, e]; exact idx_lt l i.2) G z, ← h.sum l i (G <| word · ·) (by simp [word_eq, z])]; /-> ⊢ ∑ k ∈ range (WW gr), G (S.w r k) = ∑ k ∈ range (WW gr), G (word (if colm gl gr sg (sh f) (↑i) k < NN gr then x f (↑i) (colm gl gr sg (sh f) (↑i) k) else 576460752303423488) k) -/ simp only [S.w_eq, S.n_eq, e, idx i.2]
theorem _root_.G.Sparse.total (S : Sparse F gl gr sg sh x) (h : Fx F gl gr sg sh x) (s : Short r x) (l : f < F) (i : Ix gl) :
    S.tot (f * NN gl + i) * 16 * ulp = ∑ j : Ix gr, |vl (x f i j)| := by
  simp only [S.tot_eq, Nat.cast_sum, S.sum h l i rfl (fun w => (w / 8192 : ℕ)) (by simp), Finset.sum_mul, abs_val, word_spec (h f l i _).1 ((KK_lt _).trans (space gr).1), mag16 (s.2 ..).1]; /-> ⊢ ∑ i_1, ↑(mag (x f ↑i ↑i_1)) / 16 * 16 * ulp = ∑ x_1, ↑(mag (x f ↑i ↑x_1)) * ulp -/ simp
theorem sum_mul_range {A} [AddCommMonoid A] (n k) (F : ℕ → A) : ∑ t ∈ range (n * k), F t = ∑ a ∈ range n, ∑ b ∈ range k, F (a * k + b) := by
  induction n <;> simp [add_mul, sum_range_add, *]

section
variable {FY FS gy gs wide sy so : ℕ} {lo cnt y0 yf sf shY shS yb xb : ℕ → ℕ} {Y : G.Dns FY gy gr sy shY y} {S : Sparse FS gs gr sg shS x}
theorem _root_.G.Prodt.kernel {Y ptr L tot} (P : Prodt F sh lo cnt y0 yf sf FY gy shY Y FS gs sg shS ptr L tot gr wide so yb xb) {b} (hb : b < 4294967296) (hp : ptr r < 4294967296)
    (hn : ptr (r + 1) - ptr r < 65536) (hw : wide < 2) (s : wide = 0 → ∀ t < 5 * (ptr (r + 1) - ptr r), L (5 * ptr r + t) / 8192 % 1048576 = 0) :
    |P.dot r b - ∑ t ∈ range (5 * (ptr (r + 1) - ptr r)), (fun w => ((w / 8192 * (Y (b + w % 8192) / 17179869184 * 1073741824 + Y (b + w % 8192) % 1073741824) : ℕ) / 2 ^ 50 : ℝ))
      (L (5 * ptr r + t))| ≤ (ptr (r + 1) - ptr r : ℕ) * (0.5 + 7 * wide) := by
  rw [P.dot_eq, Nat.cast_sum, mul_comm 5, sum_mul_range]; refine range_near fun k l => ?_
  --> k : ℕ;  l : k < ptr (r + 1) - ptr r  ⊢ (long)
  have e i (h : i < 5) := fun e => s e (k * 5 + i) (by omega)
  --> e : ∀ i < 5, wide = 0 → L (5 * ptr r + (k * 5 + i)) / 8192 % 1048576 = 0  ⊢ (long)
  simp only [Nat.mod_eq_of_lt, hb, hp, l.trans hn, mul_comm (ptr r), add_assoc (5 * ptr r), ← Nat.div_div_eq_div_mul _ 8192 1048576]
  generalize ha : (fun i => L (5 * ptr r + (k * 5 + i)) / 8192) = a; generalize hy : (fun i => Y (b + L (5 * ptr r + (k * 5 + i)) % 8192)) = y
  --> a : ℕ → ℕ;  ha : (fun i => L (5 * ptr r + (k * 5 + i)) / 8192) = a;  y : ℕ → ℕ
  --> hy : (fun i => Y (b + L (5 * ptr r + (k * 5 + i)) % 8192)) = y  ⊢ (long)
  simp only [congrFun ha, congrFun hy] at e ⊢
  --> e : ∀ i < 5, wide = 0 → a i % 1048576 = 0  ⊢ (long)
  have n := range_near (n := 5) (e := wide) (a := fun i => (a i * (y i / 17179869184 * 1073741824 + y i % 1073741824) : ℕ) / 2 ^ 50)
    (b := fun i => (a i / 1048576 * (y i / 17179869184) : ℕ) + (a i / 1048576 * (y i % 1073741824) : ℕ) / 2 ^ 30 + (wide * (a i % 1048576) * (y i / 17179869184) : ℕ) / 2 ^ 20) fun i h => by
      --> i : ℕ;  h : i < 5
      --> ⊢ |↑(a i * (y i / 17179869184 * 1073741824 + y i % 1073741824)) / 2 ^ 50 - (↑(a i / 1048576 * (y i / 17179869184)) + ↑(a i / 1048576 * (y i % 1073741824)) / 2 ^ 30 + ↑(wide * (a i % 1048576) * (y i / 17179869184)) / 2 ^ 20)| ≤ ↑wide
      have p := Nat.mul_le_mul (show a i % 1048576 ≤ wide * 1048576 by have := e i h; omega) ((y i).mod_lt (y := 1073741824) (by simp)).le
      --> p : a i % 1048576 * (y i % 1073741824) ≤ wide * 1048576 * 1073741824
      rw [show wide * (a i % 1048576) = a i % 1048576 by interval_cases wide <;> simp [e i h]]; nth_rw 1 [← (a i).div_add_mod 1048576]
      --> ⊢ |↑((1048576 * (a i / 1048576) + a i % 1048576) * …) / 2 ^ 50 - (… + ↑(a i % 1048576 * (y i / 17179869184)) / 2 ^ 20)| ≤ ↑wide
      generalize a i % _ = u, y i % _ = v at p ⊢; rify at p; push_cast [abs_le]; constructor <;> linarith only [p, show (0 : ℝ) ≤ u * v by positivity]
  --> n : |∑ i ∈ range 5, ↑(a i * (y i / 17179869184 * 1073741824 + y i % 1073741824)) / 2 ^ 50 - ∑ i ∈ range 5, (↑(a i / 1048576 * (y i / 17179869184)) + ↑(a i / 1048576 * (y i % 1073741824)) / 2 ^ 30 + ↑(wide * (a i % 1048576) * (y i / 17179869184)) / 2 ^ 20)| ≤ ↑5 * ↑wide
  --> ⊢ (long)
  have d (s u v : ℕ) (X : ℝ) (h : |s + u / 2 ^ 30 + v / 2 ^ 20 - 0.5 - X| ≤ (5 * wide : ℝ)) (z : wide = 0 → v = 0) : |(s + (u / 1073741824 + v / 1048576) : ℕ) - X| ≤ 0.5 + 7 * wide := by
    have a := div_near u 1073741824; have b := div_near v 1048576
    --> hb : b✝ < 4294967296;  ha : (fun i => L (5 * ptr r + (k * 5 + i)) / 8192) = a✝
    --> hy : (fun i => Y (b✝ + L (5 * ptr r + (k * 5 + i)) % 8192)) = y
    --> e : ∀ i < 5, wide = 0 → a✝ i % 1048576 = 0
    --> n : |∑ i ∈ range 5, ↑(a✝ i * …) / 2 ^ 50 - ∑ i ∈ range 5, (↑(a✝ i / 1048576 * (y i / 17179869184)) + ↑(a✝ i / 1048576 * (y i % 1073741824)) / 2 ^ 30 + ↑(wide * (a✝ i % 1048576) * (y i / 17179869184)) / 2 ^ 20)| ≤ ↑5 * ↑wide
    --> a : ↑(u / 1073741824) ≤ ↑u / ↑1073741824 ∧ ↑u / ↑1073741824 < ↑(u / 1073741824) + 1
    --> b : ↑(v / 1048576) ≤ ↑v / ↑1048576 ∧ ↑v / ↑1048576 < ↑(v / 1048576) + 1
    interval_cases wide; obtain rfl := z rfl; all_goals push_cast [abs_le] at a b h ⊢; constructor <;> linarith only [a, b, h]
  refine d _ _ _ _ ?_ (by simp +contextual)
  rw [abs_sub_comm]; convert! n using 3; simp only [sum_range_succ, sum_range_zero]; push_cast; ring

variable (P : Prodt F sh lo cnt y0 yf sf FY gy shY Y.T FS gs sg shS S.L.c.ptr S.L.c.T S.tot gr wide so Y.my.fb S.my.fb) (hy : Fx FY gy gr sy shY y) (hx : Fx FS gs gr sg shS x) (s : Short wide x)
include hx s
theorem _root_.G.Prodt.total (l : f < F) (j : Ix gs) : P.off f j * 16 * ulp = ∑ t ∈ range (cnt f), ∑ k : Ix gr, |vl (x (sf (lo f + t)) j k)| := by
  simp only [P.off_eq, P.nS_eq, Nat.cast_sum, Finset.sum_mul]; /-> ⊢ ∑ i ∈ range (cnt f), ↑(S.tot (sf (lo f + i) * NN gs + ↑j)) * 16 * ulp = … -/ exact sum_congr rfl fun t m => S.total hx s (P.ok.2 f l t (mem_range.1 m)).2.1 j
include hy
theorem _root_.G.Prodt.one {a} (la : a < FY) (l : f < FS) (i : Ix gy) (j : Ix gs) (o : ∀ k : Ix gr, On sg (shS f) j k → On sy (shY a) i k) :
    |((P.dot (f * NN gs + j) ((a * NN gy + i) * WW gr * 2) + 8) / 16 : ℕ) * 16 * ulp - (S.tot (f * NN gs + j) * 16 * ulp * 32 + ∑ k : Ix gr, vl (y a i k) * vl (x f j k))| ≤ edot gr wide := by
  have b := P.ok.1; rw [P.nY_eq, P.W_eq] at b; grw [← idx_lt la i.2] at b
  --> b : (a * NN gy + ↑i) * WW gr < 2147483648
  have c := S.ok (f * NN gs + j) (by rw [S.n_eq]; exact idx_lt l j.2); have W := (space gr).1
  --> c : S.L.c.ptr (f * NN gs + ↑j + 1) - S.L.c.ptr (f * NN gs + ↑j) ≤ WW gr / 5 + 1 ∧ S.L.c.ptr (f * NN gs + ↑j) < 268435456
  --> W : WW gr < 4096
  have w k := word_spec (hx f l j k).1 ((KK_lt k).trans W)
  --> w : ∀ (k : Ix gr), word (x f ↑j ↑k) (KK gr ↑k) / 8192 = mag (x f ↑j ↑k) / 16 ∧ (x f ↑j ↑k ≠ 576460752303423488 → word (x f ↑j ↑k) (KK gr ↑k) % 8192 = KK gr ↑k * 2 + if x f ↑j ↑k < 576460752303423488 then 1 else 0)
  have K := P.kernel (b := (a * NN gy + i) * WW gr * 2) (by omega) (c.2.trans (by simp)) (by omega) s.1 fun e t m => Nat.le_zero.1 <| (Nat.cast_le (α := ℝ)).1 <|
    le_sum (f := fun t => (S.L.c.T (_ + t) / 8192 % 1048576 : ℕ)) ((S.sum hx l j rfl (fun w => (w / 8192 % 1048576 : ℕ)) (by simp)).trans (by
      --> e : wide = 0;  t : ℕ;  m : t < 5 * (S.L.c.ptr (f * NN gs + ↑j + 1) - S.L.c.ptr (f * NN gs + ↑j))
      --> ⊢ ∑ j_1, ↑(word (x f ↑j ↑j_1) (KK gr ↑j_1) / 8192 % 1048576) = ↑0
      norm_cast; refine sum_eq_zero fun k _ => ?_; have := (s.2 f j k).2 e; simp only [w, mag_eq]; omega)).le t (mem_range.2 m)
  generalize hG : (fun w : ℕ => ((w / 8192 * _ : ℕ) / 2 ^ 50 : ℝ)) = G at K
  --> G : ℕ → ℝ
  --> hG : (fun w => ↑(w / 8192 * (Y.T ((a * NN gy + ↑i) * WW gr * 2 + w % 8192) / 17179869184 * 1073741824 + Y.T ((a * NN gy + ↑i) * WW gr * 2 + w % 8192) % 1073741824)) / 2 ^ 50) = G
  --> K : |↑(P.dot (f * NN gs + ↑j) ((a * NN gy + ↑i) * WW gr * 2)) - ∑ t ∈ range (5 * (S.L.c.ptr (f * NN gs + ↑j + 1) - S.L.c.ptr (f * NN gs + ↑j))), G (S.L.c.T (5 * S.L.c.ptr (f * NN gs + ↑j) + t))| ≤ ↑(S.L.c.ptr (f * NN gs + ↑j + 1) - S.L.c.ptr (f * NN gs + ↑j)) * (0.5 + 7 * ↑wide)
  grw [S.sum hx l j rfl G (by simp [← hG]), c.1] at K
  --> K : |… - ∑ j_1, G (word (x f ↑j ↑j_1) (KK gr ↑j_1))| ≤ ↑(WW gr / 5 + 1) * (0.5 + 7 * ↑wide)
  rw [S.total hx s l, Finset.sum_mul, ← sum_add_distrib, sum_congr rfl (g := fun k : Ix gr => G (word (x f j k) (KK gr k)) * ulp) fun k _ => ?_, ← Finset.sum_mul]
  --> ⊢ |… - (∑ i, G (word (x f ↑j ↑i) (KK gr ↑i))) * ulp| ≤ edot gr wide
  · generalize P.dot _ _ = n at K ⊢; have := div_near (n + 8) 16
    --> n : ℕ;  K : |↑n - ∑ j_1, G (word (x f ↑j ↑j_1) (KK gr ↑j_1))| ≤ ↑(WW gr / 5 + 1) * (0.5 + 7 * ↑wide)
    --> this : ↑((n + 8) / 16) ≤ ↑(n + 8) / ↑16 ∧ ↑(n + 8) / ↑16 < ↑((n + 8) / 16) + 1
    --> ⊢ |↑((n + 8) / 16) * 16 * ulp - (∑ i, G (word (x f ↑j ↑i) (KK gr ↑i))) * ulp| ≤ edot gr wide
    push_cast [edot_eq, ulp_eq, abs_le] at K this ⊢; constructor <;> linarith only [K, this]
  --> k : Ix gr;  x✝ : k ∈ univ
  --> ⊢ |vl (x f ↑j ↑k)| * 32 + vl (y a ↑i ↑k) * vl (x f ↑j ↑k) = G (word (x f ↑j ↑k) (KK gr ↑k)) * ulp
  simp only [← hG, w]; by_cases e : x f j k = 𝐎; /-> e : x f ↑j ↑k = 576460752303423488  ⊢ … = ↑(mag (x f ↑j ↑k) / 16 * (Y.T ((a * NN gy + ↑i) * WW gr * 2 + word (x f ↑j ↑k) (KK gr ↑k) % 8192) / 17179869184 * 1073741824 + Y.T ((a * NN gy + ↑i) * WW gr * 2 + word (x f ↑j ↑k) (KK gr ↑k) % 8192) % 1073741824)) / 2 ^ 50 * ulp -/ simp [e, mag_eq]
  --> e : ¬x f ↑j ↑k = 576460752303423488
  --> ⊢ … = ↑(mag (x f ↑j ↑k) / 16 * (Y.T ((a * NN gy + ↑i) * WW gr * 2 + word (x f ↑j ↑k) (KK gr ↑k) % 8192) / 17179869184 * 1073741824 + Y.T ((a * NN gy + ↑i) * WW gr * 2 + word (x f ↑j ↑k) (KK gr ↑k) % 8192) % 1073741824)) / 2 ^ 50 * ulp
  have p y : pack y / 17179869184 * 1073741824 + pack y % 1073741824 = y := by simp only [pack_eq]; /-> ⊢ (y / 1073741824 * 17179869184 + y % 1073741824) / 17179869184 * 1073741824 + (y / 1073741824 * 17179869184 + y % 1073741824) % 1073741824 = y -/ omega
  have u := (hy a la i k).1.le
  --> u : y a ↑i ↑k ≤ 1152921504606846976
  simp only [(w k).2 e, ← add_assoc, ← add_mul, Y.T_eq, p, idx (show (if x f j k < 𝐎 then 1 else 0) < 2 by split <;> simp), Y.R_eq, Y.W_eq, Y.n_eq, idx (KK_lt k), idx i.2,
    (o k (not_imp_comm.1 (hx f l j k).2 e)).col, k.2, if_true, Nat.cast_mul, mag16 (s.2 ..).1]
  --> ⊢ … = ↑(mag (x f ↑j ↑k)) / 16 * ↑(if (if x f ↑j ↑k < 576460752303423488 then 1 else 0) = 0 then y a ↑i ↑k else 1152921504606846976 - y a ↑i ↑k) / 2 ^ 50 * ulp
  rw [abs_val, val_def, val_mag, ulp_eq]; /-> ⊢ ↑(mag (x f ↑j ↑k)) * (1 / 18014398509481984) * 32 + (↑(y a ↑i ↑k) - ↑576460752303423488) * (1 / 18014398509481984) * ((if x f ↑j ↑k < 576460752303423488 then -1 else 1) * ↑(mag (x f ↑j ↑k)) * (1 / 18014398509481984)) = … * (1 / 18014398509481984) -/ split <;> simp [u] <;> ring
theorem _root_.G.Prodt.near0 (l : f < F) {i : Ix gy} {j : Ix gs} (o : On so (sh f) i j) (k : 0 < P.calc1 f i j) (q : (sy : Z16) = sg * so) :
    |vl (P.calc1 f i j) - ∑ t ∈ range (cnt f), ∑ k : Ix gr, vl (y (y0 f + yf (lo f + t)) i k) * vl (x (sf (lo f + t)) j k)| ≤ cnt f * edot gr wide := by
  have c := P.ok.2 f l; simp only [← ZMod.natCast_eq_natCast_iff'] at c
  --> c : ∀ t < cnt f, y0 f + yf (lo f + t) < FY ∧ sf (lo f + t) < FS ∧ ↑(shY (y0 f + yf (lo f + t))) = ↑(shS (sf (lo f + t)) + sg * sh f)
  convert! range_near fun t m => P.one hy hx s (c t m).1 (c t m).2.1 i j (fun k e => by rw [On, e, o, (c t m).2.2, q]; push_cast; ring) using 2
  --> ⊢ … = ∑ i_1 ∈ range (cnt f), ↑((P.dot (sf (lo f + i_1) * NN gs + ↑j) (((y0 f + yf (lo f + i_1)) * NN gy + ↑i) * WW gr * 2) + 8) / 16) * 16 * ulp - ∑ i_1 ∈ range (cnt f), (↑(S.tot (sf (lo f + i_1) * NN gs + ↑j)) * 16 * ulp * 32 + ∑ k, vl (y (y0 f + yf (lo f + i_1)) ↑i ↑k) * vl (x (sf (lo f + i_1)) ↑j ↑k))
  simp only [P.calc1_eq, P.nY_eq, P.nS_eq, P.W_eq, P.off_eq] at k ⊢
  --> k : 0 < (∑ x_1 ∈ range (cnt f), (P.dot (sf (lo f + x_1) * NN gs + ↑j) (((y0 f + yf (lo f + x_1)) * NN gy + ↑i) * WW gr * 2) + 8) / 16 + 36028797018963968 - (∑ x_1 ∈ range (cnt f), S.tot (sf (lo f + x_1) * NN gs + ↑j)) * 32) * 16
  --> ⊢ vl ((∑ x_1 ∈ range (cnt f), (P.dot (sf (lo f + x_1) * NN gs + ↑j) (((y0 f + yf (lo f + x_1)) * NN gy + ↑i) * WW gr * 2) + 8) / 16 + 36028797018963968 - (∑ x_1 ∈ range (cnt f), S.tot (sf (lo f + x_1) * NN gs + ↑j)) * 32) * 16) - … = …
  rw [val_def, Nat.cast_mul, Nat.cast_sub (by omega)]; push_cast [sum_add_distrib, ← Finset.sum_mul]; /-> ⊢ ((∑ x_1 ∈ range (cnt f), ↑(… / 16) + 36028797018963968 - (∑ x_1 ∈ range (cnt f), ↑(S.tot (sf (lo f + x_1) * NN gs + ↑j))) * 32) * 16 - 576460752303423488) * ulp - … = (∑ i_1 ∈ range (cnt f), …) * 16 * ulp - ((∑ i ∈ range (cnt f), ↑(S.tot (sf (lo f + i) * NN gs + ↑j))) * 16 * ulp * 32 + ∑ t ∈ range (cnt f), ∑ k, vl (y (y0 f + yf (lo f + t)) ↑i ↑k) * vl (x (sf (lo f + t)) ↑j ↑k)) -/ ring
theorem _root_.G.Prodt.near (l : f < F) {i : Ix gy} {j : Ix gs} (o : On so (sh f) i j) (k : Ok (P.out f i j)) (q : (sy : Z16) = sg * so := by decide) :
    |vl (P.out f i j) - ∑ t ∈ range (cnt f), ∑ k : Ix gr, vl (y (y0 f + yf (lo f + t)) i k) * vl (x (sf (lo f + t)) j k)| ≤ cnt f * edot gr wide := by
  have : Sp gy := ⟨Y.my.ok.1⟩; have : Sp gs := ⟨S.my.ok.1⟩
  let R f (i : Ix gy) (j : Ix gs) := ∑ t ∈ range (cnt f), ∑ k : Ix gr, vl (y (y0 f + yf (lo f + t)) i k) * vl (x (sf (lo f + t)) j k)
  have K {f} (l : f < F) (i : Ix gy) (j : Ix gs) : P.known f i j ≠ 0 → (P.known f i j < 1152921504606846976 ∧ P.known f i j % 2 = 0) ∧ |vl (P.known f i j) - R f i j| ≤ cnt f * edot gr wide := by
    simp only [P.known_eq, P.raw_eq]; split_ifs with a b _ c <;> try exact (· rfl |>.elim)
    --> a : P.mem (P.slot f) = f ∧ P.col f (↑i) (KK gs ↑j) = ↑j
    --> b : ¬P.want (P.mem (P.slot f)) (↑i) (P.col (P.mem (P.slot f)) (↑i) (KK gs ↑j)) = 0
    --> c : P.calc1 (P.mem (P.slot f)) (↑i) (P.col (P.mem (P.slot f)) (↑i) (KK gs ↑j)) < 1152921504606846976 ∧ QQ gs ↑j = sec gy so (sh f) ↑i
    --> ⊢ P.calc1 (P.mem (P.slot f)) (↑i) (P.col (P.mem (P.slot f)) (↑i) (KK gs ↑j)) ≠ 0 → (P.calc1 (P.mem (P.slot f)) (↑i) (P.col (P.mem (P.slot f)) (↑i) (KK gs ↑j)) < 1152921504606846976 ∧ P.calc1 (P.mem (P.slot f)) (↑i) (P.col (P.mem (P.slot f)) (↑i) (KK gs ↑j)) % 2 = 0) ∧ |vl (P.calc1 (P.mem (P.slot f)) (↑i) (P.col (P.mem (P.slot f)) (↑i) (KK gs ↑j))) - R f i j| ≤ ↑(cnt f) * edot gr wide
    rw [a.1, a.2] at c ⊢; /-> c : P.calc1 f ↑i ↑j < 1152921504606846976 ∧ QQ gs ↑j = sec gy so (sh f) ↑i  ⊢ P.calc1 f ↑i ↑j ≠ 0 → (P.calc1 f ↑i ↑j < 1152921504606846976 ∧ P.calc1 f ↑i ↑j % 2 = 0) ∧ |vl (P.calc1 f ↑i ↑j) - R f i j| ≤ ↑(cnt f) * edot gr wide -/ exact fun e => ⟨⟨c.1, by simp [P.calc1_eq, Nat.mul_mod]⟩, P.near0 hy hx s l (on_iff.1 c.2) (Nat.pos_of_ne_zero e) q⟩
  obtain ⟨u, c, m⟩ := P.mates f l; simp [P.mate_eq] at m
  --> u : P.fb f < F;  c : cnt (P.fb f) = cnt f
  --> m : ∀ t < cnt f, P.perm f t < cnt f ∧ P.perm (P.fb f) (P.perm f t) = t ∧ y0 (P.fb f) + yf (lo (P.fb f) + P.perm f t) = Y.my.fb (y0 f + yf (lo f + t)) ∧ sf (lo (P.fb f) + P.perm f t) = S.my.fb (sf (lo f + t))
  have e : R f i j = (-1) ^ (PI gy i + PI gs j) * R (P.fb f) (mi i) (mi j) := by
    have n : Set.InjOn (P.perm f) (range (cnt f)) := Set.LeftInvOn.injOn (f₁' := P.perm (P.fb f)) fun t h => (m t (mem_range.1 h)).2.1
    have a t (h : t ∈ range (cnt f)) := mem_range.2 (m t (mem_range.1 h)).1
    --> a : ∀ t ∈ range (cnt f), P.perm f t ∈ range (cnt f)
    simp only [R, c, Finset.mul_sum]; refine sum_nbij _ a n (surjOn_of_injOn_of_card_le _ a n le_rfl) fun t h => ?_
    --> t : ℕ;  h : t ∈ range (cnt f)
    --> ⊢ ∑ k, vl (y (y0 f + yf (lo f + t)) ↑i ↑k) * vl (x (sf (lo f + t)) ↑j ↑k) = ∑ i_1, (-1) ^ (PI gy ↑i + PI gs ↑j) * (vl (y (y0 (P.fb f) + yf (lo (P.fb f) + P.perm f t)) ↑(mi i) ↑i_1) * vl (x (sf (lo (P.fb f) + P.perm f t)) ↑(mi j) ↑i_1))
    rw [mem_range] at h; have p := P.ok.2 f l t h
    --> h : t < cnt f
    --> p : y0 f + yf (lo f + t) < FY ∧ sf (lo f + t) < FS ∧ shY (y0 f + yf (lo f + t)) % 16 = (shS (sf (lo f + t)) + sg * sh f) % 16
    refine Fintype.sum_bijective mi (Function.Involutive.bijective (mi_mi · |>.1)) _ _ fun k => ?_
    --> k : Ix gr
    --> ⊢ … = (-1) ^ (PI gy ↑i + PI gs ↑j) * (vl (y … ↑(mi i) ↑(mi k)) * vl (x (sf (lo (P.fb f) + P.perm f t)) ↑(mi j) ↑(mi k)))
    simp only [m t h, Y.my.eq hy p.1, S.my.eq hx p.2.1]; ring_nf; /-> ⊢ … = vl (y (y0 f + yf (lo f + t)) ↑i ↑k) * vl (x (sf (lo f + t)) ↑j ↑k) * (-1) ^ (PI gy ↑i * 2) * (-1) ^ (PI gs ↑j * 2) * (-1) ^ (PI gr ↑k * 2) -/ simp
  have a := K l i j; have b := K u (mi i) (mi j); change |_ - R f i j| ≤ _
  --> a : P.known f ↑i ↑j ≠ 0 → (P.known f ↑i ↑j < 1152921504606846976 ∧ P.known f ↑i ↑j % 2 = 0) ∧ |vl (P.known f ↑i ↑j) - R f i j| ≤ ↑(cnt f) * edot gr wide
  --> b : P.known (P.fb f) ↑(mi i) ↑(mi j) ≠ 0 → (P.known (P.fb f) ↑(mi i) ↑(mi j) < 1152921504606846976 ∧ P.known (P.fb f) ↑(mi i) ↑(mi j) % 2 = 0) ∧ |vl (P.known (P.fb f) ↑(mi i) ↑(mi j)) - R (P.fb f) (mi i) (mi j)| ≤ ↑(cnt (P.fb f)) * edot gr wide
  --> ⊢ |vl (P.out f ↑i ↑j) - R f i j| ≤ ↑(cnt f) * edot gr wide
  have d (h : P.known (P.fb f) (mi i) (mi j) ≠ 0) : |vl (flp (P.known (P.fb f) (mi i) (mi j)) (PI gy i + PI gs j)) - R f i j| ≤ cnt f * edot gr wide := by
    simpa [val_flp (b h).1.1, e, ← mul_sub, c] using (b h).2
  simp only [P.out_eq, mi] at k b d ⊢; split_ifs at k ⊢ with v w w
  --> b : P.known (P.fb f) (MI gy ↑i) (MI gs ↑j) ≠ 0 → (P.known (P.fb f) (MI gy ↑i) (MI gs ↑j) < 1152921504606846976 ∧ P.known (P.fb f) (MI gy ↑i) (MI gs ↑j) % 2 = 0) ∧ |vl (P.known (P.fb f) (MI gy ↑i) (MI gs ↑j)) - R (P.fb f) ⟨MI gy ↑i, ⋯⟩ ⟨MI gs ↑j, ⋯⟩| ≤ ↑(cnt (P.fb f)) * edot gr wide
  --> d : P.known (P.fb f) (MI gy ↑i) (MI gs ↑j) ≠ 0 → |vl (flp (P.known (P.fb f) (MI gy ↑i) (MI gs ↑j)) (PI gy ↑i + PI gs ↑j)) - R f i j| ≤ ↑(cnt f) * edot gr wide
  --> v : P.known (P.fb f) (MI gy ↑i) (MI gs ↑j) = 0;  w : P.known f ↑i ↑j = 0;  k : Ok (P.calc1 f ↑i ↑j)
  --> ⊢ |vl (P.calc1 f ↑i ↑j) - R f i j| ≤ ↑(cnt f) * edot gr wide
  exact P.near0 hy hx s l o k.1 q; exact (a w).2; exact d v
  --> b : P.known (P.fb f) (MI gy ↑i) (MI gs ↑j) ≠ 0 → (P.known (P.fb f) (MI gy ↑i) (MI gs ↑j) < 1152921504606846976 ∧ P.known (P.fb f) (MI gy ↑i) (MI gs ↑j) % 2 = 0) ∧ |vl (P.known (P.fb f) (MI gy ↑i) (MI gs ↑j)) - R (P.fb f) ⟨MI gy ↑i, ⋯⟩ ⟨MI gs ↑j, ⋯⟩| ≤ ↑(cnt (P.fb f)) * edot gr wide
  --> d : P.known (P.fb f) (MI gy ↑i) (MI gs ↑j) ≠ 0 → |vl (flp (P.known (P.fb f) (MI gy ↑i) (MI gs ↑j)) (PI gy ↑i + PI gs ↑j)) - R f i j| ≤ ↑(cnt f) * edot gr wide
  --> v : ¬P.known (P.fb f) (MI gy ↑i) (MI gs ↑j) = 0;  w : ¬P.known f ↑i ↑j = 0
  --> k : Ok ((P.known f ↑i ↑j + flp (P.known (P.fb f) (MI gy ↑i) (MI gs ↑j)) (PI gy ↑i + PI gs ↑j)) / 2)
  --> ⊢ |vl ((P.known f ↑i ↑j + flp (P.known (P.fb f) (MI gy ↑i) (MI gs ↑j)) (PI gy ↑i + PI gs ↑j)) / 2) - R f i j| ≤ ↑(cnt f) * edot gr wide
  replace a := a w; replace b := (b v).1; replace d := d v; clear * - a b d
  --> a : (P.known f ↑i ↑j < 1152921504606846976 ∧ P.known f ↑i ↑j % 2 = 0) ∧ |vl (P.known f ↑i ↑j) - R f i j| ≤ ↑(cnt f) * edot gr wide
  --> b : P.known (P.fb f) (MI gy ↑i) (MI gs ↑j) < 1152921504606846976 ∧ P.known (P.fb f) (MI gy ↑i) (MI gs ↑j) % 2 = 0
  --> d : |vl (flp (P.known (P.fb f) (MI gy ↑i) (MI gs ↑j)) (PI gy ↑i + PI gs ↑j)) - R f i j| ≤ ↑(cnt f) * edot gr wide
  rw [val_def, Nat.cast_div_charZero (by simp only [flp_eq]; split <;> omega)]; push_cast [val_def, abs_le] at a d ⊢; constructor <;> linarith only [a.2, d]
end

end N
end
end

section -- A.Grid
set_option backward.isDefEq.respectTransparency false
noncomputable section
namespace N
open Matrix Finset Filter Topology
open scoped Matrix.Norms.L2Operator Kronecker Real
variable {ι κ μ ν : Type} [Fintype ι] [DecidableEq ι] [Fintype κ] [DecidableEq κ] [Fintype μ] [DecidableEq μ] [Fintype ν] [DecidableEq ν]

open Numerics G
class Md (m : ℕ) : Prop where lt : m < NM
def sq2 (d) (o : ℕ → ℕ → ℝ) : Mat (Fin d) := of fun s t => o s t
def mks (d) (o : ℕ → ℕ → ℕ → ℝ) : Site2 (Fin d) (Fin 9) := (sq2 d (o 18), fun a => sq2 d (o a), fun a => sq2 d (o (9 + a)))
def twm (w) := sp (TSG w 0) (TSG w 1) (2 ≤ w)
abbrev Conf (z) := ∀ y : Fin (NY z), Fin (LD z y)
def CC (m) : Site ℝ (Conf (MZ m)) (Fin (NY (MZ m)) × Fin 9) := ring (twm <| TW m 1 ·) fun y => sw (mks _ (lop m y))
def GH (m) := rH (fun x : Fin (NX (MZ m)) => up _ (twm (TW m 0 x))) fun _ => CC m

theorem radix {s t w d p : ℕ} (w0 : 0 < w) (h : t < d) (e : p = s + t * w - s / w % d * w) :
    p / w % d = t ∧ ∀ v c, v * c ∣ w ∨ w * d ∣ v → p / v % c = s / v % c := by
  replace e : p = (s / w / d * d + t) * w + s % w := by
    have := s.div_add_mod' w; rw [← (s / w).div_add_mod' d, add_mul] at this; rw [add_mul]; /-> this : s / w / d * d * w + s / w % d * w + s % w = s  ⊢ p = s / w / d * d * w + t * w + s % w -/ omega
  have a := e ▸ idx (s.mod_lt w0) _
  --> a : p / w = s / w / d * d + t ∧ p % w = s % w
  refine ⟨by rw [a.1, (idx h _).2], fun v c => ?_⟩
  --> v c : ℕ
  rintro (k | ⟨k, rfl⟩)
  --> k : v * c ∣ w
  · simp only [← Nat.mod_mul_right_div_self]; /-> ⊢ p % (v * c) / v = s % (v * c) / v -/ rw [← Nat.mod_mod_of_dvd p k, a.2, Nat.mod_mod_of_dvd s k]
  --> k : ℕ  ⊢ p / (w * d * k) % c = s / (w * d * k) % c
  simp only [← Nat.div_div_eq_div_mul, a.1, idx h]
theorem cht_tr (a : Fin 9) (y) : cht (y * 9 + a) = y * 9 + tr9 a := by fin_cases a <;> simp [cht_eq, tr9] <;> grind
theorem mix_twm (w) (P : _ → Mat ι) (a) : mix (twm w) P a = TSG w a • P (if 2 ≤ w then tr9 a else a) := by
  rw [twm, mix_sp]; congr 1; swap; /-> ⊢ P (if decide (2 ≤ w) = true then tr9 a else a) = P (if 2 ≤ w then tr9 a else a) -/ simp
  --> ⊢ (if ↑a % 3 = 0 then TSG w 0 else TSG w 1) = TSG w ↑a
  simp only [TSG_eq, chq_eq]; /-> ⊢ (if ↑a % 3 = 0 then if 4 ≤ w then 0 else if if (if True then 0 else if 0 % 3 = 1 then 1 else 15) = 0 then 2 ≤ w else w % 2 = 1 then -1 else 1 else if 4 ≤ w then 0 else if if (if 1 % 3 = 0 then 0 else if True then 1 else 15) = 0 then 2 ≤ w else w % 2 = 1 then -1 else 1) = if 4 ≤ w then 0 else if if (if ↑a % 3 = 0 then 0 else if ↑a % 3 = 1 then 1 else 15) = 0 then 2 ≤ w else w % 2 = 1 then -1 else 1 -/ grind

variable [FF] (m : ℕ) [h : Md m]
local notation "z" => MZ m
theorem model : type_of% (hF.model m h.lt) := hF.model m h.lt
theorem shape : type_of% (hF.shape _ (model m).1) := hF.shape _ (model m).1
theorem LD_pos (y) : 0 < LD z y ∧ LD z y ≤ SD z 0 ∧ SD z 0 ≤ 5 := by have := shape m; simp only [LD_eq, kind_eq]; /-> this : 0 < NX z ∧ 2 ≤ NY z ∧ NY z ≤ 6 ∧ 0 < SD z 1 ∧ SD z 1 ≤ SD z 0 ∧ SD z 0 ≤ 5  ⊢ 0 < SD z (if y = 0 ∨ y + 1 = NY z then 0 else 1) ∧ SD z (if y = 0 ∨ y + 1 = NY z then 0 else 1) ≤ SD z 0 ∧ SD z 0 ≤ 5 -/ split <;> omega
instance : NeZero (LD z y) := .of_pos (LD_pos m y).1
instance : NeZero (NX z) := .of_pos (shape m).1
instance : NeZero (NY z) := .of_gt (shape m).2.1
theorem WY_pos (y) : 0 < WY z y := by rw [WY_eq]; /-> ⊢ 0 < (fun «z» y => ∏ k ∈ range y, LD «z» k) z y -/ exact prod_pos fun _ _ => NeZero.pos _
theorem WY_succ (y) : WY z (y + 1) = WY z y * LD z y := by rw [WY_eq]; /-> ⊢ (fun «z» y => ∏ k ∈ range y, LD «z» k) z (y + 1) = (fun «z» y => ∏ k ∈ range y, LD «z» k) z y * LD z y -/ exact prod_range_succ ..
def dec (s : ℕ) : Conf z := fun y => .ofNat _ (s / WY z y)
def dec2 (s) (x : Fin (NX z)) := dec m (s / DC z ^ x.1)
theorem dec_val (s y) : (dec m s y).1 = ydig z y s := by rw [ydig_eq]; /-> ⊢ ↑(dec m s y) = (fun «z» y s => s / WY «z» y % LD «z» y) z (↑y) s -/ rfl
theorem dec_iff (s t) : dec m s = dec m t ↔ s % DC z = t % DC z := by
  simp only [funext_iff, Fin.ext_iff, dec_val, Fin.forall_iff, DC_eq, ydig_eq]
  --> ⊢ (∀ i < NY z, s / WY z i % LD z i = t / WY z i % LD z i) ↔ s % WY z (NY z) = t % WY z (NY z)
  induction NY z with
  --> ⊢ (∀ i < 0, s / WY z i % LD z i = t / WY z i % LD z i) ↔ s % WY z 0 = t % WY z 0
  | zero => simp [WY_eq, Nat.mod_one]
  --> n : ℕ;  ih : (∀ i < n, s / WY z i % LD z i = t / WY z i % LD z i) ↔ s % WY z n = t % WY z n
  --> ⊢ (∀ i < n + 1, s / WY z i % LD z i = t / WY z i % LD z i) ↔ s % WY z (n + 1) = t % WY z (n + 1)
  | succ n ih => rw [Nat.forall_lt_succ_right, ih, WY_succ, Nat.ext_div_mod_iff (WY z n) (s % (_ * _))]; /-> ⊢ s % WY z n = t % WY z n ∧ s / WY z n % LD z n = t / WY z n % LD z n ↔ s % (WY z n * LD z n) / WY z n = t % (WY z n * LD z n) / WY z n ∧ s % (WY z n * LD z n) % WY z n = t % (WY z n * LD z n) % WY z n -/ simp [Nat.mod_mul_right_div_self, and_comm]
theorem card_conf : Fintype.card (Conf z) = DC z := by simp [DC_eq, WY_eq, prod_range]
def de : Fin (DC z) ≃ Conf z := .ofBijective (dec m ·) ((Fintype.bijective_iff_injective_and_card _).2
  ⟨fun s t => by simp [dec_iff, Nat.mod_eq_of_lt, Fin.ext_iff], by simp only [card_conf, Fintype.card_fin]⟩)
theorem dec2_bij : Function.Bijective fun s : Fin (DC z ^ NX z) => dec2 m s := by
  refine (Fintype.bijective_iff_injective_and_card _).2 ⟨fun s t e => finFunctionFinEquiv.symm.injective ?_, by simp only [Fintype.card_fun, card_conf, Fintype.card_fin]⟩
  --> s t : Fin (DC z ^ NX z);  e : (fun s => dec2 m ↑s) s = (fun s => dec2 m ↑s) t
  --> ⊢ finFunctionFinEquiv.symm s = finFunctionFinEquiv.symm t
  ext x; /-> x : Fin (NX z)  ⊢ ↑(finFunctionFinEquiv.symm s x) = ↑(finFunctionFinEquiv.symm t x) -/ exact (dec_iff m _ _).1 congr($e x)

def Pos (b e) (x : Fin (NX z)) (y : Fin (NY z)) := bx z b e = x ∧ by2 z b e = y
variable {m} {b e : ℕ} {x : Fin (NX (MZ m))} {y : Fin (NY (MZ m))}
theorem pos_eq (x : Fin _) (y : Fin _) (k) (l : k < 3 := by simp) : Pos m ((x * NY z + y) * 3 + k) 0 x y ∧ Pos m ((x * NY z + y) * 3 + k) 1 (if k = 0 then nx x else x) (if k = 0 then y else nx y) := by
  simp only [Pos, bx_eq, by2_eq, idx l, idx y.2]; /-> ⊢ ((if 0 = 1 ∧ k = 0 then (↑x + 1) % NX z else ↑x) = ↑x ∧ (if 0 = 1 ∧ k ≠ 0 then (↑y + 1) % NY z else ↑y) = ↑y) ∧ (if True ∧ k = 0 then (↑x + 1) % NX z else ↑x) = ↑(if k = 0 then nx x else x) ∧ (if True ∧ k ≠ 0 then (↑y + 1) % NY z else ↑y) = ↑(if k = 0 then y else nx y) -/ by_cases e : k = 0 <;> simp [e, nx_val]
theorem bond_ex (l : b < NB z) : ∃ (x : Fin (NX z)) (y : Fin (NY z)), ∃ k < 3, b = (x * NY z + y) * 3 + k :=
  ⟨⟨b / 3 / NY z, (Nat.div_lt_iff_lt_mul (NeZero.pos _)).2 (by simp only [NB_eq] at l; omega)⟩, .ofNat _ (b / 3), b % 3, by omega, by simp [Nat.div_add_mod']⟩
theorem dec2_val (s x y) : (dec2 m s x y).1 = s / (DC z ^ x.1 * WY z y) % LD z y := by rw [← Nat.div_div_eq_div_mul]; /-> ⊢ ↑(dec2 m s x y) = s / DC z ^ ↑x / WY z ↑y % LD z ↑y -/ rfl
theorem Pos.get (p : Pos m b e x y) (s) : dig z b e s = dec2 m s x y := by simp [dig_eq, BW_eq, BD_eq, p.1, p.2, dec2_val]
theorem Pos.bd (p : Pos m b e x y) : BD z b e = LD z y := by simp [BD_eq, p.2]
theorem Pos.set (p : Pos m b e x y) (s) (u : Fin (LD z y)) : dec2 m (put z b e s u) = Function.update (dec2 m s) x (Function.update (dec2 m s x) y u) := by
  obtain ⟨a, c⟩ := radix (s := s) (p := put z b e s u) (w := DC z ^ x.1 * WY z y) (by simp [DC_eq, WY_pos]) u.2 (by simp [put_eq, dig_eq, BW_eq, BD_eq, p.1, p.2])
  --> a : put z b e s ↑u / (DC z ^ ↑x * WY z ↑y) % LD z ↑y = ↑u
  --> c : ∀ (v c : ℕ), v * c ∣ DC z ^ ↑x * WY z ↑y ∨ DC z ^ ↑x * WY z ↑y * LD z ↑y ∣ v → put z b e s ↑u / v % c = s / v % c
  have k {i j} (l : i < j) : WY z i * LD z i ∣ WY z j := by rw [← WY_succ, WY_eq]; /-> ⊢ (fun «z» y => ∏ k ∈ range y, LD «z» k) z (i + 1) ∣ (fun «z» y => ∏ k ∈ range y, LD «z» k) z j -/ exact prod_dvd_prod_of_subset _ _ _ (by simpa)
  have k (x x' : ℕ) (y y' : Fin (NY z)) (l : x < x' ∨ x = x' ∧ y < y') : DC z ^ x * WY z y * LD z y ∣ DC z ^ x' * WY z y' := by
    rw [mul_assoc, DC_eq]; obtain l | ⟨rfl, l⟩ := l; /-> l : x < x'  ⊢ (fun «z» => WY «z» (NY «z»)) z ^ x * (WY z ↑y * LD z ↑y) ∣ (fun «z» => WY «z» (NY «z»)) z ^ x' * WY z ↑y' -/ exacts [((mul_dvd_mul_left _ (k y.2)).trans (pow_dvd_pow _ l)).mul_right _, mul_dvd_mul_left _ (k l)]
  ext i j; by_cases o : i = x ∧ j = y; obtain ⟨rfl, rfl⟩ := o; /-> i : Fin (NX z);  j : Fin (NY z);  u : Fin (LD z ↑j);  p : Pos m b e i j;  a : put z b e s ↑u / (DC z ^ ↑i * WY z ↑j) % LD z ↑j = ↑u;  c : ∀ (v c : ℕ), v * c ∣ DC z ^ ↑i * WY z ↑j ∨ DC z ^ ↑i * WY z ↑j * LD z ↑j ∣ v → put z b e s ↑u / v % c = s / v % c  ⊢ ↑(dec2 m (put z b e s ↑u) i j) = ↑(Function.update (dec2 m s) i (Function.update (dec2 m s i) j u) i j) -/ simp [dec2_val, a]
  --> i : Fin (NX z);  j : Fin (NY z);  o : ¬(i = x ∧ j = y)
  --> ⊢ ↑(dec2 m (put z b e s ↑u) i j) = ↑(Function.update (dec2 m s) x (Function.update (dec2 m s x) y u) i j)
  rw [dec2_val, c _ _ (Or.imp (k _ _ _ _) (k _ _ _ _) (by clear * - o; omega)), ← dec2_val]
  --> ⊢ ↑(dec2 m s i j) = ↑(Function.update (dec2 m s) x (Function.update (dec2 m s x) y u) i j)
  by_cases e : i = x <;> simp [e] at o ⊢; /-> p : Pos m b e✝ x y;  a : put z b e✝ s ↑u / (DC z ^ ↑x * WY z ↑y) % LD z ↑y = ↑u;  c : ∀ (v c : ℕ), … → put z b e✝ s ↑u / v % c = s / v % c;  e : i = x;  o : ¬j = y  ⊢ ↑(dec2 m s x j) = ↑(Function.update (dec2 m s x) y u j) -/ simp [o]
theorem Pos.app (p : Pos m b e x y) (o ψ s) : (on (τ := fun _ => Conf z) x (on y (sq2 _ o)) *ᵥ ψ) (dec2 m s) = ∑ u ∈ range (BD z b e), o (dig z b e s) u * ψ (dec2 m (put z b e s u)) := by
  rw [p.bd, sum_range]; simp only [p.get, p.set]; rw [on_app]; /-> ⊢ ∑ a, (on y) (sq2 (LD z ↑y) o) (dec2 m s x) a * ψ (Function.update (dec2 m s) x a) = ∑ x_1, o ↑(dec2 m s x y) ↑x_1 * ψ (Function.update (dec2 m s) x (Function.update (dec2 m s x) y x_1)) -/ exact on_app (τ := fun y : Fin _ => Fin (LD z y)) y (sq2 (LD z y) o) (fun a : Conf z => ψ (Function.update (dec2 m s) x a)) _
theorem dig_put (l : b < NB z) (n : b % 3 = 0 → 1 < NX z) (s) {u} (o : u < BD z b 0) : dig z b 1 (put z b 0 s u) = dig z b 1 s := by
  obtain ⟨x, y, k, c, rfl⟩ := bond_ex l
  --> x : Fin (NX z);  y : Fin (NY z);  k : ℕ;  c : k < 3;  l : (↑x * NY z + ↑y) * 3 + k < NB z
  --> n : ((↑x * NY z + ↑y) * 3 + k) % 3 = 0 → 1 < NX z;  o : u < BD z ((↑x * NY z + ↑y) * 3 + k) 0
  --> ⊢ dig z ((↑x * NY z + ↑y) * 3 + k) 1 (put z ((↑x * NY z + ↑y) * 3 + k) 0 s u) = dig z ((↑x * NY z + ↑y) * 3 + k) 1 s
  obtain ⟨p, q⟩ := pos_eq x y k c
  --> p : Pos m ((↑x * NY z + ↑y) * 3 + k) 0 x y
  --> q : Pos m ((↑x * NY z + ↑y) * 3 + k) 1 (if k = 0 then nx x else x) (if k = 0 then y else nx y)
  rw [q.get, q.get, p.set s ⟨u, p.bd ▸ o⟩]; rw [(idx c _).2] at n
  --> n : k = 0 → 1 < NX z
  --> ⊢ ↑(Function.update (dec2 m s) x (Function.update (dec2 m s x) y ⟨u, ⋯⟩) (if k = 0 then nx x else x) (if k = 0 then y else nx y)) = ↑(dec2 m s (if k = 0 then nx x else x) (if k = 0 then y else nx y))
  by_cases e : k = 0; rw [if_pos e, if_pos e]; simp [nx_ne (n e)]; rw [if_neg e, if_neg e]; /-> e : ¬k = 0  ⊢ ↑(Function.update (dec2 m s) x (Function.update (dec2 m s x) y ⟨u, ⋯⟩) x (nx y)) = ↑(dec2 m s x (nx y)) -/ simp [nx_ne (shape m).2.1]
omit h in
theorem JJ_ne {s t u v} (e : JJ m b s t u v ≠ 0) : b < NB z ∧ u < BD z b 0 ∧ v < BD z b 1 := by
  contrapose! e; rw [JJ_eq]; /-> e : b < NB z → u < BD z b 0 → BD z b 1 ≤ v  ⊢ (long) -/ exact if_pos (by omega)
theorem sum_slot (F : ℕ → ℕ → ℕ → ℝ) : ∑ k ∈ range (nslot z), F (sb z k) (su z k) (sv z k) = ∑ b ∈ range (NB z), ∑ u ∈ range (SD z 0), ∑ v ∈ range (SD z 0), F b u v := by
  simp +contextual only [nslot_eq, sum_mul_range, sb_eq, su_eq, sv_eq, sum_range (n := SD z 0), idx (Fin.is_lt _)]

theorem GH_app (ψ s) : (GH m *ᵥ ψ) (dec2 m s) = ∑ k ∈ range (nslot z), slotJ m z s k * ψ (dec2 m (tgt z s k)) := by
  let F b u v := JJ m b (dig z b 0 s) (dig z b 1 s) u v * ψ (dec2 m (put z b 1 (put z b 0 s u) v))
  let T b := ∑ u ∈ range (BD z b 0), ∑ v ∈ range (BD z b 1), F b u v
  trans ∑ b ∈ range (NB z), T b; swap
  --> ⊢ ∑ b ∈ range (NB z), T b = ∑ k ∈ range (nslot z), slotJ m z s k * ψ (dec2 m (tgt z s k))
  · simp only [slotJ_eq, tgt_eq]; rw [sum_slot F]; congr! 1; simp only [T, ← sum_product']
    --> a✝ : x✝ ∈ range (NB z)
    --> ⊢ ∑ x ∈ range (BD z x✝ 0) ×ˢ range (BD z x✝ 1), F x✝ x.1 x.2 = ∑ x ∈ range (SD z 0) ×ˢ range (SD z 0), F x✝ x.1 x.2
    exact sum_subset (by gcongr <;> simp [BD_eq, LD_pos]) fun p _ e => mul_eq_zero_of_left (by contrapose! e; simp [JJ_ne e]) _
  --> ⊢ (GH m *ᵥ ψ) (dec2 m s) = ∑ b ∈ range (NB z), T b
  have d b e s : dig z b e s < BD z b e := by simp [dig_eq, BD_eq, Nat.mod_lt, LD_pos]
  have l (x : Fin (NX z)) (y : Fin (NY z)) k (l : k < 3) : (x * NY z + y) * 3 + k < NB z := NB_eq ▸ idx_lt (idx_lt x.2 y.2) l
  have B b k x y x' y' (p : Pos m b 0 x y ∧ Pos m b 1 x' y') (l : b < NB z) (e : b % 3 = k ∧ k < 2) : T b = -∑ a, ((on (τ := fun _ => Conf z) x (on y (mix (twm (TW m k (if k = 0 then x else y)))
      (fun a => sq2 _ (lop m y (k * 9 + a))) a)) * on x' (on y' (sq2 _ (lop m y' (k * 9 + a))))) *ᵥ ψ) (dec2 m s) := by
    generalize hw : TW m k _ = w
    --> w : ℕ;  hw : TW m k (if k = 0 then ↑x else ↑y) = w
    --> ⊢ T b = -∑ a, (((on x) ((on y) (mix (twm w) … a)) * …) *ᵥ ψ) (dec2 m s)
    trans ∑ u ∈ range (BD z b 0), ∑ v ∈ range (BD z b 1), (-∑ a : Fin 9, lop m y (k * 9 + a) (dig z b 0 s) u * (TSG w a * lop m y' (k * 9 + if 2 ≤ w then (tr9 a).1 else a) (dig z b 1 s) v)) *
      ψ (dec2 m (put z b 1 (put z b 0 s u) v))
    --> ⊢ T b = ∑ u ∈ range (BD z b 0), ∑ v ∈ range (BD z b 1), (-∑ a, lop m (↑y) (k * 9 + ↑a) (dig z b 0 s) u * (TSG w ↑a * lop m (↑y') (k * 9 + if 2 ≤ w then ↑(tr9 a) else ↑a) (dig z b 1 s) v)) * ψ (dec2 m (put z b 1 (put z b 0 s u) v))
    · unfold T F; congr! 3 with u a v c; rw [mem_range] at a c
      --> u : ℕ;  a : u < BD z b 0;  v : ℕ;  c : v < BD z b 1  ⊢ JJ m b (dig z b 0 s) (dig z b 1 s) u v = -…
      simp [JJ_eq, l.not_ge, (d _ _ _).not_ge, a.not_ge, c.not_ge, e.1, e.2.ne, Nat.mod_eq_of_lt e.2, p.1.1, p.1.2, p.2.2, hw, sum_range, lop_eq, show ∀ a : Fin 9, cht a = tr9 a by simpa using (cht_tr · 0)]
    --> ⊢ ∑ u ∈ range (BD z b 0), ∑ v ∈ range (BD z b 1), (-∑ a, lop m (↑y) (k * 9 + ↑a) (dig z b 0 s) u * (TSG w ↑a * lop m (↑y') (k * 9 + if 2 ≤ w then ↑(tr9 a) else ↑a) (dig z b 1 s) v)) * ψ (dec2 m (put z b 1 (put z b 0 s u) v)) = …
    by_cases n : b % 3 = 0 → 1 < NX z; swap
    --> n : ¬(b % 3 = 0 → 1 < NX z)
    · obtain rfl : w = 4 := by have := model m; have := x.2; clear d; /-> this✝ : z < NZ ∧ MP m 0 < NP ∧ MP m 1 < NP ∧ SWAP m < 2 ∧ (1 < NX z ∨ TW m 0 0 = 4);  this : ↑x < NX z -/ grind only
      --> ⊢ ∑ u ∈ range (BD z b 0), ∑ v ∈ range (BD z b 1), (-∑ a, … * (TSG 4 ↑a * lop m (↑y') (k * 9 + if 2 ≤ 4 then ↑(tr9 a) else ↑a) (dig z b 1 s) v)) * … = -∑ a, (((on x) ((on y) (mix (twm 4) … a)) * …) *ᵥ ψ) (dec2 m s)
      simp [mix_twm, TSG_eq]
    --> n : b % 3 = 0 → 1 < NX z
    simp only [neg_mul, sum_neg_distrib, Finset.sum_mul, neg_inj, sum_comm (t := univ)]
    --> ⊢ ∑ y_1, ∑ x ∈ range (BD z b 0), ∑ x_1 ∈ range (BD z b 1), lop m (↑y) (k * 9 + ↑y_1) (dig z b 0 s) x * (TSG w ↑y_1 * lop m (↑y') (k * 9 + if 2 ≤ w then ↑(tr9 y_1) else ↑y_1) (dig z b 1 s) x_1) * ψ (dec2 m (put z b 1 (put z b 0 s x) x_1)) = …
    refine Fintype.sum_bijective (fun a => if 2 ≤ w then tr9 a else a) (by split <;> decide) _ _ fun a => ?_
    --> a : Fin 9
    --> ⊢ ∑ x ∈ range (BD z b 0), ∑ x_1 ∈ range (BD z b 1), lop m (↑y) (k * 9 + ↑a) (dig z b 0 s) x * (TSG w ↑a * lop m (↑y') (k * 9 + if 2 ≤ w then ↑(tr9 a) else ↑a) (dig z b 1 s) x_1) * … = (((on x) ((on y) (mix (twm w) … (if 2 ≤ w then tr9 a else a))) * (on x') ((on y') (sq2 (LD z ↑y') (lop m (↑y') (k * 9 + ↑(if 2 ≤ w then tr9 a else a)))))) *ᵥ ψ) (dec2 m s)
    rw [mix_twm, show TSG w (if 2 ≤ w then tr9 a else a).1 = TSG w a by have := tr9_mod a; simp only [TSG_eq, chq_eq]; clear * - this; /-> this : ↑(tr9 a) % 3 = 0 ↔ ↑a % 3 = 0  ⊢ (if 4 ≤ w then 0 else if if (if ↑(if 2 ≤ w then tr9 a else a) % 3 = 0 then 0 else if ↑(if 2 ≤ w then tr9 a else a) % 3 = 1 then 1 else 15) = 0 then 2 ≤ w else w % 2 = 1 then -1 else 1) = if 4 ≤ w then 0 else if if (if ↑a % 3 = 0 then 0 else if ↑a % 3 = 1 then 1 else 15) = 0 then 2 ≤ w else w % 2 = 1 then -1 else 1 -/ grind]
    --> ⊢ … = (((on x) ((on y) (TSG w ↑a • sq2 (LD z ↑y) (lop m (↑y) (k * 9 + ↑(if 2 ≤ w then tr9 (if 2 ≤ w then tr9 a else a) else if 2 ≤ w then tr9 a else a))))) * …) *ᵥ ψ) (dec2 m s)
    simp only [map_smul, ← mulVec_mulVec, smul_mulVec, Pi.smul_apply, p.1.app, p.2.app, smul_eq_mul, Finset.mul_sum]; congr! 2 with u c
    --> u : ℕ;  c : u ∈ range (BD z b 0);  a✝ : x✝ ∈ range (BD z b 1)
    --> ⊢ lop m (↑y) (k * 9 + ↑a) (dig z b 0 s) u * (TSG w ↑a * lop m (↑y') … (dig z b 1 s) x✝) * ψ (dec2 m (put z b 1 (put z b 0 s u) x✝)) = TSG w ↑a * (lop m (↑y) … (dig z b 0 s) u * (lop m (↑y') … (dig z b 1 (put z b 0 s u)) x✝ * ψ (dec2 m (put z b 1 (put z b 0 s u) x✝))))
    rw [dig_put l n s (mem_range.1 c)]; /-> ⊢ … = TSG w ↑a * (… * (lop m (↑y') … (dig z b 1 s) x✝ * …)) -/ by_cases c : 2 ≤ w <;> simp only [c, if_true, if_false, tr9_tr9] <;> ring
  simp only [NB_eq, sum_mul_range, sum_range (n := NX z), sum_range (n := NY z), GH, rH, ringH, mix_up]
  --> ⊢ ((∑ x, (on x) (CC m).1 - ∑ x, ∑ x_1, (on x) (mix (twm (TW m 0 ↑x)) (fun a => (CC m).2 (x_1.1, a)) x_1.2) * (on (nx x)) ((CC m).2 x_1)) *ᵥ ψ) (dec2 m s) = ∑ i, ∑ i_1, ∑ b ∈ range 3, T ((↑i * NY z + ↑i_1) * 3 + b)
  simp only [CC, ring, rH, ringH, map_sub, map_sum, map_mul, Fintype.sum_prod_type, ← sum_sub_distrib, sum_mulVec, sub_mulVec, Finset.sum_apply, Pi.sub_apply]
  congr! 2 with x _ y
  --> x : Fin (NX z);  a✝¹ : x ∈ univ;  y : Fin (NY z);  a✝ : y ∈ univ  ⊢ (long)
  rw [sum_range_succ, sum_range_succ, sum_range_one, B _ 0 _ _ (nx x) y (pos_eq x y 0) (l _ _ _ (by simp)) (by omega), B _ 1 _ _ x (nx y) (pos_eq x y 1) (l _ _ _ (by simp)) (by omega)]
  have p := (pos_eq x y 2).1; replace l := l x y 2 (by simp); have e := (idx (i := 2) (n := 3) (by simp) (x * NY z + y)).2
  --> p : Pos m ((↑x * NY z + ↑y) * 3 + 2) 0 x y;  l : (↑x * NY z + ↑y) * 3 + 2 < NB z
  --> e : ((↑x * NY z + ↑y) * 3 + 2) % 3 = 2  ⊢ (long)
  generalize _ * 3 + 2 = b at p l e ⊢
  --> b : ℕ;  p : Pos m b 0 x y;  l : b < NB z;  e : b % 3 = 2  ⊢ (long)
  rw [show T b = (on (τ := fun _ => Conf z) x (on y (sq2 _ (lop m y 18))) *ᵥ ψ) (dec2 m s) by
    rw [p.app]; refine sum_congr rfl fun u a => ?_; rw [mem_range] at a
    --> u : ℕ;  a : u < BD z b 0
    --> ⊢ ∑ v ∈ range (BD z b 1), F b u v = lop m (↑y) 18 (dig z b 0 s) u * ψ (dec2 m (put z b 0 s u))
    simp +contextual [F, JJ_eq, l.not_ge, (d _ _ _).not_ge, a.not_ge, e, p.2, lop_eq]
    --> ⊢ (∑ x ∈ range (BD z b 1), if BD z b 1 ≤ x then 0 else if dig z b 1 s = x then OP m (kind z ↑y) 18 (dig z b 0 s) u * ψ (dec2 m (put z b 1 (put z b 0 s u) x)) else 0) = OP m (kind z ↑y) 18 (dig z b 0 s) u * ψ (dec2 m (put z b 0 s u))
    rw [sum_eq_single_of_mem _ (mem_range.2 (d b 1 s)) (by grind only), if_neg (d ..).not_ge, if_pos rfl, ← dig_put l (by omega) s a]; /-> ⊢ OP m (kind z ↑y) 18 (dig z b 0 s) u * ψ (dec2 m (put z b 1 (put z b 0 s u) (dig z b 1 (put z b 0 s u)))) = … -/ simp [put_eq]]
  simp [mix, mks]; ring

theorem rows_sum {i} (l : i < RN z) (F : ℕ → ℝ) (e : ∀ k, slotJ m z (RS (RB z + i)) k = 0 → F k = 0) :
    ∑ t ∈ range (rows_len (RB z + i)), F (rows_key (rows_lo (RB z + i) + t)) = ∑ k ∈ range (nslot z), F k := by
  obtain ⟨a, b, -⟩ := hF.rowsok z (model m).1
  --> a : RB z + RN z ≤ RB NZ;  b : ∀ i < RN z, RZ (RB z + i) = z ∧ RS (RB z + i) < DC z ^ NX z
  refine (hF.rows.sum (by omega) F).trans ?_; simp only [rows_K__eq, rows_w__eq, (b i l).1]; congr! 1 with k
  --> k : ℕ;  a✝ : k ∈ range (nslot z)  ⊢ (if slotN z (RS (RB z + i)) k = 0 then 0 else F k) = F k
  simp only [slotJ_eq] at e; /-> e : ∀ (k : ℕ), JJ m (sb z k) (dig z (sb z k) 0 (RS (RB z + i))) (dig z (sb z k) 1 (RS (RB z + i))) (su z k) (sv z k) = 0 → F k = 0 -/ simpa [slotN_eq, JN_eq] using fun p : ∀ n < NM, MZ n = z → JJ n _ _ _ _ _ = 0 => (e k (p m h.lt rfl)).symm

theorem par_spec {k} (l : k < NP) {a s t} (o : a < 18 ∧ s < 5 ∧ t < 5) : par k a s t = par k (cht a) t s ∧ (par k a s t ≠ 0 → (LQ t : Z16) = LQ s + chq a) := by
  have := hF.sets k l a (by omega) s o.2.1 t o.2.2
  --> this : PM k a s t = PM k (if a < 18 then cht a else a) t s ∧ (PM k a s t = 0 ∨ LQ t % 16 = (LQ s + if a < 18 then chq a else 0) % 16)
  have e : cht a % 9 = 0 ↔ a % 9 = 0 := by simp only [cht_eq]; /-> ⊢ (if a % 3 = 0 then a else if a % 3 = 1 then a + 1 else a - 1) % 9 = 0 ↔ a % 9 = 0 -/ split_ifs <;> omega
  simp [o, ← ZMod.natCast_eq_natCast_iff'] at this; simp only [par_eq, ne_eq, e, ← this.1]; /-> this : PM k a s t = PM k (cht a) t s ∧ (PM k a s t = 0 ∨ ↑(LQ t) = ↑(LQ s) + ↑(chq a))  ⊢ True ∧ (¬(PM k a s t * if k = 0 ∧ ¬a % 9 = 0 then √0.325 else 1) = 0 → ↑(LQ t) = ↑(LQ s) + ↑(chq a)) -/ grind only
theorem lop_spec (y) (s t : Fin (LD z y)) : lop m y 18 s t = lop m y 18 t s ∧ ∀ a < 18, lop m y a s t = lop m y (cht a) t s ∧ (lop m y a s t ≠ 0 → (LQ t : Z16) = LQ s + chq a) := by
  have := LD_pos m y; have M := model m
  --> this : 0 < LD z y ∧ LD z y ≤ SD z 0 ∧ SD z 0 ≤ 5
  --> M : z < NZ ∧ MP m 0 < NP ∧ MP m 1 < NP ∧ SWAP m < 2 ∧ (1 < NX z ∨ TW m 0 0 = 4)
  have l : MP m (kind z y) < NP := by simp only [kind_eq]; /-> ⊢ MP m (if y = 0 ∨ y + 1 = NY z then 0 else 1) < NP -/ split <;> omega
  have p a (o : a < 18) := par_spec l (a := a) (s := s) (t := t) (by omega)
  --> p : ∀ a < 18, par (MP m (kind z y)) a ↑s ↑t = par (MP m (kind z y)) (cht a) ↑t ↑s ∧ (par (MP m (kind z y)) a ↑s ↑t ≠ 0 → ↑(LQ ↑t) = ↑(LQ ↑s) + ↑(chq a))
  have q a o := (hF.sets _ l a o s (by omega) t (by omega)).1
  --> q : ∀ a < 20, PM (MP m (kind z y)) a ↑s ↑t = PM (MP m (kind z y)) (if a < 18 then cht a else a) ↑t ↑s
  refine ⟨by simp [lop_eq, OP_eq, siteH_eq, q, (p 9 _).1, cht_eq, eq_comm], fun a o => ?_⟩
  --> a : ℕ;  o : a < 18
  have c : cht a < 18 ∧ (cht a + 9 * SWAP m) % 18 = cht ((a + 9 * SWAP m) % 18) ∧ chq a = chq ((a + 9 * SWAP m) % 18) := by
    have := M.2.2.2.1; clear * - o this; revert a; revert this; generalize SWAP m = w; revert w; rw [cht_eq, chq_eq]; decide
  simp only [lop_eq, OP_eq, siteP_eq, o, c, if_true]
  have := p _ (Nat.mod_lt (a + 9 * SWAP m) (by simp)); generalize (a + 9 * SWAP m) % 18 = b at this ⊢
  --> b : ℕ
  --> this : par (MP m (kind z y)) b ↑s ↑t = par (MP m (kind z y)) (cht b) ↑t ↑s ∧ (par (MP m (kind z y)) b ↑s ↑t ≠ 0 → ↑(LQ ↑t) = ↑(LQ ↑s) + ↑(chq b))
  --> ⊢ ((par (MP m (kind z y)) b ↑s ↑t + if b = 9 ∧ ↑s = ↑t then MA m (kind z y) 2 else 0) = par (MP m (kind z y)) (cht b) ↑t ↑s + if cht b = 9 ∧ ↑t = ↑s then MA m (kind z y) 2 else 0) ∧ ((par (MP m (kind z y)) b ↑s ↑t + if b = 9 ∧ ↑s = ↑t then MA m (kind z y) 2 else 0) ≠ 0 → ↑(LQ ↑t) = ↑(LQ ↑s) + ↑(chq b))
  have k : cht b = 9 ↔ b = 9 := by simp only [cht_eq]; /-> ⊢ (if b % 3 = 0 then b else if b % 3 = 1 then b + 1 else b - 1) = 9 ↔ b = 9 -/ split_ifs <;> omega
  simp only [k, ← this.1, eq_comm (a := t.1), true_and]; split_ifs with e; simp [e, chq_eq]; /-> e : ¬(b = 9 ∧ ↑s = ↑t)  ⊢ par (MP m (kind z y)) b ↑s ↑t + 0 ≠ 0 → ↑(LQ ↑t) = ↑(LQ ↑s) + ↑(chq b) -/ simpa using this.2
theorem mks_good (y) : Good (mks (LD z y) (lop m y)) := by
  have k (e) (l : e < 2) : let S : Site ℝ _ (Fin 9) := (sq2 (LD z y) (lop m y 18), fun a => sq2 _ (lop m y (e * 9 + a))); Herm tr9 S := by
    refine ⟨?_, fun a => ?_⟩ <;> ext s t; /-> s t : Fin (LD z y)  ⊢ ….1ᵀ s t = (sq2 (LD z y) (lop m y 18), fun a => sq2 (LD z y) (lop m y (e * 9 + ↑a))).1 s t -/ exact (lop_spec y t s).1
    --> a : Fin 9;  s t : Fin (LD z y)
    --> ⊢ (….2 a)ᵀ s t = (sq2 (LD z y) (lop m y 18), fun a => sq2 (LD z y) (lop m y (e * 9 + ↑a))).2 (tr9 a) s t
    exact ((lop_spec y t s).2 _ (by omega)).1.trans (by rw [cht_tr]; /-> ⊢ lop m y (e * 9 + ↑(tr9 a)) ↑s ↑t = … -/ rfl)
  --> k : ∀ e < 2, let S := (sq2 (LD z y) (lop m y 18), fun a => sq2 (LD z y) (lop m y (e * 9 + ↑a))); Herm tr9 S
  let f := AddChar.zmodChar 16 (ζ := (-1 : ℝ)) (by norm_num)
  have H (s t : Fin (LD z y)) : lop m y 18 s t = 0 ∨ (LQ t : Z16) = LQ s := by
    have := LD_pos m y; have M := model m
    --> this : 0 < LD z y ∧ LD z y ≤ SD z 0 ∧ SD z 0 ≤ 5
    --> M : z < NZ ∧ MP m 0 < NP ∧ MP m 1 < NP ∧ SWAP m < 2 ∧ (1 < NX z ∨ TW m 0 0 = 4)
    have q a o := (hF.sets (MP m (kind z y)) (by simp only [kind_eq]; split <;> omega) a o s (by omega) t (by omega)).2
    --> q : ∀ a < 20, PM (MP m (kind z y)) a ↑s ↑t = 0 ∨ LQ ↑t % 16 = (LQ ↑s + if a < 18 then chq a else 0) % 16
    rw [ZMod.natCast_eq_natCast_iff']; have := q 9; have := q 18; have := q 19; clear q k
    --> this✝¹ : 9 < 20 → PM (MP m (kind z y)) 9 ↑s ↑t = 0 ∨ LQ ↑t % 16 = (LQ ↑s + if 9 < 18 then chq 9 else 0) % 16
    --> this✝ : 18 < 20 → PM (MP m (kind z y)) 18 ↑s ↑t = 0 ∨ LQ ↑t % 16 = (LQ ↑s + if 18 < 18 then chq 18 else 0) % 16
    --> this : 19 < 20 → PM (MP m (kind z y)) 19 ↑s ↑t = 0 ∨ LQ ↑t % 16 = (LQ ↑s + if 19 < 18 then chq 19 else 0) % 16
    --> ⊢ lop m y 18 ↑s ↑t = 0 ∨ LQ ↑t % 16 = LQ ↑s % 16
    simp only [lop_eq, OP_eq, siteH_eq, par_eq, chq_eq] at *; grind only
  have n (n : ℕ) : f n = (-1) ^ n := AddChar.zmodChar_apply' ..
  have a (e) (l : e < 2) : Aut gP (diagonal fun s : Fin _ => f (LQ s)) (sq2 (LD z y) (lop m y 18), fun a => sq2 _ (lop m y (e * 9 + a))) := by
    refine ⟨by simp [n, ← mul_pow], ?_, fun a => ?_⟩ <;> ext s t <;> simp only [mix_sp, diagonal_mul, mul_diagonal, sq2, Matrix.smul_apply, of_apply]
    --> s t : Fin (LD z y)  ⊢ f ↑(LQ ↑s) * lop m y 18 ↑s ↑t = lop m y 18 ↑s ↑t * f ↑(LQ ↑t)
    · rcases H s t with e | e <;> simp [e, mul_comm]
    --> a : Fin 9;  s t : Fin (LD z y)
    --> ⊢ f ↑(LQ ↑s) * lop m y (e * 9 + ↑a) ↑s ↑t = (if ↑a % 3 = 0 then 1 else -1) • lop m y (e * 9 + ↑(if false = true then tr9 a else a)) ↑s ↑t * f ↑(LQ ↑t)
    by_cases c : lop m y (e * 9 + a) s t = 0; /-> c : lop m y (e * 9 + ↑a) ↑s ↑t = 0 -/ simp [c]
    --> c : ¬lop m y (e * 9 + ↑a) ↑s ↑t = 0
    rw [((lop_spec y s t).2 _ (by omega)).2 c, f.map_add_eq_mul, n (chq _)]; simp only [chq_eq, show (e * 9 + a) % 3 = a % 3 by omega, smul_eq_mul, Bool.false_eq_true, if_false]; /-> ⊢ … = (if ↑a % 3 = 0 then 1 else -1) * lop m y (e * 9 + ↑a) ↑s ↑t * (f ↑(LQ ↑s) * (-1) ^ if ↑a % 3 = 0 then 0 else if ↑a % 3 = 1 then 1 else 15) -/ split_ifs <;> ring
  --> a : ∀ e < 2, Aut gP (diagonal fun s => f ↑(LQ ↑s)) (sq2 (LD z y) (lop m y 18), fun a => sq2 (LD z y) (lop m y (e * 9 + ↑a)))
  exact ⟨⟨by simpa using! k 0, k 1 (by simp)⟩, _, by simpa using! a 0, a 1 (by simp)⟩
theorem CC_blk : Blk (CC m) := ring_blk (fun _ => .sp) (shape m).2.1 fun _ => (mks_good _).sw

end N
end
end

section -- A.Stage
set_option backward.isDefEq.respectTransparency false
noncomputable section
namespace N
open Matrix Finset Filter Topology
open scoped Matrix.Norms.L2Operator Kronecker Real
variable {ι κ μ ν : Type} [Fintype ι] [DecidableEq ι] [Fintype κ] [DecidableEq κ] [Fintype μ] [DecidableEq μ] [Fintype ν] [DecidableEq ν]

open Numerics G
set_option maxHeartbeats 600000
run_meta for (n, _) in (← Lean.getEnv).constants do if n.getPrefix == `Numerics then Lean.setIrreducibleAttribute n
variable [FF] {n a g gl gr sg F f : ℕ} {sh : ℕ → ℕ} {x y A : ℕ → ℕ → ℕ → ℕ}

def enc (c : Fin n × Fin 9) : ℕ := 2 + (c.1 * 9 + c.2)
def ops (B : Site ℝ ι (Fin n × Fin 9)) (a : ℕ) := if a = 0 then 1 else if a = 1 then B.1 else if h : (a - 2) / 9 < n then B.2 (⟨_, h⟩, .ofNat 9 (a - 2)) else 0
@[simp] theorem ops_01 (B : Site ℝ ι (Fin n × _)) : ops B 0 = 1 ∧ ops B 1 = B.1 := ⟨rfl, rfl⟩
@[simp] theorem ops_enc (B : Site ℝ ι (Fin n × _)) (c) : ops B (enc c) = B.2 c := by
  rw [ops, enc, if_neg (by omega), if_neg (by omega)]; /-> ⊢ (if h : (2 + (↑c.1 * 9 + ↑c.2) - 2) / 9 < n then B.2 (⟨(2 + (↑c.1 * 9 + ↑c.2) - 2) / 9, h⟩, Fin.ofNat 9 (2 + (↑c.1 * 9 + ↑c.2) - 2)) else 0) = B.2 c -/ simp [idx c.2.2, Fin.ofNat]
@[simp] theorem two_add_le : ¬2 + n ≤ 1 := by omega
@[simp] theorem enc_eq (c : Fin n × _) : tra (enc c) = enc (trc c) ∧ bar (enc c) = enc c ∧ sgn (enc c) = -1 ∧ ish (enc c) = 0 ∧ enc c ≠ 0 ∧ enc c ≠ 1 := by
  simp [enc, tra_eq, bar_eq, sgn_eq, ish_eq, cht_tr]; /-> ⊢ ¬2 + (↑c.1 * 9 + ↑c.2) = 1 -/ omega
@[simp] theorem enc_01 : tra 0 = 0 ∧ tra 1 = 1 ∧ bar 0 = 1 ∧ bar 1 = 0 ∧ sgn 0 = 1 ∧ sgn 1 = 1 ∧ ish 0 = 0 ∧ ish 1 = 1 ∧ ASH 0 = 0 ∧ ASH 1 = 0 := by
  simp [tra_eq, bar_eq, sgn_eq, ish_eq, ASH_eq]
theorem ASH_enc (c : Fin n × _) : (ASH (enc c) : Z16) = 15 ^ c.1.1 * chq c.2 := by
  simp [enc, ASH_eq, idx c.2.2, chq_eq, show (c.1 * 9 + c.2 : ℕ) % 3 = c.2 % 3 by omega]
theorem sum_NA {A} [AddCommMonoid A] (z) (F : ℕ → A) : ∑ a ∈ range (NA z), F a = F 0 + F 1 + ∑ c : Fin (NY z) × _, F (enc c) := by
  simp only [NA_eq, sum_range_add]; rw [sum_mul_range (NY z)]; /-> ⊢ ∑ x ∈ range 2, F x + ∑ a ∈ range (NY z), ∑ b ∈ range 9, F (2 + (a * 9 + b)) = F 0 + F 1 + ∑ c, F (enc c) -/ simp [sum_range, enc, Fintype.sum_prod_type]
@[simp] theorem NA_gt (z) : 0 < NA z ∧ 1 < NA z ∧ ∀ c : Fin (NY z) × _, enc c < NA z := by simp only [NA_eq, enc]; /-> ⊢ 0 < 2 + NY z * 9 ∧ 1 < 2 + NY z * 9 ∧ ∀ (c : Fin (NY z) × Fin 9), 2 + (↑c.1 * 9 + ↑c.2) < 2 + NY z * 9 -/ refine ⟨?_, ?_, fun c => ?_⟩ <;> omega
@[elab_as_elim] theorem NA_ind {z} {P : ℕ → Prop} (a0 : P 0) (a1 : P 1) (a2 : ∀ c : Fin (NY z) × _, P (enc c)) (a) (h : a < NA z) : P a := by
  obtain _ | _ | a := a; /-> h : 0 < NA z  ⊢ P 0 -/ iterate 2 assumption
  --> h : a + 1 + 1 < NA z  ⊢ P (a + 1 + 1)
  simp only [NA_eq] at h; convert! a2 (⟨a / 9, by omega⟩, .ofNat 9 a); simp [enc]; /-> h : a + 1 + 1 < 2 + NY z * 9  ⊢ a + 1 + 1 = 2 + (a / 9 * 9 + a % 9) -/ omega
theorem tra_spec {z} : ∀ a < NA z, tra a < NA z ∧ bar a < NA z ∧ tra (tra a) = a ∧ ish (tra a) = ish a ∧ ASH (bar a) = ASH a ∧ (ASH (tra a) : Z16) = -ASH a :=
  NA_ind (by simp) (by simp) (by simp [ASH_enc, trc, show ∀ a, (chq (tr9 a) : Z16) = -chq a by rw [chq_eq]; /-> ⊢ ∀ (a : Fin 9), ↑((fun a => if a % 3 = 0 then 0 else if a % 3 = 1 then 1 else 15) ↑(tr9 a)) = -↑((fun a => if a % 3 = 0 then 0 else if a % 3 = 1 then 1 else 15) ↑a) -/ decide])
theorem Herm.ops {z} {B : Site ℝ ι (Fin (NY z) × _)} (h : Herm trc B) : ∀ a < NA z, (ops B a)ᵀ = ops B (tra a) := NA_ind (by simp) (by simp [h.1]) (by simp [h.2])
theorem ext_ops {z} (B : Site ℝ ι (Fin (NY z) × _)) (C : Site ℝ μ _) : (ext B C).1 = ∑ a ∈ range (NA z), sgn a • ops B a ⊗ₖ ops C (bar a) := by
  simp [sum_NA, ext]; /-> ⊢ kroneckerMap (fun x1 x2 => x1 * x2) B.1 1 + kroneckerMap (fun x1 x2 => x1 * x2) 1 C.1 - ∑ a, kroneckerMap (fun x1 x2 => x1 * x2) (B.2 a) (C.2 a) = kroneckerMap (fun x1 x2 => x1 * x2) 1 C.1 + kroneckerMap (fun x1 x2 => x1 * x2) B.1 1 + -∑ x, kroneckerMap (fun x1 x2 => x1 * x2) (B.2 x) (C.2 x) -/ abel

def Gd (p : ι → Z16) (q : κ → Z16) (s : Z16) (A : Matrix ι κ ℝ) := ∀ i j, A i j ≠ 0 → q j = s + p i
theorem Gd.mul {p : ι → _} {q : κ → _} {r : μ → _} {s t A B} (a : Gd p q s A) (b : Gd q r t B) : Gd p r (s + t) (A * B) := fun i j h => by
  --> ⊢ r j = s + t + p i
  obtain ⟨k, -, h⟩ := exists_ne_zero_of_sum_ne_zero h; rw [b k j (right_ne_zero_of_mul h), a i k (left_ne_zero_of_mul h)]; /-> k : κ;  h : (fun j => A i j) k * (fun j_1 => B j_1 j) k ≠ 0  ⊢ t + (s + p i) = s + t + p i -/ ring
theorem Gd.tr {p : ι → _} {q : κ → _} {s A} (a : Gd p q s A) : Gd q p (-s) Aᵀ := fun i j h => by simp [a j i h]
theorem Gd.off {s : ℕ} {A} (a : Gd (qq gl) (qq gr) s A) {i j} (h : ¬On 1 s i j) : A i j = 0 := not_imp_comm.1 (a i j) (by simpa [On] using h)
theorem Fx.on (h : Fx F gl gr sg sh x) (l : f < F) {i j} (e : toM gl gr (x f) i j ≠ 0) : On sg (sh f) i j := by
  by_contra c; /-> c : ¬On sg (sh f) i j  ⊢ False -/ simp [toM, (h f l i j).2 c] at e
theorem Fx.gd (h : Fx F gl gr 1 sh x) (l : f < F) : Gd (qq gl) (qq gr) (sh f) (toM gl gr (x f)) := fun _ _ e => by simpa [On] using h.on l e
theorem on_swap {s} {i : Ix gl} {j : Ix gr} : On 15 s i j ↔ On 15 s j i := by simp only [On]; /-> ⊢ qq gr j = ↑s + ↑15 * qq gl i ↔ qq gl i = ↑s + ↑15 * qq gr j -/ grind only
theorem on_tra {z} (l : a < NA z) {i : Ix gl} {j : Ix gr} : On 1 (ASH (tra a)) i j ↔ On 1 (ASH a) j i := by simp only [On, tra_spec a l]; /-> ⊢ qq gr j = -↑(ASH a) + ↑1 * qq gl i ↔ qq gl i = ↑(ASH a) + ↑1 * qq gr j -/ grind only

structure Is (z g) (B : Site ℝ (Ix g) (Fin n × Fin 9)) (x : ℕ → ℕ → ℕ → ℕ) : Prop where
  blk : Blk B
  fx : Fx (NA z) g g 1 ASH x
  eq : ∀ a < NA z, toM g g (x a) = ops B a
structure Ap (z gl gr) (x : ℕ → ℕ → ℕ → ℕ) (M : ℕ → Matrix (Ix gl) (Ix gr) ℝ) (e : ℕ → Ix gl → Ix gr → ℝ) : Prop where
  fx : Fx (NA z) gl gr 1 ASH x
  gd : ∀ a < NA z, Gd (qq gl) (qq gr) (ASH a) (M a)
  le : ∀ a < NA z, ∀ i j, |toM gl gr (x a) i j - M a i j| ≤ e (ish a) i j
theorem Ap.mirror {z M e} (h : Fx (NA z) g g 1 ASH x) (gd : ∀ a < NA z, Gd (qq g) (qq g) (ASH a) (M a)) (s : ∀ a < NA z, M (tra a) = (M a)ᵀ) (p : ∀ u i j, 0 ≤ e u i j ∧ e u j i = e u i j)
    (r : ℕ → ℕ → ℕ → Prop) (c : ∀ a < NA z, ∀ i j, r a i j ∧ y a i j = x a i j ∨ r (tra a) j i ∧ y a i j = x (tra a) j i)
    (H : ∀ a < NA z, ∀ i j : Ix g, r a i j → On 1 (ASH a) i j → |toM g g (x a) i j - M a i j| ≤ e (ish a) i j) : Ap z g g y M e := by
  replace H a (l : a < NA z) (i j : Ix g) (k : r a i j) : |vl (x a i j) - M a i j| ≤ e (ish a) i j := by
    by_cases o : On 1 (ASH a) i j; exact H a l i j k o; /-> o : ¬On 1 (ASH a) i j -/ simp [(h a l i j).2 o, (gd a l).off o, (p ..).1]
  refine ⟨fun a l i j => ?_, gd, fun a l i j => ?_⟩ <;> have t := tra_spec a l <;> obtain k | k := c a l i j <;> simp only [toM, of_apply, k.2]
  --> a : ℕ;  l : a < NA z;  i j : Ix g
  --> t : tra a < NA z ∧ bar a < NA z ∧ tra (tra a) = a ∧ ish (tra a) = ish a ∧ ASH (bar a) = ASH a ∧ ↑(ASH (tra a)) = -↑(ASH a)
  --> k : r a ↑i ↑j ∧ y a ↑i ↑j = x a ↑i ↑j
  --> ⊢ x a ↑i ↑j < 1152921504606846976 ∧ (¬On 1 (ASH a) i j → x a ↑i ↑j = 576460752303423488)
  exacts [h a l i j, (on_tra l).eq ▸ h _ t.1 j i, H a l i j k.1, by simpa [t, s a l, p _ i] using H _ t.1 j i k.1]
class Cm (m : ℕ) : Prop extends Md m where one : NX (MZ m) = 1

variable {m : ℕ} [h : Cm m]
local notation "z" => MZ m
def en (s : Conf z) : ℕ := (de m).symm s
theorem en_lt (s : Conf z) : en s < DC z := Fin.is_lt _
@[simp] theorem dec_en (s) : dec m (en s) = s := (de m).apply_symm_apply s
theorem classes (m) [h : Cm m] : type_of% ((hF.classes _ (model m).1).resolve_left h.one.not_gt) := (hF.classes _ (model m).1).resolve_left h.one.not_gt
theorem src_lt {c s} (l : c < NC z) (e : s < DC z) : src z c s < DC z := by
  have k := (classes m).2.2.2.1 c l
  --> k : CY z c < NY z ∧ CS z c < LD z (CY z c) ∧ CT z c < LD z (CY z c) ∧ CI z (CY z c) (CS z c) (CT z c) = c ∧ (c < 2 * SD z 0 ∨ CY z c ≠ 0 ∧ CY z c ≠ NY z - 1 ∨ CS z c ≠ CT z c) ∧ (2 * SD z 0 ≤ c ∨ CS z c = CT z c)
  simpa [Nat.div_eq_of_lt e, e.pos.ne'] using (radix (s := s) (p := src z c s) (WY_pos m (CY z c)) k.2.2.1 (by simp [src_eq, ydig_eq])).2 (DC z) 0
    (.inr (by rw [← WY_succ, DC_eq, WY_eq]; /-> ⊢ (fun «z» y => ∏ k ∈ range y, LD «z» k) z (CY z c + 1) ∣ (fun «z» => (fun «z» y => ∏ k ∈ range y, LD «z» k) «z» (NY «z»)) z -/ exact prod_dvd_prod_of_subset _ _ _ (by simp [k.1])))
theorem en_dec {s} (e : s < DC z) : en (dec m s) = s := congr($((de m).symm_apply_apply ⟨s, e⟩).1)
def EE (m) [Cm m] (c : ℕ) : Mat (Conf (MZ m)) := of fun s t => if ydig (MZ m) (CY (MZ m) c) (en s) = CS (MZ m) c then (1 : Mat _) (dec m (src (MZ m) c (en s))) t else 0
theorem EE_sum (y : Fin (NY z)) (o : ℕ → ℕ → ℝ) : ∑ c ∈ range (NC z), (if CY z c = y then o (CS z c) (CT z c) else 0) • EE m c = on y (sq2 _ o) := by
  refine ext_iff_mulVec.2 fun ψ => funext fun s => ?_
  --> ψ : Conf z → ℝ;  s : Conf z  ⊢ ((∑ c ∈ range (NC z), …) *ᵥ ψ) s = ((on y) (sq2 (LD z ↑y) o) *ᵥ ψ) s
  obtain ⟨-, -, -, a, b⟩ := classes m; replace b (t : Fin _) := b y y.2 _ (s y).2 t t.2
  --> a : ∀ c < NC z, CY z c < NY z ∧ CS z c < LD z (CY z c) ∧ CT z c < LD z (CY z c) ∧ CI z (CY z c) (CS z c) (CT z c) = c ∧ (c < 2 * SD z 0 ∨ CY z c ≠ 0 ∧ CY z c ≠ NY z - 1 ∨ CS z c ≠ CT z c) ∧ (2 * SD z 0 ≤ c ∨ CS z c = CT z c)
  --> b : ∀ (t : Fin (LD z ↑y)), CI z ↑y ↑(s y) ↑t < NC z ∧ CY z (CI z ↑y ↑(s y) ↑t) = ↑y ∧ CS z (CI z ↑y ↑(s y) ↑t) = ↑(s y) ∧ CT z (CI z ↑y ↑(s y) ↑t) = ↑t
  rw [on_app, sum_mulVec, Finset.sum_apply]
  --> ⊢ ∑ c ∈ range (NC z), ((… • EE m c) *ᵥ ψ) s = ∑ a, sq2 (LD z ↑y) o (s y) a * ψ (Function.update s y a)
  refine (sum_of_injOn (CI z y (s y) ·.1) (fun t _ u _ e => by have := b t; have := b u; clear a b; grind only) (by simp [Set.MapsTo, b]) (fun c l e => ?_) fun t _ => ?_).symm
  --> c : ℕ;  l : c ∈ range (NC z);  e : c ∉ (fun x => CI z ↑y ↑(s y) ↑x) '' ↑univ
  --> ⊢ (((if CY z c = ↑y then o (CS z c) (CT z c) else 0) • EE m c) *ᵥ ψ) s = 0
  · replace a := a c (mem_range.1 l); split_ifs with p; swap; /-> a : CY z c < NY z ∧ CS z c < LD z (CY z c) ∧ CT z c < LD z (CY z c) ∧ CI z (CY z c) (CS z c) (CT z c) = c ∧ (c < 2 * SD z 0 ∨ CY z c ≠ 0 ∧ CY z c ≠ NY z - 1 ∨ CS z c ≠ CT z c) ∧ (2 * SD z 0 ≤ c ∨ CS z c = CT z c);  p : ¬CY z c = ↑y  ⊢ ((0 • EE m c) *ᵥ ψ) s = 0 -/ simp
    --> a : CY z c < NY z ∧ CS z c < LD z (CY z c) ∧ CT z c < LD z (CY z c) ∧ CI z (CY z c) (CS z c) (CT z c) = c ∧ (c < 2 * SD z 0 ∨ CY z c ≠ 0 ∧ CY z c ≠ NY z - 1 ∨ CS z c ≠ CT z c) ∧ (2 * SD z 0 ≤ c ∨ CS z c = CT z c)
    --> p : CY z c = ↑y  ⊢ ((o (CS z c) (CT z c) • EE m c) *ᵥ ψ) s = 0
    rw [p] at a; simp [mulVec, dotProduct, EE, p, ← dec_val]; /-> a : ↑y < NY z ∧ CS z c < LD z ↑y ∧ CT z c < LD z ↑y ∧ CI z (↑y) (CS z c) (CT z c) = c ∧ (c < 2 * SD z 0 ∨ ↑y ≠ 0 ∧ ↑y ≠ NY z - 1 ∨ CS z c ≠ CT z c) ∧ (2 * SD z 0 ≤ c ∨ CS z c = CT z c)  ⊢ ↑(s y) = CS z c → ∑ x, o (CS z c) (CT z c) * 1 (dec m (src z c (en s))) x * ψ x = 0 -/ exact fun q => (e ⟨⟨_, a.2.2.1⟩, by simp [q, a]⟩).elim
  --> t : Fin (LD z ↑y);  x✝ : t ∈ univ
  --> ⊢ sq2 (LD z ↑y) o (s y) t * ψ (Function.update s y t) = (((if CY z (CI z ↑y ↑(s y) ↑t) = ↑y then o (CS z (CI z ↑y ↑(s y) ↑t)) (CT z (CI z ↑y ↑(s y) ↑t)) else 0) • EE m (CI z ↑y ↑(s y) ↑t)) *ᵥ ψ) s
  have p := (pos_eq 0 y 0).1; have := congr($(p.set (en s) t) 0)
  --> p : Pos m ((↑0 * NY z + ↑y) * 3 + 0) 0 0 y
  --> this : dec2 m (put z ((↑0 * NY z + ↑y) * 3 + 0) 0 (en s) ↑t) 0 = Function.update (dec2 m (en s)) 0 (Function.update (dec2 m (en s) 0) y t) 0
  simp only [put_eq, p.get, BW_eq, p.1, p.2] at this; simp [dec2] at this
  --> this : dec m (en s + ↑t * WY z ↑y - ↑(s y) * WY z ↑y) = Function.update s y t
  simp [mulVec, dotProduct, EE, b, src_eq, ← dec_val, one_apply, this, sq2]
def PP (m a) := if a = 1 then 0 else ops (CC m) a
theorem CC_P (c) : (CC m).2 c = on c.1 (sq2 _ (lop m c.1 c.2)) := rfl
theorem coP_sum : ∀ a < NA z, ∑ c ∈ range (NC z), coP m z a c • EE m c = PP m a := NA_ind (by
    --> ⊢ ∑ c ∈ range (NC z), coP m z 0 c • EE m c = PP m 0
    have k y := (EE_sum (m := m) y fun s t => if s = t then 0.5 else 0).trans (c := on y ((0.5 : ℝ) • 1)) (congrArg _ <| by ext; /-> y : Fin (NY z);  i✝ j✝ : Fin (LD z ↑y)  ⊢ sq2 (LD z ↑y) (fun s t => if s = t then 0.5 else 0) i✝ j✝ = (0.5 • 1) i✝ j✝ -/ simp [sq2, Fin.val_inj, one_apply])
    --> k : ∀ (y : Fin (NY z)), ∑ c ∈ range (NC z), (if CY z c = ↑y then if CS z c = CT z c then 0.5 else 0 else 0) • EE m c = (on y) (0.5 • 1)
    convert! congr($(k 0) + $(k ⟨NY z - 1, Nat.sub_one_lt NeZero.out⟩)) using 1
    --> ⊢ … = ∑ c ∈ range (NC z), (if CY z c = ↑0 then if CS z c = CT z c then 0.5 else 0 else 0) • EE m c + ∑ c ∈ range (NC z), (if CY z c = ↑⟨NY z - 1, ⋯⟩ then if CS z c = CT z c then 0.5 else 0 else 0) • EE m c
    · simp only [← sum_add_distrib, ← add_smul]; congr! 2; simp [coP_eq]; /-> a✝ : x✝ ∈ range (NC z)  ⊢ (if CS z x✝ = CT z x✝ then (if CY z x✝ = 0 then 0.5 else 0) + if CY z x✝ = NY z - 1 then 0.5 else 0 else 0) = (if CY z x✝ = 0 then if CS z x✝ = CT z x✝ then 0.5 else 0 else 0) + if CY z x✝ = NY z - 1 then if CS z x✝ = CT z x✝ then 0.5 else 0 else 0 -/ split_ifs <;> simp
    --> ⊢ PP m 0 = (on 0) (0.5 • 1) + (on ⟨NY z - 1, ⋯⟩) (0.5 • 1)
    · simp [PP]; /-> ⊢ 1 = 0.5 • 1 + 0.5 • 1 -/ module)
  (by simp [coP_eq, PP]) fun c => by rw [PP, if_neg (by simp), ops_enc, CC_P, ← EE_sum]; /-> ⊢ ∑ c_1 ∈ range (NC z), coP m z (enc c) c_1 • EE m c_1 = ∑ c_1 ∈ range (NC z), (if CY z c_1 = ↑c.1 then lop m (↑c.1) (↑c.2) (CS z c_1) (CT z c_1) else 0) • EE m c_1 -/ simp +contextual [coP_eq, enc, idx c.2.2]
theorem ip_sum {α} (s : Finset α) (c : α → ℝ) (E : α → Mat ι) (F) : ∑ a ∈ s, c a * ip (E a) F = ip (∑ a ∈ s, c a • E a) F := by simp [ip, Finset.sum_mul]
theorem coX_sum (l : a < NA z) (F H) : ∑ f ∈ range (NG z), coX m a f * ip (EE m (if f < NC z then f else f - NC z)) (if f < NC z then F else H) =
    if a = 1 then ip 1 H else ip (ops (CC m) a) F := by
  obtain ⟨p, -, -, q, -⟩ := classes m
  --> p : 2 * SD z 0 ≤ NC z
  --> q : ∀ c < NC z, CY z c < NY z ∧ CS z c < LD z (CY z c) ∧ CT z c < LD z (CY z c) ∧ CI z (CY z c) (CS z c) (CT z c) = c ∧ (c < 2 * SD z 0 ∨ CY z c ≠ 0 ∧ CY z c ≠ NY z - 1 ∨ CS z c ≠ CT z c) ∧ (2 * SD z 0 ≤ c ∨ CS z c = CT z c)
  rw [NG_eq, sum_range_add, sum_congr rfl (g := fun c => coP m z a c * ip (EE m c) F) (by simp +contextual [coX_eq]), ip_sum, coP_sum a l]
  --> ⊢ ip (PP m a) F + ∑ x ∈ range (2 * SD z 0), coX m a (NC z + x) * ip (EE m (if NC z + x < NC z then NC z + x else NC z + x - NC z)) (if NC z + x < NC z then F else H) = …
  by_cases e : a = 1 <;> simp [coX_eq, e, PP]
  --> e : a = 1  ⊢ ip 0 F + ∑ x ∈ range (2 * SD z 0), coP m z 0 x * ip (EE m x) H = ip 1 H
  rw [sum_subset (range_mono p) fun c l e => by have := (q c (mem_range.1 l)).2.2.2; simp at e; rcases this.2.1.resolve_left e.not_gt with e | e <;> simp [coP_eq, e], ip_sum, coP_sum 0 (by simp)]; /-> ⊢ ip 0 F + ip (PP m 0) H = ip 1 H -/ simp [PP, ip]

theorem terms_sum (s : Conf z) (F : ℕ → ℕ → ℝ) (e : ∀ c t, c < NC z → USED z c = 0 ∨ ACT z t = 0 → F c t = 0) : let r := 65536 * z + en s
    ∑ t ∈ range (terms_len r), F (terms_key (terms_lo r + t)) (TSRC (terms_lo r + t)) = ∑ c ∈ range (NC z), ∑ t, EE m c s t * F c (en t) := by
  intro r; have := (model m).1; have := en_lt s; have := (classes m).2.2.1
  --> r : ℕ;  this✝¹ : z < NZ;  this✝ : en s < DC z;  this : DC z ≤ 65536
  --> ⊢ ∑ t ∈ range (terms_len r), F (terms_key (terms_lo r + t)) (TSRC (terms_lo r + t)) = ∑ c ∈ range (NC z), ∑ t, EE m c s t * F c (en t)
  obtain ⟨l, p⟩ : r < 65536 * NZ ∧ r / 65536 = z ∧ r % 65536 = en s := by omega
  rw [sum_congr rfl fun t k => by rw [hF.tsrc r l t (mem_range.1 k), p.1, p.2]]
  --> ⊢ ∑ t ∈ range (terms_len r), F (terms_key (terms_lo r + t)) (src z (terms_key (terms_lo r + t)) (en s)) = …
  refine (hF.terms.sum l fun c => F c (src z c (en s))).trans (sum_congr (by simp [terms_K__eq, p, en_lt]) fun c k => ?_)
  --> c : ℕ;  k : c ∈ range (NC z)
  --> ⊢ (if terms_w_ r c = 0 then 0 else F c (src z c (en s))) = ∑ t, EE m c s t * F c (en t)
  have := mem_range.1 k; simp [terms_w__eq, p, hit_eq, EE, one_apply, en_dec (src_lt (mem_range.1 k) (en_lt s))]; /-> this : c < NC z  ⊢ (if ydig z (CY z c) (en s) = CS z c → USED z c = 0 ∨ ACT z (src z c (en s)) = 0 then 0 else F c (src z c (en s))) = if ydig z (CY z c) (en s) = CS z c then F c (src z c (en s)) else 0 -/ grind only
theorem mems_sum {c} (k : c < NC z) (F : ℕ → ℕ → ℝ) (e : ∀ s, ydig z (CY z c) s = CS z c → ACT z s = 0 ∨ ACT z (src z c s) = 0 → F s (src z c s) = 0) : let r := 512 * z + c
    ∑ t ∈ range (mems_len r), F (mems_key (mems_lo r + t)) (MSRC (mems_lo r + t)) = ip (EE m c) (of fun s t => F (en s) (en t)) := by
  intro r; have := (model m).1; have := (classes m).2.1
  --> r : ℕ;  this✝ : z < NZ;  this : NC z ≤ 512
  --> ⊢ ∑ t ∈ range (mems_len r), F (mems_key (mems_lo r + t)) (MSRC (mems_lo r + t)) = ip (EE m c) (of fun s t => F (en s) (en t))
  obtain ⟨l, p⟩ : r < 512 * NZ ∧ r / 512 = z ∧ r % 512 = c := by omega
  rw [sum_congr rfl fun t k => by rw [hF.msrc r l t (mem_range.1 k), p.1, p.2]]
  --> ⊢ ∑ t ∈ range (mems_len r), F (mems_key (mems_lo r + t)) (src z c (mems_key (mems_lo r + t))) = …
  refine (hF.mems.sum l fun s => F s (src z c s)).trans ?_
  --> ⊢ (∑ k ∈ range (mems_K_ r), if mems_w_ r k = 0 then 0 else F k (src z c k)) = …
  simp only [mems_K__eq, mems_w__eq, p, k, if_true]; rw [sum_range, ← (de m).symm.sum_comp, ip_eq]; congr! 1 with s
  --> s : Conf z;  a✝ : s ∈ univ
  --> ⊢ (if ACT z ↑((de m).symm s) * hit z c ↑((de m).symm s) = 0 then 0 else F (↑((de m).symm s)) (src z c ↑((de m).symm s))) = ∑ j, EE m c s j * of (fun s t => F (en s) (en t)) s j
  rw [← en]; simp [hit_eq, EE, one_apply, en_dec (src_lt k (en_lt s))]; /-> ⊢ (if ydig z (CY z c) (en s) = CS z c → ACT z (en s) = 0 ∨ ACT z (src z c (en s)) = 0 then 0 else F (en s) (src z c (en s))) = if ydig z (CY z c) (en s) = CS z c then F (en s) (src z c (en s)) else 0 -/ grind only
theorem mems_mem {c t} (k : c < NC z) (l : t ∈ range (mems_len (512 * z + c))) : mems_key (mems_lo (512 * z + c) + t) < DC z ∧ ACT z (mems_key (mems_lo (512 * z + c) + t)) ≠ 0 := by
  have := (model m).1; have := (classes m).2.1
  --> this✝ : z < NZ;  this : NC z ≤ 512
  have : mems_key (mems_lo _ + t) < _ ∧ mems_w_ _ (mems_key (mems_lo _ + t)) ≠ 0 := hF.mems.mem (by omega) (mem_range.1 l)
  --> this : mems_key (mems_lo (512 * z + c) + t) < mems_K_ (512 * z + c) ∧ mems_w_ (512 * z + c) (mems_key (mems_lo (512 * z + c) + t)) ≠ 0
  simp [mems_K__eq, mems_w__eq, show (512 * z + c) / 512 = z ∧ c % 512 = c by omega, k] at this; /-> this : … < DC z ∧ ¬ACT z … = 0 ∧ ¬hit z c (mems_key (mems_lo (512 * z + c) + t)) = 0 -/ tauto
theorem coefs_sum (e : n / 3 = m) (l : f < coF n) : let r := 512 * n + f; r / 512 = n ∧ r % 512 = f ∧ (∀ t < coefs_len r, coefs_key (coefs_lo r + t) < coK n) ∧
    ∀ F : ℕ → ℝ, ∑ t ∈ range (coefs_len r), CO n f (coefs_key (coefs_lo r + t)) * F (coefs_key (coefs_lo r + t)) = ∑ k ∈ range (coK n), CO n f k * F k := by
  intro r; have := h.lt; have := (classes m).2.1; have := shape m
  --> r : ℕ;  this✝¹ : m < NM;  this✝ : NC z ≤ 512
  --> this : 0 < NX z ∧ 2 ≤ NY z ∧ NY z ≤ 6 ∧ 0 < SD z 1 ∧ SD z 1 ≤ SD z 0 ∧ SD z 0 ≤ 5
  --> ⊢ r / 512 = n ∧ r % 512 = f ∧ (∀ t < coefs_len r, coefs_key (coefs_lo r + t) < coK n) ∧ ∀ (F : ℕ → ℝ), ∑ t ∈ range (coefs_len r), CO n f (coefs_key (coefs_lo r + t)) * F (coefs_key (coefs_lo r + t)) = ∑ k ∈ range (coK n), CO n f k * F k
  obtain ⟨l, p⟩ : r < 1536 * NM ∧ r / 512 = n ∧ r % 512 = f := by simp only [coF_eq, e, NA_eq] at l; /-> l : f < if n % 3 = 0 then NC z else if n % 3 = 1 then 2 + NY z * 9 else NY z * 9 * 9 -/ split_ifs at l <;> omega
  refine ⟨p.1, p.2, fun t k => by simpa [coefs_K__eq, *] using! (hF.coefs.mem l k).1, fun F => (hF.coefs.sum l fun k => CO n f k * F k).trans (sum_congr ?_ ?_)⟩ <;>
  simp +contextual [coefs_K__eq, coefs_w__eq, *]
theorem _root_.G.Mix.sec {sx} (S : Mix n sh sx x) (e : n / 3 = m) (l : f < coF n) {k} (lk : k ∈ range (coK n)) : CO n f k = 0 ∨ (sx k : Z16) = sh f := by
  refine or_iff_not_imp_right.2 fun c => ?_
  --> c : ¬↑(sx k) = ↑(sh f)  ⊢ CO n f k = 0
  simpa [mem_range.1 lk] using ((coefs_sum e l).2.2.2 (if · = k then 1 else 0)).symm.trans (sum_eq_zero fun t p => by
    --> t : ℕ;  p : t ∈ range (coefs_len (512 * n + f))
    --> ⊢ (CO n f (coefs_key (coefs_lo (512 * n + f) + t)) * if coefs_key (coefs_lo (512 * n + f) + t) = k then 1 else 0) = 0
    rw [if_neg, mul_zero]; rintro rfl; /-> lk : coefs_key (coefs_lo (512 * n + f) + t) ∈ range (coK n);  c : ¬↑(sx (coefs_key (coefs_lo (512 * n + f) + t))) = ↑(sh f)  ⊢ False -/ exact c ((ZMod.natCast_eq_natCast_iff' ..).2 ((S.ok f l).2 t (mem_range.1 p))))
theorem _root_.G.Mix.near {sx} (S : Mix n sh sx x) (e : n / 3 = m ∧ f < coF n ∧ coK n = F) (X : Fx F gl gr 1 sx x) {i : Ix gl} {j : Ix gr} (o : On 1 (sh f) i j) (k : Ok (S.out f i j))
    {R ε : ℕ → ℝ} (r : ∀ k < F, On 1 (sx k) i j → |vl (x k i j) - R k| ≤ ε k) : |vl (S.out f i j) - ∑ k ∈ range F, CO n f k * R k| ≤ S.e + ∑ k ∈ range F, |CO n f k| * ε k := by
  obtain ⟨e, l, rfl⟩ := e; obtain ⟨p, q, b, s⟩ := coefs_sum e l
  --> e : n / 3 = m;  l : f < coF n;  X : Fx (coK n) gl gr 1 sx x
  --> r : ∀ k < coK n, On 1 (sx k) i j → |vl (x k ↑i ↑j) - R k| ≤ ε k;  p : (512 * n + f) / 512 = n
  --> q : (512 * n + f) % 512 = f
  --> b : ∀ t < coefs_len (512 * n + f), coefs_key (coefs_lo (512 * n + f) + t) < coK n
  --> s : ∀ (F : ℕ → ℝ), ∑ t ∈ range (coefs_len (512 * n + f)), CO n f (coefs_key (coefs_lo (512 * n + f) + t)) * F (coefs_key (coefs_lo (512 * n + f) + t)) = ∑ k ∈ range (coK n), CO n f k * F k
  --> ⊢ |vl (S.out f ↑i ↑j) - ∑ k ∈ range (coK n), CO n f k * R k| ≤ S.e + ∑ k ∈ range (coK n), |CO n f k| * ε k
  refine N.near (b := ∑ k ∈ range (coK n), CO n f k * vl (x k i j)) ?_ (sum_near (s := range _) fun k p => ?_)
  --> ⊢ |vl (S.out f ↑i ↑j) - ∑ k ∈ range (coK n), CO n f k * vl (x k ↑i ↑j)| ≤ S.e
  · have := mac_sum rfl congr($S.out_eq f i j) k; rw [val_O, add_zero] at this
    --> this : |vl (S.out f ↑i ↑j) - ∑ t ∈ range (coefs_len (512 * n + f)), vl (COX (coefs_lo (512 * n + f) + t)) * vl (x (coefs_key (coefs_lo (512 * n + f) + t)) ↑i ↑j)| ≤ ↑(coefs_len (512 * n + f)) * ulp
    grw [← s, ← (S.ok f l).1]; simp only [COE_eq, p, q, sum_add_distrib, sum_const, card_range, nsmul_eq_mul]
    --> ⊢ |vl (S.out f ↑i ↑j) - ∑ t ∈ range (coefs_len (512 * n + f)), CO n f (coefs_key (coefs_lo (512 * n + f) + t)) * vl (x (coefs_key (coefs_lo (512 * n + f) + t)) ↑i ↑j)| ≤ ↑(coefs_len (512 * n + f)) * ulp + ∑ x ∈ range (coefs_len (512 * n + f)), 32 * |vl (COX (coefs_lo (512 * n + f) + x)) - CO n f (coefs_key (coefs_lo (512 * n + f) + x))|
    refine N.near this (sum_near fun t p => ?_)
    --> t : ℕ;  p : t ∈ range (coefs_len (512 * n + f))
    --> ⊢ |vl (COX (coefs_lo (512 * n + f) + t)) * … - CO n f (coefs_key (coefs_lo (512 * n + f) + t)) * vl (x (coefs_key (coefs_lo (512 * n + f) + t)) ↑i ↑j)| ≤ 32 * |vl (COX (coefs_lo (512 * n + f) + t)) - CO n f (coefs_key (coefs_lo (512 * n + f) + t))|
    have := (X _ (b t (mem_range.1 p)) i j).1; generalize x _ _ _ = y at this ⊢
    --> y : ℕ;  this : y < 1152921504606846976  ⊢ |… * vl y - … * vl y| ≤ …
    rw [← sub_mul, abs_mul, mul_comm]; gcongr; rify at this; push_cast [val_def, ulp_eq, abs_le]; /-> this : ↑y < 1152921504606846976  ⊢ -32 ≤ (↑y - 576460752303423488) * (1 / 18014398509481984) ∧ (↑y - 576460752303423488) * (1 / 18014398509481984) ≤ 32 -/ constructor <;> linarith only [this]
  --> k : ℕ;  p : k ∈ range (coK n)  ⊢ |CO n f k * vl (x k ↑i ↑j) - CO n f k * R k| ≤ |CO n f k| * ε k
  obtain c | c := S.sec e l p; simp [c]; /-> c : ↑(sx k) = ↑(sh f) -/ grw [← mul_sub, abs_mul, r k (mem_range.1 p) (by rwa [On, c])]

def big (m : ℕ) [Cm m] (g gs) (x : ℕ → ℕ → ℕ → ℕ) : Matrix (Ix g × Conf (MZ m)) (Ix gs) ℝ := of fun p i => vl (x (en p.2) i p.1)
structure Ten (m g gs) (x : ℕ → ℕ → ℕ → ℕ) : Prop where
  fx : Fx (DC (MZ m)) gs g 15 (CQ (MZ m)) x
  sh : Short 0 x
  act : ∀ s i j, ACT (MZ m) s = 0 → x s i j = 𝐎
theorem kron_big (P : Mat (Ix g)) (Q : Mat (Conf z)) (b : Ix g) (s : Conf z) (j : Ix gl) : (P ⊗ₖ Q * big m g gl x) (b, s) j = ∑ t, Q s t * ∑ k, P b k * vl (x (en t) j k) := by
  rw [Matrix.mul_apply, Fintype.sum_prod_type_right]; /-> ⊢ ∑ y, ∑ x_1, kroneckerMap (fun x1 x2 => x1 * x2) P Q (b, s) (x_1, y) * big m g gl x (x_1, y) j = … -/ simp only [big, Finset.mul_sum, of_apply, kroneckerMap_apply, mul_assoc, mul_left_comm]

theorem apply_spec [Sp g] (M : Mix (3 * m) (CSH z) ASH y) {B : Fam (NC z) g g 1 (CSH z) M.out} {Y : Dns (NC z) g g 1 (CSH z) B.get} {S : Sparse (DC z) gl g 15 (CQ z) A}
    (P : Prodt (DC z) (CQ z) (terms_lo <| 65536 * z + ·) (terms_len <| 65536 * z + ·) (fun _ => 0) terms_key TSRC (NC z) g (CSH z) Y.T (DC z) gl 15 (CQ z) S.L.c.ptr S.L.c.T S.tot g 0 15 Y.my.fb S.my.fb)
    (hy : Fx (NA z) g g 1 ASH y) (T : Ten m g gl A) (s : Conf z) {i : Ix g} {j : Ix gl} (o : On 15 (CQ z (en s)) i j) (k : Ok (P.out (en s) i j)) :
    0 ≤ M.e ∧ |vl (P.out (en s) i j) - ∑ a ∈ range (NA z), sgn a * (toM g g (y a) ⊗ₖ PP m (bar a) * big m g gl A) (i, s) j| ≤
      terms_len (65536 * z + en s) * edot g 0 + M.e * (P.off (en s) j * 16 * ulp) := by
  have e0 : 0 ≤ M.e := (M.ok 0 (by have := (classes m).1; have := shape m; simp [coF_eq]; omega)).1.le.trans' (by have := ulp_pos; rw [COE_eq]; /-> this : 0 < ulp  ⊢ 0 ≤ (fun r => ∑ t ∈ range (coefs_len r), (ulp + 32 * |vl (COX (coefs_lo r + t)) - CO (r / 512) (r % 512) (coefs_key (coefs_lo r + t))|)) (512 * (3 * m) + 0) -/ positivity)
  have b c (l : c < NC z) (k : Ix g) : |vl (B.get c i k) - ∑ a ∈ range (NA z), CO (3 * m) c a * vl (y a i k)| ≤ M.e := by
    have e : 3 * m / 3 = m ∧ c < coF (3 * m) ∧ coK (3 * m) = NA z := by simp [coF_eq, coK_eq, l]
    by_cases o : On 1 (CSH z c) i k
    --> o : On 1 (CSH z c) i k
    · simpa [(B.on l o).1] using M.near e hy o (B.on l o).2 (R := fun a => vl (y a i k)) (ε := 0) (by simp)
    --> o : ¬On 1 (CSH z c) i k
    rw [B.off o, sum_eq_zero fun a p => ?_]; /-> ⊢ |vl 576460752303423488 - 0| ≤ M.e -/ simpa
    --> a : ℕ;  p : a ∈ range (NA z)  ⊢ CO (3 * m) c a * vl (y a ↑i ↑k) = 0
    rcases M.sec e.1 e.2.1 (e.2.2 ▸ p) with c | c; simp [c]; /-> l : c✝ < NC z;  e : 3 * m / 3 = m ∧ c✝ < coF (3 * m) ∧ coK (3 * m) = NA z;  o : ¬On 1 (CSH z c✝) i k;  c : ↑(ASH a) = ↑(CSH z c✝)  ⊢ CO (3 * m) c✝ a * vl (y a ↑i ↑k) = 0 -/ simp [(hy a (mem_range.1 p) i k).2 (by rwa [On, c])]
  refine ⟨e0, near (P.near B.fx T.fx T.sh (en_lt s) o k) ?_⟩
  --> ⊢ |∑ t ∈ range (terms_len (65536 * z + en s)), ∑ k, vl (B.get (0 + terms_key (terms_lo (65536 * z + en s) + t)) ↑i ↑k) * vl (A (TSRC (terms_lo (65536 * z + en s) + t)) ↑j ↑k) - …| ≤ …
  rw [P.total T.fx T.sh (en_lt s), Finset.mul_sum, ← (terms_sum s (fun c t => ∑ k : Ix g, (∑ a ∈ range (NA z), CO (3 * m) c a * vl (y a i k)) * vl (A t j k))
    (fun c t l e => e.elim (fun e => sum_eq_zero fun k _ => mul_eq_zero_of_left (sum_eq_zero fun a p => by
      --> c t : ℕ;  l : c < NC z;  e✝ : USED z c = 0 ∨ ACT z t = 0;  e : USED z c = 0;  k : Ix g;  x✝ : k ∈ univ
      --> a : ℕ;  p : a ∈ range (NA z)  ⊢ CO (3 * m) c a * vl (y a ↑i ↑k) = 0
      simp [USED_eq, ← ZMod.natCast_eq_natCast_iff'] at e
      --> e : ∀ ⦃x : ℕ⦄, x < NA z → ¬↑(ASH x) = ↑(CSH z c)
      rw [(M.sec (m := m) (by simp) (by simpa [coF_eq]) (by simpa [coK_eq] using p)).resolve_right (e (mem_range.1 p)), zero_mul]) _) (by simp +contextual [T.act]))).trans (c := ∑ a ∈ range (NA z), sgn a * _) ?_]
  --> ⊢ |… - ∑ t ∈ range (terms_len (65536 * z + en s)), ∑ k, (∑ a ∈ range (NA z), CO (3 * m) (terms_key (terms_lo (65536 * z + en s) + t)) a * vl (y a ↑i ↑k)) * vl (A (TSRC (terms_lo (65536 * z + en s) + t)) ↑j ↑k)| ≤ ∑ i ∈ range (terms_len (65536 * z + en s)), M.e * ∑ k, |vl (A (TSRC (terms_lo (65536 * z + en s) + i)) ↑j ↑k)|
  · refine sum_near fun t p => ?_; rw [Finset.mul_sum]; refine sum_near fun k _ => ?_
    --> t : ℕ;  p : t ∈ range (terms_len (65536 * z + en s));  k : Ix g;  x✝ : k ∈ univ
    --> ⊢ |… - …| ≤ M.e * |vl (A (TSRC (terms_lo (65536 * z + en s) + t)) ↑j ↑k)|
    grw [← sub_mul, abs_mul, zero_add, b _ (by simpa using (P.ok.2 _ (en_lt s) t (mem_range.1 p)).1)]
  --> ⊢ ∑ c ∈ range (NC z), ∑ t, EE m c s t * ∑ k, (∑ a ∈ range (NA z), CO (3 * m) c a * vl (y a ↑i ↑k)) * vl (A (en t) ↑j ↑k) = …
  simp only [kron_big, Finset.sum_mul, Finset.mul_sum, sum_comm (t := range (NA z))]; congr! 1 with a p
  --> a : ℕ;  p : a ∈ range (NA z)
  --> ⊢ ∑ x ∈ range (NC z), ∑ x_1, ∑ i_1, EE m x s x_1 * (CO (3 * m) x a * vl (y a ↑i ↑i_1) * vl (A (en x_1) ↑j ↑i_1)) = ∑ x, ∑ i_1, sgn a * (PP m (bar a) s x * (toM g g (y a) i i_1 * vl (A (en x) ↑j ↑i_1)))
  simp only [← coP_sum _ (tra_spec a (mem_range.1 p)).2.1, Matrix.sum_apply, Finset.sum_mul, Finset.mul_sum, sum_comm (t := range (NC z))]
  --> ⊢ … = ∑ y_1 ∈ range (NC z), ∑ x, ∑ x_1, sgn a * ((coP m z (bar a) y_1 • EE m y_1) s x * (toM g g (y a) i x_1 * vl (A (en x) ↑j ↑x_1)))
  congr! 3; simp [CO_eq, coB_eq, toM]; /-> a✝² : x✝² ∈ range (NC z);  a✝¹ : x✝¹ ∈ univ;  a✝ : x✝ ∈ univ  ⊢ EE m x✝² s x✝¹ * (sgn a * coP m z (bar a) x✝² * vl (y a ↑i ↑x✝) * vl (A (en x✝¹) ↑j ↑x✝)) = sgn a * (coP m z (bar a) x✝² * EE m x✝² s x✝¹ * (vl (y a ↑i ↑x✝) * vl (A (en x✝¹) ↑j ↑x✝))) -/ ring

theorem CC_app (s : Conf z) (φ) : let r := RB z + en s;
    ((CC m).1 *ᵥ φ) s = ∑ t ∈ range (rows_len r), slotJ m z (en s) (rows_key (rows_lo r + t)) * φ (dec m (tgt z (en s) (rows_key (rows_lo r + t)))) := by
  obtain ⟨a, b⟩ := (hF.rowsok z (model m).1).2.2.resolve_left h.one.not_gt
  --> a : RN z = DC z;  b : ∀ i < RN z, RS (RB z + i) = i
  have l := a ▸ en_lt s
  --> l : en s < RN z
  refine .trans ?_ ((GH_app (fun x => φ (x 0)) (en s)).trans ((rows_sum l _ (by simp +contextual [b _ l])).symm.trans (by simp [dec2])))
  --> ⊢ ((CC m).1 *ᵥ φ) s = (GH m *ᵥ fun x => φ (x 0)) (dec2 m (en s))
  have : Subsingleton (Fin (NX z)) := h.one ▸ inferInstance
  simp [GH, rH, ringH, Fintype.sum_subsingleton _ (0 : Fin (NX z)), (model m).2.2.2.2.resolve_left h.one.not_gt, twm, TSG_eq, on_app, dec2]; /-> ⊢ ((CC m).1 *ᵥ φ) s = ∑ x, (CC m).1 s x * φ x -/ rfl
theorem CQ_en (s : Conf z) : (CQ z (en s) : Z16) = ∑ y, 15 ^ y.1 * (LQ (s y) : Z16) := by simp [CQ_eq, sum_range, ← dec_val]
def qE (p : Ix g × Conf z) := CQ z (en p.2) - qq g p.1
theorem qE_on {p : Ix g × Conf z} {j} : qq gl j = 0 + qE p ↔ On 15 (CQ z (en p.2)) j p.1 := by simp only [On, qE]; /-> ⊢ qq gl j = 0 + (↑(CQ z (en p.2)) - qq g p.1) ↔ qq g p.1 = ↑(CQ z (en p.2)) + ↑15 * qq gl j -/ grind only

structure Out (m g) [Cm m] (B : Site ℝ (Ix g) (Fin (NY (MZ m)) × Fin 9)) (A HA GG X : ℕ → ℕ → ℕ → ℕ) (e : ℕ → ℕ → ℝ) (eb : ℕ → ℝ) (eha : ℝ) : Prop where
  ten : Ten m g (g + 1) A
  fh : Fx (DC (MZ m)) (g + 1) g 15 (CQ (MZ m)) HA
  ha : ∀ p j, |(big m g (g + 1) HA - (ext B (CC m)).1 * big m g (g + 1) A) p j| ≤ eha
  gc : ∀ a < NA (MZ m), Gd (CQ (MZ m) <| en ·) (CQ (MZ m) <| en ·) (ASH a) (ops (CC m) a)
  ga : Gd qE (qq (g + 1)) 0 (big m g _ A)
  ge : ∀ a < NA (MZ m), Gd qE qE (ASH a) (ops (ext B (CC m)) a)
  fg : Fx (NC (MZ m)) (g + 1) (g + 1) 1 (CSH (MZ m)) GG
  gg : ∀ i j : Ix (g + 1), RANK (g + 1) i ≤ RANK (g + 1) j → ∀ c < NC (MZ m), On 1 (CSH (MZ m) c) i j →
    |vl (GG c i j) - ((big m g _ A)ᵀ * (1 : Mat (Ix g)) ⊗ₖ EE m c * big m g _ A) i j| ≤ mems_len (512 * MZ m + c) * edot g 0
  ap : Ap (MZ m) (g + 1) (g + 1) X (fun a => (big m g _ A)ᵀ * ops (ext B (CC m)) a * big m g _ A) fun u i j => e u i * e u j
  eb : ∀ u (i : Ix (g + 1)), 0 ≤ e u i ∧ e u i ≤ eb u

theorem _root_.G.Stage.spec [Sp g] [Sp (g + 1)] (S : Stage m g x) {B} (b : Is z g B x) : Out m g B S.A.get S.HA.get S.GG.get S.X S.e S.eb S.eha := by
  obtain ⟨_, rfl, _, rfl, _, rfl, _, rfl, A, S, mb, MB, dm, h0, H0, hlo, ht, hv, _, rfl, e0, hrow, ha, ha_eq, HA, _, rfl, da, _, rfl, g0, GG, mx, X0, X, hX, e1, base,
    lam, al, be, lmax, lamok, ⟨al0, be0, ab⟩, _, rfl, _, rfl, _, rfl⟩ := S
  --> hlo ht hv : ℕ → ℕ;  e0 : ℝ;  ha X : ℕ → ℕ → ℕ → ℕ;  e1 : ℝ;  lam : ℕ → ℕ;  al be lmax : ℝ
  --> HA : Fam (DC z) (g + 1) g 15 (fun s => CQ z s) ha
  --> A : Fam (DC z) (g + 1) g 15 (fun s => CQ z s) fun s i b => if ACT z s = 0 then 576460752303423488 else narrow (tensor g (g + 1) g z s i b)
  --> S : Sparse (DC z) (g + 1) g 15 (fun s => CQ z s) A.get;  mb : Mix (3 * m) (fun c => CSH z c) ASH x
  --> MB : Fam (NC z) g g 1 (fun c => CSH z c) mb.out;  dm : Dns (NC z) g g 1 (fun c => CSH z c) MB.get
  --> h0 : Prodt (DC z) (fun s => CQ z s) (fun s => terms_lo (65536 * z + s)) (fun s => terms_len (65536 * z + s)) (fun s => 0) terms_key TSRC (NC z) g (fun c => CSH z c) dm.T (DC z) (g + 1) 15 (fun s => CQ z s) S.L.c.ptr S.L.c.T S.tot g 0 15 dm.my.fb S.my.fb
  --> H0 : Fam (DC z) g (g + 1) 15 (fun s => CQ z s) h0.out
  --> hrow : ∀ s < DC z, ↑(terms_len (65536 * z + s)) * edot g 0 + ↑((fun s => rows_len (RB z + s)) s * 3) * ulp < e0 ∧ ∀ t < (fun s => rows_len (RB z + s)) s, ht (hlo s + t) = tgt z s (rows_key (rows_lo (RB z + s) + t)) ∧ ht (hlo s + t) < DC z ∧ (fun s => CQ z s) (ht (hlo s + t)) = (fun s => CQ z s) s ∧ |vl (hv (hlo s + t)) - slotJ m z s (rows_key (rows_lo (RB z + s) + t))| < ulp
  --> ha_eq : ha = fun s i b => let p := hlo s; let c := (fun s => rows_len (RB z + s)) s; let k := KK g b; let w := 4611686018427387904 / (c + 1); ∑ t ∈ range c, mac (hv (p + t)) (A.T (ht (p + t)) i k) w + H0.get s b i - c * w
  --> da : Dns (2 * DC z) (g + 1) g 15 (fun s => (fun s => CQ z s) (if s < DC z then s else s - DC z)) fun s i b => if s < DC z then A.get s i b else HA.get (s - DC z) i b
  --> g0 : Prodt (NG z) (fun c => CSH z c) (fun f => mems_lo (512 * z + (fun f => if f < NC z then f else f - NC z) f)) (fun f => mems_len (512 * z + (fun f => if f < NC z then f else f - NC z) f)) (fun f => if f < NC z then 0 else DC z) mems_key MSRC (2 * DC z) (g + 1) (fun s => (fun s => CQ z s) (if s < DC z then s else s - DC z)) da.T (DC z) (g + 1) 15 (fun s => CQ z s) S.L.c.ptr S.L.c.T S.tot g 0 1 da.my.fb S.my.fb
  --> GG : Fam (NG z) (g + 1) (g + 1) 1 (fun c => CSH z c) fun f i j => if RANK (g + 1) i ≤ RANK (g + 1) j then g0.out f i j else 576460752303423488
  --> mx : Mix (3 * m + 1) ASH (fun c => CSH z c) GG.get
  --> X0 : Fam (NA z) (g + 1) (g + 1) 1 ASH fun a i j => if RANK (g + 1) i ≤ RANK (g + 1) j then mx.out a i j else 576460752303423488
  --> hX : X = fun a i j => if RANK (g + 1) i ≤ RANK (g + 1) j then X0.get a i j else X0.get (tra a) j i
  --> base : ∀ a < NA z, mx.e + ∑ f ∈ range (NG z), |coX m a f| * (↑(mems_len (512 * z + (fun f => if f < NC z then f else f - NC z) f)) * edot g 0) < e1
  --> lamok : ∀ j < NN (g + 1), ↑(lam j * 16) * ulp < lmax ∧ ∑ f ∈ range (NG z), |coX m 1 f| * ↑(g0.off f j) < ↑(lam j) ∧ ∀ s < DC z, h0.off s j ≤ NY z * lam j
  --> al0 : 0 < al;  be0 : 0 < be;  ab : e1 < al * al ∧ e0 < al * be ∧ mb.e * ↑(NY z) < be * be  ⊢ (long)
  dsimp only; have u := ulp_pos; push_cast at lamok hrow
  --> u : 0 < ulp
  --> lamok : ∀ j < NN (g + 1), ↑(lam j) * 16 * ulp < lmax ∧ ∑ x ∈ range (NG z), |coX m 1 x| * ↑(g0.off x j) < ↑(lam j) ∧ …
  --> hrow : ∀ s < DC z, … + ↑(rows_len (RB z + s)) * 3 * ulp < e0 ∧ ∀ t < rows_len (RB z + s), … ∧ ht (hlo s + t) < DC z ∧ CQ z (ht (hlo s + t)) = CQ z s ∧ …
  --> ⊢ Out m g B A.get HA.get GG.get X (fun u i => al + ↑u * (be * (↑(lam i * 16) * ulp))) (fun u => al + ↑u * (be * lmax)) (e0 + mb.e * ↑(NY z) * lmax)
  have T : Ten m g (g + 1) A.get := ⟨A.fx, A.short ⟨by simp, fun _ _ _ => by simp only [narrow_eq]; split <;> omega⟩, by simp +contextual [A.get_eq, A.T_eq]⟩
  have gc : ∀ a < NA z, Gd (CQ z <| en ·) (CQ z <| en ·) (ASH a) (ops (CC m) a) := by
    refine NA_ind (by simp [Gd, one_apply]) (fun s t e => ?_) fun c s t e => ?_
    --> s t : Conf z;  e : ops (CC m) 1 s t ≠ 0
    --> ⊢ (fun x => ↑(CQ z (en x))) t = ↑(ASH 1) + (fun x => ↑(CQ z (en x))) s
    · obtain ⟨k, l, e⟩ := exists_ne_zero_of_sum_ne_zero ((CC_app s (Pi.single t 1)).symm.trans_ne (by simpa using e))
      --> k : ℕ;  l : k ∈ range (rows_len (RB z + en s))
      --> e : slotJ m z (en s) (rows_key (rows_lo (RB z + en s) + k)) * Pi.single t 1 (dec m (tgt z (en s) (rows_key (rows_lo (RB z + en s) + k)))) ≠ 0
      obtain ⟨p, q, r, -⟩ := (hrow _ (en_lt s)).2 k (mem_range.1 l)
      --> p : ht (hlo (en s) + k) = tgt z (en s) (rows_key (rows_lo (RB z + en s) + k))
      --> q : ht (hlo (en s) + k) < DC z;  r : CQ z (ht (hlo (en s) + k)) = CQ z (en s)
      simp [Pi.single_apply, ← p] at e; /-> e : dec m (ht (hlo (en s) + k)) = t ∧ ¬slotJ m z (en s) (rows_key (rows_lo (RB z + en s) + k)) = 0 -/ simp [← e.1, en_dec q, r]
    --> c : Fin (NY z) × Fin 9;  s t : Conf z;  e : ops (CC m) (enc c) s t ≠ 0
    --> ⊢ (fun x => ↑(CQ z (en x))) t = ↑(ASH (enc c)) + (fun x => ↑(CQ z (en x))) s
    simp [CC_P, on_apply] at e; simp only [CQ_en, ASH_enc, Fintype.sum_eq_add_sum_compl c.1, ((lop_spec _ _ _).2 _ (by omega)).2 e.2]
    --> e : (∀ (j : Fin (NY z)), ¬j = c.1 → s j = t j) ∧ ¬sq2 (LD z ↑c.1) (lop m ↑c.1 ↑c.2) (s c.1) (t c.1) = 0
    --> ⊢ 15 ^ ↑c.1 * (↑(LQ ↑(s c.1)) + ↑(chq ↑c.2)) + ∑ y ∈ {c.1}ᶜ, 15 ^ ↑y * ↑(LQ ↑(t y)) = 15 ^ ↑c.1 * ↑(chq ↑c.2) + (15 ^ ↑c.1 * ↑(LQ ↑(s c.1)) + ∑ y ∈ {c.1}ᶜ, 15 ^ ↑y * ↑(LQ ↑(s y)))
    rw [sum_congr rfl fun y p => by rw [← e.1 y (by simpa using p)]]; /-> ⊢ … + … = 15 ^ ↑c.1 * ↑(chq ↑c.2) + (15 ^ ↑c.1 * ↑(LQ ↑(s c.1)) + ∑ y ∈ {c.1}ᶜ, 15 ^ ↑y * ↑(LQ ↑(s y))) -/ ring
  have gA : Gd qE (qq (g + 1)) 0 (big m g _ A.get) := fun p j e => qE_on.2 (T.fx.on (en_lt _) e)
  --> gA : Gd qE (qq (g + 1)) 0 (big m g (g + 1) A.get)
  have gE : ∀ a < NA z, Gd qE qE (ASH a) (ops (ext B (CC m)) a) := by
    refine NA_ind (by simp +contextual [Gd, one_apply]) (fun s t e => ?_) fun c s t e => ?_
    --> s t : Ix g × Conf z;  e : ops (ext B (CC m)) 1 s t ≠ 0  ⊢ qE t = ↑(ASH 1) + qE s
    · simp only [ops_01, ext_ops, Matrix.sum_apply] at e; obtain ⟨a, l, e⟩ := exists_ne_zero_of_sum_ne_zero e
      --> e✝ : ∑ c ∈ range (NA z), (sgn c • kroneckerMap (fun x1 x2 => x1 * x2) (ops B c) (ops (CC m) (bar c))) s t ≠ 0
      --> a : ℕ;  l : a ∈ range (NA z)
      --> e : (sgn a • kroneckerMap (fun x1 x2 => x1 * x2) (ops B a) (ops (CC m) (bar a))) s t ≠ 0
      rw [mem_range] at l; simp [← b.eq a l] at e; /-> l : a < NA z;  e : ¬sgn a = 0 ∧ ¬toM g g (x a) s.1 t.1 = 0 ∧ ¬ops (CC m) (bar a) s.2 t.2 = 0 -/ simp [qE, b.fx.gd l _ _ e.2.1, gc _ (tra_spec a l).2.1 _ _ e.2.2, tra_spec a l]
    --> c : Fin (NY z) × Fin 9;  s t : Ix g × Conf z;  e : ops (ext B (CC m)) (enc c) s t ≠ 0
    --> ⊢ qE t = ↑(ASH (enc c)) + qE s
    simp [ext, one_apply] at e; /-> e : s.1 = t.1 ∧ ¬(CC m).2 c s.2 t.2 = 0 -/ simp [qE, e.1, gc (enc c) (by simp) _ _ (by simpa using e.2), add_sub]
  have H p (j : Ix (g + 1)) : 0 ≤ mb.e → 0 ≤ e0 → |(big m g (g + 1) HA.get - (ext B (CC m)).1 * big m g (g + 1) A.get) p j| ≤ e0 + mb.e * NY z * (lam j * 16 * ulp) := by
    obtain ⟨i, s⟩ := p; have l := en_lt s; intros
    --> i : Ix g;  s : Conf z;  l : en s < DC z;  a✝¹ : 0 ≤ mb.e;  a✝ : 0 ≤ e0  ⊢ |… (i, s) j| ≤ …
    change |vl (HA.get (en s) j i) - _| ≤ _
    --> ⊢ |vl (HA.get (en s) ↑j ↑i) - ((ext B (CC m)).1 * big m g (g + 1) A.get) (i, s) j| ≤ …
    by_cases o : On 15 (CQ z (en s)) j i; swap
    --> o : ¬On 15 (CQ z (en s)) j i
    · erw [HA.off o, not_imp_comm.1 ((gE 1 (by simp)).mul gA (i, s) j) (by simpa using mt (qE_on (p := (i, s))).1 o)]; simp; /-> ⊢ 0 ≤ e0 + mb.e * ↑(NY z) * (↑(lam ↑j) * 16 * ulp) -/ positivity
    --> o : On 15 (CQ z (en s)) j i
    have p := H0.on l (on_swap.1 o)
    --> p : H0.get (en s) ↑i ↑j = h0.out (en s) ↑i ↑j ∧ Ok (h0.out (en s) ↑i ↑j)
    have q := (apply_spec mb h0 b.fx T s (on_swap.1 o) p.2).2
    --> q : |vl (h0.out (en s) ↑i ↑j) - ∑ a ∈ range (NA z), sgn a * (kroneckerMap (fun x1 x2 => x1 * x2) (toM g g (x a)) (PP m (bar a)) * big m g (g + 1) A.get) (i, s) j| ≤ ↑(terms_len (65536 * z + en s)) * edot g 0 + mb.e * (↑(h0.off (en s) ↑j) * 16 * ulp)
    have r := mac_sum rfl congr($ha_eq _ j i) (HA.on l o).2
    --> r : |vl (ha (en s) ↑j ↑i) - (∑ t ∈ range ((fun s => rows_len (RB z + s)) (en s)), vl (hv (hlo (en s) + t)) * vl (A.T (ht (hlo (en s) + t)) (↑j) (KK g ↑i)) + vl (H0.get (en s) ↑i ↑j))| ≤ ↑((fun s => rows_len (RB z + s)) (en s)) * ulp
    have c := (range_near (n := rows_len (RB z + en s)) (e := 2 * ulp) (a := fun t => vl (hv (hlo (en s) + t)) * vl (A.T (ht (hlo (en s) + t)) j (KK g i))) fun t k => by
      --> t : ℕ;  k : t < rows_len (RB z + en s)
      --> ⊢ |vl (hv (hlo (en s) + t)) * vl (A.T (ht (hlo (en s) + t)) (↑j) (KK g ↑i)) - slotJ m z (en s) (rows_key (rows_lo (RB z + en s) + t)) * vl (A.get (en (dec m (tgt z (en s) (rows_key (rows_lo (RB z + en s) + t))))) ↑j ↑i)| ≤ 2 * ulp
      obtain ⟨p, q, r, v⟩ := (hrow _ l).2 t k
      --> p : ht (hlo (en s) + t) = tgt z (en s) (rows_key (rows_lo (RB z + en s) + t))
      --> q : ht (hlo (en s) + t) < DC z;  r : CQ z (ht (hlo (en s) + t)) = CQ z (en s)
      --> v : |vl (hv (hlo (en s) + t)) - slotJ m z (en s) (rows_key (rows_lo (RB z + en s) + t))| < ulp
      rw [← r] at o; rw [← p, en_dec q, show A.get _ j i = _ from congr($A.get_eq _ _ _).trans (if_pos (on_iff.2 o))]
      --> o : On 15 (CQ z (ht (hlo (en s) + t))) j i
      --> ⊢ |… - … * vl (A.T (ht (hlo (en s) + t)) (↑j) (KK g ↑i))| ≤ 2 * ulp
      grw [← sub_mul, abs_mul, v, mul_comm]; gcongr; simp only [A.T_eq]; split_ifs; simp; swap; /-> h✝ : ¬colm (g + 1) g 15 (CQ z (ht (hlo (en s) + t))) (↑j) (KK g ↑i) < NN g  ⊢ |vl 576460752303423488| ≤ 2 -/ simp
      --> h✝¹ : colm (g + 1) g 15 (CQ z (ht (hlo (en s) + t))) (↑j) (KK g ↑i) < NN g
      --> h✝ : ¬ACT z (ht (hlo (en s) + t)) = 0
      --> ⊢ |vl (narrow (tensor g (g + 1) g z (ht (hlo (en s) + t)) (↑j) (colm (g + 1) g 15 (CQ z (ht (hlo (en s) + t))) (↑j) (KK g ↑i))))| ≤ 2
      generalize tensor _ _ _ _ _ _ _ = n; push_cast [narrow_eq, val_def, ulp_eq, abs_le]
      --> n : ℕ
      --> ⊢ -2 ≤ ((32212254720 + min (↑n) 4294967296) * 16777216 - 576460752303423488) * (1 / 18014398509481984) ∧ ((32212254720 + min (↑n) 4294967296) * 16777216 - 576460752303423488) * (1 / 18014398509481984) ≤ 2
      constructor <;> linarith only [min_le_right (n : ℝ) 4294967296, show 0 ≤ min (n : ℝ) 4294967296 by positivity]).trans_eq'
        congr(|_ - $((CC_app s fun t => vl (A.get (en t) j i)).symm)|)
    --> c : |∑ i_1 ∈ range (rows_len (RB z + en s)), vl (hv (hlo (en s) + i_1)) * vl (A.T (ht (hlo (en s) + i_1)) (↑j) (KK g ↑i)) - ((CC m).1 *ᵥ fun t => vl (A.get (en t) ↑j ↑i)) s| ≤ ↑(rows_len (RB z + en s)) * (2 * ulp)
    have e : ((ext B (CC m)).1 * big m g (g + 1) A.get) (i, s) j = ((CC m).1 *ᵥ fun t => vl (A.get (en t) j i)) s +
        ∑ a ∈ range (NA z), sgn a * (toM g g (x a) ⊗ₖ PP m (bar a) * big m g (g + 1) A.get) (i, s) j := by
      simp [ext_ops, sum_NA, b.eq, PP, Matrix.add_mul, Matrix.sum_mul, Matrix.sum_apply, add_assoc]; simp [kron_big, one_apply]; /-> ⊢ ∑ x, (CC m).1 s x * vl (A.get (en x) ↑j ↑i) = ((CC m).1 *ᵥ fun t => vl (A.get (en t) ↑j ↑i)) s -/ rfl
    grw [(lamok j j.2).2.2 _ l, Nat.cast_mul] at q; rw [p.1] at r; rw [(HA.on l o).1, e]; rw [abs_le] at q r c ⊢
    --> r : -(… * ulp) ≤ vl (ha (en s) ↑j ↑i) - (∑ t ∈ range ((fun s => rows_len (RB z + s)) (en s)), vl (hv (hlo (en s) + t)) * vl (A.T (ht (hlo (en s) + t)) (↑j) (KK g ↑i)) + vl (h0.out (en s) ↑i ↑j)) ∧ vl (ha (en s) ↑j ↑i) - (∑ t ∈ range ((fun s => rows_len (RB z + s)) (en s)), vl (hv (hlo (en s) + t)) * vl (A.T (ht (hlo (en s) + t)) (↑j) (KK g ↑i)) + vl (h0.out (en s) ↑i ↑j)) ≤ ↑((fun s => rows_len (RB z + s)) (en s)) * ulp
    --> c : -(↑(rows_len (RB z + en s)) * (2 * ulp)) ≤ … ∧ ∑ i_1 ∈ range (rows_len (RB z + en s)), vl (hv (hlo (en s) + i_1)) * vl (A.T (ht (hlo (en s) + i_1)) (↑j) (KK g ↑i)) - ((CC m).1 *ᵥ fun t => vl (A.get (en t) ↑j ↑i)) s ≤ …
    --> ⊢ (long)
    constructor <;> linarith only [q, r, c, (hrow _ l).1]
  have m0 : 0 ≤ mb.e := (mb.ok 0 (by have := (classes m).1; have := shape m; simp [coF_eq]; omega)).1.le.trans' (by rw [COE_eq]; /-> ⊢ 0 ≤ (fun r => ∑ t ∈ range (coefs_len r), (ulp + 32 * |vl (COX (coefs_lo r + t)) - CO (r / 512) (r % 512) (coefs_key (coefs_lo r + t))|)) (512 * (3 * m) + 0) -/ positivity)
  have e00 : 0 ≤ e0 := (hrow _ (en_lt 0)).1.le.trans' (by rw [edot_eq]; /-> ⊢ 0 ≤ ↑(terms_len (65536 * z + en 0)) * (fun g wide => (↑(WW g / 5 + 1) * (0.5 + ↑(7 * wide)) + 8) * ulp) g 0 + ↑(rows_len (RB z + en 0)) * 3 * ulp -/ positivity)
  replace H p j := H p j m0 e00
  --> H : ∀ (p : Ix g × Conf z) (j : Ix (g + 1)), …
  let Γ (Y : ℕ → ℕ → ℕ → ℕ) (i j : ℕ) : Mat (Conf z) := of fun s t => ∑ k : Ix g, vl (Y (en s) i k) * vl (A.get (en t) j k)
  have hΓ Y Q (i j : Ix (g + 1)) : ((big m g _ Y)ᵀ * (1 : Mat (Ix g)) ⊗ₖ Q * big m g _ A.get) i j = ip Q (Γ Y i j) := by
    rw [Matrix.mul_assoc, Matrix.mul_apply, Fintype.sum_prod_type_right, ip_eq]; congr! 1
    --> x✝ : Conf z;  a✝ : x✝ ∈ univ
    --> ⊢ ∑ x, (big m g (g + 1) Y)ᵀ i (x, x✝) * (… * big m g (g + 1) A.get) (x, x✝) j = ∑ j_1, Q x✝ j_1 * Γ Y (↑i) (↑j) x✝ j_1
    simp [kron_big, one_apply, Γ, Finset.mul_sum]; rw [sum_comm]; /-> ⊢ ∑ y, ∑ x, big m g (g + 1) Y (x, x✝) i * (Q x✝ y * vl (A.get (en y) ↑j ↑x)) = ∑ x, ∑ i_1, Q x✝ x * (vl (Y (en x✝) ↑i ↑i_1) * vl (A.get (en x) ↑j ↑i_1)) -/ simp [big, mul_left_comm]
  --> hΓ : ∀ (Y : ℕ → ℕ → ℕ → ℕ) (Q : Matrix (Conf z) (Conf z) ℝ) (i j : Ix (g + 1)), ((big m g (g + 1) Y)ᵀ * kroneckerMap (fun x1 x2 => x1 * x2) 1 Q * big m g (g + 1) A.get) i j = ip Q (Γ Y ↑i ↑j)
  have cl {f} (l : f < NG z) : (if f < NC z then f else f - NC z) < NC z := by have := (classes m).1; simp only [NG_eq] at l; /-> this : 2 * SD z 0 ≤ NC z;  l : f < NC z + 2 * SD z 0 -/ split <;> omega
  have gg (i j : Ix (g + 1)) (r : RANK (g + 1) i ≤ RANK (g + 1) j) f (l : f < NG z) (o : On 1 (CSH z f) i j) : |vl (GG.get f i j) -
      ip (EE m (if f < NC z then f else f - NC z)) (if f < NC z then Γ A.get i j else Γ HA.get i j)| ≤ mems_len (512 * z + if f < NC z then f else f - NC z) * edot g 0 := by
    have p := GG.on l o; simp only [r, if_true] at p
    --> p : GG.get f ↑i ↑j = g0.out f ↑i ↑j ∧ Ok (g0.out f ↑i ↑j)
    have q := g0.near ?_ A.fx T.sh l o p.2; swap
    --> ⊢ Fx (2 * DC z) (g + 1) g 15 (fun s => (fun s => CQ z s) (if s < DC z then s else s - DC z)) fun s i b => if s < DC z then A.get s i b else HA.get (s - DC z) i b
    · intro s l; dsimp only; split; /-> s : ℕ;  l : s < 2 * DC z;  h✝ : s < DC z  ⊢ ∀ (i : Ix (g + 1)) (j : Ix g), A.get s ↑i ↑j < 1152921504606846976 ∧ (¬On 15 (CQ z s) i j → A.get s ↑i ↑j = 576460752303423488) -/ exacts [A.fx _ ‹_›, HA.fx _ (by clear * - l; /-> ⊢ s - DC z < DC z -/ omega)]
    have k (Y : ℕ → ℕ → ℕ → ℕ) := mems_sum (cl l) fun s t => ∑ k : Ix g, vl (Y s i k) * vl (A.get t j k)
    rw [p.1]; convert! q using 3
    by_cases e : f < NC z <;> simp only [e, if_true, if_false] at k ⊢ <;> refine (k _ ?_).symm.trans (sum_congr rfl fun t c => ?_)
    --> e : f < NC z
    --> k : ∀ (Y : ℕ → ℕ → ℕ → ℕ), (∀ (s : ℕ), ydig z (CY z f) s = CS z f → ACT z s = 0 ∨ ACT z (src z f s) = 0 → ∑ x, vl (Y s ↑i ↑x) * vl (A.get (src z f s) ↑j ↑x) = 0) → ∑ x ∈ range (mems_len (512 * z + f)), ∑ x_1, vl (Y (mems_key (mems_lo (512 * z + f) + x)) ↑i ↑x_1) * vl (A.get (MSRC (mems_lo (512 * z + f) + x)) ↑j ↑x_1) = ip (EE m f) (of fun s t => ∑ k, vl (Y (en s) ↑i ↑k) * vl (A.get (en t) ↑j ↑k))
    --> ⊢ ∀ (s : ℕ), ydig z (CY z f) s = CS z f → ACT z s = 0 ∨ ACT z (src z f s) = 0 → ∑ x, vl (A.get s ↑i ↑x) * vl (A.get (src z f s) ↑j ↑x) = 0
    · simp +contextual [T.act, or_imp]
    --> e : f < NC z
    --> k : ∀ (Y : ℕ → ℕ → ℕ → ℕ), (∀ (s : ℕ), ydig z (CY z f) s = CS z f → ACT z s = 0 ∨ ACT z (src z f s) = 0 → ∑ x, vl (Y s ↑i ↑x) * vl (A.get (src z f s) ↑j ↑x) = 0) → ∑ x ∈ range (mems_len (512 * z + f)), ∑ x_1, vl (Y (mems_key (mems_lo (512 * z + f) + x)) ↑i ↑x_1) * vl (A.get (MSRC (mems_lo (512 * z + f) + x)) ↑j ↑x_1) = ip (EE m f) (of fun s t => ∑ k, vl (Y (en s) ↑i ↑k) * vl (A.get (en t) ↑j ↑k))
    --> t : ℕ;  c : t ∈ range (mems_len (512 * z + f))
    --> ⊢ ∑ x, vl (A.get (mems_key (mems_lo (512 * z + f) + t)) ↑i ↑x) * vl (A.get (MSRC (mems_lo (512 * z + f) + t)) ↑j ↑x) = ∑ x, vl (if 0 + mems_key (mems_lo (512 * z + f) + t) < DC z then A.get (0 + mems_key (mems_lo (512 * z + f) + t)) ↑i ↑x else HA.get (0 + mems_key (mems_lo (512 * z + f) + t) - DC z) ↑i ↑x) * vl (A.get (MSRC (mems_lo (512 * z + f) + t)) ↑j ↑x)
    · simp [mems_mem e c]
    --> e : ¬f < NC z
    --> ⊢ ∀ (s : ℕ), ydig z (CY z (f - NC z)) s = CS z (f - NC z) → ACT z s = 0 ∨ ACT z (src z (f - NC z) s) = 0 → ∑ x, vl (HA.get s ↑i ↑x) * vl (A.get (src z (f - NC z) s) ↑j ↑x) = 0
    · have := ((classes m).2.2.2.1 _ (cl l)).2.2.2.2.2; simp only [e, if_false] at this
      --> this : 2 * SD z 0 ≤ f - NC z ∨ CS z (f - NC z) = CT z (f - NC z)
      simp +contextual [T.act, src_eq, this.resolve_left (by simp only [NG_eq] at l; clear * - l e; /-> l : f < NC z + 2 * SD z 0  ⊢ ¬2 * SD z 0 ≤ f - NC z -/ omega)]
    --> e : ¬f < NC z;  t : ℕ;  c : t ∈ range (mems_len (512 * z + (f - NC z)))  ⊢ (long)
    simp
  have AL (j : Ix (g + 1)) : ∑ p, |big m g _ A.get p j| ≤ lam j * 16 * ulp := by
    let F s t := if ACT z s = 0 then 0 else ∑ k : Ix g, |vl (A.get t j k)|
    grw [← (lamok j j.2).2.1, Finset.sum_mul, Finset.sum_mul]
    --> ⊢ ∑ p, |big m g (g + 1) A.get p j| ≤ ∑ i ∈ range (NG z), |coX m 1 i| * ↑(g0.off i ↑j) * 16 * ulp
    convert! (coX_sum (m := m) (a := 1) (by simp) (of fun s t => F (en s) (en t)) (of fun s t => F (en s) (en t))).ge using 2 with f l
    --> ⊢ ∑ p, |big m g (g + 1) A.get p j| = if 1 = 1 then ip 1 (of fun s t => F (en s) (en t)) else ip (ops (CC m) 1) (of fun s t => F (en s) (en t))
    · simp [ip, Fintype.sum_prod_type_right, trace, F, big]; congr! 1; /-> x✝ : Conf z;  a✝ : x✝ ∈ univ  ⊢ ∑ x, |vl (A.get (en x✝) ↑j ↑x)| = if ACT z (en x✝) = 0 then 0 else ∑ k, |vl (A.get (en x✝) ↑j ↑k)| -/ simp +contextual [T.act]
    --> f : ℕ;  l : f ∈ range (NG z)
    --> ⊢ |coX m 1 f| * ↑(g0.off f ↑j) * 16 * ulp = coX m 1 f * ip (EE m (if f < NC z then f else f - NC z)) (if f < NC z then of fun s t => F (en s) (en t) else of fun s t => F (en s) (en t))
    rw [mem_range] at l
    --> l : f < NG z
    rw [ite_self, ← mems_sum (cl l) F (by rintro s t (e | e) <;> simp [F, T.act, e]), mul_assoc |_|, mul_assoc |_|, g0.total T.fx T.sh l]
    --> ⊢ |coX m 1 f| * ∑ t ∈ range (mems_len (512 * z + (fun f => if f < NC z then f else f - NC z) f)), ∑ k, |vl (A.get (MSRC (mems_lo (512 * z + (fun f => if f < NC z then f else f - NC z) f) + t)) ↑j ↑k)| = coX m 1 f * ∑ t ∈ range (mems_len (512 * z + if f < NC z then f else f - NC z)), F (mems_key (mems_lo (512 * z + if f < NC z then f else f - NC z) + t)) (MSRC (mems_lo (512 * z + if f < NC z then f else f - NC z) + t))
    exact congr($(abs_of_nonneg (by simp only [coX_eq, coP_eq]; split_ifs <;> first | contradiction | norm_num)) * $(sum_congr rfl fun t k => (if_neg (mems_mem (cl l) k).2).symm))
  --> AL : ∀ (j : Ix (g + 1)), ∑ p, |big m g (g + 1) A.get p j| ≤ ↑(lam ↑j) * 16 * ulp
  have eb u (i : Ix (g + 1)) : 0 ≤ al + (u : ℕ) * (be * ((lam i * 16 : ℕ) * ulp)) := by positivity
  have gX a l := (gA.tr.mul (gE a l)).mul gA; simp only [neg_zero, zero_add, add_zero] at gX
  --> gX : ∀ a < NA z, Gd (qq (g + 1)) (qq (g + 1)) (↑(ASH a)) ((big m g (g + 1) A.get)ᵀ * ops (ext B (CC m)) a * big m g (g + 1) A.get)
  have s := b.blk.1.ext (CC_blk (m := m)).1
  --> s : Herm (⇑trc) (ext B (CC m))
  refine ⟨T, HA.fx, fun p j => by grw [H, (lamok j j.2).1], gc, gA, gE, fun f l => GG.fx f (NG_eq ▸ l.trans_le le_self_add),
    fun i j r c l o => by simpa [hΓ, l] using gg i j r c (NG_eq ▸ l.trans_le le_self_add) o, ?_, fun u i => ⟨eb u i, by grw [← (lamok i i.2).1]; /-> u : ℕ;  i : Ix (g + 1)  ⊢ al + ↑u * (be * (↑(lam ↑i * 16) * ulp)) ≤ al + ↑u * (be * (↑(lam ↑i) * 16 * ulp)) -/ simp⟩⟩
  --> ⊢ Ap z (g + 1) (g + 1) X (fun a => (big m g (g + 1) A.get)ᵀ * ops (ext B (CC m)) a * big m g (g + 1) A.get) fun u i j => (al + ↑u * (be * (↑(lam ↑i * 16) * ulp))) * (al + ↑u * (be * (↑(lam ↑j * 16) * ulp)))
  refine .mirror X0.fx gX (fun a l => by simp [s.ops a l, Matrix.mul_assoc]) (fun u i j => ⟨mul_nonneg (eb ..) (eb ..), mul_comm ..⟩)
    (fun _ i j => RANK (g + 1) i ≤ RANK (g + 1) j) (by clear * - hX; grind only) fun a l i j r o => ?_
  --> a : ℕ;  l : a < NA z;  i j : Ix (g + 1);  r : RANK (g + 1) ↑i ≤ RANK (g + 1) ↑j;  o : On 1 (ASH a) i j
  --> ⊢ |toM (g + 1) (g + 1) (X0.get a) i j - (… * big m g (g + 1) A.get) i j| ≤ (al + ↑(ish a) * (be * (↑(lam ↑i * 16) * ulp))) * (al + ↑(ish a) * (be * (↑(lam ↑j * 16) * ulp)))
  have p := X0.on l o; simp only [r, if_true] at p
  --> p : X0.get a ↑i ↑j = mx.out a ↑i ↑j ∧ Ok (mx.out a ↑i ↑j)
  have q := mx.near (m := m) (by simp [coF_eq, coK_eq, Nat.mul_add_div, l]) GG.fx o p.2 (gg i j r)
  --> q : |vl (mx.out a ↑i ↑j) - ∑ k ∈ range (NG z), CO (3 * m + 1) a k * ip (EE m (if k < NC z then k else k - NC z)) (if k < NC z then Γ A.get ↑i ↑j else Γ HA.get ↑i ↑j)| ≤ mx.e + ∑ k ∈ range (NG z), |CO (3 * m + 1) a k| * (↑(mems_len (512 * z + if k < NC z then k else k - NC z)) * edot g 0)
  simp only [show CO (3 * m + 1) = coX m by simp [CO_eq, Nat.mul_add_div]] at q
  --> q : |vl (mx.out a ↑i ↑j) - ∑ x ∈ range (NG z), coX m a x * ip (EE m (if x < NC z then x else x - NC z)) (if x < NC z then Γ A.get ↑i ↑j else Γ HA.get ↑i ↑j)| ≤ mx.e + ∑ x ∈ range (NG z), |coX m a x| * (↑(mems_len (512 * z + if x < NC z then x else x - NC z)) * edot g 0)
  grw [base a l, coX_sum l, ← hΓ, ← hΓ, ← p.1, ab.1] at q; clear p o; revert a
  --> ⊢ ∀ a < NA z, |vl (X0.get a ↑i ↑j) - if a = 1 then ((big m g (g + 1) HA.get)ᵀ * kroneckerMap (fun x1 x2 => x1 * x2) 1 1 * big m g (g + 1) A.get) i j else ((big m g (g + 1) A.get)ᵀ * kroneckerMap (fun x1 x2 => x1 * x2) 1 (ops (CC m) a) * big m g (g + 1) A.get) i j| < al * al → …
  refine NA_ind (by simpa [toM] using le_of_lt) (fun q => (near q.le (d := (al * be + be * be * (lam i * 16 * ulp)) * (lam j * 16 * ulp)) ?_).trans (by simp only [enc_01]; push_cast; linarith only [show 0 ≤ al * be * lam i * ulp by positivity])) (by simp +contextual [toM, ext, le_of_lt])
  --> q : |vl (X0.get 1 ↑i ↑j) - if 1 = 1 then ((big m g (g + 1) HA.get)ᵀ * kroneckerMap (fun x1 x2 => x1 * x2) 1 1 * big m g (g + 1) A.get) i j else ((big m g (g + 1) A.get)ᵀ * kroneckerMap (fun x1 x2 => x1 * x2) 1 (ops (CC m) 1) * big m g (g + 1) A.get) i j| < al * al
  --> ⊢ |(if 1 = 1 then … else ((big m g (g + 1) A.get)ᵀ * kroneckerMap (fun x1 x2 => x1 * x2) 1 (ops (CC m) 1) * big m g (g + 1) A.get) i j) - ((big m g (g + 1) A.get)ᵀ * ops (ext B (CC m)) 1 * big m g (g + 1) A.get) i j| ≤ (al * be + be * be * (↑(lam ↑i) * 16 * ulp)) * (↑(lam ↑j) * 16 * ulp)
  rw [if_pos rfl, one_kronecker_one, Matrix.mul_one, (ops_01 _).2, ← s.1, ← transpose_mul, ← Matrix.sub_apply, ← Matrix.sub_mul, Matrix.mul_apply]
  --> ⊢ |∑ j_1, ((big m g (g + 1) HA.get)ᵀ - ((ext B (CC m)).1 * big m g (g + 1) A.get)ᵀ) i j_1 * big m g (g + 1) A.get j_1 j| ≤ …
  grw [← AL j, abs_sum_le_sum_abs, Finset.mul_sum]; gcongr with p; grw [abs_mul, ← ab.2.1, ← ab.2.2, ← H p i]; /-> p : Ix g × Conf z;  a✝ : p ∈ univ  ⊢ |… i p| * |big m g (g + 1) A.get p j| ≤ |(big m g (g + 1) HA.get - (ext B (CC m)).1 * big m g (g + 1) A.get) p i| * |big m g (g + 1) A.get p j| -/ rfl

end N
end
end

section -- A.Head
set_option backward.isDefEq.respectTransparency false
set_option maxHeartbeats 600000
noncomputable section
namespace N
open Matrix Finset Filter Topology
open scoped Matrix.Norms.L2Operator Kronecker Real
variable {ι κ μ ν : Type} [Fintype ι] [DecidableEq ι] [Fintype κ] [DecidableEq κ] [Fintype μ] [DecidableEq μ] [Fintype ν] [DecidableEq ν]

open Numerics G
def Low (g : ι → ℝ) (A : Mat ι) (d : ι → ℝ) := ∀ s ψ, (∀ r, |ψ r| ≤ g r) → ψ s = g s → d s * g s ≤ (A *ᵥ ψ) s
theorem Low.le {g d} {A : Mat ι} (h : Low g A d) (s : Aᵀ = A) (g0 : ∀ i, 0 < g i) (x) : x ⬝ᵥ diagonal d *ᵥ x ≤ x ⬝ᵥ A *ᵥ x := by
  rw [← sub_nonneg, ← dotProduct_sub, ← sub_mulVec]; refine gersh (by simp [s]) g0 (fun i => ?_) x
  --> i : ι  ⊢ 0 ≤ ∑ j, (if i = j then (A - diagonal d) i j else -|(A - diagonal d) i j|) * g j
  have := h i (fun j => if i = j ∨ A i j < 0 then g j else -g j) (by simp [apply_ite abs, abs_of_pos (g0 _)]) (by simp)
  --> this : d i * g i ≤ (A *ᵥ fun j => if i = j ∨ A i j < 0 then g j else -g j) i
  rw [← sub_nonneg, ← Fintype.sum_ite_eq i fun i => d i * g i, mulVec, dotProduct, ← sum_sub_distrib] at this
  --> this : 0 ≤ ∑ x, ((A i x * if i = x ∨ A i x < 0 then g x else -g x) - if i = x then d x * g x else 0)
  convert! this using 2; simp only [Matrix.sub_apply, diagonal_apply]; clear this
  --> a✝ : x✝ ∈ univ
  --> ⊢ (if i = x✝ then A i x✝ - if i = x✝ then d i else 0 else -|A i x✝ - if i = x✝ then d i else 0|) * g x✝ = (A i x✝ * if i = x✝ ∨ A i x✝ < 0 then g x✝ else -g x✝) - if i = x✝ then d x✝ * g x✝ else 0
  split_ifs <;> simp_all [sub_mul, abs_of_neg, abs_of_nonneg]
def inj (σ : κ → ι) : Matrix ι κ ℝ := of fun s i => if σ i = s then 1 else 0
@[simp] theorem inj_mul (σ : κ → ι) (A : Matrix ι μ ℝ) : (inj σ)ᵀ * A = A.submatrix σ id := by ext; /-> i✝ : κ;  j✝ : μ  ⊢ ((inj σ)ᵀ * A) i✝ j✝ = A.submatrix σ id i✝ j✝ -/ simp [inj, Matrix.mul_apply]
@[simp] theorem mul_inj (σ : κ → ι) (A : Matrix μ ι ℝ) : A * inj σ = A.submatrix id σ := by ext; /-> i✝ : μ;  j✝ : κ  ⊢ (A * inj σ) i✝ j✝ = A.submatrix id σ i✝ j✝ -/ simp [inj, Matrix.mul_apply]
theorem mexp_sub {σ : κ → ι} (e : σ.Injective) {A : Mat ι} (h : ∀ s, (∀ i, σ i ≠ s) → ∀ i, A s (σ i) = 0) (i j) : mexp A (σ i) (σ j) = mexp (A.submatrix σ σ) i j := by
  have a : A * inj σ = inj σ * A.submatrix σ σ := by
    ext s i; by_cases! c : ∃ i, σ i = s; obtain ⟨i, rfl⟩ := c; /-> ⊢ (A * inj σ) (σ i) i✝ = (inj σ * submatrix A σ σ) (σ i) i✝ -/ all_goals simp [inj, Matrix.mul_apply, e.eq_iff, *]
  have b (n : ℕ) : A ^ n * inj σ = inj σ * A.submatrix σ σ ^ n := by
    induction n with
    --> ⊢ A ^ 0 * inj σ = inj σ * submatrix A σ σ ^ 0
    | zero => rw [pow_zero, pow_zero, Matrix.one_mul, Matrix.mul_one]
    --> ih : A ^ n * inj σ = inj σ * submatrix A σ σ ^ n
    --> ⊢ A ^ (n + 1) * inj σ = inj σ * submatrix A σ σ ^ (n + 1)
    | succ n ih => rw [pow_succ, Matrix.mul_assoc, a, ← Matrix.mul_assoc, ih, Matrix.mul_assoc]; /-> ⊢ inj σ * (submatrix A σ σ ^ n * submatrix A σ σ) = inj σ * submatrix A σ σ ^ (n + 1) -/ rfl
  refine (Pi.hasSum.1 (Pi.hasSum.1 (NormedSpace.exp_series_hasSum_exp' (𝕂 := ℝ) A) _) _).unique
    ((Pi.hasSum.1 (Pi.hasSum.1 (NormedSpace.exp_series_hasSum_exp' (𝕂 := ℝ) (A.submatrix σ σ)) i) j).congr_fun fun n => congrArg (HMul.hMul (n.factorial⁻¹ : ℝ)) ?_)
  --> n : ℕ  ⊢ (A ^ n) (σ i) (σ j) = (submatrix A σ σ ^ n) i j
  simpa [inj, Matrix.mul_apply, e.eq_iff] using congr($(b n) (σ i) j)
theorem cheb {A : Mat ι} (s : Aᵀ = A) (n : ‖A‖ ≤ 2) (e : ℕ → ι → ℝ) (z : e 0 = 0 ∧ e 1 = 0) {d : ℝ} (d0 : 0 ≤ d) (K) (h : ∀ k, k + 2 ≤ K → nrm (e (k + 2) - (A *ᵥ e (k + 1) - e k)) ≤ d) :
    nrm (e K) ≤ K ^ 2 * d := by
  have p x : nrm (A *ᵥ x) ^ 2 ≤ 4 * nrm x ^ 2 := by grw [nrm_mul, n]; /-> ⊢ (2 * nrm x) ^ 2 ≤ 4 * nrm x ^ 2 -/ linarith
  have q x y : nrm ((2⁻¹ : ℝ) • A *ᵥ y - x) ^ 2 + nrm y ^ 2 - nrm (A *ᵥ y) ^ 2 / 4 = nrm (y - (2⁻¹ : ℝ) • A *ᵥ x) ^ 2 + nrm x ^ 2 - nrm (A *ᵥ x) ^ 2 / 4 := by
    simp [↓nrm_sq, dotProduct_comm (A *ᵥ _) x, dotProduct_comm (A *ᵥ _) y, dot_sym s y x]; /-> ⊢ 2⁻¹ * (2⁻¹ * A *ᵥ y ⬝ᵥ A *ᵥ y - x ⬝ᵥ A *ᵥ y) - (2⁻¹ * x ⬝ᵥ A *ᵥ y - x ⬝ᵥ x) + y ⬝ᵥ y - A *ᵥ y ⬝ᵥ A *ᵥ y / 4 = y ⬝ᵥ y - 2⁻¹ * x ⬝ᵥ A *ᵥ y - 2⁻¹ * (x ⬝ᵥ A *ᵥ y - 2⁻¹ * A *ᵥ x ⬝ᵥ A *ᵥ x) + x ⬝ᵥ x - A *ᵥ x ⬝ᵥ A *ᵥ x / 4 -/ ring
  suffices ∀ k < K, nrm (e k) ≤ k ^ 2 * d ∧ nrm (e (k + 1)) ≤ (k + 1) ^ 2 * d ∧ nrm ((2⁻¹ : ℝ) • A *ᵥ e (k + 1) - e k) ^ 2 + nrm (e (k + 1)) ^ 2 - nrm (A *ᵥ e (k + 1)) ^ 2 / 4 ≤ (k * d) ^ 2 by
    --> this : ∀ k < K, nrm (e k) ≤ ↑k ^ 2 * d ∧ nrm (e (k + 1)) ≤ (↑k + 1) ^ 2 * d ∧ nrm (2⁻¹ • A *ᵥ e (k + 1) - e k) ^ 2 + nrm (e (k + 1)) ^ 2 - nrm (A *ᵥ e (k + 1)) ^ 2 / 4 ≤ (↑k * d) ^ 2
    cases K <;> simp [this, z]
  intro k l; induction k with
  --> l : 0 < K
  --> ⊢ nrm (e 0) ≤ ↑0 ^ 2 * d ∧ nrm (e (0 + 1)) ≤ (↑0 + 1) ^ 2 * d ∧ nrm (2⁻¹ • A *ᵥ e (0 + 1) - e 0) ^ 2 + nrm (e (0 + 1)) ^ 2 - nrm (A *ᵥ e (0 + 1)) ^ 2 / 4 ≤ (↑0 * d) ^ 2
  | zero => simpa [z, nrm]
  | succ k ih =>
    --> k : ℕ
    --> ih : k < K → nrm (e k) ≤ ↑k ^ 2 * d ∧ nrm (e (k + 1)) ≤ (↑k + 1) ^ 2 * d ∧ nrm (2⁻¹ • A *ᵥ e (k + 1) - e k) ^ 2 + nrm (e (k + 1)) ^ 2 - nrm (A *ᵥ e (k + 1)) ^ 2 / 4 ≤ (↑k * d) ^ 2
    --> l : k + 1 < K
    --> ⊢ nrm (e (k + 1)) ≤ ↑(k + 1) ^ 2 * d ∧ nrm (e (k + 1 + 1)) ≤ (↑(k + 1) + 1) ^ 2 * d ∧ nrm (2⁻¹ • A *ᵥ e (k + 1 + 1) - e (k + 1)) ^ 2 + nrm (e (k + 1 + 1)) ^ 2 - nrm (A *ᵥ e (k + 1 + 1)) ^ 2 / 4 ≤ (↑(k + 1) * d) ^ 2
    obtain ⟨-, a, b⟩ := ih (by omega); push_cast
    --> a : nrm (e (k + 1)) ≤ (↑k + 1) ^ 2 * d
    --> b : nrm (2⁻¹ • A *ᵥ e (k + 1) - e k) ^ 2 + nrm (e (k + 1)) ^ 2 - nrm (A *ᵥ e (k + 1)) ^ 2 / 4 ≤ (↑k * d) ^ 2
    --> ⊢ nrm (e (k + 1)) ≤ (↑k + 1) ^ 2 * d ∧ nrm (e (k + 1 + 1)) ≤ (↑k + 1 + 1) ^ 2 * d ∧ … ≤ ((↑k + 1) * d) ^ 2
    have c : nrm ((2⁻¹ : ℝ) • A *ᵥ e (k + 1) - e k) ≤ k * d := le_of_sq_le_sq (by linarith [p (e (k + 1))]) (by positivity)
    have f : nrm (e (k + 1 + 1) - (2⁻¹ : ℝ) • A *ᵥ e (k + 1)) ≤ nrm ((2⁻¹ : ℝ) • A *ᵥ e (k + 1) - e k) + d := by
      grw [← h k l, ← nrm_add]; /-> ⊢ … ≤ nrm (2⁻¹ • A *ᵥ e (k + 1) - e k + (e (k + 2) - (A *ᵥ e (k + 1) - e k))) -/ exact (congrArg nrm (by module)).le
    refine ⟨a, (le_of_eq_of_le (by simp) ((nrm_add ..).trans (add_le_add_left f (nrm ((2⁻¹ : ℝ) • A *ᵥ e (k + 1)))))).trans ?_, by grw [q, f]; /-> ⊢ (nrm (2⁻¹ • A *ᵥ e (k + 1) - e k) + d) ^ 2 + nrm (e (k + 1)) ^ 2 - nrm (A *ᵥ e (k + 1)) ^ 2 / 4 ≤ ((↑k + 1) * d) ^ 2 -/ nlinarith only [b, c, d0]⟩
    --> ⊢ nrm (2⁻¹ • A *ᵥ e (k + 1) - e k) + d + nrm (2⁻¹ • A *ᵥ e (k + 1)) ≤ (↑k + 1 + 1) ^ 2 * d
    grw [nrm_smul, nrm_mul, n, a, c]; simp; /-> ⊢ ↑k * d + d + (↑k + 1) ^ 2 * d ≤ (↑k + 1 + 1) ^ 2 * d -/ nlinarith only [d0, k.cast_nonneg (α := ℝ)]

variable [FF] {e g : ℕ}
abbrev Hd := Fin NH
def wv (w : ℕ) : ℝ := (1 - 2 * (w % 2 : ℕ)) * (w / 17179869184 : ℕ) / 2 ^ 20
def MM : Mat Hd := of fun r j => ∑ t ∈ range (mlen r), if mj (mw r t) = j then wv (mw r t) else 0
theorem hd_in (r : Hd) : type_of% (hF.gersh.2 r r.2).2.2.2 := (hF.gersh.2 r r.2).2.2.2
theorem hd_z (r : Hd) {j} (h : RB (RZ r) ≤ j ∧ j < RB (RZ r) + RN (RZ r)) : j < NH ∧ RZ j = RZ r := by
  have := (hd_in r).2.2.2.2
  --> this : RZ ↑r < NRUN
  obtain ⟨i, rfl⟩ := Nat.exists_eq_add_of_le h.1
  --> i : ℕ;  h : RB (RZ ↑r) ≤ RB (RZ ↑r) + i ∧ RB (RZ ↑r) + i < RB (RZ ↑r) + RN (RZ ↑r)
  --> ⊢ RB (RZ ↑r) + i < NH ∧ RZ (RB (RZ ↑r) + i) = RZ ↑r
  exact ⟨h.2.trans_le (hF.gersh.1 _ this), ((hF.rowsok _ (this.trans_le hF.runs.2.1)).2.1 i (by omega)).1⟩
theorem mword_spec (r : Hd) {t} (l : t < rows_len r) : wv (head_w_ r t) = vl (HV (rows_lo r + t)) ∧ (HV (rows_lo r + t) ≠ 𝐎 → mj (head_w_ r t) = HJ (rows_lo r + t)) := by
  have p := (hF.packed.2 r r.2).2; have q := p.2 t l; have := hF.packed.1; have := hd_in r; have := hF.gersh.1 _ this.2.2.2.2
  --> p : rows_len ↑r < 4096 ∧ ∀ t < rows_len ↑r, HV (rows_lo ↑r + t) % 17179869184 = 0
  --> q : HV (rows_lo ↑r + t) % 17179869184 = 0;  this✝¹ : NH < 2097152
  --> this✝ : RB (RZ ↑r) ≤ HLO ↑r ∧ HLO ↑r ≤ ↑r ∧ ↑r < HHI ↑r ∧ HHI ↑r ≤ RB (RZ ↑r) + RN (RZ ↑r) ∧ RZ ↑r < NRUN
  --> this : RB (RZ ↑r) + RN (RZ ↑r) ≤ NH
  simp only [head_w__eq, mword_eq]; split_ifs with e; /-> e : HV (rows_lo ↑r + t) = 576460752303423488  ⊢ wv 0 = vl (HV (rows_lo ↑r + t)) ∧ (HV (rows_lo ↑r + t) ≠ 576460752303423488 → mj 0 = HJ (rows_lo ↑r + t)) -/ simp [e, wv]
  --> e : ¬HV (rows_lo ↑r + t) = 576460752303423488
  --> ⊢ wv (mag (HV (rows_lo ↑r + t)) + HJ (rows_lo ↑r + t) * 8192 + 2 * t + (1 - HV (rows_lo ↑r + t) / 576460752303423488)) = vl (HV (rows_lo ↑r + t)) ∧ (… → mj (mag (HV (rows_lo ↑r + t)) + HJ (rows_lo ↑r + t) * 8192 + 2 * t + (1 - HV (rows_lo ↑r + t) / 576460752303423488)) = HJ (rows_lo ↑r + t))
  have := (((hF.gersh.2 r r.2).2.2.1 t l).resolve_left e).2.2
  --> this : HJ (rows_lo ↑r + t) < HHI ↑r
  generalize HV _ = x at *; generalize HJ _ = j at *; generalize hw : mag x + _ + _ + _ = w
  --> x : ℕ;  q : x % 17179869184 = 0;  e : ¬x = 576460752303423488;  j : ℕ;  this : j < HHI ↑r;  w : ℕ
  --> hw : mag x + j * 8192 + 2 * t + (1 - x / 576460752303423488) = w
  --> ⊢ wv w = vl x ∧ (x ≠ 576460752303423488 → mj w = j)
  obtain ⟨a, b, c⟩ : mag x = w / 17179869184 * 17179869184 ∧ mj w = j ∧ w % 2 = if x < 𝐎 then 1 else 0 := by 
    obtain ⟨⟨m, a⟩, b⟩ : 17179869184 ∣ mag x ∧ 1 - x / 𝐎 = if x < 𝐎 then 1 else 0 := by clear * - q; simp only [mag_eq]; /-> ⊢ 17179869184 ∣ x - 576460752303423488 + (576460752303423488 - x) ∧ … -/ split <;> omega
    simp only [mj_eq, ← b, show w / 8192 = 2097152 * m + j by clear b; omega]; clear b; /-> ⊢ mag x = w / 17179869184 * 17179869184 ∧ (2097152 * m + j) % 2097152 = j ∧ w % 2 = 1 - x / 576460752303423488 -/ omega
  refine ⟨?_, fun _ => b⟩; rw [wv, val_mag, a, c, ulp_eq]; /-> ⊢ (1 - 2 * ↑(if x < 576460752303423488 then 1 else 0)) * ↑(w / 17179869184) / 2 ^ 20 = (if x < 576460752303423488 then -1 else 1) * ↑(w / 17179869184 * 17179869184) * (1 / 18014398509481984) -/ split <;> push_cast <;> ring
theorem mw_in (r : Hd) {t} (l : t ∈ range (mlen r)) : mw r t = 0 ∨ HLO r ≤ mj (mw r t) ∧ mj (mw r t) < HHI r := or_iff_not_imp_left.2 fun e => by
  --> ⊢ HLO ↑r ≤ mj (mw (↑r) t) ∧ mj (mw (↑r) t) < HHI ↑r
  rw [mlen_eq, mem_range] at l
  --> l : t < (fun r => 5 * (head_c_ptr (r + 1) - head_c_ptr r)) ↑r
  obtain ⟨a, b, -⟩ := hF.head.mem r.2 l congr($mw_eq.symm r t) e
  --> a : mw (↑r) t % 8192 / 2 < rows_len ↑r;  b : mw (↑r) t = head_w_ (↑r) (mw (↑r) t % 8192 / 2)
  generalize _ / 2 = k at a b; replace b : mw r t = head_w_ r k := b
  --> k : ℕ;  a : k < rows_len ↑r
  replace e := b.symm.trans_ne e; rw [b]
  --> e : head_w_ (↑r) k ≠ 0  ⊢ HLO ↑r ≤ mj (head_w_ (↑r) k) ∧ mj (head_w_ (↑r) k) < HHI ↑r
  replace e : HV (rows_lo r + k) ≠ 𝐎 := by contrapose! e; /-> e : HV (rows_lo ↑r + k) = 576460752303423488  ⊢ head_w_ (↑r) k = 0 -/ simp [head_w__eq, mword_eq, e]
  exact (mword_spec r a).2 e ▸ (((hF.gersh.2 r r.2).2.2.1 k a).resolve_left e).2
theorem MM_app (r : Hd) (φ : ℕ → ℝ) : (MM *ᵥ (φ ·)) r = ∑ t ∈ range (mlen r), wv (mw r t) * φ (mj (mw r t)) := by
  simp only [mulVec, dotProduct, MM, of_apply, Finset.sum_mul]; rw [sum_comm]; congr! 1 with t l
  --> t : ℕ;  l : t ∈ range (mlen ↑r)
  --> ⊢ ∑ x, (if mj (mw (↑r) t) = ↑x then wv (mw (↑r) t) else 0) * φ ↑x = wv (mw (↑r) t) * φ (mj (mw (↑r) t))
  rcases mw_in r l with e | e; /-> e : mw (↑r) t = 0 -/ simp [e, wv]
  --> e : HLO ↑r ≤ mj (mw (↑r) t) ∧ mj (mw (↑r) t) < HHI ↑r
  rw [← sum_range fun j => (if _ = j then _ else 0) * φ j]; /-> ⊢ ∑ i ∈ range NH, (if mj (mw (↑r) t) = i then wv (mw (↑r) t) else 0) * φ i = wv (mw (↑r) t) * φ (mj (mw (↑r) t)) -/ simp [(hd_z r (j := mj (mw r t)) (by have := hd_in r; omega)).1]
theorem gp_spec (r : Hd) (g : Fin 7) : type_of% ((hF.orbits r r.2).2.2.1 g g.2) := (hF.orbits r r.2).2.2.1 g g.2
theorem gp_z (r : Hd) (g : Fin 7) : GP g r < NH ∧ RZ (GP g r) = RZ r := hd_z r (by simp [gp_spec])
def gp (g : Fin 7) : Hd ≃ Hd := Function.Involutive.toPerm (fun r => ⟨_, (gp_z r g).1⟩) fun r => by simp [gp_spec]
theorem gp_val (g r) : (gp g r).1 = GP g r := rfl
@[simp] theorem gp_gp (g r) : gp g (gp g r) = r := (gp g).left_inv r
@[simp] theorem gp_zero (r) : gp 0 r = r := Fin.ext (hF.orbits r r.2).2.1
def Cov (A : Mat Hd) := ∀ g r j, A (gp g r) (gp g j) = (-1) ^ GSG g r * (-1) ^ GSG g j * A r j
theorem MM_spec : Cov MM ∧ MMᵀ = MM ∧ ∀ r j, MM r j ≠ 0 → HLO r ≤ j ∧ j < HHI r := by
  have m r j : MM r j = ment r j / 2 ^ 20 - 1024 := by
    rw [ment_eq, Nat.cast_add, Nat.cast_sub (hF.packed.2 r r.2).1.le, MT_eq, MM, of_apply, sum_congr rfl (g := fun t => (pick j (mw r t) - (mw r t / 17179869184 : ℕ) : ℝ) / 2 ^ 20)]
    --> ⊢ ∑ t ∈ range (mlen ↑r), (↑(pick (↑j) (mw (↑r) t)) - ↑(mw (↑r) t / 17179869184)) / 2 ^ 20 = (↑(∑ t ∈ range (mlen ↑r), pick (↑j) (mw (↑r) t)) + (↑1073741824 - ↑((fun r => ∑ t ∈ range (mlen r), mw r t / 17179869184) ↑r))) / 2 ^ 20 - 1024
    simp [← sum_div]; /-> ⊢ (∑ x ∈ range (mlen ↑r), ↑(pick (↑j) (mw (↑r) x)) - ∑ x ∈ range (mlen ↑r), ↑(mw (↑r) x / 17179869184)) / 2 ^ 20 = (∑ x ∈ range (mlen ↑r), ↑(pick (↑j) (mw (↑r) x)) + (1073741824 - ∑ x ∈ range (mlen ↑r), ↑(mw (↑r) x / 17179869184))) / 2 ^ 20 - 1024 -/ ring
    --> ⊢ ∀ x ∈ range (mlen ↑r), (if mj (mw (↑r) x) = ↑j then wv (mw (↑r) x) else 0) = (↑(pick (↑j) (mw (↑r) x)) - ↑(mw (↑r) x / 17179869184)) / 2 ^ 20
    intro t _; /-> t : ℕ;  a✝ : t ∈ range (mlen ↑r)  ⊢ (if mj (mw (↑r) t) = ↑j then wv (mw (↑r) t) else 0) = (↑(pick (↑j) (mw (↑r) t)) - ↑(mw (↑r) t / 17179869184)) / 2 ^ 20 -/ rcases (mw r t).mod_two_eq_zero_or_one with e | e <;> split <;> simp [wv, pick_eq, *] <;> ring
  have k r j (e : MM r j ≠ 0) : (HLO r ≤ j ∧ j < HHI r) ∧ MM j r = MM r j ∧ ∀ g, MM (gp g r) (gp g j) = (-1) ^ GSG g r * (-1) ^ GSG g j * MM r j := by
    rw [MM, of_apply] at e; obtain ⟨t, l, e⟩ := exists_ne_zero_of_sum_ne_zero e; rw [ite_ne_right_iff] at e
    --> e✝ : (∑ t ∈ range (mlen ↑r), if mj (mw (↑r) t) = ↑j then wv (mw (↑r) t) else 0) ≠ 0;  t : ℕ
    --> l : t ∈ range (mlen ↑r);  e : mj (mw (↑r) t) = ↑j ∧ wv (mw (↑r) t) ≠ 0
    have n : mw r t ≠ 0 := fun c => by simp [c, wv] at e
    have a := ((hF.orbits r r.2).1 t (mem_range.1 l)).resolve_left n; simp only [e.1, auto_eq, Ne.ite_eq_left_iff one_ne_zero] at a
    --> a : ment ↑j ↑r = ment ↑r ↑j ∧ ∀ g < 7, GP g ↑r = ↑r ∧ GP g ↑j = ↑j ∧ GSG g ↑r = GSG g ↑j ∨ if GSG g ↑r = GSG g ↑j then ment (GP g ↑r) (GP g ↑j) = ment ↑r ↑j else ment (GP g ↑r) (GP g ↑j) + ment ↑r ↑j = 2147483648
    refine ⟨e.1 ▸ (mw_in r l).resolve_left n, by simp [m, a.1], fun g => ?_⟩
    --> g : Fin 7
    have := a.2 g g.2; have p := (gp_spec r g).2.2.2.1; have q := (gp_spec j g).2.2.2.1; simp only [m, gp_val]; clear * - this p q
    --> this : GP ↑g ↑r = ↑r ∧ GP ↑g ↑j = ↑j ∧ GSG ↑g ↑r = GSG ↑g ↑j ∨ if GSG ↑g ↑r = GSG ↑g ↑j then ment (GP ↑g ↑r) (GP ↑g ↑j) = ment ↑r ↑j else ment (GP ↑g ↑r) (GP ↑g ↑j) + ment ↑r ↑j = 2147483648
    --> p : GSG ↑g ↑r < 2;  q : GSG ↑g ↑j < 2
    --> ⊢ ↑(ment (GP ↑g ↑r) (GP ↑g ↑j)) / 2 ^ 20 - 1024 = (-1) ^ GSG ↑g ↑r * (-1) ^ GSG ↑g ↑j * (↑(ment ↑r ↑j) / 2 ^ 20 - 1024)
    generalize GSG g r = x, GSG g j = y at *; /-> x y : ℕ;  this : GP ↑g ↑r = ↑r ∧ GP ↑g ↑j = ↑j ∧ x = y ∨ if x = y then … else …;  p : x < 2;  q : y < 2  ⊢ ↑(ment (GP ↑g ↑r) (GP ↑g ↑j)) / 2 ^ 20 - 1024 = (-1) ^ x * (-1) ^ y * (↑(ment ↑r ↑j) / 2 ^ 20 - 1024) -/ interval_cases x <;> interval_cases y <;> simp [↓← Nat.cast_inj (R := ℝ) (m := _ + _)] at this <;> grind only
  refine ⟨fun g r j => ?_, Matrix.ext fun r j => ?_, fun r j e => (k r j e).1⟩
  --> g : Fin 7;  r j : Hd  ⊢ MM ((gp g) r) ((gp g) j) = (-1) ^ GSG ↑g ↑r * (-1) ^ GSG ↑g ↑j * MM r j
  · by_cases e : MM r j = 0; swap; /-> e : ¬MM r j = 0 -/ exact (k r j e).2.2 g
    --> e : MM r j = 0
    rw [e, mul_zero]; by_contra c; /-> c : ¬MM ((gp g) r) ((gp g) j) = 0  ⊢ False -/ simpa [e, c] using (k _ _ c).2.2 g
  --> r j : Hd  ⊢ MMᵀ r j = MM r j
  by_cases e : MM r j = 0; swap; exact (k r j e).2.1
  --> e : MM r j = 0
  rw [e]; by_contra c; /-> c : ¬MMᵀ r j = 0  ⊢ False -/ exact c ((k _ _ c).2.1.symm.trans e)
theorem MM_norm : ‖MM‖ ≤ 2 := by
  obtain ⟨v, d, E⟩ := eig MM_spec.2.1
  --> v : Hd → Hd → ℝ;  d : Hd → ℝ;  E : Eig MM v d
  refine E.norm_le (by simp) fun i => ?_
  --> i : Hd  ⊢ |d i| ≤ 2
  have k (e : ℕ) (l : e < 2) := Low.le (g := (GUIDE e ·.1)) (A := (2 * e - 1 : ℝ) • MM) (d := fun _ => -2) (fun r ψ a b => by
    --> e : ℕ;  l : e < 2;  r : Hd;  ψ : Hd → ℝ;  a : ∀ (r : Hd), |ψ r| ≤ (fun x => GUIDE e ↑x) r
    --> b : ψ r = (fun x => GUIDE e ↑x) r
    --> ⊢ (fun x => -2) r * (fun x => GUIDE e ↑x) r ≤ (((2 * ↑e - 1) • MM) *ᵥ ψ) r
    obtain ⟨φ, rfl⟩ := Fin.val_injective.surjective_comp_right ψ
    --> φ : ℕ → ℝ;  a : ∀ (r : Hd), |(fun g => g ∘ Fin.val) φ r| ≤ (fun x => GUIDE e ↑x) r
    --> b : (fun g => g ∘ Fin.val) φ r = (fun x => GUIDE e ↑x) r
    --> ⊢ (fun x => -2) r * (fun x => GUIDE e ↑x) r ≤ (((2 * ↑e - 1) • MM) *ᵥ (fun g => g ∘ Fin.val) φ) r
    suffices -(∑ t ∈ range (mlen r), disc e r (mw r t)) / 2 ^ 20 ≤ (2 * e - 1) * (MM *ᵥ (φ ·)) r by rw [smul_mulVec]; /-> this : (-∑ t ∈ range (mlen ↑r), disc e (↑r) (mw (↑r) t)) / 2 ^ 20 ≤ (2 * ↑e - 1) * (MM *ᵥ fun x => φ ↑x) r  ⊢ (fun x => -2) r * (fun x => GUIDE e ↑x) r ≤ ((2 * ↑e - 1) • MM *ᵥ (fun g => g ∘ Fin.val) φ) r -/ exact this.trans' (by linarith [(hF.radius r r.2 e l).1])
    rw [MM_app, ← sum_neg_distrib, sum_div, Finset.mul_sum]; refine sum_le_sum fun t p => ?_
    --> t : ℕ;  p : t ∈ range (mlen ↑r)
    --> ⊢ -disc e (↑r) (mw (↑r) t) / 2 ^ 20 ≤ (2 * ↑e - 1) * (wv (mw (↑r) t) * φ (mj (mw (↑r) t)))
    rcases mw_in r p with c | c; /-> c : mw (↑r) t = 0 -/ simp [c, wv, disc_eq]
    --> c : HLO ↑r ≤ mj (mw (↑r) t) ∧ mj (mw (↑r) t) < HHI ↑r
    generalize mw r t = w at *; have := abs_le.1 (a ⟨mj w, (hd_z r (by have := hd_in r; omega)).1⟩); have p := (w / 17179869184).cast_nonneg (α := ℝ); dsimp at b this
    --> b : φ ↑r = GUIDE e ↑r;  w : ℕ;  c : HLO ↑r ≤ mj w ∧ mj w < HHI ↑r
    --> this : -GUIDE e (mj w) ≤ φ (mj w) ∧ φ (mj w) ≤ GUIDE e (mj w);  p : 0 ≤ ↑(w / 17179869184)
    --> ⊢ -disc e (↑r) w / 2 ^ 20 ≤ (2 * ↑e - 1) * (wv w * φ (mj w))
    interval_cases e <;> rcases w.mod_two_eq_zero_or_one with e | e <;> by_cases c : mj w = r <;> simp [disc_eq, wv, e, c, b] <;> nlinarith only [this, p]) (by simp [E.sym]) (fun r => (hF.radius r r.2 e l).2) (v i)
  --> k : ∀ e < 2, v i ⬝ᵥ (diagonal fun x => -2) *ᵥ v i ≤ v i ⬝ᵥ ((2 * ↑e - 1) • MM) *ᵥ v i
  simp only [← smul_one_eq_diagonal, smul_mulVec, dotProduct_smul, E.co, one_mulVec, E.unit] at k
  --> k : ∀ e < 2, -2 • 1 ≤ (2 * ↑e - 1) • (d i * 1)
  have a := k 0; have b := k 1; norm_num at a b; /-> a : d i ≤ 2;  b : -2 ≤ d i -/ exact abs_le.2 ⟨b, a⟩

def pol {R} [Ring R] [Module ℝ R] (e : ℕ) (x : R) : ℕ → R
  | k + 2 => x * pol e x (k + 1) - pol e x k + (PC e (k + 2) / 1099511627776 - 1 : ℝ) • 1
  | _ => 0
theorem pol_le (l : e < 2) {x : ℝ} (h : x ≤ 2) : rexp (T0 * WD e * (x - 2)) ≤ 1024 * pol e x (DEG e) ^ 2 + PD e := by
  obtain ⟨-, _, a, b, c⟩ := hF.poly e l; have := hF.runs.1
  --> left✝ : 0 < WD e;  a : PX e < 2;  b : rexp (T0 * WD e * (PX e - 2)) < PD e
  --> c : ∀ i < 200001, rexp (T0 * WD e * (PX e + grid e (i + 1) - 2)) < 1024 * max (below e (grid e i) (grid e (i + 1))) 0 ^ 2 + PD e
  --> this : 0 < T0
  obtain ⟨y, rfl⟩ := add_left_surjective (PX e) x; dsimp only at *
  --> y : ℝ;  h : PX e + y ≤ 2
  --> ⊢ rexp (T0 * WD e * (PX e + y - 2)) ≤ 1024 * pol e (PX e + y) (DEG e) ^ 2 + PD e
  rcases le_total y 0 with p | p; grw [← sq_nonneg, p, ← b]; /-> p : y ≤ 0  ⊢ rexp (T0 * WD e * (PX e + 0 - 2)) ≤ 1024 * 0 + rexp (T0 * WD e * (PX e - 2)) -/ simp
  --> p : 0 ≤ y
  have k k : ∀ N, k ≤ N + 1 → pol e (PX e + y) k = ∑ n ∈ range N, PA e k n * y ^ n := by
    induction k using Nat.twoStepInduction <;> intro N l <;> unfold PA <;> simp [pol]
    --> a✝¹ : ∀ (N : ℕ), n✝ ≤ N + 1 → pol e (PX e + y) n✝ = ∑ n ∈ range N, PA e n✝ n * y ^ n
    --> a✝ : ∀ (N : ℕ), n✝ + 1 ≤ N + 1 → pol e (PX e + y) (n✝ + 1) = ∑ n ∈ range N, PA e (n✝ + 1) n * y ^ n
    --> N : ℕ;  l : n✝ + 2 ≤ N + 1
    --> ⊢ (PX e + y) * pol e (PX e + y) (n✝ + 1) - pol e (PX e + y) n✝ + (↑(PC e (n✝ + 2)) / 1099511627776 - 1) = ∑ x ∈ range N, ((if x = 0 then ↑(PC e (n✝ + 2)) / 1099511627776 - 1 else PA e (n✝ + 1) (x - 1)) + PX e * PA e (n✝ + 1) x - PA e n✝ x) * y ^ x
    rename_i k u v; obtain _ | N := N; omega
    --> u : ∀ (N : ℕ), k ≤ N + 1 → pol e (PX e + y) k = ∑ n ∈ range N, PA e k n * y ^ n
    --> v : ∀ (N : ℕ), k + 1 ≤ N + 1 → pol e (PX e + y) (k + 1) = ∑ n ∈ range N, PA e (k + 1) n * y ^ n
    --> l : k + 2 ≤ N + 1 + 1
    --> ⊢ (PX e + y) * pol e (PX e + y) (k + 1) - pol e (PX e + y) k + (↑(PC e (k + 2)) / 1099511627776 - 1) = ∑ x ∈ range (N + 1), ((if x = 0 then ↑(PC e (k + 2)) / 1099511627776 - 1 else PA e (k + 1) (x - 1)) + PX e * PA e (k + 1) x - PA e k x) * y ^ x
    simp only [add_mul, sub_mul, sum_add_distrib, sum_sub_distrib, mul_assoc, ← Finset.mul_sum]
    --> ⊢ PX e * pol e (PX e + y) (k + 1) + y * pol e (PX e + y) (k + 1) - pol e (PX e + y) k + … = ∑ x ∈ range (N + 1), … * y ^ x + PX e * ∑ i ∈ range (N + 1), PA e (k + 1) i * y ^ i - ∑ x ∈ range (N + 1), PA e k x * y ^ x
    rw [← u _ (by omega), ← v _ (by omega), sum_range_succ', v N (by omega)]; simp [pow_succ, ← mul_assoc, ← Finset.sum_mul]; /-> ⊢ PX e * ∑ n ∈ range N, PA e (k + 1) n * y ^ n + y * ∑ n ∈ range N, PA e (k + 1) n * y ^ n - pol e (PX e + y) k + … = (∑ i ∈ range N, PA e (k + 1) i * y ^ i) * y + (↑(PC e (k + 2)) / 1099511627776 - 1) + PX e * ∑ n ∈ range N, PA e (k + 1) n * y ^ n - pol e (PX e + y) k -/ ring
  obtain ⟨i, l, u, v, w⟩ : ∃ i < 200001, 0 ≤ grid e i ∧ grid e i ≤ y ∧ y ≤ grid e (i + 1) := by
    have q : 0 < (2 - PX e) / 200000 := by linarith
    have r := div_nonneg p q.le
    --> r : 0 ≤ y / ((2 - PX e) / 200000)
    rw [Numerics.grid_eq]; /-> ⊢ ∃ i < 200001, 0 ≤ (fun e i => ↑i * ((2 - PX e) / 200000)) e i ∧ (fun e i => ↑i * ((2 - PX e) / 200000)) e i ≤ y ∧ y ≤ (fun e i => ↑i * ((2 - PX e) / 200000)) e (i + 1) -/ exact ⟨_, (Nat.floor_lt r).2 ((div_lt_iff₀ q).2 (by push_cast; linarith)), by positivity, (le_div_iff₀ q).1 (Nat.floor_le r), (div_le_iff₀ q).1 (Nat.lt_succ_floor _).le⟩
  nth_grw 1 [w]; grw [c i l, ← sq_abs (pol ..)]; gcongr; refine max_le ?_ (abs_nonneg _)
  --> ⊢ below e (grid e i) (grid e (i + 1)) ≤ |pol e (PX e + y) (DEG e)|
  grw [← le_abs_self, k _ (DEG e) (by simp), below_eq]; refine sum_le_sum fun n _ => ?_; split_ifs with q
  --> n : ℕ;  x✝ : n ∈ range (DEG e);  q : PA e (DEG e) n < 0
  --> ⊢ PA e (DEG e) n * grid e (i + 1) ^ n ≤ PA e (DEG e) n * y ^ n
  exacts [mul_le_mul_of_nonpos_left (by gcongr) q.le, mul_le_mul_of_nonneg_left (by gcongr) (not_lt.1 q)]
theorem Eig.pol {A : Mat ι} {v d} (E : Eig A v d) (e k) : Eig (pol e A k) v fun i => pol e (d i) k := by
  suffices (N.pol e A k)ᵀ = N.pol e A k ∧ Commute A (N.pol e A k) ∧ ∀ i, N.pol e A k *ᵥ v i = N.pol e (d i) k • v i from ⟨E.mat, this.1, this.2.2⟩
  induction k using Nat.twoStepInduction with
  --> a : (N.pol e A k)ᵀ = N.pol e A k ∧ Commute A (N.pol e A k) ∧ ∀ (i : ι), N.pol e A k *ᵥ v i = N.pol e (d i) k • v i
  --> b : (N.pol e A (k + 1))ᵀ = N.pol e A (k + 1) ∧ Commute A (N.pol e A (k + 1)) ∧ ∀ (i : ι), N.pol e A (k + 1) *ᵥ v i = N.pol e (d i) (k + 1) • v i
  --> ⊢ (N.pol e A (k + 2))ᵀ = N.pol e A (k + 2) ∧ Commute A (N.pol e A (k + 2)) ∧ ∀ (i : ι), N.pol e A (k + 2) *ᵥ v i = N.pol e (d i) (k + 2) • v i
  | more k a b => simp [N.pol, a, b, E.sym, E.app, ← b.2.1.eq, add_mulVec, sub_mulVec, smul_mulVec, ← mulVec_mulVec, mulVec_smul]; /-> ⊢ Commute A (A * N.pol e A (k + 1) - N.pol e A k + (↑(PC e (k + 2)) / 1099511627776 - 1) • 1) ∧ ∀ (i : ι), N.pol e (d i) (k + 1) • d i • v i - N.pol e (d i) k • v i + (↑(PC e (k + 2)) / 1099511627776 - 1) • v i = (d i * N.pol e (d i) (k + 1) - N.pol e (d i) k + (↑(PC e (k + 2)) / 1099511627776 - 1)) • v i -/ exact ⟨(((Commute.refl A).mul_right b.2.1).sub_right a.2.1).add_right ((Commute.one_right A).smul_right _), fun _ => by module⟩
  | _ => simp [N.pol]
theorem Cov.mul (a : Cov A) (b : Cov B) : Cov (A * B) := fun g r j => by
  --> ⊢ (A * B) ((gp g) r) ((gp g) j) = (-1) ^ GSG ↑g ↑r * (-1) ^ GSG ↑g ↑j * (A * B) r j
  simp only [Matrix.mul_apply]; rw [← (gp g).sum_comp, Finset.mul_sum]; congr! 1; rw [a, b]; ring_nf; /-> a✝ : x✝ ∈ univ  ⊢ A r x✝ * B x✝ j * (-1) ^ GSG ↑g ↑r * (-1) ^ (GSG ↑g ↑x✝ * 2) * (-1) ^ GSG ↑g ↑j = A r x✝ * B x✝ j * (-1) ^ GSG ↑g ↑r * (-1) ^ GSG ↑g ↑j -/ simp
theorem pol_cov (e k) : Cov (pol e MM k) := by
  induction k using Nat.twoStepInduction with
  --> a : Cov (pol e MM k);  b : Cov (pol e MM (k + 1))  ⊢ Cov (pol e MM (k + 2))
  | more k a b => intro g r j; /-> g : Fin 7;  r j : Hd  ⊢ pol e MM (k + 2) ((gp g) r) ((gp g) j) = (-1) ^ GSG ↑g ↑r * (-1) ^ GSG ↑g ↑j * pol e MM (k + 2) r j -/ by_cases c : r = j <;> simp [pol, a g, MM_spec.1.mul b g, c, ← mul_pow, mul_sub]
  | _ => simp [pol, Cov]

def xv (x : ℕ) : ℝ := x / 1099511627776 - 1
theorem evolve_step {r lo n k i} {x : ℕ → ℕ} (hx : evolve.x r lo (lo + n) n e = x) (l : lo + i < NH ∧ i < n ∧ (k + 2) * n < 4294967296) (b : HLO (lo + i) = lo ∧ HHI (lo + i) = lo + n)
    (o : ∀ q < (k + 3) * n, 0 < x q ∧ x q < 2199023255552) : |xv (x ((k + 2) * n + i)) - (∑ t ∈ range (mlen (lo + i)), wv (mw (lo + i) t) * xv (x ((k + 1) * n + (mj (mw (lo + i) t) - lo))) -
      xv (x (k * n + i)) + if lo + i = r then xv (PC e (k + 2)) else 0)| ≤ 1 / 1099511627776 := by
  let f (w : ℕ) := let j := (k + 2) * n % 4294967296 + w / 8192 % 2097152 - (lo + n); let u := (if j < (k + 2) * n + i then x j else 0) % 2199023255552; w / 17179869184 * (u + w % 2 * 2199023255552 - w % 2 * 2 * u)
  have p := hF.short _ l.1
  --> p : head_c_ptr (lo + i) < 4294967296 ∧ head_c_ptr (lo + i + 1) - head_c_ptr (lo + i) < 65536
  have a : x ((k + 2) * n + i) = (∑ t ∈ range (mlen (lo + i)), f (mw (lo + i) t)) / 1048576 + (1099511627776 + if lo + i = r then PC e (k + 2) else 1099511627776) - x (k * n + i) - 1048576 * MT (lo + i) := by
    nth_rw 1 [← hx]; rw [evolve.x, hx]; simp only [lt_irrefl, false_and, ne_self_iff_false, or_false, idx l.2.1, show (k + 2) * n + i - 2 * n = k * n + i ∧ k * n + i < (k + 2) * n + i ∧ ¬k + 2 < 2 by rw [add_mul]; omega, if_true, if_false]
    refine congr(($(?_) / 1048576 + _ : ℕ) - _ - _); simp only [mlen_eq, mw_eq, mul_comm 5, sum_mul_range]; refine sum_congr rfl fun t c => ?_
    --> t : ℕ;  c : t ∈ range (head_c_ptr (lo + i + 1) - head_c_ptr (lo + i))  ⊢ (long)
    simp only [sum_range_succ, sum_range_zero, Nat.mod_eq_of_lt p.1, Nat.mod_eq_of_lt ((mem_range.1 c).trans p.2), f, ← add_assoc]
  have c : ((∑ t ∈ range (mlen (lo + i)), f (mw (lo + i) t) : ℕ) : ℝ) = 2 ^ 60 * ∑ t ∈ range (mlen (lo + i)), wv (mw (lo + i) t) * xv (x ((k + 1) * n + (mj (mw (lo + i) t) - lo))) + 2 ^ 40 * MT (lo + i) := by
    simp only [MT_eq, Nat.cast_sum, Finset.mul_sum, ← sum_add_distrib]; refine sum_congr rfl fun t c => ?_
    --> t : ℕ;  c : t ∈ range (mlen (lo + i))
    --> ⊢ ↑(f (mw (lo + i) t)) = 2 ^ 60 * (wv (mw (lo + i) t) * …) + 2 ^ 40 * ↑(mw (lo + i) t / 17179869184)
    have := mw_in ⟨_, l.1⟩ c; dsimp only at this; generalize mw _ t = w at this ⊢; rcases this with rfl | c; /-> ⊢ ↑(f 0) = 2 ^ 60 * (wv 0 * xv (x ((k + 1) * n + (mj 0 - lo)))) + 2 ^ 40 * ↑(0 / 17179869184) -/ simp [f, wv]
    --> w : ℕ;  c : HLO (lo + i) ≤ mj w ∧ mj w < HHI (lo + i)
    --> ⊢ ↑(f w) = 2 ^ 60 * (wv w * xv (x ((k + 1) * n + (mj w - lo)))) + 2 ^ 40 * ↑(w / 17179869184)
    obtain ⟨u, v, z⟩ : (k + 2) * n % 4294967296 + w / 8192 % 2097152 - (lo + n) = (k + 1) * n + (mj w - lo) ∧ (k + 1) * n + (mj w - lo) < (k + 2) * n + i ∧ (k + 1) * n + (mj w - lo) < (k + 3) * n := by
      clear * - l b c; simp only [add_mul, mj_eq] at *; /-> l : lo + i < NH ∧ i < n ∧ k * n + 2 * n < 4294967296;  c : HLO (lo + i) ≤ w / 8192 % 2097152 ∧ w / 8192 % 2097152 < HHI (lo + i)  ⊢ (k * n + 2 * n) % 4294967296 + w / 8192 % 2097152 - (lo + n) = k * n + 1 * n + (w / 8192 % 2097152 - lo) ∧ k * n + 1 * n + (w / 8192 % 2097152 - lo) < k * n + 2 * n + i ∧ k * n + 1 * n + (w / 8192 % 2097152 - lo) < k * n + 3 * n -/ omega
    replace z := (o _ z).2; simp only [f, u, v, if_true, Nat.mod_eq_of_lt z, wv, xv]; rw [Nat.cast_mul, Nat.cast_sub]; push_cast; /-> z : x ((k + 1) * n + (mj w - lo)) < 2199023255552  ⊢ ↑(w / 17179869184) * (↑(x ((k + 1) * n + (mj w - lo))) + ↑(w % 2) * 2199023255552 - ↑(w % 2) * 2 * ↑(x ((k + 1) * n + (mj w - lo)))) = 2 ^ 60 * ((1 - 2 * ↑(w % 2)) * ↑(w / 17179869184) / 2 ^ 20 * (↑(x ((k + 1) * n + (mj w - lo))) / 1099511627776 - 1)) + 2 ^ 40 * ↑(w / 17179869184) -/ ring
    --> z : x ((k + 1) * n + (mj w - lo)) < 2199023255552
    --> ⊢ w % 2 * 2 * x ((k + 1) * n + (mj w - lo)) ≤ x ((k + 1) * n + (mj w - lo)) + w % 2 * 2199023255552
    clear * - z; rcases w.mod_two_eq_zero_or_one with e | e <;> rw [e] <;> omega
  replace o := (o _ (idx_lt (k + 2).lt_add_one l.2.1)).1
  --> o : 0 < x ((k + 2) * n + i)
  generalize ∑ t ∈ range _, f _ = S at a c; clear * - a c o; have := div_near S 1048576
  --> S : ℕ;  a : x ((k + 2) * n + i) = S / 1048576 + … - x (k * n + i) - 1048576 * MT (lo + i)
  --> c : ↑S = 2 ^ 60 * ∑ t ∈ range (mlen (lo + i)), wv (mw (lo + i) t) * xv (x ((k + 1) * n + (mj (mw (lo + i) t) - lo))) + 2 ^ 40 * ↑(MT (lo + i))
  --> this : ↑(S / 1048576) ≤ ↑S / ↑1048576 ∧ ↑S / ↑1048576 < ↑(S / 1048576) + 1
  rw [a, xv, Nat.cast_sub (by omega), Nat.cast_sub (by omega), abs_le]; split <;> push_cast [xv] at this c ⊢ <;> constructor <;> linarith only [c, this]

def QM (e) := pol e MM (DEG e) ^ 2
theorem evolve_le (r : Hd) (h : evolve r 0 < 1) (g : Fin 7) (s : ∀ j : Hd, RZ j = RZ r → ∀ e, pol e MM (DEG e) (gp g j) (gp g r) = pol e MM (DEG e) j r) :
    QM (PZ (RZ r)) r (gp g r) ≤ evolve r g + EV (RZ r) * (2 * √(evolve r 0) + EV (RZ r)) := by
  have I := hd_in r; have N := hF.gersh.1 _ I.2.2.2.2; have D := (hF.poly _ (hF.runs.2.2.2 _ I.2.2.2.2).2.1).1
  --> I : RB (RZ ↑r) ≤ HLO ↑r ∧ HLO ↑r ≤ ↑r ∧ ↑r < HHI ↑r ∧ HHI ↑r ≤ RB (RZ ↑r) + RN (RZ ↑r) ∧ RZ ↑r < NRUN
  --> N : RB (RZ ↑r) + RN (RZ ↑r) ≤ NH;  D : DEG (PZ (RZ ↑r)) < 64
  obtain ⟨n, hn⟩ := Nat.exists_eq_add_of_le (I.2.1.trans I.2.2.1.le)
  --> n : ℕ;  hn : HHI ↑r = HLO ↑r + n
  have ev := congr($EV_eq (RZ r)); unfold evolve at h ⊢; simp only [hn, Nat.add_sub_cancel_left] at h I ev ⊢
  --> ev : EV (RZ ↑r) = ↑(DEG (PZ (RZ ↑r)) ^ 2) * (√↑(RN (RZ ↑r)) / 1099511627776)
  --> I : RB (RZ ↑r) ≤ HLO ↑r ∧ HLO ↑r ≤ ↑r ∧ ↑r < HLO ↑r + n ∧ HLO ↑r + n ≤ RB (RZ ↑r) + RN (RZ ↑r) ∧ RZ ↑r < NRUN
  --> ⊢ (long)
  generalize HLO r = lo, PZ (RZ r) = e at *; generalize hx : evolve.x _ _ _ _ _ = x at *
  --> lo e : ℕ;  D : DEG e < 64;  hn : HHI ↑r = lo + n
  --> ev : EV (RZ ↑r) = ↑(DEG e ^ 2) * (√↑(RN (RZ ↑r)) / 1099511627776)
  --> I : RB (RZ ↑r) ≤ lo ∧ lo ≤ ↑r ∧ ↑r < lo + n ∧ lo + n ≤ RB (RZ ↑r) + RN (RZ ↑r) ∧ RZ ↑r < NRUN
  --> x : ℕ → ℕ;  hx : evolve.x (↑r) lo (lo + n) n e = x
  --> h : (if (∀ i < n, HLO (lo + i) = lo ∧ HHI (lo + i) = lo + n) ∧ ∑ x_1 ∈ range ((DEG e + 1) * n), outside (x x_1) = 0 then ↑(∑ x_1 ∈ range n, tmul (if lo ≤ lo + x_1 ∧ lo + x_1 < lo + n then x (DEG e * n + x_1) else 1099511627776) (if lo ≤ GP 0 (lo + x_1) ∧ GP 0 (lo + x_1) < lo + n then x (DEG e * n + (GP 0 (lo + x_1) - lo)) else 1099511627776)) / 18446744073709551616 else 1) < 1
  --> ⊢ (long)
  split at h; swap; /-> h✝ : ¬((∀ i < n, HLO (lo + i) = lo ∧ HHI (lo + i) = lo + n) ∧ ∑ x_1 ∈ range ((DEG e + 1) * n), outside (x x_1) = 0);  h : 1 < 1  ⊢ (long) -/ simp at h
  --> h✝ : (∀ i < n, HLO (lo + i) = lo ∧ HHI (lo + i) = lo + n) ∧ ∑ x_1 ∈ range ((DEG e + 1) * n), outside (x x_1) = 0
  --> h : ↑(∑ x_1 ∈ range n, tmul (if lo ≤ lo + x_1 ∧ lo + x_1 < lo + n then x (DEG e * n + x_1) else 1099511627776) (if lo ≤ GP 0 (lo + x_1) ∧ GP 0 (lo + x_1) < lo + n then x (DEG e * n + (GP 0 (lo + x_1) - lo)) else 1099511627776)) / 18446744073709551616 < 1
  --> ⊢ (long)
  rename_i c; rw [if_pos c, if_pos c]; obtain ⟨b, o⟩ := c; clear h; simp [outside_eq, Nat.sub_eq_zero_iff_le] at o
  --> b : ∀ i < n, HLO (lo + i) = lo ∧ HHI (lo + i) = lo + n
  --> o : ∀ i < (DEG e + 1) * n, 1 ≤ x i ∧ x i < 2199023255552  ⊢ (long)
  let Y k (j : ℕ) := if lo ≤ j ∧ j < lo + n then x (k * n + (j - lo)) else 1099511627776
  let y k (j : Hd) := xv (Y k j)
  have S (F : ℕ → ℝ) (h : ∀ j, ¬(lo ≤ j ∧ j < lo + n) → F j = 0) : ∑ j : Hd, F j = ∑ i ∈ range n, F (lo + i) := by
    rw [← sum_range, ← sum_subset (s₁ := Ico lo (lo + n)) (by intro j; simp; omega) fun j _ e => h j (mt mem_Ico.2 e)]; /-> ⊢ ∑ x ∈ Ico lo (lo + n), F x = ∑ i ∈ range n, F (lo + i) -/ simp [sum_Ico_eq_sum_range]
  have M (i : Hd) (c : ¬(lo ≤ i ∧ i < lo + n)) (v : Hd → ℝ) (h : ∀ j : Hd, ¬(lo ≤ j ∧ j < lo + n) → v j = 0) : (MM *ᵥ v) i = 0 := by
    rw [mulVec, dotProduct]; refine sum_eq_zero fun j _ => ?_; have p := MM_spec.2.2 j i; have q := b (j - lo); have : MM j i = MM i j := congrFun₂ MM_spec.2.1 i j; replace h := h j; clear * - p q this c h; /-> j : Hd;  p : MM j i ≠ 0 → HLO ↑j ≤ ↑i ∧ ↑i < HHI ↑j;  q : ↑j - lo < n → HLO (lo + (↑j - lo)) = lo ∧ HHI (lo + (↑j - lo)) = lo + n;  h : ¬(lo ≤ ↑j ∧ ↑j < lo + n) → v j = 0  ⊢ MM i j * v j = 0 -/ grind only
  have d : nrm (y (DEG e) - (pol e MM (DEG e))ᵀ r) ≤ EV (RZ r) := by
    rw [ev, Nat.cast_pow]; refine cheb MM_spec.2.1 MM_norm (fun k => y k - (pol e MM k)ᵀ r) ?_ (by positivity) _ fun k l => ?_
    --> ⊢ y 0 - (pol e MM 0)ᵀ r = 0 ∧ y 1 - (pol e MM 1)ᵀ r = 0
    · have k k (l : k < 2) : y k = 0 := by ext j; simp only [y, Y]; split; rw [← hx, evolve.x, if_pos (by rwa [(idx (by omega) k).1])]; /-> j : Hd;  h✝ : lo ≤ ↑j ∧ ↑j < lo + n  ⊢ xv 1099511627776 = 0 j -/ all_goals simp [xv]
      simp [k, pol, funext_iff]
    --> k : ℕ;  l : k + 2 ≤ DEG e
    --> ⊢ nrm (y (k + 2) - (pol e MM (k + 2))ᵀ r - (MM *ᵥ (y (k + 1) - (pol e MM (k + 1))ᵀ r) - (y k - (pol e MM k)ᵀ r))) ≤ √↑(RN (RZ ↑r)) / 1099511627776
    trans nrm fun j : Hd => if lo ≤ j ∧ j < lo + n then 1 / 1099511627776 else 0; swap
    --> ⊢ (nrm fun j => if lo ≤ ↑j ∧ ↑j < lo + n then 1 / 1099511627776 else 0) ≤ √↑(RN (RZ ↑r)) / 1099511627776
    · rw [nrm_eq, dotProduct]; simp only [← sq]; rw [S (fun j => (if lo ≤ j ∧ j < lo + n then _ else 0) ^ 2) fun j e => by simp [↓if_neg e], Real.sqrt_le_left (by positivity)]
      --> ⊢ ∑ i ∈ range n, (if lo ≤ lo + i ∧ lo + i < lo + n then 1 / 1099511627776 else 0) ^ 2 ≤ (√↑(RN (RZ ↑r)) / 1099511627776) ^ 2
      simp [sum_range, div_eq_mul_inv, mul_pow]; /-> ⊢ n ≤ RN (RZ ↑r) -/ omega
    --> ⊢ … ≤ nrm fun j => if lo ≤ ↑j ∧ ↑j < lo + n then 1 / 1099511627776 else 0
    simp only [nrm, EuclideanSpace.norm_eq, Real.norm_eq_abs]; gcongr 3 with j; refine le_trans ?_ (le_abs_self _)
    --> j : Hd;  a✝ : j ∈ univ
    --> ⊢ |(y (k + 2) - (pol e MM (k + 2))ᵀ r - (MM *ᵥ (y (k + 1) - (pol e MM (k + 1))ᵀ r) - (y k - (pol e MM k)ᵀ r))) j| ≤ if lo ≤ ↑j ∧ ↑j < lo + n then 1 / 1099511627776 else 0
    trans |y (k + 2) j - ((MM *ᵥ y (k + 1)) j - y k j + if j.1 = r then xv (PC e (k + 2)) else 0)|
    --> ⊢ … ≤ |y (k + 2) j - ((MM *ᵥ y (k + 1)) j - y k j + if ↑j = ↑r then xv (PC e (k + 2)) else 0)|
    · refine (congrArg abs ?_).le; simp [pol, mulVec_sub, one_apply, Fin.val_inj, xv, -transpose_mul, eq_comm (a := r), show (MM * pol e MM (k + 1)) j r = (MM *ᵥ (pol e MM (k + 1))ᵀ r) j from rfl]; /-> ⊢ y (k + 2) j - ((MM *ᵥ (pol e MM (k + 1))ᵀ r) j - pol e MM k j r + if j = r then ↑(PC e (k + 2)) / 1099511627776 - 1 else 0) - ((MM *ᵥ y (k + 1)) j - (MM *ᵥ (pol e MM (k + 1))ᵀ r) j - (y k j - pol e MM k j r)) = y (k + 2) j - ((MM *ᵥ y (k + 1)) j - y k j + if j = r then ↑(PC e (k + 2)) / 1099511627776 - 1 else 0) -/ ring
    --> ⊢ |y (k + 2) j - ((MM *ᵥ y (k + 1)) j - y k j + if ↑j = ↑r then xv (PC e (k + 2)) else 0)| ≤ …
    by_cases c : lo ≤ j ∧ j < lo + n; swap
    --> c : ¬(lo ≤ ↑j ∧ ↑j < lo + n)
    · rw [M j c _ fun j e => by simp [y, Y, ↓if_neg e, xv], if_neg c, if_neg (by omega)]; /-> ⊢ |y (k + 2) j - (0 - y k j + 0)| ≤ 0 -/ simp [y, Y, ↓if_neg c, xv]
    --> c : lo ≤ ↑j ∧ ↑j < lo + n
    obtain ⟨i, hi⟩ := Nat.exists_eq_add_of_le c.1; replace b := b i (by omega)
    --> i : ℕ;  hi : ↑j = lo + i;  b : HLO (lo + i) = lo ∧ HHI (lo + i) = lo + n
    have := evolve_step (k := k) hx ⟨by omega, by omega, by have := hF.packed.1; grw [l, D.le]; omega⟩ b fun q p => o q (by grw [← l]; /-> q : ℕ;  p : q < (k + 3) * n  ⊢ q < (k + 2 + 1) * n -/ exact p)
    --> this : |xv (x ((k + 2) * n + i)) - (∑ t ∈ range (mlen (lo + i)), wv (mw (lo + i) t) * xv (x ((k + 1) * n + (mj (mw (lo + i) t) - lo))) - xv (x (k * n + i)) + if lo + i = ↑r then xv (PC e (k + 2)) else 0)| ≤ 1 / 1099511627776
    rw [MM_app j (xv <| Y _ ·), if_pos c, sum_congr rfl (g := fun t => wv (mw j t) * xv (x ((k + 1) * n + (mj (mw j t) - lo)))) fun t p => by
      --> t : ℕ;  p : t ∈ range (mlen ↑j)
      --> ⊢ wv (mw (↑j) t) * xv (Y (k + 1) (mj (mw (↑j) t))) = wv (mw (↑j) t) * xv (x ((k + 1) * n + (mj (mw (↑j) t) - lo)))
      rw [← hi] at b; have := mw_in j p; rw [b.1, b.2] at this; /-> b : HLO ↑j = lo ∧ HHI ↑j = lo + n;  this : mw (↑j) t = 0 ∨ lo ≤ mj (mw (↑j) t) ∧ mj (mw (↑j) t) < lo + n -/ rcases this with p | p <;> simp [p, wv, Y]]
    --> ⊢ |y (k + 2) j - (∑ t ∈ range (mlen ↑j), wv (mw (↑j) t) * xv (x ((k + 1) * n + (mj (mw (↑j) t) - lo))) - y k j + …)| ≤ 1 / 1099511627776
    simp only [y, Y, if_pos c]; /-> ⊢ |xv (x ((k + 2) * n + (↑j - lo))) - (… - xv (x (k * n + (↑j - lo))) + …)| ≤ 1 / 1099511627776 -/ simpa only [hi, Nat.add_sub_cancel_left]
  have T (g : Fin 7) : y (DEG e) ⬝ᵥ y (DEG e) ∘ gp g ≤ (∑ i ∈ range n, tmul (Y (DEG e) (lo + i)) (Y (DEG e) (GP g (lo + i))) : ℕ) / 18446744073709551616 := by
    have l j : Y (DEG e) j < 2199023255552 := by unfold Y; split; /-> h✝ : lo ≤ j ∧ j < lo + n  ⊢ x (DEG e * n + (j - lo)) < 2199023255552 -/ exacts [(o _ (idx_lt (by simp) (by omega))).2, by simp]
    refine (S (fun j => xv (Y _ j) * xv (Y _ (GP g j))) fun j e => by simp [Y, ↓if_neg e, xv]).trans_le ?_
    --> ⊢ ∑ i ∈ range n, xv (Y (DEG e) (lo + i)) * xv (Y (DEG e) (GP (↑g) (lo + i))) ≤ …
    rw [Nat.cast_sum, sum_div]; refine sum_le_sum fun i _ => ?_
    --> i : ℕ;  x✝ : i ∈ range n
    --> ⊢ … ≤ ↑(tmul (Y (DEG e) (lo + i)) (Y (DEG e) (GP (↑g) (lo + i)))) / 18446744073709551616
    have a := l (lo + i); have b := l (GP g (lo + i)); generalize Y _ (lo + i) = u, Y _ (GP _ _) = v at a b ⊢; clear * - a b
    --> u v : ℕ;  a : u < 2199023255552;  b : v < 2199023255552
    --> ⊢ xv u * xv v ≤ ↑(tmul u v) / 18446744073709551616
    have m u : |xv u| ≤ tmag u / 2 ^ 32 := by
      have : u ≤ 1099511627776 + tmag u * 256 ∧ 1099511627776 ≤ u + tmag u * 256 := by simp only [tmag_eq]; /-> ⊢ u ≤ 1099511627776 + ((u - 1099511627776 + (1099511627776 - u)) / 256 + 1) * 256 ∧ 1099511627776 ≤ u + ((u - 1099511627776 + (1099511627776 - u)) / 256 + 1) * 256 -/ omega
      rify at this; rw [xv, abs_le]; /-> this : ↑u ≤ 1099511627776 + ↑(tmag u) * 256 ∧ 1099511627776 ≤ ↑u + ↑(tmag u) * 256  ⊢ -(↑(tmag u) / 2 ^ 32) ≤ ↑u / 1099511627776 - 1 ∧ ↑u / 1099511627776 - 1 ≤ ↑(tmag u) / 2 ^ 32 -/ constructor <;> linarith only [this]
    simp only [tmul_eq]; split; grw [le_abs_self (xv u * _), abs_mul, m, m]; push_cast; /-> h✝ : u / 1099511627776 = v / 1099511627776  ⊢ ↑(tmag u) / 2 ^ 32 * (↑(tmag v) / 2 ^ 32) ≤ ↑(tmag u) * ↑(tmag v) / 18446744073709551616 -/ linarith
    --> h✝ : ¬u / 1099511627776 = v / 1099511627776  ⊢ xv u * xv v ≤ ↑0 / 18446744073709551616
    obtain c | c : u ≤ 1099511627776 ∧ 1099511627776 ≤ v ∨ v ≤ 1099511627776 ∧ 1099511627776 ≤ u := by omega
    all_goals rify at c; push_cast [xv]; nlinarith only [c]
  have Z k : ∀ j : Hd, ¬(lo ≤ j ∧ j < lo + n) → pol e MM k j r = 0 := by
    induction k using Nat.twoStepInduction with
    --> a : ∀ (j : Hd), ¬(lo ≤ ↑j ∧ ↑j < lo + n) → pol e MM k j r = 0
    --> b : ∀ (j : Hd), ¬(lo ≤ ↑j ∧ ↑j < lo + n) → pol e MM (k + 1) j r = 0
    --> ⊢ ∀ (j : Hd), ¬(lo ≤ ↑j ∧ ↑j < lo + n) → pol e MM (k + 2) j r = 0
    | more k a b => intro j c; /-> j : Hd;  c : ¬(lo ≤ ↑j ∧ ↑j < lo + n) -/ simpa [pol, a j c, show j ≠ r from Fin.ne_of_val_ne (by omega)] using! M j c _ b
    | _ => simp [pol]
  simp only [Y, Nat.add_sub_cancel_left] at T; have T0 := T 0; simp only [Fin.val_zero] at T0; have := (norm_nonneg _).trans d
  --> T : ∀ (g : Fin 7), y (DEG e) ⬝ᵥ y (DEG e) ∘ ⇑(gp g) ≤ ↑(∑ x_1 ∈ range n, tmul (if lo ≤ lo + x_1 ∧ lo + x_1 < lo + n then x (DEG e * n + x_1) else 1099511627776) (if lo ≤ GP (↑g) (lo + x_1) ∧ GP (↑g) (lo + x_1) < lo + n then x (DEG e * n + (GP (↑g) (lo + x_1) - lo)) else 1099511627776)) / 18446744073709551616
  --> T0 : y (DEG e) ⬝ᵥ y (DEG e) ∘ ⇑(gp 0) ≤ ↑(∑ x_1 ∈ range n, tmul (if lo ≤ lo + x_1 ∧ lo + x_1 < lo + n then x (DEG e * n + x_1) else 1099511627776) (if lo ≤ GP 0 (lo + x_1) ∧ GP 0 (lo + x_1) < lo + n then x (DEG e * n + (GP 0 (lo + x_1) - lo)) else 1099511627776)) / 18446744073709551616
  --> this : 0 ≤ EV (RZ ↑r)  ⊢ (long)
  grw [← T g, ← T0]
  --> ⊢ QM e r ((gp g) r) ≤ y (DEG e) ⬝ᵥ y (DEG e) ∘ ⇑(gp g) + EV (RZ ↑r) * (2 * √(y (DEG e) ⬝ᵥ y (DEG e) ∘ ⇑(gp 0)) + EV (RZ ↑r))
  obtain ⟨_, _, E⟩ := eig MM_spec.2.1
  --> w✝¹ : Hd → Hd → ℝ;  w✝ : Hd → ℝ;  E : Eig MM w✝¹ w✝
  rw [show QM e r (gp g r) = (pol e MM (DEG e))ᵀ r ⬝ᵥ (pol e MM (DEG e))ᵀ r ∘ gp g by
    nth_rw 1 [QM, sq, ← (E.pol _ _).sym, Matrix.mul_apply, dotProduct]; refine sum_congr rfl fun j _ => ?_
    --> j : Hd;  x✝ : j ∈ univ
    --> ⊢ (pol e MM (DEG e))ᵀ r j * pol e MM (DEG e) j ((gp g) r) = (pol e MM (DEG e))ᵀ r j * ((pol e MM (DEG e))ᵀ r ∘ ⇑(gp g)) j
    by_cases c : lo ≤ j ∧ j < lo + n; simp [← s (gp g j) ((gp_z j g).2.trans (hd_z r (by omega)).2)]; /-> c : ¬(lo ≤ ↑j ∧ ↑j < lo + n) -/ simp [Z _ j c]]
  --> ⊢ (pol e MM (DEG e))ᵀ r ⬝ᵥ (pol e MM (DEG e))ᵀ r ∘ ⇑(gp g) ≤ …
  generalize y _ = u at d ⊢; rw [← sub_sub_cancel u (_ᵀ r)]; generalize u - _ᵀ r = v at d ⊢
  --> u v : Hd → ℝ;  d : nrm v ≤ EV (RZ ↑r)
  --> ⊢ (u - v) ⬝ᵥ (u - v) ∘ ⇑(gp g) ≤ u ⬝ᵥ u ∘ ⇑(gp g) + EV (RZ ↑r) * (2 * √(u ⬝ᵥ u ∘ ⇑(gp 0)) + EV (RZ ↑r))
  have k (u v) := abs_le.1 ((dot_le u (v ∘ gp g)).trans_eq (c := nrm u * nrm v) (by simp [nrm_eq]))
  --> k : ∀ (u v : Hd → ℝ), -(nrm u * nrm v) ≤ u ⬝ᵥ v ∘ ⇑(gp g) ∧ u ⬝ᵥ v ∘ ⇑(gp g) ≤ nrm u * nrm v
  rw [show u ∘ gp 0 = u by ext; simp, ← nrm_eq]; simp [Pi.sub_comp]; /-> ⊢ u ⬝ᵥ u ∘ ⇑(gp g) ≤ u ⬝ᵥ u ∘ ⇑(gp g) + EV (RZ ↑r) * (2 * nrm u + EV (RZ ↑r)) + (u ⬝ᵥ v ∘ ⇑(gp g) - v ⬝ᵥ v ∘ ⇑(gp g)) + v ⬝ᵥ u ∘ ⇑(gp g) -/ nlinarith only [d, show 0 ≤ nrm u by simp, show 0 ≤ nrm v by simp, k u v, k v u, k v v]

theorem QM_le (r : Hd) (g : Fin 7) (h : g = 0 ∨ g = 1 ∧ RZ r = 0) : 1024 * QM (PZ (RZ r)) r (gp g r) + PD (PZ (RZ r)) ≤ KU (REP r) g := by
  have c (r : Hd) (e : RZ r = 0) a := (gp_spec r a).2.2.2.2.neg_resolve_left e
  --> c : ∀ (r : Hd), RZ ↑r = 0 → ∀ (a : Fin 7), GSG ↑a ↑r = 0 ∧ GP (↑a) (GP 1 ↑r) = GP 1 (GP ↑a ↑r)
  obtain ⟨p, a, b, k⟩ : ∃ p : Hd, LAB r / 32 = p ∧ RZ r = RZ p ∧ ∀ e, QM e r (gp g r) = QM e p (gp g p) := by
    induction r using (measure fun r : Hd => LAB r).wf.induction with | _ r ih
    --> ih : ∀ (y : Hd), WellFoundedRelation.rel y r → g = 0 ∨ g = 1 ∧ RZ ↑y = 0 → ∃ p, LAB ↑y / 32 = ↑p ∧ RZ ↑y = RZ ↑p ∧ ∀ (e : ℕ), QM e y ((gp g) y) = QM e p ((gp g) p)
    obtain e | ⟨e, s⟩ := (hF.orbits r r.2).2.2.2; /-> e : LAB ↑r = 32 * ↑r -/ exact ⟨r, by simp [e]⟩
    --> e : LAB ↑r % 32 ≠ 0;  s : 0 < ∑ g ∈ range 7, if LAB (GP g ↑r) + 1 = LAB ↑r then 1 else 0
    rw [sum_range] at s; obtain ⟨a, -, s⟩ := exists_ne_zero_of_sum_ne_zero s.ne'; simp [← gp_val] at s
    --> s✝ : 0 < ∑ i, if LAB (GP ↑i ↑r) + 1 = LAB ↑r then 1 else 0;  a : Fin 7
    --> s : LAB ↑((gp a) r) + 1 = LAB ↑r
    have z : RZ (gp a r) = _ := (gp_z r a).2
    --> z : RZ ↑((gp a) r) = RZ ↑r
    obtain ⟨p, u, v, w⟩ := ih (gp a r) s.le (by rwa [z])
    --> p : Hd;  u : LAB ↑((gp a) r) / 32 = ↑p;  v : RZ ↑((gp a) r) = RZ ↑p
    --> w : ∀ (e : ℕ), QM e ((gp a) r) ((gp g) ((gp a) r)) = QM e p ((gp g) p)
    refine ⟨p, by omega, by omega, fun e => ?_⟩
    --> e : ℕ
    have C := (pol_cov e (DEG e)).mul (pol_cov e (DEG e)) a; rw [← w, QM, sq]
    --> C : ∀ (r j : Hd), (pol e MM (DEG e) * pol e MM (DEG e)) ((gp a) r) ((gp a) j) = (-1) ^ GSG ↑a ↑r * (-1) ^ GSG ↑a ↑j * (pol e MM (DEG e) * pol e MM (DEG e)) r j
    --> ⊢ (pol e MM (DEG e) * pol e MM (DEG e)) r ((gp g) r) = (pol e MM (DEG e) * pol e MM (DEG e)) ((gp a) r) ((gp g) ((gp a) r))
    obtain rfl | ⟨rfl, h⟩ := h; /-> ih : ∀ (y : Hd), WellFoundedRelation.rel y r → 0 = 0 ∨ 0 = 1 ∧ RZ ↑y = 0 → ∃ p, LAB ↑y / 32 = ↑p ∧ RZ ↑y = RZ ↑p ∧ ∀ (e : ℕ), QM e y ((gp 0) y) = QM e p ((gp 0) p);  w : ∀ (e : ℕ), QM e ((gp a) r) ((gp 0) ((gp a) r)) = QM e p ((gp 0) p)  ⊢ … r ((gp 0) r) = … ((gp a) r) ((gp 0) ((gp a) r)) -/ simp [C, ← mul_pow]
    --> h : RZ ↑r = 0
    --> ih : ∀ (y : Hd), WellFoundedRelation.rel y r → 1 = 0 ∨ 1 = 1 ∧ RZ ↑y = 0 → ∃ p, LAB ↑y / 32 = ↑p ∧ RZ ↑y = RZ ↑p ∧ ∀ (e : ℕ), QM e y ((gp 1) y) = QM e p ((gp 1) p)
    --> w : ∀ (e : ℕ), QM e ((gp a) r) ((gp 1) ((gp a) r)) = QM e p ((gp 1) p)
    --> ⊢ … r ((gp 1) r) = … ((gp a) r) ((gp 1) ((gp a) r))
    rw [show gp 1 (gp a r) = gp a (gp 1 r) from Fin.ext (c r h a).2.symm]; /-> ⊢ … = … ((gp a) r) ((gp a) ((gp 1) r)) -/ simp [C, c r h, c (gp 1 r) ((gp_z r 1).2.trans h)]
  obtain ⟨u, v⟩ := hF.evolved r r.2; simp only [KU_eq, KV_eq, u, a, b, k, true_or, if_true] at v h ⊢
  --> u : rep (REP ↑r) = LAB ↑r / 32;  v : evolve (↑p) 0 < 1;  h : g = 0 ∨ g = 1 ∧ RZ ↑p = 0
  --> ⊢ 1024 * QM (PZ (RZ ↑p)) p ((gp g) p) + PD (PZ (RZ ↑p)) ≤ 1024 * ((if ↑g = 0 ∨ RZ ↑p = 0 then evolve ↑p ↑g else 0) + EV (RZ ↑p) * (2 * √(evolve (↑p) 0) + EV (RZ ↑p))) + PD (PZ (RZ ↑p))
  grw [evolve_le p v g fun j z e => ?_, if_pos (by omega)]
  --> j : Hd;  z : RZ ↑j = RZ ↑p;  e : ℕ  ⊢ pol e MM (DEG e) ((gp g) j) ((gp g) p) = pol e MM (DEG e) j p
  obtain rfl | ⟨-, h⟩ := h; simp; /-> h : RZ ↑p = 0 -/ simp [pol_cov e _ g, c p h, c j (z.trans h)]

theorem head_spec {z} (l : z < NRUN) : ∃ M : Mat (Fin (RN z)), Mᵀ = M ∧ (∀ (i : Fin _) (φ : ℕ → ℝ), (M *ᵥ fun j => φ (RS (RB z + j))) i =
    ∑ t ∈ range (rows_len (RB z + i)), vl (HV (rows_lo (RB z + i) + t)) * φ (tgt z (RS (RB z + i)) (rows_key (rows_lo (RB z + i) + t)))) ∧
    let E := mexp (-T0 • (EC z • 1 - WD (PZ z) • M)); (∀ i, E i i ≤ SCALE z * KU (REP (RB z + i)) 0) ∧
    (z = 0 → ∃ f : Fin _ → Fin _, (∀ i, RB z + f i = GP 1 (RB z + i)) ∧ (f.Involutive ∧ ∀ i j, M (f i) j = M i (f j)) ∧ ∑ i, (E i i + E (f i) i) ≤ 2 * ZPLUS) := by
  let σ (i : Fin (RN z)) : Hd := ⟨RB z + i, by have := hF.gersh.1 z l; /-> i : Fin (RN z);  this : RB z + RN z ≤ NH  ⊢ RB z + ↑i < NH -/ omega⟩
  have Z i : RZ (σ i) = z := ((hF.rowsok z (l.trans_le hF.runs.2.1)).2.1 i i.2).1
  have I : σ.Injective := fun _ _ => by simp [σ, Fin.val_inj]
  have J (r : Hd) (h : RB z ≤ r ∧ r < RB z + RN z) : ∃ i, σ i = r := ⟨⟨r - RB z, by omega⟩, by simp [σ, h]⟩
  refine ⟨MM.submatrix σ σ, by simp [MM_spec.2.1], ?_⟩
  --> ⊢ (∀ (i : Fin (RN z)) (φ : ℕ → ℝ), (submatrix MM σ σ *ᵥ fun j => φ (RS (RB z + ↑j))) i = …) ∧ let E := mexp (-T0 • (EC z • 1 - WD (PZ z) • submatrix MM σ σ)); … ∧ (z = 0 → ∃ f, … ∧ (Function.Involutive f ∧ ∀ (i j : Fin (RN z)), submatrix MM σ σ (f i) j = submatrix MM σ σ i (f j)) ∧ …)
  have O r (h : ∀ i, σ i ≠ r) i : MM (σ i) r = 0 := by contrapose! h; have := MM_spec.2.2 _ _ h; have := Z i ▸ hd_in (σ i); /-> h : MM (σ i) r ≠ 0;  this✝ : HLO ↑(σ i) ≤ ↑r ∧ ↑r < HHI ↑(σ i);  this : RB z ≤ HLO ↑(σ i) ∧ HLO ↑(σ i) ≤ ↑(σ i) ∧ ↑(σ i) < HHI ↑(σ i) ∧ HHI ↑(σ i) ≤ RB z + RN z ∧ z < NRUN  ⊢ ∃ i, σ i = r -/ exact J r (by omega)
  refine ⟨fun i φ => ?_, ?_⟩
  --> i : Fin (RN z);  φ : ℕ → ℝ
  --> ⊢ (submatrix MM σ σ *ᵥ fun j => φ (RS (RB z + ↑j))) i = ∑ t ∈ range (rows_len (RB z + ↑i)), vl (HV (rows_lo (RB z + ↑i) + t)) * φ (tgt z (RS (RB z + ↑i)) (rows_key (rows_lo (RB z + ↑i) + t)))
  · refine (Fintype.sum_of_injective σ I _ _ (fun r h => by simp [O r (not_exists.1 h)]) fun _ => rfl).trans ((MM_app (σ i) (φ <| RS ·)).trans ?_)
    --> ⊢ ∑ t ∈ range (mlen ↑(σ i)), wv (mw (↑(σ i)) t) * φ (RS (mj (mw (↑(σ i)) t))) = …
    rw [mlen_eq, mw_eq]; refine (hF.head.sum (σ i).2 (fun w => wv w * φ (RS (mj w))) (by simp [wv])).trans (sum_congr rfl fun t l => ?_)
    --> t : ℕ;  l : t ∈ range (rows_len (RB z + ↑i))
    --> ⊢ wv (head_w_ (↑(σ i)) t) * φ (RS (mj (head_w_ (↑(σ i)) t))) = …
    rw [mem_range] at l; obtain ⟨a, b⟩ := mword_spec (σ i) l; rw [a]
    --> l : t < rows_len (RB z + ↑i);  a : wv (head_w_ (↑(σ i)) t) = vl (HV (rows_lo ↑(σ i) + t))
    --> b : HV (rows_lo ↑(σ i) + t) ≠ 576460752303423488 → mj (head_w_ (↑(σ i)) t) = HJ (rows_lo ↑(σ i) + t)
    --> ⊢ vl (HV (rows_lo ↑(σ i) + t)) * φ (RS (mj (head_w_ (↑(σ i)) t))) = …
    by_cases e : HV (rows_lo (RB z + i) + t) = 𝐎; /-> e : HV (rows_lo (RB z + ↑i) + t) = 576460752303423488 -/ simp [σ, e]
    --> e : ¬HV (rows_lo (RB z + ↑i) + t) = 576460752303423488
    rw [b e, (((hF.gersh.2 _ (σ i).2).2.2.1 t l).resolve_left e).1, Z]
  --> ⊢ let E := mexp (-T0 • (EC z • 1 - WD (PZ z) • submatrix MM σ σ)); (∀ (i : Fin (RN z)), E i i ≤ SCALE z * KU (REP (RB z + ↑i)) 0) ∧ (z = 0 → ∃ f, (∀ (i : Fin (RN z)), RB z + ↑(f i) = GP 1 (RB z + ↑i)) ∧ (Function.Involutive f ∧ ∀ (i j : Fin (RN z)), submatrix MM σ σ (f i) j = submatrix MM σ σ i (f j)) ∧ ∑ i, (E i i + E (f i) i) ≤ 2 * UB 0 68)
  intro E; have e := (hF.runs.2.2.2 z l).2.1
  --> E : Mat (Fin (RN z));  e : PZ z < 2
  --> ⊢ (∀ (i : Fin (RN z)), E i i ≤ SCALE z * KU (REP (RB z + ↑i)) 0) ∧ (z = 0 → ∃ f, (∀ (i : Fin (RN z)), RB z + ↑(f i) = GP 1 (RB z + ↑i)) ∧ (Function.Involutive f ∧ ∀ (i j : Fin (RN z)), submatrix MM σ σ (f i) j = submatrix MM σ σ i (f j)) ∧ ∑ i, (E i i + E (f i) i) ≤ 2 * UB 0 68)
  have k i j : E i i + E j j + E i j + E j i ≤ SCALE z * (1024 * (QM (PZ z) (σ i) (σ i) + QM (PZ z) (σ j) (σ j) + QM (PZ z) (σ i) (σ j) + QM (PZ z) (σ j) (σ i)) + 4 * PD (PZ z)) := by
    obtain ⟨v, d, V⟩ := eig MM_spec.2.1
    --> v : Hd → Hd → ℝ;  d : Hd → ℝ;  V : Eig MM v d
    have k x : x ⬝ᵥ mexp (-T0 • (EC z • 1 - WD (PZ z) • MM)) *ᵥ x ≤ SCALE z * (1024 * x ⬝ᵥ QM (PZ z) *ᵥ x + PD (PZ z) * x ⬝ᵥ x) := by
      erw [((((V.pow 0).smul _).sub (V.smul _)).smul _).exp.quad, ((V.pol _ _).pow 2).quad, ← V.sq]; simp only [Finset.mul_sum, ← sum_add_distrib]; refine sum_le_sum fun i _ => ?_
      --> i : Hd;  x✝ : i ∈ univ
      --> ⊢ (v i ⬝ᵥ x) ^ 2 * rexp (-T0 * (EC z * d i ^ 0 - WD (PZ z) * d i)) ≤ SCALE z * (1024 * ((v i ⬝ᵥ x) ^ 2 * pol (PZ z) (d i) (DEG (PZ z)) ^ 2) + PD (PZ z) * (v i ⬝ᵥ x) ^ 2)
      convert! mul_le_mul_of_nonneg_left (pol_le e (le_of_abs_le ((V.le i).trans MM_norm))) (show 0 ≤ (v i ⬝ᵥ x) ^ 2 * SCALE z by rw [SCALE_eq]; positivity) using 1
      --> ⊢ … = (v i ⬝ᵥ x) ^ 2 * SCALE z * rexp (T0 * WD (PZ z) * (d i - 2))
      rw [mul_assoc _ (SCALE z), SCALE_eq, ← Real.exp_add]; /-> ⊢ … = (v i ⬝ᵥ x) ^ 2 * rexp (-(T0 * (EC z - 2 * WD (PZ z))) + T0 * WD (PZ z) * (d i - 2)) -/ all_goals ring_nf
    replace k := k (Pi.single (σ i) 1 + Pi.single (σ j) 1)
    --> k : (Pi.single (σ i) 1 + Pi.single (σ j) 1) ⬝ᵥ … *ᵥ (Pi.single (σ i) 1 + Pi.single (σ j) 1) ≤ SCALE z * (1024 * (Pi.single (σ i) 1 + Pi.single (σ j) 1) ⬝ᵥ QM (PZ z) *ᵥ (Pi.single (σ i) 1 + Pi.single (σ j) 1) + PD (PZ z) * (Pi.single (σ i) 1 + Pi.single (σ j) 1) ⬝ᵥ (Pi.single (σ i) 1 + Pi.single (σ j) 1))
    have s i j : _ = E i j := (mexp_sub I (A := -T0 • (EC z • 1 - WD (PZ z) • MM)) (fun r h i => by rw [← V.sym]; simp [O r h, (h i).symm]) i j).trans (by
      --> k : (Pi.single (σ i✝) 1 + Pi.single (σ j✝) 1) ⬝ᵥ … *ᵥ (Pi.single (σ i✝) 1 + Pi.single (σ j✝) 1) ≤ SCALE z * (1024 * (Pi.single (σ i✝) 1 + Pi.single (σ j✝) 1) ⬝ᵥ QM (PZ z) *ᵥ (Pi.single (σ i✝) 1 + Pi.single (σ j✝) 1) + PD (PZ z) * (Pi.single (σ i✝) 1 + Pi.single (σ j✝) 1) ⬝ᵥ (Pi.single (σ i✝) 1 + Pi.single (σ j✝) 1))
      --> ⊢ mexp (submatrix (-T0 • (EC z • 1 - WD (PZ z) • MM)) σ σ) i j = E i j
      unfold E; rw [← submatrix_one σ I]; /-> ⊢ … = mexp (-T0 • (EC z • submatrix 1 σ σ - WD (PZ z) • submatrix MM σ σ)) i j -/ rfl)
    --> s : ∀ (i j : Fin (RN z)), mexp (-T0 • (EC z • 1 - WD (PZ z) • MM)) (σ i) (σ j) = E i j
    simp only [mulVec_add, add_dotProduct, single_one_dotProduct, mulVec_single_one, Pi.add_apply, col_apply, s] at k
    --> k : E i i + E i j + (E j i + E j j) ≤ SCALE z * (1024 * (QM (PZ z) (σ i) (σ i) + QM (PZ z) (σ i) (σ j) + (QM (PZ z) (σ j) (σ i) + QM (PZ z) (σ j) (σ j))) + PD (PZ z) * (Pi.single (σ i) 1 (σ i) + Pi.single (σ j) 1 (σ i) + (Pi.single (σ i) 1 (σ j) + Pi.single (σ j) 1 (σ j))))
    refine le_trans (by linarith) (k.trans (mul_le_mul_of_nonneg_left ?_ (by rw [SCALE_eq]; /-> ⊢ 0 ≤ (fun z => rexp (-(T0 * (EC z - 2 * WD (PZ z))))) z -/ positivity)))
    --> ⊢ 1024 * (QM (PZ z) (σ i) (σ i) + QM (PZ z) (σ i) (σ j) + (QM (PZ z) (σ j) (σ i) + QM (PZ z) (σ j) (σ j))) + PD (PZ z) * (Pi.single (σ i) 1 (σ i) + Pi.single (σ j) 1 (σ i) + (Pi.single (σ i) 1 (σ j) + Pi.single (σ j) 1 (σ j))) ≤ … + 4 * PD (PZ z)
    have := (Real.exp_pos _).trans (hF.poly _ e).2.2.2.1; simp only [Pi.single_apply]; /-> this : 0 < PD (PZ z)  ⊢ … + PD (PZ z) * (((if True then 1 else 0) + if σ i = σ j then 1 else 0) + ((if σ j = σ i then 1 else 0) + if True then 1 else 0)) ≤ … -/ split_ifs <;> linarith only [this]
  have S : 0 ≤ SCALE z := by rw [SCALE_eq]; positivity
  have a i := QM_le (σ i) 0 (by simp); simp only [Z, gp_zero, Fin.val_zero] at a
  --> a : ∀ (i : Fin (RN z)), 1024 * QM (PZ z) (σ i) (σ i) + PD (PZ z) ≤ KU (REP ↑(σ i)) 0
  refine ⟨fun i => by linear_combination k i i / 4 + SCALE z * a i, fun h => ?_⟩
  --> h : z = 0
  --> ⊢ ∃ f, (∀ (i : Fin (RN z)), RB z + ↑(f i) = GP 1 (RB z + ↑i)) ∧ (Function.Involutive f ∧ ∀ (i j : Fin (RN z)), submatrix MM σ σ (f i) j = submatrix MM σ σ i (f j)) ∧ ∑ i, (E i i + E (f i) i) ≤ 2 * UB 0 68
  choose f hf using fun i => J (gp 1 (σ i)) (by have := Z i ▸ gp_spec (σ i) 1; /-> i : Fin (RN z);  this : GP (↑1) (GP ↑1 ↑(σ i)) = ↑(σ i) ∧ RB z ≤ GP ↑1 ↑(σ i) ∧ GP ↑1 ↑(σ i) < RB z + RN z ∧ GSG ↑1 ↑(σ i) < 2 ∧ (z ≠ 0 ∨ GSG ↑1 ↑(σ i) = 0 ∧ GP (↑1) (GP 1 ↑(σ i)) = GP 1 (GP ↑1 ↑(σ i)))  ⊢ RB z ≤ ↑((gp 1) (σ i)) ∧ ↑((gp 1) (σ i)) < RB z + RN z -/ exact ⟨this.2.1, this.2.2.1⟩)
  --> f : Fin (RN z) → Fin (RN z);  hf : ∀ (i : Fin (RN z)), σ (f i) = (gp 1) (σ i)
  have f2 : f.Involutive := fun i => I (by simp [hf])
  have b i := QM_le (σ i) 1 (by simp [Z, h]); simp only [Z, ← hf, Fin.val_one] at b
  --> b : ∀ (i : Fin (RN z)), 1024 * QM (PZ z) (σ i) (σ (f i)) + PD (PZ z) ≤ KU (REP ↑(σ i)) 1
  refine ⟨f, fun i => congr($(hf i).1), ⟨f2, fun i j => by
    --> i j : Fin (RN z)  ⊢ submatrix MM σ σ (f i) j = submatrix MM σ σ i (f j)
    have c i := ((gp_spec (σ i) 1).2.2.2.2.neg_resolve_left ((Z i).trans h)).1
    --> c : ∀ (i : Fin (RN z)), GSG ↑1 ↑(σ i) = 0
    have := MM_spec.1 1 (σ i) (σ (f j)); rw [c, c] at this; simpa [hf] using this⟩, ?_⟩
  --> ⊢ ∑ i, (E i i + E (f i) i) ≤ 2 * UB 0 68
  let F i := E i i + E (f i) i - SCALE z * (KU (REP (σ i)) 0 + KU (REP (σ i)) 1)
  have : ∑ i, (F i + F (f i)) ≤ 0 := sum_nonpos fun i _ => by
    --> i : Fin (RN z);  x✝ : i ∈ univ  ⊢ F i + F (f i) ≤ 0
    have c := b (f i); simp only [F, f2 i] at c ⊢; /-> c : 1024 * QM (PZ z) (σ (f i)) (σ i) + PD (PZ z) ≤ KU (REP ↑(σ (f i))) 1  ⊢ E i i + E (f i) i - SCALE z * (KU (REP ↑(σ i)) 0 + KU (REP ↑(σ i)) 1) + (E (f i) (f i) + E i (f i) - SCALE z * (KU (REP ↑(σ (f i))) 0 + KU (REP ↑(σ (f i))) 1)) ≤ 0 -/ linear_combination k i (f i) + SCALE z * (a i + a (f i) + b i + c)
  have p := (hF.zplus z (by omega)).2.2; rw [sum_range] at p
  --> p : (SCALE z * ∑ i, (KU (REP (RB z + ↑i)) 0 + KU (REP (RB z + ↑i)) 1)) / 2 < UB 0 68
  rw [sum_add_distrib, f2.bijective.sum_comp, sum_sub_distrib, ← Finset.mul_sum] at this; /-> this : ∑ x, (E x x + E (f x) x) - SCALE z * ∑ i, (KU (REP ↑(σ i)) 0 + KU (REP ↑(σ i)) 1) + (∑ x, (E x x + E (f x) x) - SCALE z * ∑ i, (KU (REP ↑(σ i)) 0 + KU (REP ↑(σ i)) 1)) ≤ 0 -/ linarith only [p, this]

end N
end
end

section -- A.Torus
set_option backward.isDefEq.respectTransparency false
noncomputable section
namespace N
open Matrix Finset Filter Topology
open scoped Matrix.Norms.L2Operator Kronecker Real
variable {ι κ μ ν : Type} [Fintype ι] [DecidableEq ι] [Fintype κ] [DecidableEq κ] [Fintype μ] [DecidableEq μ] [Fintype ν] [DecidableEq ν]

class E0 where e : ℝ
variable [E0] {L M l m j : ℕ} {f g : Mat (Fin 9)} {t : ℝ}

def σz : Mat (Fin 2) := diagonal ![1, -1]
def σx : Mat (Fin 2) := !![0, 1; 1, 0]
def σb : Mat (Fin 2) := !![0, 1; 0, 0]
def sP : Fin 9 → Mat (Fin 2) := ![(2⁻¹ : ℝ) • σz, √0.325 • σb, √0.325 • σbᵀ, 0, 0, 0, 0, 0, 0]
def spin : Site2 (Fin 2) (Fin 9) := (E0.e • 1, sP, sP)
macro "two" : tactic => `(tactic| (ext i j; fin_cases i <;> fin_cases j <;> norm_num [σz, σx, σb, Matrix.mul_apply, -cons_mul]))
@[simp] theorem σ_eq : σzᵀ = σz ∧ σxᵀ = σx ∧ σz * σz = 1 ∧ σx * σx = 1 ∧ σz * σx = -(σx * σz) := by and_intros <;> two
theorem spin_sym : Sym gP σz spin ∧ Sym gF σx spin := by
  constructor <;> refine and_self_iff.2 ⟨by simp, by simp [spin], fun a => ?_⟩ <;> fin_cases a <;> simp [mix_sp, spin, sP, tr9] <;> two
theorem spin_good : Good spin := ⟨and_self_iff.2 ⟨by simp [spin], fun a => by fin_cases a <;> simp [spin, sP, tr9]⟩, _, spin_sym.1⟩

theorem rowP (k : Tw f) : Aut (up L gP) (piK fun _ => σz) (row L f spin) := ring_aut (.wrap .one k) pm1 pm2 fun _ => spin_sym.1
theorem rowF (k : Tw f) : Aut (up L gF) (piK fun _ => σx) (row L f spin) := ring_aut (.wrap .one k) pm2 pm1 fun _ => spin_sym.2
def HT (L M f g) := rH (wrap 1 (up L g)) fun _ : Fin M => row L f spin
def Zf (f g) (c : Bool) (l m j : ℕ) := Zc (row (2 * l) f spin) (piK fun _ => if c then σx else 1) (up _ g) (tt j) m
def fl (c : Bool) := if c then gF else 1
theorem Tw.fl {c} : Tw (fl c) := by cases c <;> simp [N.fl]
def Z3 (a b) := Zf (fl a) (fl b)
abbrev ZT := Z3 false false false
abbrev FT (L M) : Mat (Fin M → Fin L → Fin 2) := piK fun _ => piK fun _ => σx

theorem Blk.sym {B : Site ℝ ι (Fin L × _)} (h : Blk B) (k : Tw g) (hm : 2 ≤ M := by omega) : (N.rH (wrap 1 (up L g)) fun _ : Fin M => B).IsSymm := by
  simpa [up_wrap] using! h.rH hm (.wrap .one k)
theorem HT_sym (a : Tw f) (b : Tw g) (h : 2 ≤ L ∧ 2 ≤ M := by omega) : (HT L M f g)ᵀ = HT L M f g := (spin_good.row h.1 a).sym b
theorem HT_inv (a : Tw f) (b : Tw g) : Inv (HT L M f g) (FT L M) :=
  ⟨by simp [piK_tr], by simp [piK_mul], rH_iso (by simp [up_tr, up_mul])
    (fun i => by rw [← up_one, ← up_wrap, commute_iff_eq, up_mul, up_mul, (Tw.one.wrap b i).comm.eq]) fun _ => (rowF a).2⟩
theorem HT_swap (O : Fin M → Fin L → Mat (Fin 2)) : ZO (piK fun y => piK (O y)) (HT L M f g) t = ZO (piK fun x => piK (O · x)) (HT M L g f) t := by
  simpa [up_wrap] using! grid_eq (wrap 1 g) (wrap 1 f) (fun _ => spin) O t
theorem Zf_swap (f g c l m j) : Zf f g c l m j = Zf g f c m l j := HT_swap _
theorem Zf_eq : Zf f g false l m j = ZH (HT (2 * l) (2 * m) f g) (tt j) := by simp [Zf, Zc, HT]
theorem Zf_c : (Zf f g false l · j) = Zc (row (2 * l) f spin) 1 (up _ g) (tt j) := by simp [Zf]
theorem ZH_pos [Nonempty ι] {H : Mat ι} (h : Hᵀ = H) (t) : 0 < ZH H t := by obtain ⟨v, d, h⟩ := eig h; rw [h.Z]; /-> v : ι → ι → ℝ;  d : ι → ℝ;  h : Eig H v d  ⊢ 0 < ∑ i, rexp (-t * d i) -/ positivity
theorem Zf_pos (a : Tw f) (b : Tw g) (h : 2 ≤ l ∧ 2 ≤ m := by omega) : 0 < Zf f g false l m j := Zf_eq ▸ ZH_pos (HT_sym a b) _
theorem secF (a : Tw f) (c l j) (e : Pm s) : Spec (av s (Zf f 1 c l · j) (Zf f gF c l · j)) := by
  simp only [Zf, up_one]; /-> ⊢ Spec (av s (fun x => Zc (row (2 * l) f spin) (piK fun x => if c = true then σx else 1) 1 (tt j) x) fun x => Zc (row (2 * l) f spin) (piK fun x => if c = true then σx else 1) (up (2 * l) gF) (tt j) x) -/ exact (rowF a).spec (inv_up pm2 pm1) (by simp [piK_mul]) tt_nn e
theorem secP (a : Tw f) (c l j) (e : Pm s) : Spec (av s (Zf f 1 c l · j) (Zf f gP c l · j)) := by
  simp only [Zf, up_one]; refine (rowP a).spec (inv_up pm1 pm2) ?_ tt_nn e
  --> ⊢ ((piK fun x => σz) * piK fun x => if c = true then σx else 1) = (piK fun x => if c = true then σx else 1) * piK fun x => σz
  cases c; simp; /-> ⊢ ((piK fun x => σz) * piK fun x => if true = true then σx else 1) = (piK fun x => if true = true then σx else 1) * piK fun x => σz -/ simpa [piK_mul] using piK_smul (fun _ : Fin (2 * l) => -1) fun _ => σx * σz
theorem secT (a : Tw f) (b : Tw g) (e : Pm s) (h : 2 ≤ l ∧ 2 ≤ m := by omega) : Spec (av s (Zf f g false l m ·) (Zf f g true l m ·)) := by
  simp only [Zf_eq]; /-> ⊢ Spec (av s (fun x => ZH (HT (2 * l) (2 * m) f g) (tt x)) fun x => Zf f g true l m x) -/ exact ((HT_inv a b).rep (HT_sym a b) e).spec.1

def loc (u : Fin L × Fin M) : Mat (Fin 2) →ₐ[ℝ] Mat (Fin M → Fin L → Fin 2) := (on (τ := fun _ => Fin L → Fin 2) u.2).comp (on (τ := fun _ => Fin 2) u.1)
def bnd (g) (u v : Fin L × Fin M) := ∑ a, loc u (mix g sP a) * loc v (sP a)
theorem HT_eq : HT L M f g = (M * (L * E0.e)) • 1 - ∑ y, ∑ x, (bnd (wrap 1 f x) (x, y) (nx x, y) + bnd (wrap 1 g y) (x, y) (x, nx y)) := by
  rw [HT, ← up_one, ← up_wrap]; simp only [rH, ringH, mix_up]
  --> ⊢ ∑ x, (on x) (row L f spin).1 - ∑ x, ∑ x_1, (on x) (mix (wrap 1 g x) (fun a => (row L f spin).2 (x_1.1, a)) x_1.2) * (on (nx x)) ((row L f spin).2 x_1) = …
  simp only [row, ring, rH, ringH, mix, bnd, loc, spin, AlgHom.comp_apply, map_sub, map_sum, map_mul, map_smul, map_one, sum_sub_distrib, sum_add_distrib, sub_sub, Fintype.sum_prod_type]
  congr 1; simp only [sum_const, card_fin]; /-> ⊢ M • L • E0.e • 1 = (↑M * (↑L * E0.e)) • 1 -/ module
@[simp] theorem wrap_one {n} (i : Fin n) : wrap (1 : Mat κ) 1 i = 1 := by simp [wrap]
theorem bnd_eq (c) (u v : Fin L × Fin M) : bnd (fl c) u v = (if c then -0.25 else 0.25 : ℝ) • (loc u σz * loc v σz) +
    (0.325 : ℝ) • (loc u (if c then σbᵀ else σb) * loc v σb + loc u (if c then σb else σbᵀ) * loc v σbᵀ) := by
  cases c <;> simp [bnd, fl, mix_sp, Fin.sum_univ_succ, sP, tr9, smul_smul, Real.mul_self_sqrt (x := 0.325) (by norm_num)] <;> module
theorem loc_z (u : Fin L × Fin M) : loc u σz = diagonal fun s => ![1, -1] (s u.2 u.1) := by simp [loc, σz, on_diag]
theorem loc_nn (u v : Fin L × Fin M) (A B : Mat (Fin 2)) (s r) (h : ∀ i j, 0 ≤ A i j ∧ 0 ≤ B i j) : 0 ≤ (loc u A * loc v B) s r :=
  sum_nonneg fun _ _ => by simp only [loc, AlgHom.comp_apply, on_apply]; /-> ⊢ 0 ≤ (if ∀ (j : Fin M), j ≠ u.2 → s j = x✝¹ j then if ∀ (j : Fin L), j ≠ u.1 → s u.2 j = x✝¹ u.2 j then A (s u.2 u.1) (x✝¹ u.2 u.1) else 0 else 0) * if ∀ (j : Fin M), j ≠ v.2 → x✝¹ j = r j then if ∀ (j : Fin L), j ≠ v.1 → x✝¹ v.2 j = r v.2 j then B (x✝¹ v.2 v.1) (r v.2 v.1) else 0 else 0 -/ split_ifs <;> simp [mul_nonneg, h]
theorem bnd_nn (c) (u v : Fin L × Fin M) {s r} (h : s ≠ r) : 0 ≤ bnd (fl c) u v s r := by
  cases c <;> simp [bnd_eq, loc_z, h] <;> grw [← loc_nn, ← loc_nn] <;> simp [σb]
theorem HT_nn (a b j) (s r) : 0 ≤ mexp (-tt j • HT L M (fl a) (fl b)) s r := by
  refine mexp_nn (fun s r h => ?_) s r
  --> h : s ≠ r  ⊢ 0 ≤ (-tt j • HT L M (fl a) (fl b)) s r
  have k {n} c (i : Fin n) u v : 0 ≤ bnd (wrap 1 (fl c) i) u v s r := by unfold wrap; split_ifs; /-> h✝ : ↑i + 1 = n  ⊢ 0 ≤ bnd (fl c) u v s r -/ exacts [bnd_nn c _ _ h, bnd_nn false _ _ h, bnd_nn false _ _ h]
  simpa [HT_eq, h, Matrix.sum_apply] using mul_nonneg tt_nn (sum_nonneg fun _ _ => sum_nonneg fun _ _ => add_nonneg (k ..) (k ..))
theorem FT_nn (s r) : 0 ≤ FT L M s r := by dsimp [FT, piK]; /-> ⊢ 0 ≤ ∏ i, ∏ i_1, σx (s i i_1) (r i i_1) -/ exact prod_nonneg fun _ _ => prod_nonneg fun _ _ => (by simp [σx] : ∀ i j, 0 ≤ σx i j) _ _
theorem tr_nn {A B : Mat ι} (a : ∀ i j, 0 ≤ A i j) (b : ∀ i j, 0 ≤ B i j) : 0 ≤ (A * B).trace :=
  sum_nonneg fun _ _ => sum_nonneg fun _ _ => mul_nonneg (a ..) (b ..)
theorem loc_semi {U A B} (u : Fin L × Fin M) (h : U * A = B * U) : (piK fun _ => piK fun _ => U) * loc u A = loc u B * piK fun _ => piK fun _ => U :=
  on_semi (τ := fun _ => Fin L → Fin 2) (on_semi (A := fun _ => U) h)

theorem griffiths (u v : Fin L × Fin M) : 0 ≤ ZO (loc u σz * loc v σz) (HT L M 1 1) (tt j) := by
  have k A B (h : _ := by two) (u : Fin L × Fin M) : SemiconjBy _ _ _ := loc_semi (U := σx + σz) (A := A) (B := B) u h
  --> k : ∀ (A B : Mat (Fin 2)), autoParam ((σx + σz) * A = B * (σx + σz)) griffiths._auto_1_1 → ∀ (u : Fin L × Fin M), SemiconjBy (piK fun x => piK fun x => σx + σz) ((loc u) A) ((loc u) B)
  have z := k σz σx (by two); have a := k σb ((2⁻¹ : ℝ) • (σz - σb + σbᵀ)) (by two); have b := k σbᵀ ((2⁻¹ : ℝ) • (σz + σb - σbᵀ)) (by two)
  --> z : ∀ (u : Fin L × Fin M), SemiconjBy (piK fun x => piK fun x => σx + σz) ((loc u) σz) ((loc u) σx)
  --> a : ∀ (u : Fin L × Fin M), SemiconjBy (piK fun x => piK fun x => σx + σz) ((loc u) σb) ((loc u) (2⁻¹ • (σz - σb + σbᵀ)))
  --> b : ∀ (u : Fin L × Fin M), SemiconjBy (piK fun x => piK fun x => σx + σz) ((loc u) σbᵀ) ((loc u) (2⁻¹ • (σz + σb - σbᵀ)))
  have i : (piK fun _ : Fin M => piK fun _ : Fin L => (2⁻¹ : ℝ) • (σx + σz)) * (piK fun _ => piK fun _ => σx + σz) = 1 := by
    simp only [piK_mul, show (2⁻¹ : ℝ) • (σx + σz) * (σx + σz) = 1 by two, piK_one]
  --> i : ((piK fun x => piK fun x => 2⁻¹ • (σx + σz)) * piK fun x => piK fun x => σx + σz) = 1
  generalize (piK fun _ : Fin M => piK fun _ : Fin L => σx + σz) = V at *
  --> V : Matrix (Fin M → Fin L → Fin 2) (Fin M → Fin L → Fin 2) ℝ
  --> k : ∀ (A B : Mat (Fin 2)), … → ∀ (u : Fin L × Fin M), SemiconjBy V ((loc u) A) ((loc u) B)
  --> z : ∀ (u : Fin L × Fin M), SemiconjBy V ((loc u) σz) ((loc u) σx)
  --> a : ∀ (u : Fin L × Fin M), SemiconjBy V ((loc u) σb) ((loc u) (2⁻¹ • (σz - σb + σbᵀ)))
  --> b : ∀ (u : Fin L × Fin M), SemiconjBy V ((loc u) σbᵀ) ((loc u) (2⁻¹ • (σz + σb - σbᵀ)))
  --> i : (piK fun x => piK fun x => 2⁻¹ • (σx + σz)) * V = 1
  let B (u v : Fin L × Fin M) := bnd (fl false) u v + (0.0875 : ℝ) • (loc u σx * loc v σx - loc u σz * loc v σz)
  replace k u v : V * bnd 1 u v = B u v * V := by
    change SemiconjBy V (bnd (fl false) u v) _
    --> ⊢ SemiconjBy V (bnd (fl false) u v) (B u v)
    simp only [B, bnd_eq]
    convert! (((z u).mul_right (z v)).smul_right (0.25 : ℝ)).add_right ((((a u).mul_right (a v)).add_right ((b u).mul_right (b v))).smul_right (0.325 : ℝ)) using 1
    simp [show σx = σb + σbᵀ by two, mul_add, add_mul, mul_sub, sub_mul]; module
  have e := ((z u).mul_right (z v)).mul_right (mexp_semi (A := -tt j • HT L M 1 1) (B := -tt j • ((M * (L * E0.e)) • 1 - ∑ y, ∑ x, (B (x, y) (nx x, y) + B (x, y) (x, nx y))))
    (by simp [HT_eq, mul_sub, sub_mul, Finset.mul_sum, Finset.sum_mul, mul_add, add_mul, k]))
  --> e : SemiconjBy V ((loc u) σz * (loc v) σz * mexp (-tt j • HT L M 1 1)) ((loc u) σx * (loc v) σx * mexp (-tt j • ((↑M * (↑L * E0.e)) • 1 - ∑ y, ∑ x, (B (x, y) (nx x, y) + B (x, y) (x, nx y)))))
  rw [ZO, ← one_mul (_ * _), ← i, mul_assoc _ V, e, trace_mul_comm, mul_assoc _ V, mul_eq_one_comm.1 i, mul_one]
  --> ⊢ 0 ≤ ((loc u) σx * (loc v) σx * mexp (-tt j • ((↑M * (↑L * E0.e)) • 1 - ∑ y, ∑ x, (B (x, y) (nx x, y) + B (x, y) (x, nx y))))).trace
  refine tr_nn (loc_nn u v σx σx · · (by simp [σx])) (mexp_nn fun s r h => ?_)
  --> s r : Fin M → Fin L → Fin 2;  h : s ≠ r
  --> ⊢ 0 ≤ (-tt j • ((↑M * (↑L * E0.e)) • 1 - ∑ y, ∑ x, (B (x, y) (nx x, y) + B (x, y) (x, nx y)))) s r
  have k u v : 0 ≤ B u v s r := by simp [B, loc_z, h]; /-> ⊢ 0 ≤ bnd (fl false) u v s r + 875e-4 * ((loc u) σx * (loc v) σx) s r -/ grw [← bnd_nn _ _ _ h, ← loc_nn] <;> simp [σx]
  simpa [h, Matrix.sum_apply] using mul_nonneg tt_nn (sum_nonneg fun _ _ => sum_nonneg fun _ _ => add_nonneg (k ..) (k ..))

theorem lprod_cut (F : ℕ → Mat ι) (T) (a b) (h : ∀ i < a, F i = T) : lprod (fun i : Fin (b + 1 + a) => F i) = T ^ a * F a * lprod fun i : Fin b => F (i + 1 + a) := by
  induction a generalizing F with
  --> h : ∀ i < 0, F i = T  ⊢ (lprod fun i => F ↑i) = T ^ 0 * F 0 * lprod fun i => F (↑i + 1 + 0)
  | zero => simp [lprod_succ]
  --> ih : ∀ (F : ℕ → Mat ι), (∀ i < a, F i = T) → (lprod fun i => F ↑i) = T ^ a * F a * lprod fun i => F (↑i + 1 + a)
  --> h : ∀ i < a + 1, F i = T
  --> ⊢ (lprod fun i => F ↑i) = T ^ (a + 1) * F (a + 1) * lprod fun i => F (↑i + 1 + (a + 1))
  | succ a ih => exact (lprod_succ _).trans (congr($(h 0 a.succ_pos) * $(ih (F <| · + 1) (by grind))).trans (by simp [pow_succ', mul_assoc, add_assoc]))
theorem ins_lim (S : Site ℝ ι κ) (p : ℕ → Prop) [DecidablePred p] {O : ℕ → Mat ι} (o : ∀ i, ¬p i → O i = 1) (h : 2 ≤ M := by omega) :
    Lim (fun N => (lprod fun i : Fin M => if p i then TL (sN (tt j) N) N S (O i) else TS (sN (tt j) N) N S).trace) (ZO (piK fun i : Fin M => O i) (rH (wrap 1 1) fun _ => S) (tt j)) :=
  (rH_lim h tt_nn (if p · then 0 else 1) ..).congr fun N => by congr! 3 with i; /-> i : Fin M  ⊢ TO (sN (tt j) N) N (if p ↑i then 0 else 1) (O ↑i) S.1 S.2 * hat N (wrap 1 1 i) = if p ↑i then (TL (sN (tt j) N) N S) (O ↑i) else TS (sN (tt j) N) N S -/ by_cases e : p i <;> simp [e, o, TL, TS]

open Classical in
def zs (L) (p : ℕ → Prop) := piK fun a : Fin L => if p a then σz else 1
def Cp (l m j x y x' y' : ℕ) := ZO (piK fun b => zs (2 * l) fun a => a = x ∧ b.1 = y ∨ a = x' ∧ b.1 = y') (HT (2 * l) (2 * m) 1 1) (tt j)
def G (l m j x y x' y') := Cp l m j x y x' y' / ZT l m j
abbrev T1 (l j N) := TS (sN (tt j) N) N (row (2 * l) 1 spin)
abbrev Tz (l j) (p N) := TL (sN (tt j) N) N (row (2 * l) 1 spin) (zs _ p)
theorem zs_eq (x : Fin L) : zs L (· = x) = on x σz := by simp [zs, on_eq, Fin.val_inj, ← Pi.mulSingle_apply]
@[simp] theorem zs_orth (p) : (zs L p)ᵀ * zs L p = 1 := by rw [zs, piK_tr, piK_mul, ← piK_one]; congr! 2; /-> x✝ : Fin L  ⊢ ((if p ↑x✝ then σz else 1)ᵀ * if p ↑x✝ then σz else 1) = 1 -/ split <;> simp
theorem ZO_le {O H : Mat ι} (h : Hᵀ = H) (o : ‖O‖ ≤ 1) : |ZO O H t| ≤ ZH H t := by
  obtain ⟨v, d, h⟩ := eig h; grw [ZO, (h.smul _).exp.tr_le, o, h.Z]; /-> v : ι → ι → ℝ;  d : ι → ℝ;  h : Eig H v d  ⊢ 1 * ∑ i, |rexp (-t * d i)| ≤ ∑ i, rexp (-t * d i) -/ simp
theorem Cp_le (h : 0 < l ∧ 0 < m := by omega) : |Cp l m j x y x' y'| ≤ ZT l m j :=
  (ZO_le (HT_sym .one .one) (iso_norm (by simp [piK_tr, piK_mul]))).trans Zf_eq.ge
theorem Cp_eq (u v : Fin (2 * l) × Fin (2 * m)) (h : u.2 ≠ v.2) : Cp l m j u.1 u.2 v.1 v.2 = ZO (loc u σz * loc v σz) (HT _ _ 1 1) (tt j) := by
  simp only [Cp, loc, AlgHom.comp_apply, ← zs_eq]; simp only [on_eq, piK_mul, Pi.mulSingle_apply, Fin.val_inj]; congr! 3
  --> x✝ : Fin (2 * m)
  --> ⊢ (zs (2 * l) fun a => a = ↑u.1 ∧ x✝ = u.2 ∨ a = ↑v.1 ∧ x✝ = v.2) = (if x✝ = u.2 then zs (2 * l) fun x => x = ↑u.1 else 1) * if x✝ = v.2 then zs (2 * l) fun x => x = ↑v.1 else 1
  split_ifs <;> simp_all [show zs (2 * l) (fun _ => False) = 1 by simp [zs]]

theorem Cp_x (h : x < 2 * l) : Lim (fun N => (Tz m j (fun b => b = y ∨ b = y') N * T1 m j N ^ (2 * l - 1)).trace) (Cp l m j x y x y') := by
  refine (ins_lim (M := 2 * l) (j := j) (row (2 * m) 1 spin) (· = x) (O := fun a => zs _ fun b => a = x ∧ b = y ∨ a = x ∧ b = y') (by simp +contextual [zs])).of
    (fun N => ?_) ((HT_swap _).trans (by simp [HT, zs]))
  --> N : ℕ
  --> ⊢ … = trace (lprod fun i => if ↑i = x then (TL (sN (tt j) N) N (row (2 * m) 1 spin)) (zs (2 * m) fun b => ↑i = x ∧ b = y ∨ ↑i = x ∧ b = y') else TS (sN (tt j) N) N (row (2 * m) 1 spin))
  obtain ⟨s, e⟩ : ∃ s, 2 * l = s + 1 + x := ⟨2 * l - x - 1, by omega⟩
  rw [e, lprod_cut (fun i => if i = x then TL _ N _ (zs _ fun b => i = x ∧ b = y ∨ i = x ∧ b = y') else _) (T1 m j N) _ _ fun _ h => if_neg h.ne, trace_mul_cycle, trace_mul_comm]
  --> ⊢ (T1 m j N ^ (s + 1 + x - 1) * Tz m j (fun b => b = y ∨ b = y') N).trace = ((lprod fun i => if ↑i + 1 + x = x then … (zs (2 * m) fun b => ↑i + 1 + x = x ∧ b = y ∨ ↑i + 1 + x = x ∧ b = y') else T1 m j N) * T1 m j N ^ x * if x = x then (TL (sN (tt j) N) N (row (2 * m) 1 spin)) (zs (2 * m) fun b => x = x ∧ b = y ∨ x = x ∧ b = y') else T1 m j N).trace
  simp [pow_add]
theorem Cp_y (h : 0 < r ∧ y + r < 2 * m) : Lim (fun N => (Tz l j (· = x) N * T1 l j N ^ (r - 1) * Tz l j (· = x') N * T1 l j N ^ (2 * m - r - 1)).trace) (Cp l m j x y x' (r + y)) := by
  let O b := zs (2 * l) fun a => a = x ∧ b = y ∨ a = x' ∧ b = r + y
  refine (ins_lim (M := 2 * m) (j := j) (row (2 * l) 1 spin) (fun b => b = y ∨ b = r + y) (O := O) (by simp +contextual [O, zs])).of (fun N => ?_) (by simp [HT, Cp, O])
  --> N : ℕ
  --> ⊢ … = trace (lprod fun i => if ↑i = y ∨ ↑i = r + y then (TL (sN (tt j) N) N (row (2 * l) 1 spin)) (O ↑i) else TS (sN (tt j) N) N (row (2 * l) 1 spin))
  obtain _ | r := r; /-> h : 0 < 0 ∧ y + 0 < 2 * m  ⊢ (Tz l j (fun x_1 => x_1 = x) N * T1 l j N ^ (0 - 1) * Tz l j (fun x => x = x') N * T1 l j N ^ (2 * m - 0 - 1)).trace = trace (lprod fun i => if ↑i = y ∨ ↑i = 0 + y then … else …) -/ omega
  --> h : 0 < r + 1 ∧ y + (r + 1) < 2 * m
  --> ⊢ (Tz l j (fun x_1 => x_1 = x) N * T1 l j N ^ (r + 1 - 1) * Tz l j (fun x => x = x') N * T1 l j N ^ (2 * m - (r + 1) - 1)).trace = trace (lprod fun i => if ↑i = y ∨ ↑i = r + 1 + y then … else …)
  obtain ⟨s, e⟩ : ∃ s, 2 * m = s + 1 + r + 1 + y := ⟨2 * m - y - r - 2, by omega⟩
  let F i := if i = y ∨ i = r + 1 + y then TL (sN (tt j) N) N (row _ 1 spin) (O i) else T1 l j N
  rw [show 2 * m - (r + 1) - 1 = s + y by omega, e, lprod_cut F (T1 l j N) _ _ fun _ _ => if_neg (by omega),
    lprod_cut (F <| · + 1 + y) (T1 l j N) _ _ fun _ _ => if_neg (by omega), mul_assoc (_ ^ y), trace_mul_comm (_ ^ y)]
  --> ⊢ (… * T1 l j N ^ (s + y)).trace = (F y * (T1 l j N ^ r * F (r + 1 + y) * lprod fun i => F (↑i + 1 + r + 1 + y)) * T1 l j N ^ y).trace
  simp [F, O, pow_add, mul_assoc, show ∀ i, i + 1 + r ≠ r by omega]

theorem ZT_c : (ZT l · j) = Zc (row (2 * l) 1 spin) 1 1 (tt j) := Zf_c.trans (by simp [fl])
theorem T1_rep : Rep (T1 l j) (ZT l · j) := ZT_c ▸ Zc_rep tt_nn (row (2 * l) 1 spin) 1 1
theorem T1_scale (h : 2 ≤ l) (j) (p : κ → ℕ → Prop) :
    ∃ c, Lim c (√(top (ZT l · j)))⁻¹ ∧ ∀ N, ‖c N • T1 l j N‖ ≤ 1 ∧ ∀ k, ‖c N • Tz l j (p k) N‖ ≤ 1 := by
  have s := (@T1_rep _ l j).spec.1
  --> s : Spec fun x => ZT l x j
  have r k := Zc_rep (@tt_nn j) (row (2 * l) 1 spin) 0 (zs _ (p k))
  --> r : ∀ (k : κ), Rep (fun N => TO (sN (tt j) N) N 0 (zs (2 * l) (p k)) (row (2 * l) 1 spin).1 (row (2 * l) 1 spin).2) (Zc (row (2 * l) 1 spin) (zs (2 * l) (p k)) 1 (tt j))
  simpa [Option.forall] using Rep.scale (O := fun k : Option κ => k.elim (T1 l j) (Tz l j <| p ·)) (g := fun k => k.elim (ZT l · j) fun k => Zc (row (2 * l) 1 spin) (zs _ (p k)) 1 (tt j)) (Option.rec T1_rep r)
    (pos_of_mul_pos_left ((Zf_pos .one .one).trans_le (s.step 2 le_rfl)) (s.pos le_rfl)) (Option.rec le_rfl fun k => (r k).spec.1.le s 1 fun n _ =>
      le_of_abs_le ((ZO_le (by simpa using! (spin_good.row (n := 2 * l) (by omega) .one).sym (M := 2 * n) .one) (iso_norm (by simp [piK_tr, piK_mul]))).trans (by simp [ZT, Z3, Zf_eq, fl, HT])))

theorem ZT_dir (h : 2 ≤ l) : Dir (ZT l · j) (Z3 false true false l · j) :=
  ⟨T1_rep.spec.1, fun _ => secF .one _ _ _, fun _ _ => Zf_pos .one .one, fun _ _ => (Zf_pos .one .sp).le⟩
abbrev dfy (l j) := dfc (ZT l · j) (Z3 false true false l · j)

theorem xstep (h : 2 < l ∧ l ≤ L ∧ 2 ≤ m) (e : dfy m j (l - 1) L ≤ E) (e1 : E ≤ 0.01) : |G L m j 0 0 0 r - G l m j 0 0 0 r| ≤ 2.1 * E := by
  obtain ⟨c, a, b⟩ := T1_scale h.2.2 j fun (_ : Unit) b => b = 0 ∨ b = r
  --> c : ℕ → ℝ;  a : Lim c (√(top fun x => ZT m x j))⁻¹
  --> b : ∀ (N : ℕ), ‖c N • T1 m j N‖ ≤ 1 ∧ ∀ (k : Unit), ‖c N • Tz m j (fun b => b = 0 ∨ b = r) N‖ ≤ 1
  have s l : ZT l m j = ZT m l j := Zf_swap ..
  rw [G, G, s, s l]
  --> ⊢ |Cp L m j 0 0 0 r / ZT m L j - Cp l m j 0 0 0 r / ZT m l j| ≤ 2.1 * E
  exact (ZT_dir h.2.2).step (C := (Cp · m j 0 0 0 r)) T1_rep a (b · |>.1) (b · |>.2 ()) (fun i _ => Cp_x (l := i + 1) (by omega)) (s L ▸ Cp_le) (by omega) e e1

def G0 (l b j) := G l (2 * b + 1) j 0 0 0 (2 * b + 1)
def ez (L) (c : Fin L × Fin 9) : ℝ := if c.2 = 0 then 1 else 0
theorem Pe_row (S : Site2 ι _) : Pe (ez L) (row L f S) = ∑ x, on x (S.2.2 0) := by simp [Pe, ez, Fintype.sum_prod_type, row, ring]

theorem ystep (h : 2 ≤ l ∧ 2 ≤ b ∧ b < k) (e : 2 * dfy l j b (k + b) < η) (e1 : η ≤ 0.01) :
    (∀ m x x' y r, m ≤ k + b ∧ x < 2 * l ∧ x' < 2 * l ∧ y + r < 2 * m ∧ 2 * b < r ∧ r + 2 * b < 2 * m → |G l m j x y x' (r + y) - G0 l b j| ≤ 14.2 * η) ∧
    ∃ c, Lim c (√(top (ZT l · j)))⁻¹ ∧ ∀ᶠ N in UF, ∃ p q α β X, Two (c N • T1 l j N) (hat N (up _ gF)) 1 p q α β η b k ∧
      p ⬝ᵥ (c N • TL (sN (tt j) N) N (row (2 * l) 1 spin) (Pe (ez _) (row _ 1 spin))) *ᵥ q = l * X ∧ |X| ≤ 1 ∧ (0 < α → 0 < β → 0.25 ≤ X ^ 2 → |X ^ 2 - G0 l b j| ≤ 7.1 * η) := by
  obtain ⟨c, a, n⟩ := T1_scale h.1 j fun (x : Fin (2 * l)) a => a = x
  --> c : ℕ → ℝ;  a : Lim c (√(top fun x => ZT l x j))⁻¹
  --> n : ∀ (N : ℕ), ‖c N • T1 l j N‖ ≤ 1 ∧ ∀ (k : Fin (2 * l)), ‖c N • Tz l j (fun a => a = ↑k) N‖ ≤ 1
  have i N := (@rowF _ (2 * l) _ .one).inv (inv_up pm2 pm1) (O := 1) (by simp) (sN (tt j) N) N 1
  --> i : ∀ (N : ℕ), Inv (TO (sN (tt j) N) N 1 1 (row (2 * l) 1 spin).1 (row (2 * l) 1 spin).2) (hat N (up (2 * l) gF))
  have T := (ZT_dir h.1).two T1_rep a (n · |>.1) i (by simpa [Z3, Zf] using! Zc_lim tt_nn _ _ _ _) (by omega) e (by linarith)
    (C := fun (x y : Fin (2 * l)) m r => Cp l m j x 0 y r) (fun x N => ⟨(n N).2 x, TO_sym .., by
      --> x : Fin (2 * l);  N : ℕ
      --> ⊢ hat N (up (2 * l) gF) * Tz l j (fun a => a = ↑x) N = -(Tz l j (fun a => a = ↑x) N * hat N (up (2 * l) gF))
      have := (rowF .one).to (O := on x σz) (O' := -on x σz) (by rw [← map_neg]; exact on_semi (by simp)) (sN (tt j) N) N 0
      --> this : TO (sN (tt j) N) N 0 ((on x) σz) (row (2 * l) 1 spin).1 (mix (up (2 * l) gF) (row (2 * l) 1 spin).2) = TO (sN (tt j) N) N 0 (-(on x) σz) (row (2 * l) 1 spin).1 (row (2 * l) 1 spin).2
      rw [← neg_mul, ← map_neg, Tz, zs_eq]; dsimp [TL]
      --> ⊢ hat N (up (2 * l) gF) * TO (sN (tt j) N) N 0 ((on x) σz) (row (2 * l) 1 spin).1 (row (2 * l) 1 spin).2 = TO (sN (tt j) N) N 0 (-(on x) σz) (row (2 * l) 1 spin).1 (row (2 * l) 1 spin).2 * hat N (up (2 * l) gF)
      rw [← this, ← TO_mix, mul_assoc, (i N).sq, (i N).sym, mul_one]⟩) fun x y m r _ _ => ⟨Cp_le, Cp_y (y := 0) (by omega)⟩
  --> T : ∀ᶠ (N : ℕ) in UF, ∃ p q α β σ, Two (c N • T1 l j N) (hat N (up (2 * l) gF)) 1 p q α β η b k ∧ Pm σ ∧ (0 < α → 0 < β → σ = 1) ∧ ∀ (x y : Fin (2 * l)) (m r : ℕ), 2 * b < r ∧ r + 2 * b < 2 * m ∧ m ≤ k + b → |Cp l m j (↑x) 0 (↑y) r / ZT l m j - σ ^ (r - 1) * (p ⬝ᵥ (c N • Tz l j (fun a => a = ↑x) N) *ᵥ q * p ⬝ᵥ (c N • Tz l j (fun a => a = ↑y) N) *ᵥ q)| ≤ 7.1 * η
  suffices ∀ᶠ N in UF, _ ∧ _ from ⟨eventually_const.1 (eventually_and.1 this).1, c, a, (eventually_and.1 this).2⟩
  --> ⊢ ∀ᶠ (N : ℕ) in UF, … ∧ …
  filter_upwards [T] with N ⟨p, q, α, β, σ, w, s, s1, T⟩
  --> N : ℕ;  p q : (Fin (N + 1) → Option (Fin (2 * l) × Fin 9)) → ℝ;  α β σ : ℝ
  --> w : Two (c N • T1 l j N) (hat N (up (2 * l) gF)) 1 p q α β η b k;  s : Pm σ
  --> s1 : 0 < α → 0 < β → σ = 1
  --> T : ∀ (x y : Fin (2 * l)) (m r : ℕ), 2 * b < r ∧ r + 2 * b < 2 * m ∧ m ≤ k + b → |Cp l m j (↑x) 0 (↑y) r / ZT l m j - σ ^ (r - 1) * (p ⬝ᵥ (c N • Tz l j (fun a => a = ↑x) N) *ᵥ q * p ⬝ᵥ (c N • Tz l j (fun a => a = ↑y) N) *ᵥ q)| ≤ 7.1 * η
  obtain ⟨μ, hμ⟩ : ∃ μ : Fin (2 * l) → ℝ, ∀ x : Fin _, p ⬝ᵥ (c N • Tz l j (· = x) N) *ᵥ q = μ x := ⟨_, fun _ => rfl⟩
  --> μ : Fin (2 * l) → ℝ;  hμ : ∀ (x : Fin (2 * l)), p ⬝ᵥ (c N • Tz l j (fun x_1 => x_1 = ↑x) N) *ᵥ q = μ x
  simp only [hμ, ← G.eq_1] at T
  --> T : ∀ (x y : Fin (2 * l)) (m r : ℕ), … → |G l m j (↑x) 0 (↑y) r - σ ^ (r - 1) * (μ x * μ y)| ≤ 7.1 * η
  have A x y := T x y (2 * b + 1) (2 * b + 1) (by omega)
  --> A : ∀ (x y : Fin (2 * l)), |G l (2 * b + 1) j (↑x) 0 (↑y) (2 * b + 1) - σ ^ (2 * b + 1 - 1) * (μ x * μ y)| ≤ 7.1 * η
  simp [pow_mul, sq_eq_one_iff.2 s] at A
  --> A : ∀ (x y : Fin (2 * l)), |G l (2 * b + 1) j (↑x) 0 (↑y) (2 * b + 1) - μ x * μ y| ≤ 7.1 * η
  have P m (x y : Fin (2 * l)) r (g : 0 < r ∧ r < 2 * m) : 0 ≤ G l m j x 0 y r :=
    div_nonneg ((griffiths ..).trans (Cp_eq (x, ⟨0, by omega⟩) (y, ⟨r, g.2⟩) (Fin.ne_of_lt g.1)).ge) ((abs_nonneg (Cp l m j 0 0 0 0)).trans Cp_le)
  have B x y : abs (|μ x * μ y| - G0 l b j) ≤ 7.1 * η := by
    have k x : |G0 l b j - μ x * μ x| ≤ 7.1 * η := by rw [G0, G, tendsto_nhds_unique (Cp_x x.pos) (Cp_x x.2)]; /-> ⊢ |Cp l (2 * b + 1) j (↑x) 0 (↑x) (2 * b + 1) / ZT l (2 * b + 1) j - μ x * μ x| ≤ 7.1 * η -/ exact A x x
    have u := abs_le.1 (k x); have v := abs_le.1 (k y); rw [← abs_mul_abs_self] at u v
    --> u : -(7.1 * η) ≤ G0 l b j - |μ x| * |μ x| ∧ G0 l b j - |μ x| * |μ x| ≤ 7.1 * η
    --> v : -(7.1 * η) ≤ G0 l b j - |μ y| * |μ y| ∧ G0 l b j - |μ y| * |μ y| ≤ 7.1 * η
    rw [abs_mul, abs_le]; /-> ⊢ -(7.1 * η) ≤ |μ x| * |μ y| - G0 l b j ∧ |μ x| * |μ y| - G0 l b j ≤ 7.1 * η -/ rcases le_total |μ x| |μ y| with o | o <;> constructor <;> nlinarith only [u, v, o, abs_nonneg (μ x), abs_nonneg (μ y)]
  have l0 : (0 : ℝ) < l := by norm_cast; /-> ⊢ 0 < l -/ omega
  refine ⟨fun m x x' y r g => ?_, p, q, α, β, (∑ x, μ x) / (2 * l), w, ?_, ?_, fun u v o => ?_⟩
  --> m x x' y r : ℕ
  --> g : m ≤ k + b ∧ x < 2 * l ∧ x' < 2 * l ∧ y + r < 2 * m ∧ 2 * b < r ∧ r + 2 * b < 2 * m
  --> ⊢ |G l m j x y x' (r + y) - G0 l b j| ≤ 14.2 * η
  · have := (abs_abs_sub_abs_le _ _).trans (T ⟨x, g.2.1⟩ ⟨x', g.2.2.1⟩ m r (by omega))
    --> this : ||G l m j (↑⟨x, ⋯⟩) 0 (↑⟨x', ⋯⟩) r| - |σ ^ (r - 1) * (μ ⟨x, ⋯⟩ * μ ⟨x', ⋯⟩)|| ≤ 7.1 * η
    rw [abs_of_nonneg (P _ _ _ _ (by omega)), abs_mul, abs_pow, (abs_eq zero_le_one).2 s, one_pow, one_mul] at this
    --> this : |G l m j (↑⟨x, ⋯⟩) 0 (↑⟨x', ⋯⟩) r - |μ ⟨x, ⋯⟩ * μ ⟨x', ⋯⟩|| ≤ 7.1 * η
    rw [G, tendsto_nhds_unique (Cp_y (by omega)) (Cp_y (y := 0) (by omega))]
    --> ⊢ |Cp l m j x 0 x' (r + 0) / ZT l m j - G0 l b j| ≤ 14.2 * η
    exact (abs_sub_le ..).trans ((add_le_add this (B ..)).trans (by linarith))
  --> ⊢ … = ↑l * ((∑ x, μ x) / (2 * ↑l))
  · simp [Pe_row, spin, sP, ← hμ, zs_eq, Tz, smul_mulVec, sum_mulVec, dotProduct_sum, ← Finset.mul_sum]; field
  --> ⊢ |(∑ x, μ x) / (2 * ↑l)| ≤ 1
  · grw [abs_div, abs_sum_le_sum_abs, sum_le_sum fun x _ => hμ x ▸ (quad_le _ w.P.unit w.Q.unit).trans ((n N).2 x)]; /-> ⊢ (∑ i, 1) / |2 * ↑l| ≤ 1 -/ simp [div_self_le_one]
  --> u : 0 < α;  v : 0 < β;  o : 0.25 ≤ ((∑ x, μ x) / (2 * ↑l)) ^ 2
  --> ⊢ |((∑ x, μ x) / (2 * ↑l)) ^ 2 - G0 l b j| ≤ 7.1 * η
  have e g : ((∑ x, μ x) / (2 * l)) ^ 2 - g = (∑ x, ∑ y, (μ x * μ y - g)) / (2 * l) ^ 2 := by simp [← sum_mul_sum]; /-> ⊢ ((∑ x, μ x) / (2 * ↑l)) ^ 2 - g = ((∑ x, μ x) * ∑ x, μ x - 2 * ↑l * (2 * ↑l * g)) / (2 * ↑l) ^ 2 -/ field
  have U := (e (G0 l b j + 7.1 * η)).trans_le (div_nonpos_of_nonpos_of_nonneg (sum_nonpos fun x _ => sum_nonpos fun y _ => by linarith only [abs_le.1 (B x y), le_abs_self (μ x * μ y)]) (sq_nonneg _))
  --> U : ((∑ x, μ x) / (2 * ↑l)) ^ 2 - (G0 l b j + 7.1 * η) ≤ 0
  have V := (e (G0 l b j - 7.1 * η)).ge.trans' (div_nonneg (sum_nonneg fun x _ => sum_nonneg fun y _ => by
    --> x : Fin (2 * l);  x✝¹ : x ∈ univ;  y : Fin (2 * l);  x✝ : y ∈ univ
    --> ⊢ 0 ≤ μ x * μ y - (G0 l b j - 7.1 * η)
    rcases abs_choice (μ x * μ y) with e | e <;> linarith only [abs_le.1 (B x y), abs_le.1 (A x y), P (2 * b + 1) x y (2 * b + 1) (by omega), e, U, o, e1]) (sq_nonneg _))
  --> V : 0 ≤ ((∑ x, μ x) / (2 * ↑l)) ^ 2 - (G0 l b j - 7.1 * η)
  rw [abs_le]; /-> ⊢ -(7.1 * η) ≤ ((∑ x, μ x) / (2 * ↑l)) ^ 2 - G0 l b j ∧ ((∑ x, μ x) / (2 * ↑l)) ^ 2 - G0 l b j ≤ 7.1 * η -/ constructor <;> linarith only [U, V]

end N
end
end

section -- A.Inf
set_option backward.isDefEq.respectTransparency false
noncomputable section
namespace N
open Matrix Finset Filter Topology
open scoped Matrix.Norms.L2Operator Kronecker Real
variable {ι κ μ ν : Type} [Fintype ι] [DecidableEq ι] [Fintype κ] [DecidableEq κ] [Fintype μ] [DecidableEq μ] [Fintype ν] [DecidableEq ν]

variable {l m j L M J n b : ℕ} {d ε ε' : ℝ}

abbrev F3 := Bool → Bool → Bool → ℕ → ℕ → ℕ → ℝ
def rot (Z : F3) : F3 := fun a b c l m j => Z c a b j l m
structure Ax (Z : F3) : Prop where
  sec b c m j {s : ℝ} (e : Pm s) (h : 2 ≤ m ∧ 2 ≤ j := by omega) : Spec (av s (Z false b c · m j) (Z true b c · m j))
  nn a b c l m j : 0 ≤ Z a b c l m j
  pos l m j (h : 2 ≤ l ∧ 2 ≤ m ∧ 2 ≤ j := by omega) : 0 < Z false false false l m j
class Cube (Z : F3) : Prop where
  x : Ax Z
  y : Ax (rot Z)
  t : Ax (rot (rot Z))

section
variable (Z : F3) [C : Cube Z]
instance : Cube (rot Z) := ⟨C.y, C.t, C.x⟩
def sect (b c m j) := av 1 (Z false b c · m j) (Z true b c · m j)
def Wc (l m j) := sect Z false false m j l + sect Z true false m j l + sect Z false true m j l + sect Z true true m j l
def tx (m j) := top (Z false false false · m j)
def fe (l m j) := Real.log (Wc Z l m j) / (m * j * l)
theorem W_rot : Wc (rot Z) m j l = Wc Z l m j := by unfold Wc sect av rot; ring
theorem fe_rot : fe (rot Z) m j l = fe Z l m j := by simp only [fe, W_rot]; /-> ⊢ Real.log (Wc Z l m j) / (↑j * ↑l * ↑m) = Real.log (Wc Z l m j) / (↑m * ↑j * ↑l) -/ ring
theorem cdir (m j) (h : 2 ≤ m ∧ 2 ≤ j := by omega) : Dir (Z false false false · m j) (Z true false false · m j) := by
  have a := C.x.sec false false m j pm1; have b := C.x.sec false false m j pm2
  --> a : Spec (av 1 (fun x => Z false false false x m j) fun x => Z true false false x m j)
  --> b : Spec (av (-1) (fun x => Z false false false x m j) fun x => Z true false false x m j)
  exact ⟨((a.add b (b.le a 1 fun n _ => by unfold av; linarith [C.x.nn true false false n m j])).congr fun _ _ => by unfold av; ring).spec,
    fun _ e => C.x.sec _ _ _ _ e, fun _ _ => C.x.pos _ _ _, fun _ _ => C.x.nn ..⟩
theorem W_spec (m j) (h : 2 ≤ m ∧ 2 ≤ j := by omega) : Spec' (Wc Z · m j) (tx Z m j) := by
  have a := (cdir Z m j).even
  --> a : Spec' (av 1 (fun x => Z false false false x m j) fun x => Z true false false x m j) (top fun x => Z false false false x m j)
  have k b c {f} (s : Spec' f (tx Z m j)) := s.add (C.x.sec b c m j pm1) ((C.x.sec b c m j pm1).le a 1 fun n e => by
    --> b c : Bool;  f : ℕ → ℝ;  s : Spec' f (tx Z m j);  n : ℕ;  e : n ≥ 2
    --> ⊢ av 1 (fun x => Z false b c x m j) (fun x => Z true b c x m j) n ≤ 1 * av 1 (fun x => Z false false false x m j) (fun x => Z true false false x m j) n
    have y a c := (C.y.sec c a j n pm2).tw h.1; have t a b := (C.t.sec a b n m pm2).tw h.2
    --> y : ∀ (a c : Bool), rot Z true c a m j n ≤ rot Z false c a m j n
    --> t : ∀ (a b : Bool), rot (rot Z) true a b j n m ≤ rot (rot Z) false a b j n m
    dsimp [rot] at y t; simp only [av, one_mul]; /-> y : ∀ (a c : Bool), Z a true c n m j ≤ Z a false c n m j;  t : ∀ (a b : Bool), Z a b true n m j ≤ Z a b false n m j  ⊢ (Z false b c n m j + Z true b c n m j) / 2 ≤ (Z false false false n m j + Z true false false n m j) / 2 -/ gcongr <;> cases b <;> cases c <;> grind)
  --> k : ∀ (b c : Bool) {f : ℕ → ℝ}, Spec' f (tx Z m j) → Spec' (fun n => f n + av 1 (fun x => Z false b c x m j) (fun x => Z true b c x m j) n) (tx Z m j)
  exact k _ _ (k _ _ (k _ _ a))
theorem W_eq (l m j) (h : 2 ≤ l ∧ 2 ≤ m ∧ 2 ≤ j := by omega) : Wc Z l m j = rexp (fe Z l m j * (m * j) * l) := by
  obtain ⟨a, _, _⟩ := h
  --> a : 2 ≤ l;  left✝ : 2 ≤ m;  right✝ : 2 ≤ j
  rw [fe, mul_assoc (_ / _), div_mul_cancel₀ _ (by positivity), Real.exp_log ((pow_pos (cdir Z m j).pos l).trans_le ((W_spec Z m j).low a))]
theorem fe_le (e : Wc Z l m j ≤ rexp (d * (m * j) * l)) (h : 2 ≤ l ∧ 2 ≤ m ∧ 2 ≤ j := by omega) : fe Z l m j ≤ d := by
  obtain ⟨_, _, _⟩ := h; rw [W_eq Z l m j, Real.exp_le_exp] at e; field_simp at e; /-> left✝¹ : 2 ≤ l;  left✝ : 2 ≤ m;  right✝ : 2 ≤ j;  e : fe Z l m j ≤ d -/ exact e
theorem le_fe (e : rexp (d * (m * j) * l) ≤ Wc Z l m j) (h : 2 ≤ l ∧ 2 ≤ m ∧ 2 ≤ j := by omega) : d ≤ fe Z l m j := by
  obtain ⟨_, _, _⟩ := h; rw [W_eq Z l m j, Real.exp_le_exp] at e; field_simp at e; /-> left✝¹ : 2 ≤ l;  left✝ : 2 ≤ m;  right✝ : 2 ≤ j;  e : d ≤ fe Z l m j -/ exact e
theorem fe_mono1 (L) (h : 2 ≤ l ∧ 2 ≤ m ∧ 2 ≤ j ∧ l ≤ L) : fe Z L m j ≤ fe Z l m j := fe_le Z ((W_spec Z m j).dec.exp (W_eq Z l m j).le h.1 (by omega))
theorem fe_mono (l m j L M J) (h : 2 ≤ l ∧ 2 ≤ m ∧ 2 ≤ j ∧ l ≤ L ∧ m ≤ M ∧ j ≤ J := by omega) : fe Z L M J ≤ fe Z l m j := by
  grw [fe_mono1 (l := l) Z L, ← fe_rot, fe_mono1 (l := m) _ M, ← fe_rot, fe_mono1 (l := j) _ J, fe_rot, fe_rot] <;> omega

structure Df (l m j ε) : Prop where
  two : 2 ≤ l ∧ 2 ≤ m ∧ 2 ≤ j
  le : Wc Z l m j ≤ tx Z m j ^ l * (1 + ε)
structure St (l m j d) : Prop where
  two : 2 ≤ l ∧ 2 ≤ m ∧ 2 ≤ j
  le L M J (h : 2 ≤ L ∧ 2 ≤ M ∧ 2 ≤ J := by omega) : fe Z l m j ≤ fe Z L M J + d
structure Db (l m j : ℕ) (d : ℝ) : Prop where
  two : 2 ≤ l ∧ 2 ≤ m ∧ 2 ≤ j
  le : fe Z l m j ≤ fe Z (2 * l) (2 * m) (2 * j) + d
  small : d * l * m * j ≤ 0.0005
variable {Z}

theorem Spec'.ge (s : Spec' f x) (h : ∀ n ≥ 2, y ^ n ≤ f n) : y ≤ x := le_of_geo s.nn fun n => (h _ (by simp)).trans ((s.up le_rfl n).trans_eq (mul_comm ..))
theorem expm1 {x : ℝ} (a : 0 ≤ x) (b : x ≤ 1) : rexp x - 1 ≤ x * (1 + x) := by
  linarith [le_of_abs_le (Real.abs_exp_sub_one_sub_id_le ((abs_of_nonneg a).trans_le b))]

namespace Df
variable (h : Df Z l m j ε)
include h
theorem mono (e : ε ≤ ε') : Df Z l m j ε' := ⟨h.1, by have := (W_spec Z m j h.1.2).nn; /-> this : 0 ≤ tx Z m j  ⊢ Wc Z l m j ≤ tx Z m j ^ l * (1 + ε') -/ grw [h.2, e]⟩
theorem pos : 0 < tx Z m j := (cdir Z m j h.1.2).pos
theorem nn : 0 ≤ ε := by nlinarith [h.2, (W_spec Z m j h.1.2).low h.1.1, pow_pos h.pos l]
theorem up (e : l ≤ L) : Df Z L m j (pw ε l L) :=
  ⟨⟨h.1.1.trans e, h.1.2⟩, (W_spec Z m j h.1.2).defect (Real.exp_log h.pos).le (by rw [exp_nat, Real.exp_log h.pos]; exact h.2) h.1.1 e⟩
theorem fe (L) (e : 2 ≤ L := by omega) : fe Z l m j ≤ fe Z L m j + ε / (l * m * j) := by
  obtain ⟨_, _, _⟩ := h.1
  --> left✝¹ : 2 ≤ l;  left✝ : 2 ≤ m;  right✝ : 2 ≤ j
  obtain ⟨c, x⟩ : ∃ c, rexp (c * (m * j)) = tx Z m j := ⟨Real.log (tx Z m j) / (m * j), by field_simp; /-> ⊢ rexp (Real.log (tx Z m j)) = tx Z m j -/ exact Real.exp_log h.pos⟩
  grw [← le_fe Z (d := c) (l := L) (by rw [exp_nat, x]; /-> ⊢ tx Z m j ^ L ≤ Wc Z L m j -/ exact (W_spec Z m j).low e)]
  --> ⊢ N.fe Z l m j ≤ c + ε / (↑l * ↑m * ↑j)
  refine fe_le Z ?_; grw [h.2, ← x, add_comm, Real.add_one_le_exp, ← exp_nat, ← Real.exp_add]; field_simp; /-> ⊢ 1 ≤ 1 -/ rfl
theorem tw (b c) (e : b || c) : Z false b c l m j ≤ 2 * ε * Wc Z l m j := by
  have a := mul_le_mul_of_nonneg_left ((W_spec Z m j h.1.2).low h.1.1) h.nn
  --> a : ε * tx Z m j ^ l ≤ ε * Wc Z l m j
  have := (cdir Z m j h.1.2).even.low h.1.1; have := h.2; have := (C.x.nn · · · l m j)
  --> this✝¹ : (top fun x => Z false false false x m j) ^ l ≤ av 1 (fun x => Z false false false x m j) (fun x => Z true false false x m j) l
  --> this✝ : Wc Z l m j ≤ tx Z m j ^ l * (1 + ε);  this : ∀ (x1 x2 x3 : Bool), 0 ≤ Z x1 x2 x3 l m j
  simp only [Wc, sect, av, tx] at *; cases b <;> cases c <;> grind
theorem dfc (e : l ≤ n) (e0 : 0 ≤ ε') (t : Z true false false n m j ≤ 2 * ε' * Wc Z n m j) :
    dfc (Z false false false · m j) (Z true false false · m j) l n ≤ ε + ε' * (1 + ε) := by
  have p := h.pos
  --> p : 0 < tx Z m j
  obtain ⟨k, rfl⟩ := Nat.exists_eq_add_of_le' e
  --> k : ℕ;  e : l ≤ k + l;  t : Z true false false (k + l) m j ≤ 2 * ε' * Wc Z (k + l) m j
  --> ⊢ N.dfc (fun x => Z false false false x m j) (fun x => Z true false false x m j) l (k + l) ≤ ε + ε' * (1 + ε)
  have : sect Z false false m j l ≤ Wc Z l m j := by have := (C.x.nn · · · l m j); simp only [Wc, sect, av]; /-> this : ∀ (x1 x2 x3 : Bool), 0 ≤ Z x1 x2 x3 l m j  ⊢ (Z false false false l m j + 1 * Z true false false l m j) / 2 ≤ (Z false false false l m j + 1 * Z true false false l m j) / 2 + (Z false true false l m j + 1 * Z true true false l m j) / 2 + (Z false false true l m j + 1 * Z true false true l m j) / 2 + (Z false true true l m j + 1 * Z true true true l m j) / 2 -/ grind
  grw [N.dfc, ← sect, ← tx, this, t, (W_spec Z m j h.1.2).up h.1.1, h.2, pow_add]; /-> ⊢ tx Z m j ^ l * (1 + ε) / tx Z m j ^ l - 1 + 2 * ε' * (tx Z m j ^ k * (tx Z m j ^ l * (1 + ε))) / (tx Z m j ^ k * tx Z m j ^ l) / 2 ≤ ε + ε' * (1 + ε) -/ exact le_of_eq (by field)
theorem db (y : Df (rot Z) m j (2 * l) ε') (t : Df (rot (rot Z)) j (2 * l) (2 * m) x) : N.fe Z l m j ≤ N.fe Z (2 * l) (2 * m) (2 * j) + (ε + ε' / 2 + x / 4) / (l * m * j) := by
  have := h.1; have y := y.fe (2 * m); have t := t.fe (2 * j)
  --> this : 2 ≤ l ∧ 2 ≤ m ∧ 2 ≤ j
  --> y : N.fe (rot Z) m j (2 * l) ≤ N.fe (rot Z) (2 * m) j (2 * l) + ε' / (↑m * ↑j * ↑(2 * l))
  --> t : N.fe (rot (rot Z)) j (2 * l) (2 * m) ≤ N.fe (rot (rot Z)) (2 * j) (2 * l) (2 * m) + x / (↑j * ↑(2 * l) * ↑(2 * m))
  simp only [fe_rot] at y t; push_cast at y t; /-> y : N.fe Z (2 * l) m j ≤ N.fe Z (2 * l) (2 * m) j + ε' / (↑m * ↑j * (2 * ↑l));  t : N.fe Z (2 * l) (2 * m) j ≤ N.fe Z (2 * l) (2 * m) (2 * j) + x / (↑j * (2 * ↑l) * (2 * ↑m)) -/ linear_combination h.fe (2 * l) + y + t
end Df

namespace St
variable (h : St Z l m j d)
include h
theorem rot : St (rot Z) m j l d := ⟨by have := h.1; omega, fun _ _ _ _ => by simpa only [fe_rot] using h.le _ _ _ (by simp_all)⟩
theorem nn : 0 ≤ d := by simpa using h.le l m j h.1
theorem df (L M J) (e : l ≤ L ∧ m ≤ M ∧ j ≤ J := by omega) : Df Z L M J (pw (rexp (d * l * M * J) - 1) l L) := by
  have := h.1
  --> this : 2 ≤ l ∧ 2 ≤ m ∧ 2 ≤ j
  refine .up ⟨by omega, ?_⟩ e.1
  --> ⊢ Wc Z l M J ≤ tx Z M J ^ l * (1 + (rexp (d * ↑l * ↑M * ↑J) - 1))
  grw [add_sub_cancel, ← (W_spec Z M J).ge (y := rexp ((fe Z l m j - d) * (M * J))) fun n _ => by grw [W_eq Z n M J, exp_nat, h.le n M J, add_sub_cancel_right],
    W_eq Z l M J, fe_mono Z l m j l M J, ← exp_nat, ← Real.exp_add]; ring_nf; /-> ⊢ rexp (fe Z l m j * ↑M * ↑J * ↑l) ≤ rexp (fe Z l m j * ↑M * ↑J * ↑l) -/ rfl
theorem small (K : ℕ) (L M J) (k : K ^ 2 * (d * l * m * j) ≤ ε) (k1 : ε ≤ 0.1) (e : (l ≤ L ∧ m ≤ M ∧ j ≤ J) ∧ M ≤ K * m ∧ J ≤ K * j := by omega) : Df Z L M J (1.1 * ε) := by
  have := h.nn; have e0 : 0 ≤ ε := le_trans (by positivity) k
  --> this : 0 ≤ d
  have l0 := h.1.1
  --> l0 : 2 ≤ l
  refine ⟨(h.df L M J).1, ge_of_tendsto (x := 𝓝[>] d) (f := fun x => tx Z M J ^ L * (1 + (rexp (x * l * M * J) - 1))) (Continuous.continuousWithinAt (by fun_prop)) ?_ |>.trans ?_⟩
  --> ⊢ ∀ᶠ (c : ℝ) in 𝓝[>] d, Wc Z L M J ≤ tx Z M J ^ L * (1 + (rexp (c * ↑l * ↑M * ↑J) - 1))
  all_goals
    have : rexp (d * l * M * J) - 1 ≤ 1.1 * ε := by
      grw [e.2.1, e.2.2, le_of_eq_of_le (a := d * l * _ * _) (by push_cast; ring) k, expm1 e0] <;> nlinarith only [e0, k1]
  swap; have p := (h.df L M J).pos; /-> this : rexp (d * ↑l * ↑M * ↑J) - 1 ≤ 1.1 * ε;  p : 0 < tx Z M J  ⊢ tx Z M J ^ L * (1 + (rexp (d * ↑l * ↑M * ↑J) - 1)) ≤ tx Z M J ^ L * (1 + 1.1 * ε) -/ grw [this]
  --> this : rexp (d * ↑l * ↑M * ↑J) - 1 ≤ 1.1 * ε
  filter_upwards [self_mem_nhdsWithin, (Continuous.continuousWithinAt (f := fun x => rexp (x * l * M * J) - 1) (by fun_prop)).eventually_le_const (u := 1) (this.trans_lt (by linarith))] with x (a : d < x) b
  --> x : ℝ;  a : d < x;  b : rexp (x * ↑l * ↑M * ↑J) - 1 ≤ 1
  --> ⊢ Wc Z L M J ≤ tx Z M J ^ L * (1 + (rexp (x * ↑l * ↑M * ↑J) - 1))
  refine ((df ⟨h.1, fun _ _ _ e => by grw [h.le _ _ _ e, a]⟩ L M J).mono ?_).2
  --> ⊢ pw (rexp (x * ↑l * ↑M * ↑J) - 1) l L ≤ rexp (x * ↑l * ↑M * ↑J) - 1
  obtain ⟨_, _, _⟩ := (h.df L M J).1; have := h.nn.trans_lt a
  --> left✝¹ : 2 ≤ L;  left✝ : 2 ≤ M;  right✝ : 2 ≤ J;  this : 0 < x
  have p : 0 < rexp (x * l * M * J) - 1 := by simp; /-> ⊢ 0 < x * ↑l * ↑M * ↑J -/ positivity
  rw [pw, ← Real.le_log_iff_exp_le p]; field_simp; rw [mul_comm (l : ℝ)]; /-> ⊢ Real.log (rexp (x * ↑l * ↑M * ↑J) - 1) * ↑L ≤ Real.log (rexp (x * ↑l * ↑M * ↑J) - 1) * ↑l -/ exact mul_le_mul_of_nonpos_left (Nat.cast_le.2 e.1.1) (Real.log_nonpos p.le b)
end St

theorem dbl (Z) [Cube Z] (l m j : ℕ) (a : fe Z l m j ≤ fe Z (2 * l) m j + d ∧ d * l * m * j ≤ 0.009) (h : 2 ≤ l ∧ 2 ≤ m ∧ 2 ≤ j := by omega) :
    fe Z (2 * l) m j ≤ fe Z (2 * (2 * l)) m j + 0.019 * d := by
  obtain ⟨l2, _, _⟩ := id h
  --> l2 : 2 ≤ l;  left✝ : 2 ≤ m;  right✝ : 2 ≤ j
  have : 0 ≤ d := by linarith [fe_mono Z l m j (2 * l) m j]
  have s := W_spec Z m j; have u := s.up l2 l
  --> s : Spec' (fun x => Wc Z x m j) (tx Z m j);  u : Wc Z (l + l) m j ≤ tx Z m j ^ l * Wc Z l m j
  have x : Df Z l m j (2.04 * (d * l * m * j)) := .mono (ε := rexp (2 * (d * l * m * j)) - 1) ⟨h, by
    --> ⊢ Wc Z l m j ≤ tx Z m j ^ l * (1 + (rexp (2 * (d * ↑l * ↑m * ↑j)) - 1))
    rw [← two_mul, W_eq Z _ m j, W_eq Z l m j, ← div_le_iff₀ (by positivity)] at u
    --> u : rexp (fe Z (2 * l) m j * (↑m * ↑j) * ↑(2 * l)) / rexp (fe Z l m j * (↑m * ↑j) * ↑l) ≤ tx Z m j ^ l
    grw [add_sub_cancel, ← u, W_eq Z l m j, ← Real.exp_sub, ← Real.exp_add, a.1]; push_cast; ring_nf; rfl⟩ (by
      --> ⊢ rexp (2 * (d * ↑l * ↑m * ↑j)) - 1 ≤ 2.04 * (d * ↑l * ↑m * ↑j)
      grw [expm1 (by positivity) (by linarith)]; nth_grw 2 [a.2]; /-> ⊢ 2 * (d * ↑l * ↑m * ↑j) * (1 + 2 * 9e-3) ≤ 2.04 * (d * ↑l * ↑m * ↑j) -/ linarith [show 0 ≤ d * l * m * j by positivity])
  refine (Df.fe (ε := (2.04 * (d * l * m * j)) ^ 2) ⟨by omega, ?_⟩ _).trans (add_le_add_right ?_ _)
  --> ⊢ Wc Z (2 * l) m j ≤ tx Z m j ^ (2 * l) * (1 + (2.04 * (d * ↑l * ↑m * ↑j)) ^ 2)
  · obtain ⟨θ, t, e⟩ := root x.nn l2
    --> θ : ℝ;  t : θ ≥ 0;  e : θ ^ l = 2.04 * (d * ↑l * ↑m * ↑j)
    have := s.rest.le (n := 2 * l) (mul_nonneg s.nn t) (by rw [mul_pow, e]; linarith [x.2]) l2 (by omega)
    --> this : Wc Z (2 * l) m j - tx Z m j ^ (2 * l) ≤ (tx Z m j * θ) ^ (2 * l)
    rw [← e]; /-> ⊢ Wc Z (2 * l) m j ≤ tx Z m j ^ (2 * l) * (1 + (θ ^ l) ^ 2) -/ linear_combination this
  --> ⊢ (2.04 * (d * ↑l * ↑m * ↑j)) ^ 2 / (↑(2 * l) * ↑m * ↑j) ≤ 19e-3 * d
  push_cast; field_simp; /-> ⊢ 2.04 ^ 2 * d ^ 2 * ↑l * ↑m * ↑j ≤ d * 2 * 19e-3 -/ nlinarith only [a.2, this]

theorem Db.nn (h : Db Z l m j d) : 0 ≤ d := by have := h.1; /-> this : 2 ≤ l ∧ 2 ≤ m ∧ 2 ≤ j -/ linarith [h.2, fe_mono Z l m j (2 * l) (2 * m) (2 * j)]
theorem Db.next (h : Db Z l m j d) : Db Z (2 * l) (2 * m) (2 * j) (d / 16) := by
  have := h.nn; obtain ⟨_, _, _⟩ := h
  --> this : 0 ≤ d;  two✝ : 2 ≤ l ∧ 2 ≤ m ∧ 2 ≤ j;  le✝ : fe Z l m j ≤ fe Z (2 * l) (2 * m) (2 * j) + d
  --> small✝ : d * ↑l * ↑m * ↑j ≤ 5e-4
  have k L M J h := fe_mono Z l m j L M J h
  --> k : ∀ (L M J : ℕ), 2 ≤ l ∧ 2 ≤ m ∧ 2 ≤ j ∧ l ≤ L ∧ m ≤ M ∧ j ≤ J → fe Z L M J ≤ fe Z l m j
  have x := dbl (d := 1.04 * d) Z l (2 * m) (2 * j) (by push_cast; /-> ⊢ fe Z l (2 * m) (2 * j) ≤ fe Z (2 * l) (2 * m) (2 * j) + 1.04 * d ∧ 1.04 * d * ↑l * (2 * ↑m) * (2 * ↑j) ≤ 9e-3 -/ constructor <;> linarith [k l (2 * m) (2 * j) (by omega)])
  --> x : fe Z (2 * l) (2 * m) (2 * j) ≤ fe Z (2 * (2 * l)) (2 * m) (2 * j) + 19e-3 * (1.04 * d)
  have y := dbl (d := 1.04 * d) (rot Z) m (2 * j) (2 * (2 * l)) (by push_cast [fe_rot]; /-> ⊢ fe Z (2 * (2 * l)) m (2 * j) ≤ fe Z (2 * (2 * l)) (2 * m) (2 * j) + 1.04 * d ∧ 1.04 * d * ↑m * (2 * ↑j) * (2 * (2 * ↑l)) ≤ 9e-3 -/ constructor <;> linarith [k (2 * (2 * l)) m (2 * j) (by omega)])
  --> y : fe (rot Z) (2 * m) (2 * j) (2 * (2 * l)) ≤ fe (rot Z) (2 * (2 * m)) (2 * j) (2 * (2 * l)) + 19e-3 * (1.04 * d)
  simp only [fe_rot] at y
  --> y : fe Z (2 * (2 * l)) (2 * m) (2 * j) ≤ fe Z (2 * (2 * l)) (2 * (2 * m)) (2 * j) + 19e-3 * (1.04 * d)
  have t := dbl (d := 1.04 * d) (rot (rot Z)) j (2 * (2 * l)) (2 * (2 * m)) (by push_cast [fe_rot]; /-> ⊢ fe Z (2 * (2 * l)) (2 * (2 * m)) j ≤ fe Z (2 * (2 * l)) (2 * (2 * m)) (2 * j) + 1.04 * d ∧ 1.04 * d * ↑j * (2 * (2 * ↑l)) * (2 * (2 * ↑m)) ≤ 9e-3 -/ constructor <;> linarith [k (2 * (2 * l)) (2 * (2 * m)) j (by omega)])
  --> t : fe (rot (rot Z)) (2 * j) (2 * (2 * l)) (2 * (2 * m)) ≤ fe (rot (rot Z)) (2 * (2 * j)) (2 * (2 * l)) (2 * (2 * m)) + 19e-3 * (1.04 * d)
  simp only [fe_rot] at t
  --> t : fe Z (2 * (2 * l)) (2 * (2 * m)) (2 * j) ≤ fe Z (2 * (2 * l)) (2 * (2 * m)) (2 * (2 * j)) + 19e-3 * (1.04 * d)
  exact ⟨by omega, by linarith, by push_cast; /-> ⊢ d / 16 * (2 * ↑l) * (2 * ↑m) * (2 * ↑j) ≤ 5e-4 -/ linarith⟩
theorem Db.st (h : Db Z l m j d) : St Z l m j (1.1 * d) := ⟨h.1, fun L M J (_ : _ ∧ _) => by
  --> ⊢ fe Z l m j ≤ fe Z L M J + 1.1 * d
  obtain ⟨k, e⟩ : ∃ k, L ≤ l + k ∧ M ≤ m + k ∧ J ≤ j + k := ⟨L + M + J, by omega⟩
  induction k generalizing l m j d with
  --> e : L ≤ l + 0 ∧ M ≤ m + 0 ∧ J ≤ j + 0
  | zero => linarith [h.nn, fe_mono Z L M J l m j]
  --> ih : ∀ {l m j : ℕ} {d : ℝ}, Db Z l m j d → L ≤ l + k ∧ M ≤ m + k ∧ J ≤ j + k → fe Z l m j ≤ fe Z L M J + 1.1 * d
  --> e : L ≤ l + (k + 1) ∧ M ≤ m + (k + 1) ∧ J ≤ j + (k + 1)
  | succ k ih => have := h.1; linarith [h.nn, h.2, ih h.next (by omega)]⟩
end

variable [E0]
instance : Cube Z3 := by
  have n a b c l m j : 0 ≤ Z3 a b c l m j := tr_nn (by cases c; simp [one_apply, ite_nonneg]; exact FT_nn) (HT_nn a b j)
  refine ⟨⟨?_, ?_, ?_⟩, ⟨fun _ _ _ _ _ e _ => secF .fl _ _ _ e, ?_, ?_⟩, fun _ _ _ _ _ e h => secT .fl .fl e h, ?_, ?_⟩
  --> ⊢ ∀ (b c : Bool) (m j : ℕ) {s : ℝ}, Pm s → autoParam (2 ≤ m ∧ 2 ≤ j) Ax._auto_1 → Spec (av s (fun x => Z3 false b c x m j) fun x => Z3 true b c x m j)
  · intro _ _ _ _ _ e _; simp only [Z3, Zf_swap (fl false), Zf_swap (fl true)]; /-> b✝ c✝ : Bool;  e : Pm s✝;  h✝ : autoParam (2 ≤ m✝ ∧ 2 ≤ j✝) Ax._auto_1  ⊢ Spec (av s✝ (fun x => Zf (fl b✝) (fl false) c✝ m✝ x j✝) fun x => Zf (fl b✝) (fl true) c✝ m✝ x j✝) -/ exact secF .fl _ _ _ e
  --> ⊢ ∀ (a b c : Bool) (l m j : ℕ), 0 ≤ Z3 a b c l m j
  all_goals intros; first | exact n .. | exact Zf_pos .one .one (by simp_all)

abbrev DX := Df Z3
abbrev DT (l m j) := Df (rot (rot Z3)) j l m
theorem W_swap (l m j) : Wc Z3 l m j = Wc Z3 m l j := by
  simp only [Wc, sect, av, Z3, Zf_swap _ _ _ l m]; ring
theorem Df.y (h : DX m l j ε) : Df (rot Z3) m j l ε :=
  ⟨by have := h.1; omega, by rw [W_rot, W_swap]; convert! h.2 using 3; unfold tx; congr! 2; /-> ⊢ rot Z3 false false false x✝ j l = Z3 false false false x✝ l j -/ exact Zf_swap ..⟩
theorem Df.dfy (a : DX b l j ε) (c : DX l n j ε') (h : b ≤ n := by omega) : dfy l j b n ≤ ε + ε' * (1 + ε) :=
  a.y.dfc h c.nn (by rw [W_rot]; /-> ⊢ rot Z3 true false false n j l ≤ 2 * ε' * Wc Z3 l n j -/ exact c.tw true false rfl)

theorem tstep (a : DT l m (j - 1) ε) (b : DX m l J ε') (e : ε + ε' * (1 + ε) ≤ 0.01) (h : j ≤ J) : |G l m J 0 0 0 n - G l m j 0 0 0 n| ≤ 2.1 * (ε + ε' * (1 + ε)) := by
  have := a.1
  --> this : 2 ≤ j - 1 ∧ 2 ≤ l ∧ 2 ≤ m
  have D := cdir (rot (rot Z3)) l m
  --> D : Dir (fun x => rot (rot Z3) false false false x l m) fun x => rot (rot Z3) true false false x l m
  have r := ZH_rep (HT_sym (L := 2 * l) (M := 2 * m) .one .one); simp only [← Zf_eq] at r
  --> r : Rep (fun x => eH (HT (2 * l) (2 * m) 1 1)) fun x => Zf 1 1 false l m x
  obtain ⟨c, x, y⟩ := Rep.scale (fun _ : Unit => r) D.pos fun _ => le_rfl
  --> c : ℕ → ℝ;  x : Lim c (√(top fun x => rot (rot Z3) false false false x l m))⁻¹
  --> y : ∀ (N : ℕ) (k : Unit), ‖c N • eH (HT (2 * l) (2 * m) 1 1)‖ ≤ 1
  refine D.step (C := (Cp l m · 0 0 0 n)) (O := fun _ => (piK fun b => zs _ fun a => a = 0 ∧ b.1 = 0 ∨ a = 0 ∧ b.1 = n) * eH (HT _ _ 1 1)) r x (y · ())
    (fun N => ?_) (fun i _ => ?_) Cp_le (by omega) (a.dfc (by omega) b.nn (by simpa only [W_rot] using! b.y.tw true false rfl)) e
  --> N : ℕ
  --> ⊢ ‖c N • ((piK fun b => zs (2 * l) fun a => a = 0 ∧ ↑b = 0 ∨ a = 0 ∧ ↑b = n) * eH (HT (2 * l) (2 * m) 1 1))‖ ≤ 1
  · rw [← mul_smul_comm]; /-> ⊢ ‖(piK fun b => zs (2 * l) fun a => a = 0 ∧ ↑b = 0 ∨ a = 0 ∧ ↑b = n) * c N • eH (HT (2 * l) (2 * m) 1 1)‖ ≤ 1 -/ exact norm_mul1 (iso_norm (by simp [piK_tr, piK_mul])) (y N ())
  --> i : ℕ;  x✝ : i ≥ 2
  --> ⊢ Lim (fun N => trace ((piK fun b => zs (2 * l) fun a => a = 0 ∧ ↑b = 0 ∨ a = 0 ∧ ↑b = n) * eH (HT (2 * l) (2 * m) 1 1) * eH (HT (2 * l) (2 * m) 1 1) ^ (2 * i + 1))) (Cp l m (i + 1) 0 0 0 n)
  rw [mul_assoc, ← pow_succ']; erw [eH_pow _ (i + 1)]; /-> ⊢ Lim (fun N => trace (… * mexp (-tt (i + 1) • HT (2 * l) (2 * m) 1 1))) (Cp l m (i + 1) 0 0 0 n) -/ exact .c _

/-- The two-point function is close to `g` at all large separations. -/
def Far (l m j b : ℕ) (g e : ℝ) := ∀ x x' y r, x < 2 * l ∧ x' < 2 * l ∧ y + r < 2 * m ∧ 2 * b < r ∧ r + 2 * b < 2 * m → |G l m j x y x' (r + y) - g| ≤ e
theorem Far.g0 (h : Far (l + 1) (2 * n + 1) j b g e) (k : b ≤ n) : |G0 (l + 1) n j - g| ≤ e := h 0 0 0 _ (by omega)
theorem gfar (h : |G0 (l + 1) b (j + 1) - g| ≤ e) (x1 : DX l (2 * b + 1) (j + 1) a1) (x2 : DX (2 * b + 1) L (j + 1) a2) (t1 : DT L (2 * b + 1) j a3) (t2 : DX (2 * b + 1) L J a4)
    (y1 : DX b L J a5) (y2 : DX L M J a6) (E : 2.12 * (a1 + a2 + a3 + a4) + 29 * (a5 + a6) ≤ ε) (e1 : ε ≤ 0.01) (k : l < L ∧ 2 * b < M ∧ j < J := by omega) : Far L M J b g (e + ε) := by
  intro x x' y r _
  --> x x' y r : ℕ;  a✝ : x < 2 * L ∧ x' < 2 * L ∧ y + r < 2 * M ∧ 2 * b < r ∧ r + 2 * b < 2 * M
  --> ⊢ |G L M J x y x' (r + y) - g| ≤ e + ε
  have := y1.1; have := x1.1; have := x1.nn; have := x2.nn; have := t1.nn; have := t2.nn; have := y1.nn; have := y2.nn
  --> this✝⁶ : 2 ≤ b ∧ 2 ≤ L ∧ 2 ≤ J;  this✝⁵ : 2 ≤ l ∧ 2 ≤ 2 * b + 1 ∧ 2 ≤ j + 1;  this✝⁴ : 0 ≤ a1
  --> this✝³ : 0 ≤ a2;  this✝² : 0 ≤ a3;  this✝¹ : 0 ≤ a4;  this✝ : 0 ≤ a5;  this : 0 ≤ a6
  have : a2 * a1 ≤ a2 * 0.005 ∧ a4 * a3 ≤ a4 * 0.005 ∧ a6 * a5 ≤ a6 * 0.005 := by and_intros <;> gcongr <;> linarith
  have X := xstep (r := 2 * b + 1) (l := l + 1) (L := L) (m := 2 * b + 1) (by omega) (x1.dfy x2) (by linarith)
  --> X : |G L (2 * b + 1) (j + 1) 0 0 0 (2 * b + 1) - G (l + 1) (2 * b + 1) (j + 1) 0 0 0 (2 * b + 1)| ≤ 2.1 * (a1 + a2 * (1 + a1))
  have T := tstep (n := 2 * b + 1) (j := j + 1) t1 t2 (by linarith) k.2.2
  --> T : |G L (2 * b + 1) J 0 0 0 (2 * b + 1) - G L (2 * b + 1) (j + 1) 0 0 0 (2 * b + 1)| ≤ 2.1 * (a3 + a4 * (1 + a3))
  have Y : |G L M J x y x' (r + y) - G0 L b J| / 14.2 ≤ 2.02 * (a5 + a6) := le_of_forall_gt_imp_ge_of_dense fun η h => by
    --> η : ℝ;  h : 2.02 * (a5 + a6) < η  ⊢ |G L M J x y x' (r + y) - G0 L b J| / 14.2 ≤ η
    obtain ⟨i, rfl⟩ := Nat.exists_eq_add_of_le' (show b ≤ M by omega)
    --> i : ℕ;  y2 : DX L (i + b) J a6;  k : l < L ∧ 2 * b < i + b ∧ j < J
    --> a✝ : x < 2 * L ∧ x' < 2 * L ∧ y + r < 2 * (i + b) ∧ 2 * b < r ∧ r + 2 * b < 2 * (i + b)
    --> ⊢ |G L (i + b) J x y x' (r + y) - G0 L b J| / 14.2 ≤ η
    have := y1.dfy y2
    --> this : dfy L J b (i + b) ≤ a5 + a6 * (1 + a5)
    grw [(ystep (k := i) (l := L) (b := b) (j := J) (η := min η 0.01) (by omega) (lt_min (by linarith) (by linarith)) (by simp)).1 _ x x' y r (by omega), min_le_left]; /-> ⊢ 14.2 * η / 14.2 ≤ η -/ norm_num
  rw [div_le_iff₀ (by norm_num)] at Y; simp only [G0, abs_le] at h X T Y ⊢; constructor <;> linarith

def Tail (g e : ℝ) (l j : ℕ) (D : ℝ) := ∃ d, Db Z3 l l j d ∧ d * l * l * j = D ∧ D ≤ 0.000001 ∧ |G0 (l + 1) l (j + 1) - g| ≤ e - 5000 * D

theorem Db.far (h : Db Z3 l l j d) (a : |G0 (l + 1) l (j + 1) - g| ≤ e) (K : ℕ) (L M J) (k : K ^ 2 * (1.1 * d * l * l * j) ≤ ε) (k1 : ε ≤ 0.0001)
    (o : l < L ∧ 2 * l < M ∧ j < J ∧ L ≤ K * l ∧ M ≤ K * l ∧ J ≤ K * j := by omega) : Far L M J l g (e + 80 * ε) ∧ DT L M J (1.1 * ε) ∧ DX L M J (1.1 * ε) := by
  have := h.nn; have e0 : 0 ≤ ε := le_trans (by positivity) k
  --> this : 0 ≤ d
  have x L M J e := h.st.small K L M J k (by linarith) e
  --> x : ∀ (L M J : ℕ), (l ≤ L ∧ l ≤ M ∧ j ≤ J) ∧ M ≤ K * l ∧ J ≤ K * j → Df Z3 L M J (1.1 * ε)
  have t L M J e := h.st.rot.rot.small (ε := ε) K J L M (by linarith) (by linarith) e
  --> t : ∀ (L M J : ℕ), (j ≤ J ∧ l ≤ L ∧ l ≤ M) ∧ L ≤ K * l ∧ M ≤ K * l → Df (rot (rot Z3)) J L M (1.1 * ε)
  refine ⟨gfar a (x _ _ _ ?_) (x _ _ _ ?_) (t _ _ _ ?_) (x _ _ _ ?_) (x _ _ _ ?_) (x _ _ _ ?_) (by linarith) (by linarith), t _ _ _ ?_, x _ _ _ ?_⟩ <;> omega
theorem Tail.next : Tail g e l j D → Tail g e (2 * l) (2 * j) (D / 2) := fun ⟨d, h, a, b, c⟩ =>
  have : 0 ≤ D := by have := h.nn; subst a; /-> this : 0 ≤ d;  x✝ : Tail g e l j (d * ↑l * ↑l * ↑j);  b : d * ↑l * ↑l * ↑j ≤ 1e-6;  c : |G0 (l + 1) l (j + 1) - g| ≤ e - 5000 * (d * ↑l * ↑l * ↑j)  ⊢ 0 ≤ d * ↑l * ↑l * ↑j -/ positivity
  ⟨_, h.next, by push_cast; linarith, by linarith, ((h.far (ε := 30 * D) c 5 _ _ _ (by push_cast; linarith) (by linarith) (by have := h.1; omega)).1.g0 (by omega)).trans (by linarith)⟩
theorem Tail.nn : Tail g e l j D → 0 ≤ D := by rintro ⟨d, h, rfl, -⟩; have := h.nn; /-> d : ℝ;  h : Db Z3 l l j d;  this : 0 ≤ d  ⊢ 0 ≤ d * ↑l * ↑l * ↑j -/ positivity
theorem Tail.far (h : Tail g e l j D) (K : ℕ) (k : 3 ≤ K) (e0 : 0 < ε) (e1 : ε ≤ 0.0001) :
    ∀ᶠ n in atTop, ∃ b j, 0 < b ∧ K * b ≤ n ∧ Far n n j b g (e + 80 * ε) ∧ DT n n j (1.1 * ε) ∧ DX n n j (1.1 * ε) := by
  obtain ⟨i, a⟩ := pow_unbounded_of_one_lt (5 * K ^ 2 * D / ε) one_lt_two
  --> i : ℕ;  a : 5 * ↑K ^ 2 * D / ε < 2 ^ i
  obtain ⟨l, j, h⟩ : ∃ l j, Tail g e l j (D / 2 ^ i) := by
    clear a; induction i with
    --> ⊢ ∃ l j, Tail g e l j (D / 2 ^ 0)
    | zero => exact ⟨l, j, by simpa⟩
    --> ih : ∃ l j, Tail g e l j (D / 2 ^ i)  ⊢ ∃ l j, Tail g e l j (D / 2 ^ (i + 1))
    | succ i ih => obtain ⟨l, j, h⟩ := ih; rw [pow_succ, ← div_div]; /-> h✝ : Tail g e l✝ j✝ D;  h : Tail g e l j (D / 2 ^ i)  ⊢ ∃ l j, Tail g e l j (D / 2 ^ i / 2) -/ exact ⟨_, _, h.next⟩
  replace a : 5 * K ^ 2 * (D / 2 ^ i) < ε := by field_simp at a ⊢; /-> a : 5 * ↑K ^ 2 * D < ε * 2 ^ i  ⊢ 5 * ↑K ^ 2 * D < ε * 2 ^ i -/ linarith
  generalize D / 2 ^ i = D at *
  --> h✝ : Tail g e l✝ j✝ D✝;  h : Tail g e l j D;  a : 5 * ↑K ^ 2 * D < ε
  filter_upwards [eventually_ge_atTop (K * l)] with n o
  --> n : ℕ;  o : K * l ≤ n
  obtain ⟨l, j, _, ⟨d, h, rfl, -, c⟩, a, u, v⟩ : ∃ l j D, Tail g e l j D ∧ 5 * K ^ 2 * D < ε ∧ K * l ≤ n ∧ n ≤ 2 * K * l := by
    induction n, o using Nat.le_induction with
    --> ⊢ ∃ l_1 j D, Tail g e l_1 j D ∧ 5 * ↑K ^ 2 * D < ε ∧ K * l_1 ≤ K * l ∧ K * l ≤ 2 * K * l_1
    | base => exact ⟨l, j, D, h, a, by grind⟩
    | succ n _ ih =>
      --> ih : ∃ l j D, Tail g e l j D ∧ 5 * ↑K ^ 2 * D < ε ∧ K * l ≤ n ∧ n ≤ 2 * K * l
      --> ⊢ ∃ l j D, Tail g e l j D ∧ 5 * ↑K ^ 2 * D < ε ∧ K * l ≤ n + 1 ∧ n + 1 ≤ 2 * K * l
      obtain ⟨l, j, D, h, a, u, v⟩ := ih
      --> h✝¹ : Tail g e l✝¹ j✝¹ D✝¹;  a✝ : 5 * ↑K ^ 2 * D✝ < ε;  hmn✝ : K * l✝ ≤ n;  u : K * l ≤ n
      --> v : n ≤ 2 * K * l
      rcases v.lt_or_eq with v | v; /-> v : n < 2 * K * l -/ exact ⟨l, j, D, h, a, by omega⟩
      --> v : n = 2 * K * l
      exact ⟨_, _, _, h.next, by grw [half_le_self h.nn, a], by linarith, by obtain ⟨_, h, _⟩ := h; /-> h : Db Z3 l l j w✝;  right✝ : w✝ * ↑l * ↑l * ↑j = D ∧ D ≤ 1e-6 ∧ |G0 (l + 1) l (j + 1) - g| ≤ e - 5000 * D  ⊢ n + 1 ≤ 2 * K * (2 * l) -/ nlinarith only [v, k, h.1.1]⟩
  obtain ⟨_, _, _⟩ := h.1; have := h.nn
  --> left✝¹ left✝ : 2 ≤ l;  right✝ : 2 ≤ j;  this : 0 ≤ d
  have p : 0 ≤ d * l * l * j := by positivity
  exact ⟨l, _, by omega, u, h.far (by linarith) (2 * K) n n (j + 1) (by push_cast; nlinarith only [a, p]) e1 (by and_intros <;> nlinarith)⟩

end N
end
end

section -- A.Ground
set_option backward.isDefEq.respectTransparency false
noncomputable section
namespace N
open Matrix Finset Filter Topology
open scoped Matrix.Norms.L2Operator Kronecker Real
variable {ι κ μ ν : Type} [Fintype ι] [DecidableEq ι] [Fintype κ] [DecidableEq κ] [Fintype μ] [DecidableEq μ] [Fintype ν] [DecidableEq ν]

variable {L n j b : ℕ} {ε : ℝ}

theorem even_ground {H F : Mat ι} (h : Hᵀ = H) (i : Inv H F) {f : ι → ι} (hf : ∀ x, F *ᵥ x = x ∘ f) (f2 : ∀ s, f (f s) = s) (p : ∀ s r, 0 ≤ (eH H ^ 2) s r)
    {ψ} (u : ψ ⬝ᵥ ψ = 1) (m : ∀ x, x ⬝ᵥ x = 1 → ψ ⬝ᵥ H *ᵥ ψ ≤ x ⬝ᵥ H *ᵥ x) : ∃ φ α, Ev (pr 1 F * eH H) φ α ∧ ‖eH H‖ ≤ α ∧ ∀ s, φ s ^ 2 = (ψ s ^ 2 + ψ (f s) ^ 2) / 2 := by
  obtain ⟨v, d, E⟩ := eig h
  --> v : ι → ι → ℝ;  d : ι → ℝ;  E : Eig H v d
  have K : Eig (eH H) _ _ := (E.smul _).exp
  --> K : Eig (eH H) v fun i => rexp (-tt 1 / 2 * d i)
  let α := rexp (-tt 1 / 2 * ψ ⬝ᵥ H *ᵥ ψ)
  have l k : rexp (-tt 1 / 2 * d k) ≤ α := Real.exp_le_exp.2 (by have := m _ (E.unit k); simp [E.co, E.unit, tt] at this ⊢; /-> k : ι;  this : ψ ⬝ᵥ H *ᵥ ψ ≤ d k  ⊢ -2.25 / 2 * d k ≤ -2.25 / 2 * ψ ⬝ᵥ H *ᵥ ψ -/ linarith)
  obtain ⟨φ, a, b, c⟩ : ∃ φ : ι → ℝ, (∀ s, φ s ^ 2 = (ψ s ^ 2 + ψ (f s) ^ 2) / 2) ∧ 0 ≤ φ ∧ F *ᵥ φ = φ :=
    ⟨_, fun s => Real.sq_sqrt (by positivity), fun _ => by simp; positivity, by ext; /-> x✝ : ι  ⊢ (F *ᵥ fun s => √((ψ s ^ 2 + ψ (f s) ^ 2) / 2)) x✝ = √((ψ x✝ ^ 2 + ψ (f x✝) ^ 2) / 2) -/ simp [hf, f2, add_comm]⟩
  have w : φ ⬝ᵥ φ = 1 := by simpa [dotProduct, ← sq, a, ← sum_div, sum_add_distrib, (Function.Involutive.bijective f2).sum_comp (ψ · ^ 2)] using u
  have : α ^ 2 ≤ φ ⬝ᵥ eH H ^ 2 *ᵥ φ := calc
    _ ≤ ψ ⬝ᵥ eH H ^ 2 *ᵥ ψ := by
      simp only [(K.pow 2).quad, α, ← Real.exp_nat_mul]
      --> ⊢ rexp (↑2 * (-tt 1 / 2 * ψ ⬝ᵥ H *ᵥ ψ)) ≤ ∑ x, (v x ⬝ᵥ ψ) ^ 2 * rexp (↑2 * (-tt 1 / 2 * d x))
      refine le_trans ?_ (convexOn_exp.map_sum_le (by simp [sq_nonneg]) (by simp [E.sq, u]) (by simp))
      --> ⊢ rexp (↑2 * (-tt 1 / 2 * ψ ⬝ᵥ H *ᵥ ψ)) ≤ rexp (∑ i, (v i ⬝ᵥ ψ) ^ 2 • (↑2 * (-tt 1 / 2 * d i)))
      simp only [E.quad, Finset.mul_sum, mul_left_comm _ (_ ^ 2)]; /-> ⊢ rexp (∑ x, (v x ⬝ᵥ ψ) ^ 2 * (↑2 * (-tt 1 / 2 * d x))) ≤ rexp (∑ i, (v i ⬝ᵥ ψ) ^ 2 • (↑2 * (-tt 1 / 2 * d i))) -/ rfl
    _ = (ψ ⬝ᵥ eH H ^ 2 *ᵥ ψ + F *ᵥ ψ ⬝ᵥ eH H ^ 2 *ᵥ F *ᵥ ψ) / 2 := by simp [mul_dot, i.sym, ← (i.exp.3.pow_right 2).eq, ← mul_assoc, i.sq]
    _ ≤ _ := by
      rw [hf]; simp only [dotProduct, mulVec, Finset.mul_sum, ← sum_add_distrib, sum_div, Function.comp]; gcongr with s _ r
      --> s : ι;  a✝¹ : s ∈ univ;  r : ι;  a✝ : r ∈ univ
      --> ⊢ (ψ s * ((eH H ^ 2) s r * ψ r) + ψ (f s) * ((eH H ^ 2) s r * ψ (f r))) / 2 ≤ φ s * ((eH H ^ 2) s r * φ r)
      linear_combination mul_le_mul_of_nonneg_left (le_of_sq_le_sq (a := (ψ s * ψ r + ψ (f s) * ψ (f r)) / 2)
        (by rw [mul_pow, a, a]; linarith [sq_nonneg (ψ s * ψ (f r) - ψ r * ψ (f s))]) (mul_nonneg (b s) (b r))) (p s r)
  have z := (sum_eq_sum_iff_of_le fun k (_ : k ∈ univ) => show (v k ⬝ᵥ φ) ^ 2 * rexp (-tt 1 / 2 * d k) ^ 2 ≤ (v k ⬝ᵥ φ) ^ 2 * α ^ 2 by grw [l]).1
    (le_antisymm (by gcongr; exact l _) (by rwa [← Finset.sum_mul, E.sq, w, one_mul, ← (K.pow 2).quad]))
  --> z : ∀ i ∈ univ, (v i ⬝ᵥ φ) ^ 2 * rexp (-tt 1 / 2 * d i) ^ 2 = (v i ⬝ᵥ φ) ^ 2 * α ^ 2
  have : eH H *ᵥ φ = α • φ := dotProduct_eq _ _ fun x => by
    --> x : ι → ℝ  ⊢ eH H *ᵥ φ ⬝ᵥ x = α • φ ⬝ᵥ x
    rw [E.dot, E.dot]; congr! 2 with k m; /-> k : ι;  m : k ∈ univ  ⊢ v k ⬝ᵥ eH H *ᵥ φ = v k ⬝ᵥ α • φ -/ simpa [K.co, α, Real.exp_nonneg] using z k m
  refine ⟨φ, α, ⟨(i.exp.proj K.sym pm1).msym, w, ?_⟩, K.norm_le (by positivity) (by simpa using l), a⟩
  --> ⊢ (pr 1 F * eH H) *ᵥ φ = α • φ
  simp only [← mulVec_mulVec, this, mulVec_smul, pr, smul_mulVec, add_mulVec, c, one_mulVec]; /-> ⊢ α • 2⁻¹ • (φ + 1 • φ) = α • φ -/ module

def mg (s : Fin L → Fin L → Fin 2) : ℝ := (∑ u : Fin L × Fin L, ![1, -1] (s u.2 u.1)) / (2 * L ^ 2)
theorem mg_le (s) : @mg L s ^ 2 ≤ 1 := by
  grw [sq_le_one_iff_abs_le_one, mg, abs_div, abs_sum_le_sum_abs]; simp [show ∀ i, |![(1 : ℝ), -1] i| = 1 by simp]
  --> ⊢ ↑L * ↑L / (2 * ↑L ^ 2) ≤ 1
  exact div_le_one_of_le₀ (by nlinarith) (by positivity)
theorem FT_app (x) : FT L L *ᵥ x = x ∘ (· + 1) := by
  have e : ∀ i j, σx i j = if j = i + 1 then 1 else 0 := by simp [σx]
  have e s r : FT L L s r = if r = s + 1 then 1 else 0 := by simp [piK, e, prod_ite_zero, funext_iff]
  ext; /-> x✝ : Fin L → Fin L → Fin 2  ⊢ (FT L L *ᵥ x) x✝ = (x ∘ fun x => x + 1) x✝ -/ simp [mulVec, dotProduct, e]

section
variable [NeZero L]
def toS : Fin L × Fin L ≃ Problem.Site L := .prodCongr (ZMod.finEquiv L) (ZMod.finEquiv L)
abbrev ev (u : Problem.Site L) := Even (u.1.val + u.2.val)
def cfg : Finset (Problem.Site L) ≃ (Fin L → Fin L → Fin 2) := .ofBijective (fun S y x => if toS (x, y) ∈ S ↔ ev (toS (x, y)) then 0 else 1)
  ((Fintype.bijective_iff_injective_and_card _).2 ⟨fun S T h => Finset.ext (toS.surjective.forall.2 fun u => by have := congr(($h u.2 u.1).val); simp [apply_ite Fin.val] at this; clear h; grind only), by simp [pow_mul]⟩)
theorem cfg_eq (S) (y x : Fin L) : cfg S y x = if toS (x, y) ∈ S ↔ ev (toS (x, y)) then 0 else 1 := rfl
theorem loc_cfg (u : Fin L × Fin L) (A ψ S) : (loc u A *ᵥ ψ) (cfg S) =
    A (cfg S u.2 u.1) (cfg S u.2 u.1) * ψ (cfg S) + A (cfg S u.2 u.1) (cfg S u.2 u.1 + 1) * ψ (cfg (symmDiff S {toS u})) := by
  have e : (loc u A *ᵥ ψ) (cfg S) = _ := (on_app ..).trans (on_app (τ := fun _ => Fin 2) u.1 A (fun a => ψ (Function.update (cfg S) u.2 a)) _)
  --> e : ((loc u) A *ᵥ ψ) (cfg S) = ∑ a, A (cfg S u.2 u.1) a * ψ (Function.update (cfg S) u.2 (Function.update (cfg S u.2) u.1 a))
  rw [e, ← Equiv.sum_comp (.addLeft (cfg S u.2 u.1))]; simp only [Fin.sum_univ_two, Equiv.coe_addLeft, add_zero, Function.update_eq_self]; congr 3; funext y x
  --> y x : Fin L
  --> ⊢ Function.update (cfg S) u.2 (Function.update (cfg S u.2) u.1 (cfg S u.2 u.1 + 1)) y x = cfg (symmDiff S {toS u}) y x
  have := toS.apply_eq_iff_eq (x := (x, y)) (y := u)
  --> this : toS (x, y) = toS u ↔ (x, y) = u
  clear e; ext; simp only [Function.update_apply, ite_apply, cfg_eq, mem_symmDiff, mem_singleton, apply_ite Fin.val, Fin.val_add, Fin.val_zero, Fin.val_one]; /-> ⊢ (if y = u.2 then if x = u.1 then ((if toS (u.1, u.2) ∈ S ↔ ev (toS (u.1, u.2)) then 0 else 1) + 1) % 2 else if toS (x, u.2) ∈ S ↔ ev (toS (x, u.2)) then 0 else 1 else if toS (x, y) ∈ S ↔ ev (toS (x, y)) then 0 else 1) = if toS (x, y) ∈ S ∧ ¬toS (x, y) = toS u ∨ toS (x, y) = toS u ∧ toS (x, y) ∉ S ↔ ev (toS (x, y)) then 0 else 1 -/ grind only
def ms (S : Finset (Problem.Site L)) : ℝ := ∏ u, if u ∈ S then (if ev u then -1 else 1) else 1
theorem ms_mul (S T : Finset (Problem.Site L)) : ms (symmDiff S T) = ms S * ms T := by
  simp only [ms, ← prod_mul_distrib, mem_symmDiff]; congr! 1; /-> x✝ : Problem.Site L;  a✝ : x✝ ∈ univ  ⊢ (if x✝ ∈ S ∧ x✝ ∉ T ∨ x✝ ∈ T ∧ x✝ ∉ S then if ev x✝ then -1 else 1 else 1) = (if x✝ ∈ S then if ev x✝ then -1 else 1 else 1) * if x✝ ∈ T then if ev x✝ then -1 else 1 else 1 -/ grind only
theorem ms_sq (S : Finset (Problem.Site L)) : ms S ^ 2 = 1 := by rw [sq, ← ms_mul]; /-> ⊢ ms (symmDiff S S) = 1 -/ simp [ms]
variable [E0]
theorem bond_eq (u v : Fin L × Fin L) (h : ev (toS v) ↔ ¬ev (toS u)) (ψ) : Problem.bond L (ms * ψ ∘ cfg) (toS u) (toS v) = -(ψ ⬝ᵥ bnd (fl false) u v *ᵥ ψ) := by
  rw [dotProduct, ← cfg.sum_comp, ← sum_neg_distrib, Problem.bond]; refine sum_congr rfl fun S _ => ?_
  --> S : Finset (Problem.Site L);  x✝ : S ∈ univ
  --> ⊢ ((ms * ψ ∘ ⇑cfg) S * if toS u ∈ S ↔ toS v ∈ S then (ms * ψ ∘ ⇑cfg) S / 4 else 13 / 40 * (ms * ψ ∘ ⇑cfg) (symmDiff S {toS u, toS v}) - (ms * ψ ∘ ⇑cfg) S / 4) = -(ψ (cfg S) * (bnd (fl false) u v *ᵥ ψ) (cfg S))
  have : symmDiff (symmDiff S {toS u}) {toS v} = symmDiff S {toS u, toS v} := by ext; simp only [mem_symmDiff, mem_singleton, mem_insert]; /-> a✝ : Problem.Site L  ⊢ (a✝ ∈ S ∧ ¬a✝ = toS u ∨ a✝ = toS u ∧ a✝ ∉ S) ∧ ¬a✝ = toS v ∨ a✝ = toS v ∧ ¬(a✝ ∈ S ∧ ¬a✝ = toS u ∨ a✝ = toS u ∧ a✝ ∉ S) ↔ a✝ ∈ S ∧ ¬(a✝ = toS u ∨ a✝ = toS v) ∨ (a✝ = toS u ∨ a✝ = toS v) ∧ a✝ ∉ S -/ grind only
  have n : toS v ≠ toS u := by grind only
  have m : ms {toS u, toS v} = -1 := by rw [ms, prod_ite_mem, univ_inter, prod_pair n.symm]; clear this; /-> ⊢ ((if ev (toS u) then -1 else 1) * if ev (toS v) then -1 else 1) = -1 -/ grind only
  rw [bnd_eq]; simp only [add_mulVec, smul_mulVec, Pi.add_apply, Pi.smul_apply, ← mulVec_mulVec, loc_cfg, this, cfg_eq, h, mem_symmDiff]
  by_cases a : toS u ∈ S <;> by_cases b : toS v ∈ S <;> by_cases c : ev (toS u) <;> rcases sq_eq_one_iff.1 (ms_sq S) with s | s <;> simp [ms_mul, m, s, a, b, c, n, σz, σb, -mul_eq_mul_left_iff] <;> ring
theorem stag_eq (S) : Problem.staggered L S = mg (cfg S) := by
  rw [mg, ← div_div, sum_div, Problem.staggered, ← toS.sum_comp]; congr! 2 with u
  --> u : Fin L × Fin L;  a✝ : u ∈ univ
  --> ⊢ ((-1) ^ ((toS u).1.val + (toS u).2.val) * if toS u ∈ S then 1 / 2 else -1 / 2) = ![1, -1] (cfg S u.2 u.1) / 2
  by_cases a : toS u ∈ S <;> by_cases c : ev (toS u) <;> simp [cfg_eq, neg_one_pow_eq_ite, a, c, neg_div]
theorem energy_eq (h : 2 ∣ L) (ψ) : Problem.energy L (ms * ψ ∘ cfg) = ψ ⬝ᵥ HT L L 1 1 *ᵥ ψ - L * (L * E0.e) * ψ ⬝ᵥ ψ := by
  have e (x : ZMod L) : (x + 1).val % 2 = (x.val + 1) % 2 := by simp [ZMod.val_add, ZMod.val_one_eq_one_mod, h]
  simp [HT_eq, sub_mulVec, smul_mulVec, sum_mulVec, dotProduct_sum, add_mulVec]
  --> ⊢ Problem.energy L (ms * ψ ∘ ⇑cfg) = -∑ x, ∑ x_1, (ψ ⬝ᵥ bnd 1 (x_1, x) (nx x_1, x) *ᵥ ψ + ψ ⬝ᵥ bnd 1 (x_1, x) (x_1, nx x) *ᵥ ψ)
  rw [Problem.energy, ← toS.sum_comp, Fintype.sum_prod_type_right]; simp only [← sum_neg_distrib, neg_add]; congr! 3 <;>
  refine .trans (by simp [toS, nx]) (bond_eq _ _ ?_ ψ) <;> simp [toS, nx, ev] <;> grind
end

variable [E0]
def M2 (n j) := ZO (diagonal (mg · ^ 2)) (HT (2 * n) (2 * n) 1 1) (tt j) / ZT n n j

theorem ground (h : DT n n j ε) (h2 : DX n n j ε) (e1 : ε ≤ 0.1) {ψ} (u : ψ ⬝ᵥ ψ = 1) (m : ∀ x, x ⬝ᵥ x = 1 → ψ ⬝ᵥ HT (2 * n) (2 * n) 1 1 *ᵥ ψ ≤ x ⬝ᵥ HT (2 * n) (2 * n) 1 1 *ᵥ x) :
    |M2 n j - ∑ s, ψ s ^ 2 * mg s ^ 2| ≤ 5 * ε := by
  have := h.1
  --> this : 2 ≤ j ∧ 2 ≤ n ∧ 2 ≤ n
  have s := HT_sym (L := 2 * n) (M := 2 * n) .one .one; have i := HT_inv (L := 2 * n) (M := 2 * n) .one .one; have k := (ZH_rep s).sym 0
  --> s : (HT (2 * n) (2 * n) 1 1)ᵀ = HT (2 * n) (2 * n) 1 1
  --> i : Inv (HT (2 * n) (2 * n) 1 1) (FT (2 * n) (2 * n))
  --> k : (eH (HT (2 * n) (2 * n) 1 1))ᵀ = eH (HT (2 * n) (2 * n) 1 1)
  have f2 : Function.Involutive (α := Fin (2 * n) → Fin (2 * n) → Fin 2) (· + 1) := fun s => by ext; /-> s : Fin (2 * n) → Fin (2 * n) → Fin 2;  x✝¹ x✝ : Fin (2 * n)  ⊢ ↑((fun x => x + 1) ((fun x => x + 1) s) x✝¹ x✝) = ↑(s x✝¹ x✝) -/ simp [add_assoc]
  obtain ⟨φ, α, E, a, b⟩ := even_ground s i FT_app f2 (by erw [eH_pow _ 1]; exact HT_nn false false 1) u m
  --> φ : (Fin (2 * n) → Fin (2 * n) → Fin 2) → ℝ;  α : ℝ
  --> E : Ev (pr 1 (FT (2 * n) (2 * n)) * eH (HT (2 * n) (2 * n) 1 1)) φ α
  --> a : ‖eH (HT (2 * n) (2 * n) 1 1)‖ ≤ α
  --> b : ∀ (s : Fin (2 * n) → Fin (2 * n) → Fin 2), φ s ^ 2 = (ψ s ^ 2 + ψ (s + 1) ^ 2) / 2
  rw [show ∑ s, ψ s ^ 2 * mg s ^ 2 = φ ⬝ᵥ diagonal (mg · ^ 2) *ᵥ φ by
    have e s : @mg (2 * n) (s + 1) = -mg s := by simp [mg, show ∀ i, ![(1 : ℝ), -1] (i + 1) = -![1, -1] i by simp, neg_div]
    have := f2.bijective.sum_comp fun s => ψ s ^ 2 * mg s ^ 2
    --> this : ∑ i, ψ (i + 1) ^ 2 * mg (i + 1) ^ 2 = ∑ i, ψ i ^ 2 * mg i ^ 2
    simp only [e, neg_sq] at this
    --> this : ∑ x, ψ (x + 1) ^ 2 * mg x ^ 2 = ∑ i, ψ i ^ 2 * mg i ^ 2
    simp [dotProduct, mulVec_diagonal, mul_comm _ (φ _), ← mul_assoc, ← sq, b, div_mul_eq_mul_div, ← sum_div, add_mul, sum_add_distrib, this]]
  --> ⊢ |M2 n j - φ ⬝ᵥ (diagonal fun x => mg x ^ 2) *ᵥ φ| ≤ 5 * ε
  have o : ‖diagonal (@mg (2 * n) · ^ 2)‖ ≤ 1 := by simpa [pi_norm_le_iff_of_nonneg] using mg_le
  have x := (quad_le _ E.unit E.unit).trans o
  --> x : |φ ⬝ᵥ (diagonal fun x => mg x ^ 2) *ᵥ φ| ≤ 1
  obtain ⟨v, d, K⟩ := eig E.csym
  --> v : (Fin (2 * n) → Fin (2 * n) → Fin 2) → (Fin (2 * n) → Fin (2 * n) → Fin 2) → ℝ
  --> d : (Fin (2 * n) → Fin (2 * n) → Fin 2) → ℝ
  --> K : Eig (cut (pr 1 (FT (2 * n) (2 * n)) * eH (HT (2 * n) (2 * n) 1 1)) φ α) v d
  have t := (K.pow (2 * j)).tr_le (diagonal (mg · ^ 2)); grw [o] at t; simp only [abs_pow, abs_pow2] at t
  --> t : |((diagonal fun x => mg x ^ 2) * cut (pr 1 (FT (2 * n) (2 * n)) * eH (HT (2 * n) (2 * n) 1 1)) φ α ^ (2 * j)).trace| ≤ 1 * ∑ x, d x ^ (2 * j)
  rw [← (K.pow _).tr, E.tr (by omega), E.pow (by omega), cut_tr, (i.exp.proj k pm1).pow (by omega), eH_pow] at t
  --> t : |((diagonal fun x => mg x ^ 2) * (pr 1 (FT (2 * n) (2 * n)) * mexp (-tt j • HT (2 * n) (2 * n) 1 1))).trace - α ^ (2 * j) * φ ⬝ᵥ (diagonal fun x => mg x ^ 2) *ᵥ φ| ≤ 1 * ((pr 1 (FT (2 * n) (2 * n)) * mexp (-tt j • HT (2 * n) (2 * n) 1 1)).trace - α ^ (2 * j))
  simp only [pr, smul_mul, add_mul, one_mul, one_smul, Matrix.mul_smul, mul_add, trace_smul, trace_add, smul_eq_mul] at t
  --> t : |2⁻¹ * ((diagonal fun x => mg x ^ 2) * …).trace + 2⁻¹ * ((diagonal fun x => mg x ^ 2) * (FT (2 * n) (2 * n) * …)).trace - α ^ (2 * j) * φ ⬝ᵥ (diagonal fun x => mg x ^ 2) *ᵥ φ| ≤ 2⁻¹ * trace (mexp (-tt j • HT (2 * n) (2 * n) 1 1)) + 2⁻¹ * (FT (2 * n) (2 * n) * mexp (-tt j • HT (2 * n) (2 * n) 1 1)).trace - α ^ (2 * j)
  have y : |(diagonal (mg · ^ 2) * (FT (2 * n) _ * mexp (-tt j • HT _ _ 1 1))).trace| ≤ Z3 false false true n n j := (abs_sum_le_sum_abs ..).trans (sum_le_sum fun s _ => by
    --> s : Fin (2 * n) → Fin (2 * n) → Fin 2;  x✝ : s ∈ univ
    --> ⊢ |((diagonal fun x => mg x ^ 2) * (FT (2 * n) (2 * n) * mexp (-tt j • HT (2 * n) (2 * n) 1 1))).diag s| ≤ ((piK fun x => piK fun x => if true = true then σx else 1) * mexp (-tt j • rH (wrap 1 (up (2 * n) (fl false))) fun x => row (2 * n) (fl false) spin)).diag s
    grw [Matrix.diag, diagonal_mul, abs_mul, abs_sq, mg_le, one_mul]; /-> ⊢ |(FT (2 * n) (2 * n) * mexp (-tt j • HT (2 * n) (2 * n) 1 1)) s s| ≤ ((piK fun x => piK fun x => if true = true then σx else 1) * mexp (-tt j • rH (wrap 1 (up (2 * n) (fl false))) fun x => row (2 * n) (fl false) spin)).diag s -/ exact (abs_of_nonneg (sum_nonneg fun _ _ => mul_nonneg (FT_nn ..) (HT_nn false false ..))).le)
  --> y : |((diagonal fun x => mg x ^ 2) * (FT (2 * n) (2 * n) * mexp (-tt j • HT (2 * n) (2 * n) 1 1))).trace| ≤ Z3 false false true n n j
  replace t : _ ≤ 2⁻¹ * ZT n n j + 2⁻¹ * Z3 false false true n n j - α ^ (2 * j) := t.trans (by rw [ZT, Z3, Zf_eq]; /-> ⊢ 2⁻¹ * trace (mexp (-tt j • HT (2 * n) (2 * n) 1 1)) + 2⁻¹ * (FT (2 * n) (2 * n) * mexp (-tt j • HT (2 * n) (2 * n) 1 1)).trace - α ^ (2 * j) ≤ 2⁻¹ * ZH (HT (2 * n) (2 * n) (fl false) (fl false)) (tt j) + 2⁻¹ * Zf (fl false) (fl false) true n n j - α ^ (2 * j) -/ rfl)
  --> t : … ≤ 2⁻¹ * ZT n n j + 2⁻¹ * Z3 false false true n n j - α ^ (2 * j)
  have e0 := h.nn; have w := h.2
  --> e0 : 0 ≤ ε;  w : Wc (rot (rot Z3)) j n n ≤ tx (rot (rot Z3)) n n ^ j * (1 + ε)
  simp only [tx, rot, Z3, Zf_eq, ZH, ← eH_pow] at w; erw [(spec_mat k).eq] at w; grw [a, ← pow_mul] at w
  --> w : Wc (rot (rot Z3)) j n n ≤ α ^ (2 * j) * (1 + ε)
  have p := h2.tw false true rfl; 
  --> p : Z3 false false true n n j ≤ 2 * ε * Wc Z3 n n j
  grw [← W_rot, ← W_rot, w] at p
  --> p : Z3 false false true n n j ≤ 2 * ε * (α ^ (2 * j) * (1 + ε))
  have q : ZT n n j + Z3 false false true n n j ≤ 2 * Wc (rot (rot Z3)) j n n := by have := (Cube.x.nn (Z := Z3) · · · n n j); simp only [Wc, sect, av, rot]; clear * - this; /-> this : ∀ (x1 x2 x3 : Bool), 0 ≤ Z3 x1 x2 x3 n n j  ⊢ … ≤ 2 * ((Z3 false false false n n j + 1 * Z3 false false true n n j) / 2 + (Z3 true false false n n j + 1 * Z3 true false true n n j) / 2 + (Z3 false true false n n j + 1 * Z3 false true true n n j) / 2 + (Z3 true true false n n j + 1 * Z3 true true true n n j) / 2) -/ grind
  have z : 0 < ZT n n j := Zf_pos .one .one
  have r := mul_nonneg e0 (pow2_nn α j); have r1 := mul_le_mul_of_nonneg_left e1 r
  --> r : 0 ≤ ε * α ^ (2 * j);  r1 : ε * α ^ (2 * j) * ε ≤ ε * α ^ (2 * j) * 0.1
  have c : |ZT n n j - 2 * α ^ (2 * j)| ≤ 2.2 * (ε * α ^ (2 * j)) := by rw [abs_le] at t y ⊢; /-> y : -Z3 false false true n n j ≤ … ∧ ((diagonal fun x => mg x ^ 2) * (FT (2 * n) (2 * n) * mexp (-tt j • HT (2 * n) (2 * n) 1 1))).trace ≤ Z3 false false true n n j  ⊢ -(2.2 * (ε * α ^ (2 * j))) ≤ ZT n n j - 2 * α ^ (2 * j) ∧ ZT n n j - 2 * α ^ (2 * j) ≤ 2.2 * (ε * α ^ (2 * j)) -/ constructor <;> linarith only [t, y, p, q, w, r, r1]
  replace x := mul_le_mul x c (abs_nonneg _) zero_le_one
  --> x : |φ ⬝ᵥ (diagonal fun x => mg x ^ 2) *ᵥ φ| * |ZT n n j - 2 * α ^ (2 * j)| ≤ 1 * (2.2 * (ε * α ^ (2 * j)))
  rw [M2, div_sub' z.ne', abs_div, abs_of_pos z, div_le_iff₀ z, ZO]; rw [← abs_mul] at x; rw [abs_le] at t y x c ⊢
  --> y : -Z3 false false true n n j ≤ … ∧ ((diagonal fun x => mg x ^ 2) * (FT (2 * n) (2 * n) * mexp (-tt j • HT (2 * n) (2 * n) 1 1))).trace ≤ Z3 false false true n n j
  --> c : -(2.2 * (ε * α ^ (2 * j))) ≤ ZT n n j - 2 * α ^ (2 * j) ∧ ZT n n j - 2 * α ^ (2 * j) ≤ 2.2 * (ε * α ^ (2 * j))
  --> x : -(1 * (2.2 * (ε * α ^ (2 * j)))) ≤ … * (ZT n n j - 2 * α ^ (2 * j)) ∧ φ ⬝ᵥ (diagonal fun x => mg x ^ 2) *ᵥ φ * (ZT n n j - 2 * α ^ (2 * j)) ≤ 1 * (2.2 * (ε * α ^ (2 * j)))
  --> ⊢ -(5 * ε * ZT n n j) ≤ ((diagonal fun x => mg x ^ 2) * mexp (-tt j • HT (2 * n) (2 * n) 1 1)).trace - ZT n n j * … ∧ ((diagonal fun x => mg x ^ 2) * mexp (-tt j • HT (2 * n) (2 * n) 1 1)).trace - ZT n n j * φ ⬝ᵥ (diagonal fun x => mg x ^ 2) *ᵥ φ ≤ 5 * ε * ZT n n j
  constructor <;> linarith only [t, y, x, p, q, w, r, r1, mul_le_mul_of_nonneg_left c.1 e0]

theorem Far.avg (h : Far n n j b g ε) (n0 : 0 < n) (e0 : 0 ≤ ε) (g1 : |g| ≤ 1) : |4 * M2 n j - g| ≤ ε + (8 * b + 1) / n := by
  let c (u v : Fin (2 * n) × Fin (2 * n)) := ZO (loc u σz * loc v σz) (HT _ _ 1 1) (tt j) / ZT n n j
  let B (y : ℕ) := Icc (y - 2 * b) (y + 2 * b) ∪ range (2 * b) ∪ Ico (2 * n - 2 * b) (2 * n)
  have k u v : |c u v - g| ≤ ε + if v.2.1 ∈ B u.2 then 2 else 0 := by
    have f u v (e : u.2.1 + 2 * b < v.2.1 ∧ v.2.1 + 2 * b < 2 * n + u.2.1) : |c u v - g| ≤ ε := by
      have := h u.1 v.1 u.2 (v.2 - u.2) (by omega); /-> this : |G n n j (↑u.1) (↑u.2) (↑v.1) (↑v.2 - ↑u.2 + ↑u.2) - g| ≤ ε -/ rwa [Nat.sub_add_cancel (by omega), G, Cp_eq _ _ (by omega)] at this
    split_ifs with e
    --> e : ↑v.2 ∈ B ↑u.2  ⊢ |c u v - g| ≤ ε + 2
    · have s := HT_sym (L := 2 * n) (M := 2 * n) .one .one
      --> s : (HT (2 * n) (2 * n) 1 1)ᵀ = HT (2 * n) (2 * n) 1 1
      have (u : Fin (2 * n) × Fin (2 * n)) : ‖loc u σz‖ ≤ 1 := iso_norm (by simp [loc, ← map_mul])
      grw [abs_sub, g1, abs_div, div_le_one_of_le₀ (b := |ZT n n j|) ((ZO_le s (norm_mul1 (this u) (this v))).trans (Zf_eq.ge.trans (le_abs_self _))) (abs_nonneg (ZT n n j))]; /-> ⊢ 1 + 1 ≤ ε + 2 -/ linarith
    --> e : ↑v.2 ∉ B ↑u.2  ⊢ |c u v - g| ≤ ε + 0
    simp only [B, mem_union, mem_Icc, mem_range, mem_Ico] at e; rw [add_zero]
    --> e : ¬((↑u.2 - 2 * b ≤ ↑v.2 ∧ ↑v.2 ≤ ↑u.2 + 2 * b ∨ ↑v.2 < 2 * b) ∨ 2 * n - 2 * b ≤ ↑v.2 ∧ ↑v.2 < 2 * n)
    --> ⊢ |c u v - g| ≤ ε
    rcases le_total u.2 v.2 with o | o; /-> o : u.2 ≤ v.2 -/ exact f u v (by omega)
    --> o : v.2 ≤ u.2
    simpa [c, loc_z, mul_comm] using f v u (by omega)
  have s y : #{x : Fin (2 * n) | x.1 ∈ B y} ≤ 8 * b + 1 := (card_le_card_of_injOn (t := B y) Fin.val (by simp [Set.MapsTo]) Fin.val_injective.injOn).trans (by
    --> y : ℕ  ⊢ #(B y) ≤ 8 * b + 1
    grw [card_union_le, card_union_le]; simp; /-> ⊢ y + 2 * b + 1 - (y - 2 * b) + 2 * b + (2 * n - (2 * n - 2 * b)) ≤ 8 * b + 1 -/ omega)
  have e : diagonal (mg · ^ 2) = (64 * n ^ 4 : ℝ)⁻¹ • ∑ u, ∑ v : Fin (2 * n) × _, loc u σz * loc v σz := by
    ext s r; simp [loc_z, Matrix.sum_apply, diagonal_apply, ← sum_mul_sum, mg]; /-> s r : Fin (2 * n) → Fin (2 * n) → Fin 2  ⊢ (if s = r then ((∑ x, ![1, -1] (s x.2 x.1)) / (2 * (2 * ↑n) ^ 2)) ^ 2 else 0) = if s = r then (↑n ^ 4)⁻¹ * 64⁻¹ * ((∑ x, ![1, -1] (s x.2 x.1)) * ∑ x, ![1, -1] (s x.2 x.1)) else 0 -/ ring_nf
  --> e : (diagonal fun x => mg x ^ 2) = (64 * ↑n ^ 4)⁻¹ • ∑ u, ∑ v, (loc u) σz * (loc v) σz
  rw [show 4 * M2 n j - g = (∑ u, ∑ v, (c u v - g)) / (16 * n ^ 4) by simp [M2, e, c, ZO, Finset.sum_mul, ← sum_div]; /-> ⊢ 4 * (((↑n ^ 4)⁻¹ * 64⁻¹ * ∑ x, ∑ i, trace ((loc x) σz * (loc i) σz * mexp (-(tt j • HT (2 * n) (2 * n) 1 1)))) / ZT n n j) - g = ((∑ i, ∑ i_1, ((loc i) σz * (loc i_1) σz * mexp (-(tt j • HT (2 * n) (2 * n) 1 1))).trace) / ZT n n j - 2 * ↑n * (2 * ↑n) * (2 * ↑n * (2 * ↑n) * g)) / (16 * ↑n ^ 4) -/ field]
  --> ⊢ |(∑ u, ∑ v, (c u v - g)) / (16 * ↑n ^ 4)| ≤ ε + (8 * ↑b + 1) / ↑n
  grw [abs_div, abs_sum_le_sum_abs, sum_le_sum (g := fun _ => 4 * n * (n * ε + (8 * b + 1))) fun u _ => by
    --> u : Fin (2 * n) × Fin (2 * n);  x✝ : u ∈ univ
    --> ⊢ |∑ v, (c u v - g)| ≤ 4 * ↑n * (↑n * ε + (8 * ↑b + 1))
    grw [abs_sum_le_sum_abs, k u _]; rw [Fintype.sum_prod_type]; simp [sum_add_distrib, sum_ite]; grw [s]; push_cast; /-> ⊢ 2 * ↑n * (2 * ↑n * ε) + 2 * ↑n * ((8 * ↑b + 1) * 2) ≤ 4 * ↑n * (↑n * ε + (8 * ↑b + 1)) -/ linarith]
  --> ⊢ (∑ i, 4 * ↑n * (↑n * ε + (8 * ↑b + 1))) / |16 * ↑n ^ 4| ≤ ε + (8 * ↑b + 1) / ↑n
  simp; /-> ⊢ 2 * ↑n * (2 * ↑n) * (4 * ↑n * (↑n * ε + (8 * ↑b + 1))) / (16 * ↑n ^ 4) ≤ ε + (8 * ↑b + 1) / ↑n -/ exact le_of_eq (by field)

theorem Tail.value (h : Tail g ε n j D) (g1 : |g| ≤ 1) : |value - g / 4| ≤ ε / 4 + 0.000000001 := by
  have e0 : 0 ≤ ε := by obtain ⟨d, h, rfl, -, a⟩ := h; have := h.nn; /-> d : ℝ;  h : Db Z3 n n j d;  a : |G0 (n + 1) n (j + 1) - g| ≤ ε - 5000 * (d * ↑n * ↑n * ↑j);  this : 0 ≤ d -/ exact le_trans (by positivity) (le_sub_iff_add_le.1 a)
  suffices ∀ᶠ n in atTop, Problem.order (2 * n + 2) ∈ Metric.closedBall (g / 4) (ε / 4 + 0.000000001) by
    --> this : ∀ᶠ (n : ℕ) in atTop, Problem.order (2 * n + 2) ∈ Metric.closedBall (g / 4) (ε / 4 + 1e-9)
    change _ ∈ Metric.closedBall (g / 4) _; simp only [Real.closedBall_eq_Icc, Set.mem_Icc, eventually_and] at this ⊢
    --> this : (∀ᶠ (x : ℕ) in atTop, g / 4 - (ε / 4 + 1e-9) ≤ Problem.order (2 * x + 2)) ∧ ∀ᶠ (x : ℕ) in atTop, Problem.order (2 * x + 2) ≤ g / 4 + (ε / 4 + 1e-9)
    --> ⊢ g / 4 - (ε / 4 + 1e-9) ≤ _root_.value ∧ _root_.value ≤ g / 4 + (ε / 4 + 1e-9)
    exact ⟨le_limsup_of_frequently_le this.1.frequently ⟨_, this.2⟩, limsup_le_of_le (isCoboundedUnder_le_of_eventually_le _ this.1) this.2⟩
  filter_upwards [(tendsto_add_atTop_nat 1).eventually (h.far (ε := 1e-12) 10000000000 (by simp) (by norm_num) (by norm_num))] with n ⟨b, j, b0, b1, f, t, x⟩
  --> h : Tail g ε n✝ j✝ D;  b : ℕ;  b0 : 0 < b;  b1 : 10000000000 * b ≤ n + 1
  --> f : Far (n + 1) (n + 1) j b g (ε + 80 * 1e-12);  t : DT (n + 1) (n + 1) j (1.1 * 1e-12)
  --> x : DX (n + 1) (n + 1) j (1.1 * 1e-12)
  have a := f.avg (by omega) (by positivity) g1
  --> a : |4 * M2 (n + 1) j - g| ≤ ε + 80 * 1e-12 + (8 * ↑b + 1) / ↑(n + 1)
  rw [Nat.pos_iff_ne_zero, ← Nat.one_le_iff_ne_zero] at b0; rify at b0 b1
  --> b0 : 1 ≤ ↑b;  b1 : 10000000000 * ↑b ≤ ↑n + 1
  grw [(div_le_iff₀ (a := 1e-9) (by positivity)).2 (by push_cast; linarith : (8 * b + 1 : ℝ) ≤ 1e-9 * (n + 1 : ℕ))] at a
  --> a : |4 * M2 (n + 1) j - g| ≤ ε + 80 * 1e-12 + 1e-9
  change Problem.order (2 * (n + 1)) ∈ _
  --> ⊢ Problem.order (2 * (n + 1)) ∈ Metric.closedBall (g / 4) (ε / 4 + 1e-9)
  have N : (Problem.groundStates (2 * (n + 1))).Nonempty := by
    have e (x : EuclideanSpace ℝ (Finset (Problem.Site (2 * (n + 1))))) : x ∈ Metric.sphere 0 1 ↔ ∑ s, x s ^ 2 = 1 := by simp [EuclideanSpace.norm_eq]
    obtain ⟨x, a, b⟩ := (isCompact_sphere (0 : EuclideanSpace ℝ _) 1).exists_isMinOn (by simp) (Continuous.continuousOn (f := fun x => Problem.energy (2 * (n + 1)) x.ofLp)
      (continuous_finsetSum _ fun _ _ => by apply Continuous.add <;> refine continuous_finsetSum _ fun _ _ => .mul ?_ (.if_const _ ?_ ?_) <;> fun_prop))
    --> f : Far (n + 1) (n + 1) j b✝ g (ε + 80 * 1e-12);  b0 : 1 ≤ ↑b✝;  b1 : 10000000000 * ↑b✝ ≤ ↑n + 1
    --> x : EuclideanSpace ℝ (Finset (Problem.Site (2 * (n + 1))));  a : x ∈ Metric.sphere 0 1
    --> b : IsMinOn (fun x => Problem.energy (2 * (n + 1)) x.ofLp) (Metric.sphere 0 1) x
    exact ⟨x, (e x).1 a, fun y h => b ((e (.toLp 2 y)).2 h)⟩
  refine (fun (s : Set ℝ) n (h : s ⊆ Metric.closedBall (g / 4) (ε / 4 + 1e-9)) => show sSup s ∈ _ from closure_minimal h Metric.isClosed_closedBall (csSup_mem_closure n (Metric.isBounded_closedBall.subset h).bddAbove)) _ (N.image _) ?_
  --> ⊢ (fun ψ => ∑ S, ψ S ^ 2 * Problem.staggered (2 * (n + 1)) S ^ 2) '' Problem.groundStates (2 * (n + 1)) ⊆ …
  rintro _ ⟨ψ, ⟨u, m⟩, rfl⟩
  --> ψ : Problem.State (2 * (n + 1));  u : ∑ S, ψ S ^ 2 = 1
  --> m : ∀ (φ : Problem.State (2 * (n + 1))), ∑ S, φ S ^ 2 = 1 → Problem.energy (2 * (n + 1)) ψ ≤ Problem.energy (2 * (n + 1)) φ
  --> ⊢ (fun ψ => ∑ S, ψ S ^ 2 * Problem.staggered (2 * (n + 1)) S ^ 2) ψ ∈ Metric.closedBall (g / 4) (ε / 4 + 1e-9)
  obtain ⟨ψ, rfl⟩ : ∃ φ, ψ = ms * φ ∘ cfg := ⟨(ms * ψ) ∘ cfg.symm, by ext; /-> x✝ : Finset (Problem.Site (2 * (n + 1)))  ⊢ ψ x✝ = (ms * ((ms * ψ) ∘ ⇑cfg.symm) ∘ ⇑cfg) x✝ -/ simp [← mul_assoc, ← sq, ms_sq]⟩
  --> ⊢ … (ms * ψ ∘ ⇑cfg) ∈ …
  have e (ψ : _ → ℝ) : ∑ s, (ms * ψ ∘ cfg : Problem.State (2 * (n + 1))) s ^ 2 = ψ ⬝ᵥ ψ := Fintype.sum_equiv cfg _ _ fun _ => by simp [mul_pow, ms_sq, ← sq]
  rw [e] at u
  --> u : ψ ⬝ᵥ ψ = 1
  have := ground t x (by norm_num) u fun y h => by simpa [energy_eq, u, h] using m _ ((e y).trans h)
  --> this : |M2 (n + 1) j - ∑ s, ψ s ^ 2 * mg s ^ 2| ≤ 5 * (1.1 * 1e-12)
  rw [← cfg.sum_comp] at this; simp only [Metric.mem_closedBall, Real.dist_eq, abs_le, Function.comp, Pi.mul_apply, mul_pow, ms_sq, one_mul, stag_eq] at this a ⊢
  --> this : -(5 * (1.1 * 1e-12)) ≤ M2 (n + 1) j - ∑ i, ψ (cfg i) ^ 2 * mg (cfg i) ^ 2 ∧ M2 (n + 1) j - ∑ i, ψ (cfg i) ^ 2 * mg (cfg i) ^ 2 ≤ 5 * (1.1 * 1e-12)
  --> a : -(ε + 80 * 1e-12 + 1e-9) ≤ 4 * M2 (n + 1) j - g ∧ 4 * M2 (n + 1) j - g ≤ ε + 80 * 1e-12 + 1e-9
  --> ⊢ -(ε / 4 + 1e-9) ≤ ∑ x, ψ (cfg x) ^ 2 * mg (cfg x) ^ 2 - g / 4 ∧ ∑ x, ψ (cfg x) ^ 2 * mg (cfg x) ^ 2 - g / 4 ≤ ε / 4 + 1e-9
  constructor <;> linarith only [this, a]

end N
end
end

section -- A.Ortho
set_option backward.isDefEq.respectTransparency false
set_option maxHeartbeats 600000
noncomputable section
namespace N
open Matrix Finset Filter Topology
open scoped Matrix.Norms.L2Operator Kronecker Real
variable {ι κ μ ν : Type} [Fintype ι] [DecidableEq ι] [Fintype κ] [DecidableEq κ] [Fintype μ] [DecidableEq μ] [Fintype ν] [DecidableEq ν]

open Numerics G
instance : E0 := ⟨PM 0 18 0 0⟩
variable [FF] {z m n a g gl gr gs sg F f r : ℕ} {sh : ℕ → ℕ} {x y : ℕ → ℕ → ℕ → ℕ} {δ ε : ℝ}

theorem Ap.tr {M e} (h : Ap z gl gr x M e) : Ap z gr gl (fun a i k => x (tra a) k i) (fun a => (M (tra a))ᵀ) fun u i j => e u j i := by
  constructor <;> intro a l <;> have t := tra_spec a l
  --> a : ℕ;  l : a < NA z
  --> t : tra a < NA z ∧ bar a < NA z ∧ tra (tra a) = a ∧ ish (tra a) = ish a ∧ ASH (bar a) = ASH a ∧ ↑(ASH (tra a)) = -↑(ASH a)
  --> ⊢ ∀ (i : Ix gr) (j : Ix gl), (fun a i k => x (tra a) k i) a ↑i ↑j < 1152921504606846976 ∧ (¬On 1 (ASH a) i j → (fun a i k => x (tra a) k i) a ↑i ↑j = 576460752303423488)
  exacts [fun i j => (on_tra l).eq ▸ h.fx _ t.1 j i, by simpa [t] using (h.gd _ t.1).tr, fun i j => by simpa [t] using! h.le _ t.1 j i]
theorem Ap.congr {M K e} (h : Ap z gl gr x M e) (k : ∀ a < NA z, M a = K a) : Ap z gl gr x K e := ⟨h.1, fun a l => k a l ▸ h.2 a l, fun a l => k a l ▸ h.3 a l⟩
theorem Is.ap {B} (h : Is (n := n) z g B x) : Ap z g g x (ops B) fun _ _ _ => 0 := Ap.congr ⟨h.fx, fun _ => h.fx.gd, by simp⟩ h.eq
theorem on_zero {i : Ix gl} {j : Ix gr} : On 1 0 i j ↔ On 1 0 j i := by simp [On, eq_comm]
theorem _root_.G.Times.spec [Sp gr] [Sp gs] {S : Sparse 1 gs gr 1 (fun _ => 0) x} (T : Times (NA z) ASH sh gl gr y gs S.L.c.ptr S.L.c.T S.tot r S.my.fb) (hx : Fx 1 gs gr 1 (fun _ => 0) x)
    (s : Short r x) {M e} (h : Ap z gl gr y M e) {d : _ → _ → _ → ℝ} (k : ∀ u i (j : Ix gs), ∑ k, e u i k * |vl (x 0 j k)| ≤ d u i j) :
    Ap z gl gs T.res.get (M · * (toM gs gr (x 0))ᵀ) (d · · · + edot gr r) := by
  have G a l := (h.gd a l).mul (hx.gd one_pos).tr; simp only [Nat.cast_zero, neg_zero, add_zero] at G
  --> G : ∀ a < NA z, Gd (qq gl) (qq gs) (↑(ASH a)) (M a * (toM gs gr (x 0))ᵀ)
  refine ⟨T.res.fx, G, fun a l i j => ?_⟩
  --> a : ℕ;  l : a < NA z;  i : Ix gl;  j : Ix gs
  --> ⊢ |toM gl gs (T.res.get a) i j - (M a * (toM gs gr (x 0))ᵀ) i j| ≤ d (ish a) i j + edot gr r
  have e0 : 0 ≤ edot gr r := by rw [edot_eq, ulp_eq]; /-> ⊢ 0 ≤ (fun g wide => (↑(WW g / 5 + 1) * (0.5 + ↑(7 * wide)) + 8) * (1 / 18014398509481984)) gr r -/ positivity
  grw [← k, add_comm]; refine near (b := (toM gl gr (y a) * (toM gs gr (x 0))ᵀ) i j) ?_ (by simp only [Matrix.mul_apply]; /-> ⊢ |∑ j_1, toM gl gr (y a) i j_1 * (toM gs gr (x 0))ᵀ j_1 j - ∑ j_1, M a i j_1 * (toM gs gr (x 0))ᵀ j_1 j| ≤ ∑ k, e (ish a) i k * |vl (x 0 ↑j ↑k)| -/ exact sum_near fun k _ => by grw [← sub_mul, abs_mul, h.le a l]; /-> k : Ix gr;  x✝ : k ∈ univ  ⊢ e (ish a) i k * |(toM gs gr (x 0))ᵀ k j| ≤ e (ish a) i k * |vl (x 0 ↑j ↑k)| -/ rfl)
  --> ⊢ |toM gl gs (T.res.get a) i j - (toM gl gr (y a) * (toM gs gr (x 0))ᵀ) i j| ≤ edot gr r
  by_cases o : On 1 (ASH a) i j; swap; rw [Gd.off (by simpa using (h.fx.gd l).mul (hx.gd one_pos).tr) (A := _ * _) o]; /-> o : ¬On 1 (ASH a) i j  ⊢ |toM gl gs (T.res.get a) i j - 0| ≤ edot gr r -/ simpa [toM, T.res.off o]
  --> o : On 1 (ASH a) i j
  have p := T.res.on l o; have := T.mul.near h.fx hx s l o p.2
  --> p : T.res.get a ↑i ↑j = T.mul.out a ↑i ↑j ∧ Ok (T.mul.out a ↑i ↑j)
  --> this : |vl (T.mul.out a ↑i ↑j) - ∑ t ∈ range (sh a), ∑ k, vl (y (a + 0) ↑i ↑k) * vl (x 0 ↑j ↑k)| ≤ ↑(sh a) * edot gr r
  obtain c | c := T.dead a l <;> simp [c] at this <;> simp [toM, Matrix.mul_apply, p.1, this, c, e0]

def Eb' (g) (e : ℕ → ℕ → ℝ) (eb : ℕ → ℝ) := ∀ u (i : Ix g), 0 ≤ e u i ∧ e u i ≤ eb u
theorem Eb'.sq {e eb} (h : Eb' g e eb) (u) (i j : Ix g) : e u i * e u j ≤ eb u ^ 2 := by nlinarith [h u i, h u j]
theorem _root_.G.Right.spec [Sp g] {M e eb} (S : Right m g x eb) (h : Ap (MZ m) g g x M fun u i j => e u i * e u j) (k : Eb' g e eb) : Short 1 S.N.get ∧
    (toM g g (S.N.get 0))ᵀ = toM g g (S.N.get 0) ∧ Ap (MZ m) g g S.Z.res.get (M · * (toM g g (S.N.get 0))ᵀ) fun u _ _ => S.e u := by
  have s : Short 1 S.N.get := S.N.short (by simp [Short])
  refine ⟨s, ?_, S.e_eq ▸ S.Z.spec S.N.fx s h fun u i j => ?_⟩
  --> ⊢ (toM g g (S.N.get 0))ᵀ = toM g g (S.N.get 0)
  · ext i j; by_cases o : On 1 0 i j; simp [toM, S.N.on one_pos o, S.N.on one_pos (on_zero.1 o), max_comm, min_comm]; /-> i j : Ix g;  o : ¬On 1 0 i j  ⊢ (toM g g (S.N.get 0))ᵀ i j = toM g g (S.N.get 0) i j -/ simp [toM, S.N.off o, S.N.off (mt on_zero.1 o)]
  --> u : ℕ;  i j : Ix g  ⊢ ∑ k, e u ↑i * e u ↑k * |vl (S.N.get 0 ↑j ↑k)| ≤ S.nl.l * eb u ^ 2
  grw [k.sq u i _, ← Finset.mul_sum, mul_comm, ← S.nl.le S.N.fx one_pos j]; /-> ⊢ (∑ i, |vl (S.N.get 0 ↑j ↑i)|) * eb u ^ 2 ≤ (∑ j_1, |toM g g (S.N.get 0) j j_1|) * eb u ^ 2 -/ rfl

structure Cmp (E : Site ℝ ι (Fin n × Fin 9)) (B : Site ℝ κ _) (δ ε : ℝ) : Prop where
  e : Herm trc E
  b : Herm trc B
  w : ∃ W : Matrix ι κ ℝ, Wᵀ * W = 1 ∧ ‖Wᵀ * E.1 * W - B.1‖ ≤ δ ∧ ∀ a, ‖Wᵀ * E.2 a * W - B.2 a‖ ≤ ε ∧ ‖Wᵀ * E.2 a * W‖ ≤ 2
theorem Herm.twist {B : Site ℝ ι (Fin n × _)} {g} (h : Herm trc B) : Tw g → Herm trc (twist (up n g) B) := by
  rintro ⟨u, v, f, rfl⟩; refine ⟨h.1, fun a => ?_⟩; /-> u v : ℝ;  f : Bool;  a : Fin n × Fin 9  ⊢ ((N.twist (up n (sp u v f)) B).2 a)ᵀ = (N.twist (up n (sp u v f)) B).2 (trc a) -/ cases f <;> simp [N.twist, mix_up, mix_sp, h.2, -ite_smul]
theorem Cmp.twist {E : Site ℝ ι (Fin n × _)} {B : Site ℝ κ _} (h : Cmp E B δ ε) (c) : Cmp (twist (up n (fl c)) E) (twist (up n (fl c)) B) δ ε := by
  cases c; /-> ⊢ Cmp (N.twist (up n (fl false)) E) (N.twist (up n (fl false)) B) δ ε -/ simpa [fl]
  --> ⊢ Cmp (N.twist (up n (fl true)) E) (N.twist (up n (fl true)) B) δ ε
  refine ⟨h.1.twist .sp, h.2.twist .sp, h.3.imp fun W h => ⟨h.1, h.2.1, fun a => ?_⟩⟩
  --> W : Matrix ι κ ℝ
  --> h : Wᵀ * W = 1 ∧ ‖Wᵀ * E.1 * W - B.1‖ ≤ δ ∧ ∀ (a : Fin n × Fin 9), ‖Wᵀ * E.2 a * W - B.2 a‖ ≤ ε ∧ ‖Wᵀ * E.2 a * W‖ ≤ 2
  --> a : Fin n × Fin 9
  --> ⊢ ‖Wᵀ * (N.twist (up n (fl true)) E).2 a * W - (N.twist (up n (fl true)) B).2 a‖ ≤ ε ∧ ‖Wᵀ * (N.twist (up n (fl true)) E).2 a * W‖ ≤ 2
  simp only [fl, if_true, N.twist, mix_up, mix_sp, Matrix.mul_smul, smul_mul, ← smul_sub, norm_smul]; /-> ⊢ ‖if ↑a.2 % 3 = 0 then -1 else 1‖ * ‖Wᵀ * E.2 (a.1, tr9 a.2) * W - B.2 (a.1, tr9 a.2)‖ ≤ ε ∧ ‖if ↑a.2 % 3 = 0 then -1 else 1‖ * ‖Wᵀ * E.2 (a.1, tr9 a.2) * W‖ ≤ 2 -/ split <;> simp [h.2.2]
theorem Cmp.le {E E' : Site ℝ ι (Fin n × _)} {B B' : Site ℝ κ _} (h : Cmp E B δ ε) (k : Cmp E' B' δ ε) (e : ε ≤ 1) : Zl B B' (tt 2) ≤ rexp (tt 2 * (2 * δ + 45 * n * ε)) * Zl E E' (tt 2) := by
  obtain ⟨V, v, a, b⟩ := h.3; obtain ⟨W, w, c, d⟩ := k.3
  --> V : Matrix ι κ ℝ;  v : Vᵀ * V = 1;  a : ‖Vᵀ * E.1 * V - B.1‖ ≤ δ
  --> b : ∀ (a : Fin n × Fin 9), ‖Vᵀ * E.2 a * V - B.2 a‖ ≤ ε ∧ ‖Vᵀ * E.2 a * V‖ ≤ 2;  W : Matrix ι κ ℝ
  --> w : Wᵀ * W = 1;  c : ‖Wᵀ * E'.1 * W - B'.1‖ ≤ δ
  --> d : ∀ (a : Fin n × Fin 9), ‖Wᵀ * E'.2 a * W - B'.2 a‖ ≤ ε ∧ ‖Wᵀ * E'.2 a * W‖ ≤ 2
  refine ZH_le (h.1.ext k.1).1 (h.2.ext k.2).1 (V := V ⊗ₖ W) (by simp [← kroneckerMap_transpose, ← mul_kronecker_mul, v, w]) tt_nn fun x u => (le_of_abs_le (quad_le _ u u)).trans ?_
  --> x : κ × κ → ℝ;  u : x ⬝ᵥ x = 1
  --> ⊢ ‖(kroneckerMap (fun x1 x2 => x1 * x2) V W)ᵀ * (ext E E').1 * kroneckerMap (fun x1 x2 => x1 * x2) V W - (ext B B').1‖ ≤ 2 * δ + 45 * ↑n * ε
  calc _ = ‖(Vᵀ * E.1 * V - B.1) ⊗ₖ (1 : Mat κ) + (1 : Mat κ) ⊗ₖ (Wᵀ * E'.1 * W - B'.1) - ∑ a, ((Vᵀ * E.2 a * V - B.2 a) ⊗ₖ (Wᵀ * E'.2 a * W) + B.2 a ⊗ₖ (Wᵀ * E'.2 a * W - B'.2 a))‖ := by
        simp only [ext, Matrix.mul_add, Matrix.add_mul, Matrix.mul_sub, Matrix.sub_mul, Matrix.mul_sum, Matrix.sum_mul, ← kroneckerMap_transpose, ← mul_kronecker_mul, Matrix.mul_one, v, w]
        --> ⊢ ‖kroneckerMap (fun x1 x2 => x1 * x2) (Vᵀ * E.1 * V) 1 + kroneckerMap (fun x1 x2 => x1 * x2) 1 (Wᵀ * E'.1 * W) - ∑ x, kroneckerMap (fun x1 x2 => x1 * x2) (Vᵀ * E.2 x * V) (Wᵀ * E'.2 x * W) - (kroneckerMap (fun x1 x2 => x1 * x2) B.1 1 + kroneckerMap (fun x1 x2 => x1 * x2) 1 B'.1 - ∑ a, kroneckerMap (fun x1 x2 => x1 * x2) (B.2 a) (B'.2 a))‖ = …
        congr 1; ext; simp [Matrix.sum_apply, mul_sub, sub_mul]; /-> i✝ j✝ : κ × κ  ⊢ (long) -/ ring
    _ ≤ _ := by
      have := (norm_nonneg _).trans a
      --> this : 0 ≤ δ
      grw [norm_sub_le, norm_add_le, norm_kron, norm_kron, a, c, norm_one1, norm_sum_le, sum_le_sum (g := fun _ => 5 * ε)]; simp; /-> ⊢ δ + δ + ↑n * 9 * (5 * ε) ≤ 2 * δ + 45 * ↑n * ε -/ linarith
      --> ⊢ ∀ i ∈ univ, ‖kroneckerMap (fun x1 x2 => x1 * x2) (Vᵀ * E.2 i * V - B.2 i) (Wᵀ * E'.2 i * W) + kroneckerMap (fun x1 x2 => x1 * x2) (B.2 i) (Wᵀ * E'.2 i * W - B'.2 i)‖ ≤ 5 * ε
      intro a _; have := (norm_nonneg _).trans (b a).1
      --> a : Fin n × Fin 9;  a✝ : a ∈ univ;  this : 0 ≤ ε
      --> ⊢ ‖kroneckerMap (fun x1 x2 => x1 * x2) (Vᵀ * E.2 a * V - B.2 a) (Wᵀ * E'.2 a * W) + kroneckerMap (fun x1 x2 => x1 * x2) (B.2 a) (Wᵀ * E'.2 a * W - B'.2 a)‖ ≤ 5 * ε
      grw [norm_add_le, norm_kron, norm_kron, norm_le_insert (Vᵀ * E.2 a * V) (B.2 a), (b a).1, (b a).2, (d a).1, (d a).2]; /-> ⊢ ε * 2 + (2 + ε) * ε ≤ 5 * ε -/ nlinarith only [e, this]

def ZZ (c) (B : Site ℝ ι (Fin n × Fin 9)) := Zl (twist (up n (fl c)) B) B
theorem CC_norm [Md m] (c) : ‖(CC m).2 c‖ ≤ 2 := by
  have k c s : ∑ t, |(CC m).2 c s t| ≤ 2 := by
    have := on_app (τ := fun y : Fin _ => Fin (LD (MZ m) y)) c.1 (sq2 _ (|lop m c.1 c.2 · ·|)) 1 s
    --> this : ((on c.1) (sq2 (LD (MZ m) ↑c.1) fun x1 x2 => |lop m (↑c.1) (↑c.2) x1 x2|) *ᵥ 1) s = ∑ a, sq2 (LD (MZ m) ↑c.1) (fun x1 x2 => |lop m (↑c.1) (↑c.2) x1 x2|) (s c.1) a * 1 (Function.update s c.1 a)
    refine (Eq.trans ?_ this).trans_le (le_of_eq_of_le ?_ (hF.opnorm m Md.lt (kind (MZ m) c.1) (by simp only [kind_eq]; split <;> simp) _ c.2.2 _ ((s c.1).2.trans_eq congr($LD_eq _ _))).le)
    --> ⊢ ∑ t, |(CC m).2 c s t| = ((on c.1) (sq2 (LD (MZ m) ↑c.1) fun x1 x2 => |lop m (↑c.1) (↑c.2) x1 x2|) *ᵥ 1) s
    · simp [CC, ring, mks, mulVec, dotProduct, on_apply, apply_ite abs, sq2]
    --> ⊢ ∑ a, sq2 (LD (MZ m) ↑c.1) (fun x1 x2 => |lop m (↑c.1) (↑c.2) x1 x2|) (s c.1) a * 1 (Function.update s c.1 a) = ∑ t ∈ range (SD (MZ m) (kind (MZ m) ↑c.1)), |OP m (kind (MZ m) ↑c.1) (↑c.2) (↑(s c.1)) t|
    · rw [← congrFun₂ LD_eq, sum_range]; /-> ⊢ … = ∑ i, |OP m (kind (MZ m) ↑c.1) ↑c.2 ↑(s c.1) ↑i| -/ simp [sq2, lop_eq]
  exact schur (k c) ((CC_blk (m := m)).1.2 c ▸ k _)
theorem ext_norm [Md m] (B : Site ℝ ι _) (c) : ‖(ext B (CC m)).2 c‖ ≤ 2 := (norm_kron ..).trans (by grw [norm_one1, CC_norm, one_mul])
theorem norm_gram {V : Matrix ι κ ℝ} (h : ‖Vᵀ * V - 1‖ ≤ δ) : ‖V‖ ^ 2 ≤ 1 + δ := by
  rw [sq, ← l2_opNorm_conjTranspose_mul_self]; /-> ⊢ ‖Vᴴ * V‖ ≤ 1 + δ -/ exact (norm_le_insert' _ 1).trans (add_le_add norm_one1 h)

theorem _root_.G.Ortho.spec [Sp g] {e eb} {E : Site ℝ ι (Fin (NY (MZ m)) × _)} {A : Matrix ι (Ix g) ℝ} (S : Ortho m g x eb)
    (h : Ap (MZ m) g g x (Aᵀ * ops E · * A) fun u i j => e u i * e u j) (k : Eb' g e eb) (s : Herm trc E) (p : ∀ c, ‖E.2 c‖ ≤ 2) :
    ∃ B, Is (n := NY (MZ m)) (MZ m) g B S.B ∧ ∀ c, ZZ c B (tt 2) ≤ rexp (9 * |S.loss|) * ZZ c E (tt 2) := by
  obtain ⟨n0, d1, e1⟩ := S.small; have := NeZero.of_pos n0
  --> n0 : 0 < NN g;  d1 : S.de < 0.1;  e1 : S.eP < 1;  this : NeZero (NN g)
  obtain ⟨a, b, c⟩ := S.rt.spec h k
  --> a : Short 1 S.rt.N.get;  b : (toM g g (S.rt.N.get 0))ᵀ = toM g g (S.rt.N.get 0)
  --> c : Ap (MZ m) g g S.rt.Z.res.get (fun x_1 => Aᵀ * ops E x_1 * A * (toM g g (S.rt.N.get 0))ᵀ) fun u x_1 x_2 => S.rt.e u
  have l := S.rt.nl.le S.rt.N.fx one_pos
  --> l : ∀ (i : Ix g), ∑ j, |toM g g (S.rt.N.get 0) i j| ≤ S.rt.nl.l
  obtain ⟨V, Z⟩ : ∃ V : Matrix ι (Ix g) ℝ, Ap (MZ m) g g S.Z.res.get (Vᵀ * ops E · * V) fun u _ _ => S.e u :=
    ⟨A * toM g g (S.rt.N.get 0), S.e_eq ▸ (S.Z.spec S.rt.N.fx a c.tr fun u i j => by
      --> u : ℕ;  i j : Ix g  ⊢ ∑ k, S.rt.e u * |vl (S.rt.N.get 0 ↑j ↑k)| ≤ S.rt.nl.l * S.rt.e u
      have := (l 0).trans' (c := 0) (by positivity)
      --> this : 0 ≤ S.rt.nl.l
      rw [← Finset.mul_sum, mul_comm]; exact mul_le_mul_of_nonneg_right (l j) (by simp only [S.rt.e_eq, edot_eq, ulp_eq]; positivity)).congr
      fun a l => by simp [b, ← s.ops a l, Matrix.mul_assoc]⟩
  --> V : Matrix ι (Ix g) ℝ
  --> Z : Ap (MZ m) g g S.Z.res.get (fun x => Vᵀ * ops E x * V) fun u x_1 x_2 => S.e u
  clear a b c l h k
  have Y := Ap.mirror (y := fun a i j => if a = 0 then S.Z.res.get 0 i j else S.B a i j) (e := fun u _ _ => |S.e u|) Z.fx Z.gd (fun a l => by simp [s.ops a l, Matrix.mul_assoc]) (by simp)
    (fun _ _ _ => True) (by simp only [S.B_eq]; grind only) fun a l i j _ _ => (Z.le a l i j).trans (le_abs_self _)
  --> Y : Ap (MZ m) g g (fun a i j => if a = 0 then S.Z.res.get 0 i j else S.B a i j) (fun a => Vᵀ * ops E a * V) fun u x_1 x_2 => |S.e u|
  have z0 : toM g g (S.B 0) = 1 := by ext; /-> i✝ j✝ : Ix g  ⊢ toM g g (S.B 0) i✝ j✝ = 1 i✝ j✝ -/ simp [S.B_eq, toM]
  have X : Fx (NA (MZ m)) g g 1 ASH S.B := fun a l i j => by
    --> a : ℕ;  l : a < NA (MZ m);  i j : Ix g
    --> ⊢ S.B a ↑i ↑j < 1152921504606846976 ∧ (¬On 1 (ASH a) i j → S.B a ↑i ↑j = 576460752303423488)
    by_cases e : a = 0; swap; /-> e : ¬a = 0 -/ simpa only [e, if_false] using Y.fx a l i j
    --> e : a = 0
    by_cases c : i = j <;> simp [S.B_eq, e, eye_eq, Fin.val_inj, c, On]
  let B : Site ℝ _ (Fin (NY (MZ m)) × _) := (toM g g (S.B 1), fun c => toM g g (S.B (enc c)))
  have t a (l : a < NA (MZ m)) : (toM g g (S.B a))ᵀ = toM g g (S.B (tra a)) := by
    ext i j; refine congrArg vl ?_; have := (tra_spec a l).2.2.1; have := enc_01.1; simp only [S.B_eq, eye_eq]; /-> i j : Ix g;  this✝ : tra (tra a) = a;  this : tra 0 = 0  ⊢ (long) -/ grind only
  have b : Herm trc B := ⟨by simpa using t 1, fun c => by simpa using t (enc c) (by simp)⟩
  let f := AddChar.zmodChar 16 (ζ := (-1 : ℝ)) (by norm_num)
  have n (n : ℕ) : f n = (-1) ^ n := AddChar.zmodChar_apply' ..
  have q a (l : a < NA (MZ m)) : diagonal (f ∘ qq g) * toM g g (S.B a) = f (ASH a) • toM g g (S.B a) * diagonal (f ∘ qq g) := by
    ext i j; by_cases e : toM g g (S.B a) i j = 0; /-> i j : Ix g;  e : toM g g (S.B a) i j = 0  ⊢ (diagonal (⇑f ∘ qq g) * toM g g (S.B a)) i j = (f ↑(ASH a) • toM g g (S.B a) * diagonal (⇑f ∘ qq g)) i j -/ simp [e]
    --> i j : Ix g;  e : ¬toM g g (S.B a) i j = 0
    --> ⊢ (diagonal (⇑f ∘ qq g) * toM g g (S.B a)) i j = (f ↑(ASH a) • toM g g (S.B a) * diagonal (⇑f ∘ qq g)) i j
    simp [X.gd l i j e, f.map_add_eq_mul, n]; ring_nf; /-> ⊢ f (qq g i) * toM g g (S.B a) i j = f (qq g i) * toM g g (S.B a) i j * (-1) ^ (ASH a * 2) -/ simp
  refine ⟨B, ⟨⟨b, diagonal (f ∘ qq g), by simp [qq, n, ← mul_pow], by simpa using q 1, fun c => ?_⟩, X, NA_ind z0 rfl (by simp [B])⟩, fun c => ?_⟩
  --> c : Fin (NY (MZ m)) × Fin 9
  --> ⊢ diagonal (⇑f ∘ qq g) * B.2 c = mix (up (NY (MZ m)) gP) B.2 c * diagonal (⇑f ∘ qq g)
  · rw [q _ (by simp), mix_up, mix_sp, ASH_enc]; congr 2; norm_cast; rw [n, pow_mul, Odd.neg_one_pow (.pow (by decide))]; simp only [chq_eq]; /-> ⊢ ((-1) ^ if ↑c.2 % 3 = 0 then 0 else if ↑c.2 % 3 = 1 then 1 else 15) = ↑(if ↑c.2 % 3 = 0 then 1 else Int.negSucc 0) -/ split_ifs <;> norm_num
  --> c : Bool
  have G : ‖Vᵀ * V - 1‖ ≤ S.de := le_fro.trans <| (fro_le' fun i j => near (by simpa [abs_sub_comm] using! Z.le 0 (by simp) i j : _ ≤ S.e 0)
    (val_eye i j ▸ (S.one i i.2 j j.2).le)).trans (by simp [S.de_eq, add_comm])
  have p0 a l := (abs_nonneg _).trans (Z.le a l 0 0)
  --> p0 : ∀ a < NA (MZ m), 0 ≤ S.e (ish a)
  have D a (l : a < NA (MZ m)) (e : a ≠ 0) : ‖Vᵀ * ops E a * V - toM g g (S.B a)‖ ≤ NN g * S.e (ish a) := by
    simpa [e, abs_of_nonneg (p0 a l), norm_sub_rev] using le_fro.trans (fro_le' (A := _ - _) (Y.le a l))
  obtain ⟨R, r, o, R1⟩ := near_one (by simp) G d1.le
  --> R : Mat (Ix g);  r : Rᵀ = R;  o : R * (Vᵀ * V) * R = 1
  --> R1 : ∀ (Y : Mat (Ix g)), ‖R * Y * R - Y‖ ≤ 3 * S.de * ‖Y‖
  have w (X : Mat ι) : (V * R)ᵀ * X * (V * R) = R * (Vᵀ * X * V) * R := by simp [r, Matrix.mul_assoc]
  have i := w 1; simp only [Matrix.mul_one, o] at i
  --> i : (V * R)ᵀ * (V * R) = 1
  have d0 := (norm_nonneg _).trans G; have a0 := p0 0 (by simp); have a1 := p0 1 (by simp); simp only [enc_01] at a0 a1
  --> d0 : 0 ≤ S.de;  a0 : 0 ≤ S.e 0;  a1 : 0 ≤ S.e 1
  suffices C : Cmp E B (4 * S.de * S.hl.l + 2 * (NN g * S.e 1)) S.eP by
    --> C : Cmp E B (4 * S.de * S.hl.l + 2 * (↑(NN g) * S.e 1)) S.eP
    refine ((C.twist c).le C e1.le).trans (mul_le_mul_of_nonneg_right ?_ (ZH_nn ((C.twist c).1.ext s).1 _))
    --> ⊢ rexp (tt 2 * (2 * (4 * S.de * S.hl.l + 2 * (↑(NN g) * S.e 1)) + 45 * ↑(NY (MZ m)) * S.eP)) ≤ rexp (9 * |S.loss|)
    grw [Real.exp_le_exp, ← le_abs_self, S.loss_eq, tt]; push_cast; /-> ⊢ 2 * 2.25 * … ≤ 9 * (4 * S.de * S.hl.l + 2 * (↑(NN g) * S.e 1) + ↑(NY (MZ m)) * 8 * (S.eP * 3)) -/ linarith only [show 0 ≤ NY (MZ m) * S.eP by rw [S.eP_eq]; /-> ⊢ 0 ≤ ↑(NY (MZ m)) * (4 * S.de * 2 + 2 * (↑(NN g) * S.e 0)) -/ positivity]
  refine ⟨s, b, _, i, ?_, fun c => ⟨?_, by grw [l2_opNorm_mul, l2_opNorm_mul, norm_tr, iso_norm i, p, iso_norm i]; /-> c : Fin (NY (MZ m)) × Fin 9  ⊢ 1 * 2 * 1 ≤ 2 -/ simp⟩⟩
  --> ⊢ ‖(V * R)ᵀ * E.1 * (V * R) - B.1‖ ≤ 4 * S.de * S.hl.l + 2 * (↑(NN g) * S.e 1)
  · have D := D 1 (by simp) (by simp); simp only [ops_01, enc_01] at D
    --> D : ‖Vᵀ * E.1 * V - toM g g (S.B 1)‖ ≤ ↑(NN g) * S.e 1
    have l := S.hl.le (fun _ _ => by simpa using X 1 (by simp)) one_pos
    --> l : ∀ (i : Ix g), ∑ j, |toM g g (fun i j => S.B 1 i j) i j| ≤ S.hl.l
    replace l := schur (A := toM g g (S.B 1)) l (b.1.symm ▸ l)
    --> l : ‖toM g g (S.B 1)‖ ≤ S.hl.l
    grw [w, norm_sub_le_norm_sub_add_norm_sub _ (Vᵀ * E.1 * V), R1, norm_le_insert' _ (toM g g (S.B 1)), D, l]
    --> ⊢ 3 * S.de * (S.hl.l + ↑(NN g) * S.e 1) + ↑(NN g) * S.e 1 ≤ 4 * S.de * S.hl.l + 2 * (↑(NN g) * S.e 1)
    nlinarith only [d0, d1, (norm_nonneg _).trans l, (norm_nonneg _).trans D]
  --> c : Fin (NY (MZ m)) × Fin 9  ⊢ ‖(V * R)ᵀ * E.2 c * (V * R) - B.2 c‖ ≤ S.eP
  have D := D (enc c) (by simp) (by simp); simp only [ops_enc, enc_eq] at D
  --> D : ‖Vᵀ * E.2 c * V - toM g g (S.B (enc c))‖ ≤ ↑(NN g) * S.e 0
  grw [w, norm_sub_le_norm_sub_add_norm_sub _ (Vᵀ * E.2 c * V), R1, D, l2_opNorm_mul, l2_opNorm_mul, norm_tr, p, S.eP_eq]
  --> ⊢ 3 * S.de * (‖V‖ * 2 * ‖V‖) + ↑(NN g) * S.e 0 ≤ 4 * S.de * 2 + 2 * (↑(NN g) * S.e 0)
  nlinarith only [d0, d1, norm_gram G, (norm_nonneg _).trans D]

theorem app_ops (B : Site ℝ ι (Fin (NY z) × _)) (C : Site ℝ μ _) (K) : app B C K = ∑ a ∈ range (NA z), sgn a • (ops B a * K * (ops C (bar a))ᵀ) := by
  simp [sum_NA, app]; /-> ⊢ B.1 * K + K * C.1ᵀ - ∑ a, B.2 a * K * (C.2 a)ᵀ = K * C.1ᵀ + B.1 * K + -∑ a, B.2 a * K * (C.2 a)ᵀ -/ abel
theorem _root_.G.Dot.spec [Sp gr] {x y ex ey mx my} (S : Dot (NA z) gl gr x y ex ey mx my) (B : Site ℝ ι (Fin (NY z) × _)) (C : Site ℝ μ _)
    (A : Matrix ι (Ix gl) ℝ) (K : Matrix (Ix gl) (Ix gr) ℝ) (V : Matrix μ (Ix gr) ℝ) (G : ∀ a < NA z, Gd (qq gl) (qq gr) (ASH a) (Aᵀ * ops B a * A * K))
    (X : ∀ a < NA z, ∀ (i : Ix gl) (j : Ix gr), |x a i j - (Aᵀ * ops B a * A * K) i j| ≤ ex a i j ∧ ex a i j ≤ mx a)
    (Y : ∀ a < NA z, ∀ (i : Ix gl) (j : Ix gr), |y a i j - (K * (Vᵀ * ops C a * V)) i j| ≤ ey a i j ∧ ey a i j ≤ my a) :
    0.999 ≤ ip (A * K * Vᵀ) (A * K * Vᵀ) ∧ |ip (A * K * Vᵀ) (app B C (A * K * Vᵀ))| ≤ S.mean := by
  have k {a b} (l : a < NA z) (m : b < NA z) : |S.num a b - ip (A * K * Vᵀ) (ops B a * (A * K * Vᵀ) * (ops C b)ᵀ)| ≤ S.err a b := by
    rw [show ip _ _ = ip (K * (Vᵀ * ops C b * V)) (Aᵀ * ops B a * A * K) by simp [ip, Matrix.mul_assoc, trace_mul_comm A], ip_eq]
    --> ⊢ |S.num a b - ∑ i, ∑ j, (K * (Vᵀ * ops C b * V)) i j * (Aᵀ * ops B a * A * K) i j| ≤ S.err a b
    have e n (c : ℝ) : (n : ℕ) * c = ∑ _ : Fin n, c := by simp
    --> e : ∀ (n : ℕ) (c : ℝ), ↑n * c = ∑ x, c
    simp only [S.num_eq, S.err_eq, sum_range (n := NN gl), e, ← sum_add_distrib]; refine sum_near fun i _ => ?_
    --> i : Fin (NN gl);  x✝ : i ∈ univ  ⊢ (long)
    iterate 2 rw [sum_col gr 1 (ASH a) i fun _ e => if_neg e]
    rw [← sum_add_distrib]; refine sum_near fun j _ => ?_
    --> j : Ix gr;  x✝ : j ∈ univ  ⊢ (long)
    obtain ⟨p, q⟩ := X a l i j; obtain ⟨r, s⟩ := Y b m i j
    --> p : |x a ↑i ↑j - (Aᵀ * ops B a * A * K) i j| ≤ ex a ↑i ↑j;  q : ex a ↑i ↑j ≤ mx a
    --> r : |y b ↑i ↑j - (K * (Vᵀ * ops C b * V)) i j| ≤ ey b ↑i ↑j;  s : ey b ↑i ↑j ≤ my b  ⊢ (long)
    have t := norm_mul_le_of_le (α := ℝ) (p.trans q) (r.trans s)
    --> t : ‖(x a ↑i ↑j - (Aᵀ * ops B a * A * K) i j) * (y b ↑i ↑j - (K * (Vᵀ * ops C b * V)) i j)‖ ≤ mx a * my b
    --> ⊢ (long)
    by_cases o : On 1 (ASH a) i j; swap; /-> o : ¬On 1 (ASH a) i j  ⊢ (long) -/ simpa [if_neg o, (G a l).off o] using (norm_nonneg _).trans t
    --> o : On 1 (ASH a) i j  ⊢ (long)
    simp only [if_pos o, o.col, j.2, if_true]; grw [← p, ← r, ← t, ← abs_mul, ← abs_mul, ← abs_add_le]
    --> ⊢ |x a ↑i ↑j * y b ↑i ↑j - …| ≤ |(x a ↑i ↑j - (Aᵀ * ops B a * A * K) i j) * y b ↑i ↑j + (y b ↑i ↑j - (K * (Vᵀ * ops C b * V)) i j) * x a ↑i ↑j| + ‖(x a ↑i ↑j - (Aᵀ * ops B a * A * K) i j) * (y b ↑i ↑j - (K * (Vᵀ * ops C b * V)) i j)‖
    exact (abs_sub ..).trans_eq' (by congr 1; /-> ⊢ … - … = x a ↑i ↑j * y b ↑i ↑j - (K * (Vᵀ * ops C b * V)) i j * (Aᵀ * ops B a * A * K) i j -/ ring)
  constructor
  --> ⊢ 0.999 ≤ ip (A * K * Vᵀ) (A * K * Vᵀ)
  · have := le_of_abs_le (@k 0 0 (by simp) (by simp)); simp at this; /-> this : S.num 0 0 ≤ S.err 0 0 + ip (A * K * Vᵀ) (A * K * Vᵀ) -/ linarith [S.ok]
  --> ⊢ |ip (A * K * Vᵀ) (app B C (A * K * Vᵀ))| ≤ S.mean
  grw [S.mean_eq, ← sub_le_iff_le_add', abs_sub_abs_le_abs_sub, abs_sub_comm, app_ops, ip, transpose_sum, Matrix.mul_sum, trace_sum]
  --> ⊢ |∑ a ∈ range (NA z), sgn a * S.num a (bar a) - ∑ i ∈ range (NA z), (A * K * Vᵀ * (sgn i • (ops B i * (A * K * Vᵀ) * (ops C (bar i))ᵀ))ᵀ).trace| ≤ ∑ a ∈ range (NA z), S.err a (bar a)
  refine sum_near fun a l => ?_; rw [mem_range] at l
  --> a : ℕ;  l : a < NA z
  --> ⊢ |sgn a * S.num a (bar a) - (A * K * Vᵀ * (sgn a • (ops B a * (A * K * Vᵀ) * (ops C (bar a))ᵀ))ᵀ).trace| ≤ S.err a (bar a)
  simpa [← mul_sub, show |sgn a| = 1 by simp [sgn_eq, apply_ite abs], ip] using k l (tra_spec a l).2.1
theorem _root_.G.Pair.spec [Sp gl] [Sp gr] {e eb} {E : Site ℝ ι (Fin (NY (MZ m)) × _)} {A : Matrix ι (Ix gl) ℝ} (S : G.Pair m n gl gr x e eb y)
    (h : Ap (MZ m) gl gl x (Aᵀ * ops E · * A) fun u i j => e u i * e u j) (k : Eb' gl e eb) {B} (b : Is (MZ m) gr B y) : ∃ K : Matrix (Ix gl) (Ix gr) ℝ,
    (Ap (MZ m) gl gr S.LC.res.get (Aᵀ * ops E · * A * K) fun u i j => e u i * S.w u j + S.el) ∧ 0.999 ≤ ip (A * K) (A * K) ∧ |ip (A * K) (app E B (A * K))| ≤ S.d.mean := by
  have s : Short 0 S.C.get := S.C.short ⟨by simp, fun _ _ _ => by simp only [narrow_eq]; /-> ⊢ (32212254720 + min (tensor n gl gr (MZ m) 0 x✝¹ x✝) 4294967296) * 16777216 % 16 = 0 ∧ (True → (32212254720 + min (tensor n gl gr (MZ m) 0 x✝¹ x✝) 4294967296) * 16777216 % 16777216 = 0) -/ omega⟩
  have L := S.LC.spec (fun f l i j => on_zero.eq ▸ S.C.fx f l j i) ⟨s.1, fun _ _ _ => s.2 ..⟩ h (d := fun u i j => e u i * S.w u j) (by simp [S.w_eq, sum_range, Finset.mul_sum, mul_assoc])
  --> L : Ap (MZ m) gl gr S.LC.res.get (fun x_1 => Aᵀ * ops E x_1 * A * (toM gr gl fun j i => S.C.get 0 i j)ᵀ) fun x1 x2 x3 => e x1 ↑x2 * S.w x1 ↑x3 + edot gl 0
  have R := (S.RC.spec S.C.fx s b.ap (d := 0) (by simp)).tr
  --> R : Ap (MZ m) gl gr (fun a i k => S.RC.res.get (tra a) k i) (fun a => (ops B (tra a) * (toM gl gr (S.C.get 0))ᵀ)ᵀ) fun u i j => 0 u j i + edot gr 0
  rw [← S.el_eq] at L; refine ⟨_, L, ?_⟩
  --> L : Ap (MZ m) gl gr S.LC.res.get … fun x1 x2 x3 => e x1 ↑x2 * S.w x1 ↑x3 + S.el
  --> ⊢ 0.999 ≤ ip (A * (toM gr gl fun j i => S.C.get 0 i j)ᵀ) (A * (toM gr gl fun j i => S.C.get 0 i j)ᵀ) ∧ |ip (A * (toM gr gl fun j i => S.C.get 0 i j)ᵀ) (app E B (A * (toM gr gl fun j i => S.C.get 0 i j)ᵀ))| ≤ S.d.mean
  simpa using S.d.spec E B A _ 1 L.gd (fun a l i j => ⟨L.le a l i j, by
    --> a : ℕ;  l : a < NA (MZ m);  i : Ix gl;  j : Ix gr
    --> ⊢ e (ish a) ↑i * S.w (ish a) ↑j + S.el ≤ eb (ish a) * S.wb + S.el
    have := S.wok (ish a) (by simp only [ish_eq]; split <;> simp) j j.2
    --> this : S.w (ish a) ↑j < S.wb
    nlinarith only [this, k (ish a) i, show 0 ≤ S.w (ish a) j by simp only [S.w_eq, sum_range]; /-> ⊢ 0 ≤ ∑ i, e (ish a) ↑i * |vl (S.C.get 0 ↑i ↑j)| -/ exact sum_nonneg fun _ _ => mul_nonneg (k ..).1 (abs_nonneg _)]⟩)
    fun a l i j => by simpa [← b.blk.1.ops a l, S.er_eq, -transpose_apply] using! R.le a l i j

theorem nrm_abs (c : ι → ℝ) (a : 0 ≤ δ) (b : 0 ≤ ε) : nrm (δ * |c ·| + ε) ≤ δ * nrm c + ε * √(Fintype.card ι) :=
  (nrm_add (δ • (|c ·|)) _).trans (by rw [nrm_const b, nrm_smul]; /-> ⊢ (|δ| * nrm fun x => |c x|) + ε * √↑(Fintype.card ι) ≤ δ * nrm c + ε * √↑(Fintype.card ι) -/ simp [abs_of_nonneg a, nrm_eq, dotProduct])
theorem _root_.G.Dst.fro [Sp gr] (S : Dst F gl gr sg sh r x y) (T : Matrix μ (Ix gl) ℝ) (e : μ ≃ Ix gr × Fin F) {d : _ → ℝ} (d0 : 0 ≤ d)
    (G : ∀ p i, T p i ≠ 0 → On sg (sh (e p).2) i (e p).1) (h : ∀ p (i : Ix gl), On sg (sh (e p).2) i (e p).1 → Ok (x (e p).2 i (e p).1) → Ok (y (e p).2 i (e p).1) →
      |vl (x (e p).2 i (e p).1) - vl (y (e p).2 i (e p).1) - T p i| ≤ d i) (r0 : 0 < r) : fro T ≤ S.l + √(NN gr * F : ℕ) * nrm d := by
  obtain ⟨E, a, b⟩ := S.le r0
  --> E : ℕ → Ix gl → Ix gr → ℝ;  a : √(∑ f ∈ range F, ∑ i, ∑ j, E f i j ^ 2) ≤ S.l
  --> b : ∀ f < F, ∀ (i : Ix gl) (j : Ix gr), if On sg (sh f) i j then Ok (x f ↑i ↑j) ∧ Ok (y f ↑i ↑j) ∧ E f i j = vl (x f ↑i ↑j) - vl (y f ↑i ↑j) else E f i j = 0
  grw [← sub_sub_cancel (of fun p i => E (e p).2 i (e p).1) T, fro_sub, ← a]; gcongr
  --> ⊢ N.fro (of fun p i => E (↑(e p).2) i (e p).1) ≤ √(∑ f ∈ range F, ∑ i, ∑ j, E f i j ^ 2)
  · rw [fro_eq, ← e.symm.sum_comp, Fintype.sum_prod_type_right, sum_range]; gcongr 2; rw [sum_comm]; simp
  --> ⊢ N.fro ((of fun p i => E (↑(e p).2) i (e p).1) - T) ≤ √↑(NN gr * F) * nrm d
  refine (fro_le (x := d) fun p i => ?_).trans (by simp [Fintype.card_congr e])
  --> p : μ;  i : Ix gl  ⊢ |((of fun p i => E (↑(e p).2) i (e p).1) - T) p i| ≤ d i
  have := b _ (e p).2.2 i (e p).1; split_ifs at this with o
  --> o : On sg (sh ↑(e p).2) i (e p).1
  --> this : Ok (x ↑(e p).2 ↑i ↑(e p).1) ∧ Ok (y ↑(e p).2 ↑i ↑(e p).1) ∧ E (↑(e p).2) i (e p).1 = vl (x ↑(e p).2 ↑i ↑(e p).1) - vl (y ↑(e p).2 ↑i ↑(e p).1)
  · simpa [this.2.2] using h p i o this.1 this.2.1
  --> o : ¬On sg (sh ↑(e p).2) i (e p).1;  this : E (↑(e p).2) i (e p).1 = 0
  · simpa [this, not_imp_comm.1 (G p i) o] using d0 i
theorem Gd.sum {p : ι → _} {q : κ → _} {s} {A : ℕ → _} (h : ∀ a < n, Gd p q s (A a)) : Gd p q s (∑ a ∈ range n, sgn a • A a) := fun i j e => by
  --> ⊢ q j = s + p i
  rw [Matrix.sum_apply] at e; obtain ⟨a, l, e⟩ := exists_ne_zero_of_sum_ne_zero e; /-> e✝ : ∑ c ∈ range n, (sgn c • A c) i j ≠ 0;  a : ℕ;  l : a ∈ range n;  e : (sgn a • A a) i j ≠ 0 -/ exact h a (mem_range.1 l) i j (right_ne_zero_of_mul e)
set_option maxHeartbeats 3000000 in
theorem _root_.G.Twin.spec [Sp g] (S : Twin m g x) {B} (b : Is (n := NY (MZ m)) (MZ m) g B x) : Trial B B S.pr.d.mean S.res := by
  obtain ⟨_, rfl, P, S, w, d, bl, _, rfl⟩ := S
  --> P : Pair m (g + 3) g g x (fun u i => 0) (fun u => 0) x
  --> S : Sparse (NA (MZ m)) g g 1 ASH fun a i k => P.LC.res.get a i k / 16 * 16
  --> w : Prodt 2 (fun f => 0) (fun f => 2 * f) (fun f => if f = 0 then 2 else NA (MZ m) - 2) (fun f => 0) bar (fun a => a) (NA (MZ m)) g ASH P.RC.d.T (NA (MZ m)) g 1 ASH S.L.c.ptr S.L.c.T S.tot g 1 1 P.RC.d.my.fb S.my.fb
  --> d : Dst 1 g g 1 (fun f => 0) 131072 (fun f j i => w.out 0 j i) fun f j i => w.out 1 j i
  --> bl : RowSum (NA (MZ m)) ASH g g x
  --> ⊢ Trial B B { F := NA (MZ m), F_eq := ⋯, pr := P, S := S, w := w, d := d, bl := bl, res := d.l + ↑(NN g) * (↑(NA (MZ m)) * (bl.l * (P.el + 16 * ulp) + edot g 1)), res_eq := ⋯ }.pr.d.mean { F := NA (MZ m), F_eq := ⋯, pr := P, S := S, w := w, d := d, bl := bl, res := d.l + ↑(NN g) * (↑(NA (MZ m)) * (bl.l * (P.el + 16 * ulp) + edot g 1)), res_eq := ⋯ }.res
  obtain ⟨K, L, h⟩ := P.spec (E := B) (A := 1) (by simpa using b.ap) (by simp [Eb']) b
  --> K : Matrix (Ix g) (Ix g) ℝ
  --> L : Ap (MZ m) g g P.LC.res.get (fun x => 1ᵀ * ops B x * 1 * K) fun u i j => 0 * P.w u ↑j + P.el
  --> h : 0.999 ≤ ip (1 * K) (1 * K) ∧ |ip (1 * K) (app B B (1 * K))| ≤ P.d.mean
  simp at L h; refine ⟨K, h.1, h.2, ?_⟩
  --> L : Ap (MZ m) g g P.LC.res.get (fun x => ops B x * K) fun u i j => P.el
  --> h : 0.999 ≤ ip K K ∧ |ip K (app B B K)| ≤ P.d.mean  ⊢ fro (app B B K) ≤ …
  obtain _ | ⟨⟨o⟩⟩ := isEmpty_or_nonempty (Ix g); /-> h✝ : IsEmpty (Ix g) -/ norm_num [ip] at h
  --> o : Ix g
  have e a (l : a < NA (MZ m)) (i j : Ix g) : |∑ k : Ix g, vl (x (bar a) j k) * vl (P.LC.res.get a i k / 16 * 16) - (ops B a * K * (ops B (bar a))ᵀ) i j| ≤ bl.l * (P.el + 16 * ulp) := by
    have t := (tra_spec a l).2.1
    --> t : bar a < NA (MZ m)
    convert! ent_mul (X := (toM g g (P.LC.res.get a · · / 16 * 16) - ops B a * K)ᵀ) (bl.le b.fx t j) (fun k => near (val_round _) (L.le a l i k)) i using 2
    --> ⊢ … = (toM g g (x (bar a)) * ((toM g g fun x1 x2 => P.LC.res.get a x1 x2 / 16 * 16) - ops B a * K)ᵀ) j i
    · rw [← b.eq _ t, Matrix.mul_apply, ← sum_sub_distrib]; refine sum_congr rfl fun _ _ => ?_; simp [toM, -transpose_mul]; /-> x✝ : x✝¹ ∈ univ  ⊢ vl (x (bar a) ↑j ↑x✝¹) * vl (P.LC.res.get a ↑i ↑x✝¹ / 16 * 16) - (ops B a * K) i x✝¹ * vl (x (bar a) ↑j ↑x✝¹) = vl (x (bar a) ↑j ↑x✝¹) * (vl (P.LC.res.get a ↑i ↑x✝¹ / 16 * 16) - (ops B a * K) i x✝¹) -/ ring
    --> ⊢ P.el + 16 * ulp = 16 * ulp + P.el
    · exact add_comm ..
  have e0 := (abs_nonneg _).trans (e 0 (by simp) o o); have e1 : 0 ≤ edot g 1 := by rw [edot_eq, ulp_eq]; /-> e0 : 0 ≤ bl.l * (P.el + 16 * ulp)  ⊢ 0 ≤ (fun g wide => (↑(WW g / 5 + 1) * (0.5 + ↑(7 * wide)) + 8) * (1 / 18014398509481984)) g 1 -/ positivity
  --> e0 : 0 ≤ bl.l * (P.el + 16 * ulp)
  grw [d.fro _ (Equiv.prodUnique ..).symm (d := fun _ => NA (MZ m) * (bl.l * (P.el + 16 * ulp) + edot g 1)) (fun _ => by positivity) ?_ ?_ (by simp), nrm_const (by positivity)]
  --> ⊢ d.l + √↑(NN g * 1) * (↑(NA (MZ m)) * … * √↑(Fintype.card (Ix g))) ≤ { F := NA (MZ m), F_eq := ⋯, pr := P, S := S, w := w, d := d, bl := bl, res := d.l + ↑(NN g) * (↑(NA (MZ m)) * (bl.l * (P.el + 16 * ulp) + edot g 1)), res_eq := ⋯ }.res
  · simp [mul_left_comm √_]; /-> ⊢ … * ↑(NN g) ≤ … -/ linarith
  --> ⊢ ∀ (p i : Ix g), app B B K p i ≠ 0 → On 1 0 i ((Equiv.prodUnique (Ix g) (Fin 1)).symm p).1
  · rw [app_ops]; /-> ⊢ ∀ (p i : Ix g), (∑ a ∈ range (NA (MZ m)), sgn a • (ops B a * K * (ops B (bar a))ᵀ)) p i ≠ 0 → … -/ simpa [On, Gd, eq_comm] using Gd.sum (s := 0) (p := qq g) (q := qq g) (A := fun a => ops B a * K * (ops B (bar a))ᵀ) fun a (l : a < NA (MZ m)) => by simpa [tra_spec a l] using (L.gd a l).mul (b.ap.gd _ (tra_spec a l).2.1).tr
  --> ⊢ ∀ (p i : Ix g), On 1 0 i ((Equiv.prodUnique (Ix g) (Fin 1)).symm p).1 → Ok (w.out 0 ↑i ↑((Equiv.prodUnique (Ix g) (Fin 1)).symm p).1) → Ok (w.out 1 ↑i ↑((Equiv.prodUnique (Ix g) (Fin 1)).symm p).1) → |vl (w.out 0 ↑i ↑((Equiv.prodUnique (Ix g) (Fin 1)).symm p).1) - vl (w.out 1 ↑i ↑((Equiv.prodUnique (Ix g) (Fin 1)).symm p).1) - app B B K p i| ≤ ↑(NA (MZ m)) * …
  intro i j o p q
  --> i j : Ix g;  o : On 1 0 j ((Equiv.prodUnique (Ix g) (Fin 1)).symm i).1
  --> p : Ok (w.out 0 ↑j ↑((Equiv.prodUnique (Ix g) (Fin 1)).symm i).1)
  --> q : Ok (w.out 1 ↑j ↑((Equiv.prodUnique (Ix g) (Fin 1)).symm i).1)
  --> ⊢ |vl (w.out 0 ↑j ↑(… i).1) - vl (w.out 1 ↑j ↑(… i).1) - app B B K i j| ≤ …
  have k f (l : f < 2) p := near (w.near b.fx L.fx.round (by simp [Short]) l o p) (range_near fun t k => by rw [zero_add]; /-> f : ℕ;  l : f < 2;  p : Ok (w.out f ↑j ↑((Equiv.prodUnique (Ix g) (Fin 1)).symm i).1);  t : ℕ;  k : t < if f = 0 then 2 else NA (MZ m) - 2  ⊢ |∑ k, vl (x (bar (2 * f + t)) ↑j ↑k) * vl (P.LC.res.get (2 * f + t) … ↑k / 16 * 16) - ?m.926 f l p t| ≤ ?m.927 f l p -/ exact e _ (w.ok.2 f l t k).2.1 i j)
  --> k : ∀ f < 2, Ok (w.out f ↑j ↑((Equiv.prodUnique (Ix g) (Fin 1)).symm i).1) → |vl (w.out f ↑j ↑((Equiv.prodUnique (Ix g) (Fin 1)).symm i).1) - ∑ i_1 ∈ range (if f = 0 then 2 else NA (MZ m) - 2), (ops B (2 * f + i_1) * K * (ops B (bar (2 * f + i_1)))ᵀ) i j| ≤ ↑(if f = 0 then 2 else NA (MZ m) - 2) * edot g 1 + ↑(if f = 0 then 2 else NA (MZ m) - 2) * (bl.l * (P.el + 16 * ulp))
  refine le_of_eq_of_le ?_ ((abs_sub ..).trans ((add_le_add (k 0 (by simp) p) (k 1 (by simp) q)).trans (by simp [NA_eq]; /-> ⊢ 2 * edot g 1 + 2 * (bl.l * (P.el + 16 * ulp)) + (↑(NY (MZ m)) * 9 * edot g 1 + ↑(NY (MZ m)) * 9 * (bl.l * (P.el + 16 * ulp))) ≤ (2 + ↑(NY (MZ m)) * 9) * … -/ linarith)))
  --> ⊢ … = |vl (w.out 0 ↑j ↑((Equiv.prodUnique (Ix g) (Fin 1)).symm i).1) - ∑ i_1 ∈ range (if 0 = 0 then 2 else NA (MZ m) - 2), (ops B (2 * 0 + i_1) * K * (ops B (bar (2 * 0 + i_1)))ᵀ) i j - (vl (w.out 1 ↑j ↑((Equiv.prodUnique (Ix g) (Fin 1)).symm i).1) - ∑ i_1 ∈ range (if 1 = 0 then 2 else NA (MZ m) - 2), (ops B (2 * 1 + i_1) * K * (ops B (bar (2 * 1 + i_1)))ᵀ) i j)|
  simp [app_ops, NA_eq, sum_range_add _ 2, sum_range_succ, Matrix.sum_apply, sgn_eq]; /-> ⊢ |vl (w.out 0 ↑j ↑i) - vl (w.out 1 ↑j ↑i) - ((K * B.1ᵀ) i j + (B.1 * K) i j + -∑ x ∈ range (NY (MZ m) * 9), (ops B (2 + x) * K * (ops B (bar (2 + x)))ᵀ) i j)| = |vl (w.out 0 ↑j ↑i) - ((K * B.1ᵀ) i j + (B.1 * K) i j) - (vl (w.out 1 ↑j ↑i) - ∑ x ∈ range (NY (MZ m) * 9), (ops B (2 + x) * K * (ops B (bar (2 + x)))ᵀ) i j)| -/ ring_nf

end N
end
end

section -- A.Final
set_option backward.isDefEq.respectTransparency false
set_option maxHeartbeats 600000
noncomputable section
namespace N
open Matrix Finset Filter Topology
open scoped Matrix.Norms.L2Operator Kronecker Real
variable {ι κ μ ν : Type} [Fintype ι] [DecidableEq ι] [Fintype κ] [DecidableEq κ] [Fintype μ] [DecidableEq μ] [Fintype ν] [DecidableEq ν]

open Numerics G
variable [FF] {z m n g : ℕ} {x y : ℕ → ℕ → ℕ → ℕ} {δ ε : ℝ}

theorem resid {E : Site ℝ ι (Fin n × _)} (s : Herm trc E) {A : Matrix ι κ ℝ} {J c} (j : Aᵀ * A * J = 1) (Y : ‖A‖ * fro (app E E (A * diagonal c * Aᵀ) * A * J) ≤ δ) {S : Fin n → ℝ}
    (Q : ∀ y (D : _ → _ → Mat κ), (∀ a b, (D a b)ᵀ = D b a) → (∀ a b, D a b = Aᵀ * ((E.2 (y, a))ᵀ * E.2 (y, b)) * A - Aᵀ * (E.2 (y, a))ᵀ * A * J * (Aᵀ * (E.2 (y, b))ᵀ * A)ᵀ) →
      √(∑ a, ∑ b, ∑ i, ∑ j, c i * c j * D a b i j ^ 2) ≤ S y) : fro (app E E (A * diagonal c * Aᵀ)) ≤ √(2 * δ ^ 2 + (∑ y, S y) ^ 2) := by
  have t : Jᵀ = J := by exact left_inv_eq_right_inv (by simpa [↓transpose_mul] using congr($jᵀ)) j
  have a : (A * J * Aᵀ)ᵀ = A * J * Aᵀ := by simp [t, Matrix.mul_assoc]
  have b : A * J * Aᵀ * (A * J * Aᵀ) = A * J * Aᵀ := by simpa [Matrix.mul_assoc] using congr(A * J * $j * Aᵀ)
  refine Real.le_sqrt_of_sq_le ((fro_split a b (by simp [app, transpose_sum, Matrix.mul_assoc, add_comm])).trans ?_)
  --> ⊢ 2 * fro (app E E (A * diagonal c * Aᵀ) * (A * J * Aᵀ)) ^ 2 + fro ((1 - A * J * Aᵀ) * app E E (A * diagonal c * Aᵀ) * (1 - A * J * Aᵀ)) ^ 2 ≤ 2 * δ ^ 2 + (∑ y, S y) ^ 2
  gcongr; /-> ⊢ 0 ≤ fro (app E E (A * diagonal c * Aᵀ) * (A * J * Aᵀ)) -/ any_goals exact fro_nn
  --> ⊢ fro (app E E (A * diagonal c * Aᵀ) * (A * J * Aᵀ)) ≤ δ
  · grw [← Y, ← norm_tr A, mul_comm, ← fro_mulr]; /-> ⊢ fro (app E E (A * diagonal c * Aᵀ) * (A * J * Aᵀ)) ≤ fro (app E E (A * diagonal c * Aᵀ) * A * J * Aᵀ) -/ simp only [Matrix.mul_assoc, le_rfl]
  --> ⊢ fro ((1 - A * J * Aᵀ) * app E E (A * diagonal c * Aᵀ) * (1 - A * J * Aᵀ)) ≤ ∑ y, S y
  let X a := (1 - A * J * Aᵀ) * (E.2 a * A)
  refine le_of_eq_of_le ?_ ((fro_sum fun y => ∑ a, X (y, a) * diagonal c * (X (y, a))ᵀ).trans (sum_le_sum fun y _ =>
    (Real.le_sqrt_of_sq_le (fro_gram ..).le).trans (Q y _ (by simp) fun u v => ?_)))
  --> ⊢ … = fro (∑ a, ∑ a_1, X (a, a_1) * diagonal c * (X (a, a_1))ᵀ)
  · have p : (1 - A * J * Aᵀ) * A = 0 := by simp [Matrix.sub_mul, Matrix.mul_assoc, mul_eq_one_comm.1 j]
    have t : (1 - A * J * Aᵀ)ᵀ = 1 - A * J * Aᵀ := by simp [↓a]
    simp only [X]; generalize 1 - A * J * Aᵀ = P at p t ⊢
    --> P : Matrix ι ι ℝ;  p : P * A = 0;  t : Pᵀ = P
    --> ⊢ fro (P * app E E (A * diagonal c * Aᵀ) * P) = fro (∑ x, ∑ x_1, P * (E.2 (x, x_1) * A) * diagonal c * (P * (E.2 (x, x_1) * A))ᵀ)
    have q := congr($pᵀ); simp [t] at q
    --> q : Aᵀ * P = 0
    rw [← fro_neg]; simp [app, mul_sub, sub_mul, mul_add, add_mul, Finset.mul_sum, Finset.sum_mul, Matrix.mul_assoc, q, t, Fintype.sum_prod_type]; /-> ⊢ fro (∑ x, ∑ x_1, P * (E.2 (x, x_1) * (A * (diagonal c * (Aᵀ * ((E.2 (x, x_1))ᵀ * P))))) - P * (A * (diagonal c * (Aᵀ * (E.1ᵀ * P))))) = fro (∑ x, ∑ x_1, P * (E.2 (x, x_1) * (A * (diagonal c * (Aᵀ * ((E.2 (x, x_1))ᵀ * P)))))) -/ simp [← Matrix.mul_assoc, p]
  --> y : Fin n;  x✝ : y ∈ univ;  u v : Fin 9
  --> ⊢ (X (y, u))ᵀ * X (y, v) = Aᵀ * ((E.2 (y, u))ᵀ * E.2 (y, v)) * A - Aᵀ * (E.2 (y, u))ᵀ * A * J * (Aᵀ * (E.2 (y, v))ᵀ * A)ᵀ
  trans (E.2 (y, u) * A)ᵀ * ((1 - A * J * Aᵀ)ᵀ * (1 - A * J * Aᵀ)) * (E.2 (y, v) * A); /-> ⊢ (X (y, u))ᵀ * X (y, v) = (E.2 (y, u) * A)ᵀ * ((1 - A * J * Aᵀ)ᵀ * (1 - A * J * Aᵀ)) * (E.2 (y, v) * A) -/ simp only [X, transpose_mul, Matrix.mul_assoc]
  --> ⊢ (E.2 (y, u) * A)ᵀ * ((1 - A * J * Aᵀ)ᵀ * (1 - A * J * Aᵀ)) * (E.2 (y, v) * A) = …
  rw [transpose_sub, a, transpose_one, IsIdempotentElem.one_sub b]; /-> ⊢ (E.2 (y, u) * A)ᵀ * (1 - A * J * Aᵀ) * (E.2 (y, v) * A) = … -/ simp [Matrix.mul_sub, Matrix.sub_mul, Matrix.mul_assoc]

theorem near_inv [NeZero n] {X : Mat (Fin n)} (h : ∀ i j, |(1 - X) i j| ≤ δ) (e : n * δ < 0.001) : ∃ J, X * J = 1 ∧ ‖J‖ ≤ 1 / 0.999 ∧ ∀ i j, |(J - 1) i j| ≤ 2 * δ := by
  have a := le_fro.trans (fro_le' h); grw [Fintype.card_fin, e] at a
  --> a : ‖1 - X‖ < 1e-3
  obtain ⟨J, b⟩ := (Units.oneSub _ (a.trans (by norm_num))).isUnit.exists_right_inv; simp at b
  --> J : Matrix (Fin n) (Fin n) ℝ;  b : X * J = 1
  refine ⟨J, b, ?_, fun i j => ?_⟩
  --> ⊢ ‖J‖ ≤ 1 / 0.999
  · have := norm_le_insert' J 1; grw [show J - 1 = (1 - X) * J by simp [sub_mul, b], norm_mul_le, a.le, norm_one1] at this; norm_num; /-> this : ‖J‖ ≤ 1 + 1e-3 * ‖J‖  ⊢ ‖J‖ ≤ 1000 / 999 -/ linarith
  --> i j : Fin n
  obtain ⟨k, l⟩ := Finite.exists_max (|(J - 1) · j|)
  --> k : Fin n;  l : ∀ (x : Fin n), |(J - 1) x j| ≤ |(J - 1) k j|
  have := norm_add_le_of_le (E := ℝ) (h k j) (ent_mul (sum_le_sum fun j _ => h k j) l j)
  --> this : ‖(1 - X) k j + ((1 - X) * (J - 1)) k j‖ ≤ δ + (∑ i, δ) * |(J - 1) k j|
  rw [← Matrix.add_apply, show 1 - X + (1 - X) * (J - 1) = J - 1 by simp [sub_mul, mul_sub, b], Fin.sum_const, nsmul_eq_mul, Real.norm_eq_abs] at this
  --> this : |(J - 1) k j| ≤ δ + ↑n * δ * |(J - 1) k j|
  grw [e.le] at this; /-> this : |(J - 1) k j| ≤ δ + 1e-3 * |(J - 1) k j| -/ linarith [l i, abs_nonneg ((J - 1) i j)]

theorem rank_sum {α} (s : Finset α) (σ : α ≃ α) (e : ∀ a, a ∈ s) (r : α → ℕ) (c D d : α → ℝ) (k : ∀ a, σ (σ a) = a ∧ c (σ a) = c a ∧ D (σ a) = D a) (e0 : 0 ≤ ε)
    (S : √(∑ a ∈ s, if r (σ a) < r a then 0 else |c a| * (d a ^ 2 * if r a < r (σ a) then 2 else 1)) = δ)
    (h : ∀ a, r a ≤ r (σ a) → |c a| * d a ^ 2 ≤ δ ^ 2 → |D a| ≤ d a + ε) : √(∑ a ∈ s, c a * D a ^ 2) ≤ δ + √(∑ a ∈ s, |c a|) * ε := by
  let w a := if r (σ a) < r a then 0 else |c a| * if r a < r (σ a) then 2 else 1
  have w0 a : 0 ≤ w a := by positivity
  have t (f : α → ℝ) (h : ∀ a, f (σ a) = f a) : ∑ a ∈ s, |c a| * f a = ∑ a ∈ s, w a * f a := by
    have := sum_equiv (s := s) (t := s) (f := fun a => |c a| * f a - w a * f a) (g := fun a => w a * f a - |c a| * f a) σ (by simp [e]) fun a _ => by simp only [w, k, h]; /-> a : α;  x✝ : a ∈ s  ⊢ |c a| * f a - (if r (σ a) < r a then 0 else |c a| * if r a < r (σ a) then 2 else 1) * f a = (if r a < r (σ a) then 0 else |c a| * if r (σ a) < r a then 2 else 1) * f a - |c a| * f a -/ split_ifs <;> first | omega | ring
    --> this : ∑ i ∈ s, (|c i| * f i - w i * f i) = ∑ i ∈ s, (w i * f i - |c i| * f i)
    simp at this; /-> this : ∑ x ∈ s, |c x| * f x - ∑ x ∈ s, w x * f x = ∑ x ∈ s, w x * f x - ∑ x ∈ s, |c x| * f x -/ linarith
  replace S : √(∑ a ∈ s, w a * d a ^ 2) = δ := by simp only [← S, w]; congr! 2; /-> x✝ : α;  a✝ : x✝ ∈ s  ⊢ (if r (σ x✝) < r x✝ then 0 else |c x✝| * if r x✝ < r (σ x✝) then 2 else 1) * d x✝ ^ 2 = if r (σ x✝) < r x✝ then 0 else |c x✝| * (d x✝ ^ 2 * if r x✝ < r (σ x✝) then 2 else 1) -/ split <;> ring
  have := Real.Lp_add_le s (fun a => √(w a) * d a) (fun a => √(w a) * ε) one_le_two
  --> this : (∑ i ∈ s, |√(w i) * d i + √(w i) * ε| ^ 2) ^ (1 / 2) ≤ (∑ i ∈ s, |√(w i) * d i| ^ 2) ^ (1 / 2) + (∑ i ∈ s, |√(w i) * ε| ^ 2) ^ (1 / 2)
  simp only [← Real.sqrt_eq_rpow, Real.rpow_two, sq_abs, ← mul_add, mul_pow, Real.sq_sqrt (w0 _), S] at this
  --> this : √(∑ x ∈ s, w x * (d x + ε) ^ 2) ≤ δ + √(∑ x ∈ s, w x * ε ^ 2)
  rw [← t (fun _ => ε ^ 2) (by simp), ← Finset.sum_mul, Real.sqrt_mul (by positivity), Real.sqrt_sq e0] at this
  --> this : √(∑ x ∈ s, w x * (d x + ε) ^ 2) ≤ δ + √(∑ i ∈ s, |c i|) * ε
  grw [← this, le_abs_self (c _), t _ (by simp [k])]; gcongr 2 with a
  --> a : α;  a✝ : a ∈ s  ⊢ w a * D a ^ 2 ≤ w a * (d a + ε) ^ 2
  by_cases l : r (σ a) < r a; /-> l : r (σ a) < r a -/ simp [w, l]
  --> l : ¬r (σ a) < r a
  grw [← sq_abs (D a), h a (not_lt.1 l) ((le_sum (Real.sqrt_le_iff.1 S.le).2 a (e a)).trans' (by gcongr; simp only [w, l, if_false]; /-> ⊢ |c a| ≤ |c a| * if r a < r (σ a) then 2 else 1 -/ split <;> linarith only [abs_nonneg (c a)]))]

variable [Cm m]
local notation "z" => MZ m
theorem live_eq (c : Fin (NY z) × _) (h : LIVE m (tra (enc c)) = 0) : (CC m).2 c = 0 := by
  have e : 3 * m + 1 = 1 + 3 * m := add_comm ..
  have k := (coefs_sum (m := m) (n := 3 * m + 1) (f := tra (enc c)) (by omega) (by simp [coF_eq, Nat.mul_add_div])).2.2.2
  --> k : ∀ (F : ℕ → ℝ), ∑ t ∈ range (coefs_len (512 * (3 * m + 1) + tra (enc c))), CO (3 * m + 1) (tra (enc c)) (coefs_key (coefs_lo (512 * (3 * m + 1) + tra (enc c)) + t)) * F (coefs_key (coefs_lo (512 * (3 * m + 1) + tra (enc c)) + t)) = ∑ k ∈ range (coK (3 * m + 1)), CO (3 * m + 1) (tra (enc c)) k * F k
  simp [LIVE_eq] at h; simp [h, CO_eq, coK_eq, Nat.mul_add_div] at k
  --> h : coefs_len (512 * (3 * m + 1) + enc (c.1, tr9 c.2)) = 0
  --> k : ∀ (F : ℕ → ℝ), 0 = ∑ x ∈ range (NG z), coX m (enc (c.1, tr9 c.2)) x * F x
  have := (k _).trans (coX_sum (by simp) ((CC m).2 (trc c)) 0)
  --> this : 0 = if enc (c.1, tr9 c.2) = 1 then ip 1 0 else ip (ops (CC m) (enc (c.1, tr9 c.2))) ((CC m).2 (trc c))
  simp [← fro_sq, eq_comm (a := (0 : ℝ))] at this
  --> this : fro ((CC m).2 (c.1, tr9 c.2)) = 0
  rw [← norm_le_zero_iff, ← norm_tr, (CC_blk (m := m)).1.2]; /-> ⊢ ‖(CC m).2 (trc c)‖ ≤ 0 -/ exact le_fro.trans this.le
theorem ops_ext (B : Site ℝ ι _) : ∀ a < NA z, (1 : Mat ι) ⊗ₖ PP m (bar a) = if a = 0 then 0 else ops (ext B (CC m)) (bar a) := NA_ind (by simp [PP]) (by simp [PP]) (by simp [PP, ext])

theorem _root_.G.Top.spec [Sp g] {x e} (S : G.Top z g x e) {A : Matrix ι (Ix g) ℝ} (h : ∀ i j : Ix g, |vl (x 0 i j) - (Aᵀ * A) i j| ≤ e) : ‖A‖ ≤ √(1 + S.t + S.l) := by
  obtain ⟨t, l⟩ := S.ok; have l0 := (Real.sqrt_nonneg _).trans_lt l; let Q := toM g g (S.Q.get 0)
  --> t : 0 < S.t
  --> l : √(∑ i ∈ range (NN g), ∑ j ∈ range (NN g), (|vl (x 0 i j) + S.t * vl (S.Z.res.get 0 i j) - if i = j then 1 + S.t else 0| + S.e2) ^ 2) < S.l
  --> l0 : 0 < S.l
  have k (i j : Ix g) : |vl (S.Z.res.get 0 i j) - (Q * Qᵀ) i j| ≤ edot g 1 := by
    have G := S.Q.fx.gd one_pos; have e0 : 0 ≤ edot g 1 := by rw [edot_eq, ulp_eq]; /-> G : Gd (qq g) (qq g) (↑0) (toM g g (S.Q.get 0))  ⊢ 0 ≤ (fun g wide => (↑(WW g / 5 + 1) * (0.5 + ↑(7 * wide)) + 8) * (1 / 18014398509481984)) g 1 -/ positivity
    --> G : Gd (qq g) (qq g) (↑0) (toM g g (S.Q.get 0))
    by_cases o : On 1 0 i j; swap; rw [Gd.off (by simpa using G.mul G.tr) (A := _ * _) o]; /-> o : ¬On 1 0 i j  ⊢ |vl (S.Z.res.get 0 ↑i ↑j) - 0| ≤ edot g 1 -/ simpa [S.Z.res.off (f := 0) o]
    --> o : On 1 0 i j
    have p := S.Z.res.on one_pos o; /-> p : S.Z.res.get 0 ↑i ↑j = S.Z.mul.out 0 ↑i ↑j ∧ Ok (S.Z.mul.out 0 ↑i ↑j) -/ simpa [Q, toM, Matrix.mul_apply, p.1] using S.Z.mul.near S.Q.fx S.Q.fx (S.Q.short (by simp [Short])) one_pos o p.2
  have n : ‖Aᵀ * A + S.t • (Q * Qᵀ) - (1 + S.t) • 1‖ ≤ S.l := by
    grw [le_fro, ← l, fro_eq]; simp only [sum_range]; gcongr 3 with i _ j; rw [← sq_abs]; gcongr
    --> i : Ix g;  a✝¹ : i ∈ univ;  j : Ix g;  a✝ : j ∈ univ
    --> ⊢ |(Aᵀ * A + S.t • (Q * Qᵀ) - (1 + S.t) • 1) i j| ≤ |vl (x 0 ↑i ↑j) + S.t * vl (S.Z.res.get 0 ↑i ↑j) - if ↑i = ↑j then 1 + S.t else 0| + S.e2
    refine (sub_le_iff_le_add'.1 ((abs_sub_abs_le_abs_sub _ _).trans ?_)); have a := abs_le.1 (h i j); have b := abs_le.1 (k i j)
    --> a : -e ≤ vl (x 0 ↑i ↑j) - (Aᵀ * A) i j ∧ vl (x 0 ↑i ↑j) - (Aᵀ * A) i j ≤ e
    --> b : -edot g 1 ≤ vl (S.Z.res.get 0 ↑i ↑j) - (Q * Qᵀ) i j ∧ vl (S.Z.res.get 0 ↑i ↑j) - (Q * Qᵀ) i j ≤ edot g 1
    --> ⊢ |… - (… - if ↑i = ↑j then 1 + S.t else 0)| ≤ S.e2
    simp [S.e2_eq, one_apply, Fin.val_inj, -transpose_mul]; rw [abs_le]; /-> ⊢ -(e + S.t * edot g 1) ≤ (Aᵀ * A) i j + S.t * (Q * Qᵀ) i j - (vl (x 0 ↑i ↑j) + S.t * vl (S.Z.res.get 0 ↑i ↑j)) ∧ (Aᵀ * A) i j + S.t * (Q * Qᵀ) i j - (vl (x 0 ↑i ↑j) + S.t * vl (S.Z.res.get 0 ↑i ↑j)) ≤ e + S.t * edot g 1 -/ constructor <;> nlinarith only [a, b, t]
  refine norm_le_of (by positivity) fun v => le_of_sq_le_sq ?_ (by positivity)
  --> v : Ix g → ℝ  ⊢ nrm (A *ᵥ v) ^ 2 ≤ (√(1 + S.t + S.l) * nrm v) ^ 2
  have := le_of_abs_le ((dot_le v _).trans (mul_le_mul_of_nonneg_left ((nrm_mul _ v).trans (mul_le_mul_of_nonneg_right n (by simp))) (by simp)))
  --> this : v ⬝ᵥ (Aᵀ * A + S.t • (Q * Qᵀ) - (1 + S.t) • 1) *ᵥ v ≤ nrm v * (S.l * nrm v)
  simp only [sub_mulVec, add_mulVec, smul_mulVec, one_mulVec, ← mulVec_mulVec, dotProduct_sub, dotProduct_add, dotProduct_smul, dotProduct_mulVec v, ← mulVec_transpose, transpose_transpose, ← nrm_sq, smul_eq_mul] at this
  --> this : nrm (A *ᵥ v) ^ 2 + S.t * nrm (Qᵀ *ᵥ v) ^ 2 - (1 + S.t) * nrm v ^ 2 ≤ nrm v * (S.l * nrm v)
  rw [mul_pow, Real.sq_sqrt (by positivity)]; /-> ⊢ nrm (A *ᵥ v) ^ 2 ≤ (1 + S.t + S.l) * nrm v ^ 2 -/ nlinarith only [this, t, sq_nonneg (nrm (Qᵀ *ᵥ v))]
variable [Sp g] [Sp (g + 1)] {B : Site ℝ (Ix g) (Fin (NY (MZ m)) × Fin 9)} {A HA GG X : ℕ → ℕ → ℕ → ℕ} {e : ℕ → ℕ → ℝ} {eb : ℕ → ℝ} {eha : ℝ} {R J : Mat (Ix (g + 1))}
local notation "𝐀" => big m g (g + 1) A
local notation "𝐄" => ext B (CC m)
variable (S : Final m g A HA GG X e eb eha) (O : Out m g B A HA GG X e eb eha) (s : Herm trc (ext B (CC m)))
include O s
section
variable [NeZero (NN (g + 1))] (Z : Ap (MZ m) (g + 1) (g + 1) S.rt.Z.res.get ((big m g (g + 1) A)ᵀ * ops (ext B (CC m)) · * big m g (g + 1) A * R) fun u _ _ => S.rt.e u)
include Z
theorem finalY (hR : (toM _ _ (S.rt.N.get 0))ᵀ = R) (o : Ix g) (K : ‖1 - 𝐀ᵀ * 𝐀 * R‖ ≤ NN (g + 1) * S.dK) : ‖𝐀‖ * fro (app 𝐄 𝐄 (𝐀 * diagonal (fun i : Ix (g + 1) => S.cv i) * 𝐀ᵀ) * 𝐀 * R) / 0.999 ≤ S.yn := by
  obtain ⟨_, rfl, _, rfl, _, rfl, _, rfl, _, rfl, cf, _, _, rfl, cok, _, _, c2, hc2, _, _, _, rt, _, _, dK, _, _, YP, my, MY, dy, S, y0, _, rfl, dY, dH, dG, ey, yok, an, ha, eF, hf, eP, hp, _, rfl⟩ := S
  --> cf : ℕ → ℕ;  cf_eq✝ : cf = fun i => CD (g / 16) i;  c2 : ℝ;  rt : Right m (g + 1) X eb;  dK : ℝ
  --> dK_eq✝ : dK = dl✝ + rt.e 0;  ey an eF : ℝ;  eP : ℕ → ℝ;  qa✝ : ℕ → ℕ
  --> qa_eq✝ : qa✝ = fun f => tra (2 + f / 9);  qb✝ : ℕ → ℕ
  --> qb_eq✝ : qb✝ = fun f => tra (2 + (f / 9 / 9 * 9 + f % 9));  qsh✝ : ℕ → ℕ
  --> qsh_eq✝ : qsh✝ = fun f => ASH (qa✝ f) + 15 * ASH (qb✝ f);  qent✝ : ℕ → ℕ → ℕ → ℝ
  --> YP : Fam (NA z) (g + 1) (g + 1) 1 ASH fun a j i => mac (rt.Z.res.get (tra a) i j) (cf i) 576460752303423488
  --> dG : G.Top z (g + 1) X (eb 0 ^ 2);  ha : an = √(1 + dG.t + dG.l)
  --> xl✝ : RowSum (NA z) ASH (g + 1) (g + 1) fun a i j => if a = 1 then 576460752303423488 else X a i j
  --> zl✝ : RowSum (NA z) ASH (g + 1) (g + 1) fun a i j => if a = 1 then 576460752303423488 else rt.Z.res.get a i j
  --> SX✝ : Sparse (NA z) (g + 1) (g + 1) 1 ASH fun a j k => if a < 2 then 576460752303423488 else bump (X a j k) / 16 * 16
  --> dz✝ : Dns (NA z) (g + 1) (g + 1) 1 ASH rt.Z.res.get
  --> qq✝ : Prodt (NY z * 9 * 9) qsh✝ (fun f => f) (fun f => LIVE m (qa✝ f)) (fun f => 0) qa✝ qb✝ (NA z) (g + 1) ASH dz✝.T (NA z) (g + 1) 1 ASH SX✝.L.c.ptr SX✝.L.c.T SX✝.tot (g + 1) 1 1 dz✝.my.fb SX✝.my.fb
  --> qok✝ : ∀ y < NY z, qs✝ y < 1;  qn_eq✝ : qn✝ = ∑ y ∈ range (NY z), (qs✝ y + 9 * c1✝ * eQ✝)
  --> one✝ : ∀ i < NN (g + 1), ∀ j < NN (g + 1), |vl (rt.Z.res.get 0 i j) - vl (eye i j)| < dl✝
  --> small✝ : ↑(NN (g + 1)) * dK < 1e-3
  --> hp : eP = fun u => √↑(NN (g + 1)) * (rt.e u * c2 + ulp * √↑(NN (g + 1)))
  --> eQ_eq✝ : eQ✝ = e1✝ + edot (g + 1) 1 + zl✝.l * (eb 0 ^ 2 + 16 * ulp) + (rt.e 0 + (zl✝.l + ↑(NN (g + 1)) * rt.e 0) * 2 * dK) * (xl✝.l + ↑(NN (g + 1)) * eb 0 ^ 2)
  --> hf : eF = √↑(NN g * DC z) * (eha * c2 + ulp * √↑(NN (g + 1)))
  --> S : Sparse (DC z) g (g + 1) 15 (fun s => CQ z s) fun s b i => A s i b
  --> mq✝ : Mix (3 * m + 2) qsh✝ (fun c => CSH z c) GG;  my : Mix (3 * m) (fun c => CSH z c) ASH YP.get
  --> MY : Fam (NC z) (g + 1) (g + 1) 1 (fun c => CSH z c) my.out
  --> dy : Dns (NC z) (g + 1) (g + 1) 1 (fun c => CSH z c) MY.get
  --> base✝ : ∀ f < NY z * 9 * 9, mq✝.e + ∑ c ∈ range (NC z), |coQ m f c| * (↑(mems_len (512 * z + c)) * edot g 0) < e1✝
  --> y0 : Prodt (DC z) (fun s => CQ z s) (fun s => terms_lo (65536 * z + s)) (fun s => terms_len (65536 * z + s)) (fun s => 0) terms_key TSRC (NC z) (g + 1) (fun c => CSH z c) dy.T (DC z) g 15 (fun s => CQ z s) S.L.c.ptr S.L.c.T S.tot (g + 1) 0 15 dy.my.fb S.my.fb
  --> yok : ∀ s < DC z, ∀ b < NN g, ↑(terms_len (65536 * z + s)) * edot (g + 1) 0 + my.e * (↑(y0.off s b * 16) * ulp) < ey
  --> w_eq✝ : w✝ = fun u j => e u j * |(fun i => vl (cf i)) j|
  --> d✝ : Dot (NA z) (g + 1) (g + 1) (fun a i j => vl (X a i j) * (fun i => vl (cf i)) j) (fun a i j => vl (X a i j) * (fun i => vl (cf i)) i) (fun a i j => e (ish a) i * w✝ (ish a) j) (fun a i j => e (ish a) j * w✝ (ish a) i) (fun a => eb (ish a) ^ 2 * c1✝) fun a => eb (ish a) ^ 2 * c1✝
  --> cok : 0 < NN (g + 1) ∧ ∀ i < NN (g + 1), cf i < 1152921504606846976 ∧ 1e-12 < |(fun i => vl (cf i)) i|
  --> c1_eq✝ : c1✝ = ∑ i ∈ range (NN (g + 1)), |(fun i => vl (cf i)) i|
  --> hc2 : c2 = √(∑ i ∈ range (NN (g + 1)), (fun i => vl (cf i)) i ^ 2)
  --> qs_eq✝ : qs✝ = fun y => √(∑ f ∈ range 81, if LIVE m (qa✝ (y * 81 + f)) * LIVE m (qb✝ (y * 81 + f)) = 0 then 0 else ∑ i ∈ range (NN (g + 1)), |(fun i => vl (cf i)) i| * ∑ k ∈ range (WW (g + 1)), qent✝ (y * 81 + f) i (colm (g + 1) (g + 1) 1 (qsh✝ (y * 81 + f)) i k)) * ulp
  --> qent_eq✝ : qent✝ = fun f i j => if NN (g + 1) ≤ j ∨ RANK (g + 1) j < RANK (g + 1) i then 0 else |(fun i => vl (cf i)) j| * (↑(gap (mq✝.out f i j) (qq✝.out f i j)) ^ 2 * ↑(if RANK (g + 1) i < RANK (g + 1) j then 2 else 1))
  --> dH : Dst (DC z) (g + 1) g 15 (fun s => CQ z s) 33554432 (fun s j b => mac (HA s j b) (1152921504606846976 - cf j) 576460752303423488) fun s j b => 576460752303423488
  --> dY : Dst (DC z) (g + 1) g 15 (fun s => CQ z s) 131072 y0.out fun s j b => mac (HA s j b) (1152921504606846976 - cf j) 576460752303423488
  --> res_eq✝ : res✝ = √(2 * (an * (dY.l + √↑(NN g * DC z) * (ey * √↑(NN (g + 1))) + eF + an * (eP 1 + ↑(NY z * 9) * (2 * eP 0)) + (dH.l + eF) * (↑(NN (g + 1)) * dK)) / 0.999) ^ 2 + qn✝ ^ 2)
  --> ⊢ (long)
  dsimp only at Z K hR ⊢; clear * - O s Z K hR o cok yok hc2 ha hf hp; push_cast at yok
  --> Z : Ap z (g + 1) (g + 1) rt.Z.res.get (fun x => 𝐀ᵀ * ops 𝐄 x * 𝐀 * R) fun u x x_1 => rt.e u
  --> hR : (toM (g + 1) (g + 1) (rt.N.get 0))ᵀ = R;  K : ‖1 - 𝐀ᵀ * 𝐀 * R‖ ≤ ↑(NN (g + 1)) * dK
  --> yok : ∀ s < DC z, ∀ b < NN g, ↑(terms_len (65536 * z + s)) * edot (g + 1) 0 + my.e * (↑(y0.off s b) * 16 * ulp) < ey
  --> ⊢ ‖𝐀‖ * fro (app 𝐄 𝐄 ((𝐀 * diagonal fun i => vl (cf ↑i)) * 𝐀ᵀ) * 𝐀 * R) / 0.999 ≤ an * (dY.l + √↑(NN g * DC z) * (ey * √↑(NN (g + 1))) + eF + an * (eP 1 + ↑(NY z * 9) * (2 * eP 0)) + (dH.l + eF) * (↑(NN (g + 1)) * dK)) / 0.999
  set c := fun i : Ix (g + 1) => vl (cf i)
  --> ⊢ ‖𝐀‖ * fro (app 𝐄 𝐄 (𝐀 * diagonal c * 𝐀ᵀ) * 𝐀 * R) / 0.999 ≤ …
  obtain rfl : c2 = nrm c := by simp [hc2, nrm_eq, sum_range, c, dotProduct, sq]
  have u := ulp_pos.le
  --> u : 0 ≤ ulp
  have a : ‖𝐀‖ ≤ an := ha ▸ dG.spec fun i j => le_of_eq_of_le (by simp [toM]) ((O.ap.le 0 (by simp) i j).trans (by simp [Eb'.sq O.eb]))
  have h0 := (abs_nonneg _).trans (O.ha (o, 0) 0)
  --> h0 : 0 ≤ eha
  have y1 : 0 ≤ ey := (yok _ (en_lt 0) o o.2).le.trans' (by
    --> ⊢ 0 ≤ ↑(terms_len (65536 * z + en 0)) * edot (g + 1) 0 + my.e * (↑(y0.off (en 0) ↑o) * 16 * ulp)
    have : 0 ≤ my.e := (my.ok 0 (by have := (classes m).1; have := shape m; simp [coF_eq]; omega)).1.le.trans' (by rw [COE_eq]; positivity)
    rw [edot_eq]; /-> ⊢ 0 ≤ ↑(terms_len (65536 * z + en 0)) * (fun g wide => (↑(WW g / 5 + 1) * (0.5 + ↑(7 * wide)) + 8) * ulp) (g + 1) 0 + … -/ positivity)
  let W a := if a = 0 then diagonal c else (toM (g + 1) (g + 1) (YP.get a))ᵀ
  have G a (l : a < NA z) : Gd qE (qq _) 0 (ops 𝐄 (bar a) * 𝐀 * W a) := by
    simpa [tra_spec a l] using ((O.ge _ (tra_spec a l).2.1).mul O.ga).mul (t := -ASH a) (B := W a) (r := qq _) (by
      --> ⊢ Gd (qq (g + 1)) (qq (g + 1)) (-↑(ASH a)) (W a)
      unfold W; split_ifs with e; simp [Gd, diagonal_apply, e]; /-> O : Out m g B A HA GG X e✝ eb eha;  e : ¬a = 0  ⊢ Gd (qq (g + 1)) (qq (g + 1)) (-↑(ASH a)) (toM (g + 1) (g + 1) (YP.get a))ᵀ -/ exact (YP.fx.gd l).tr)
  --> G : ∀ a < NA z, Gd qE (qq (g + 1)) 0 (ops 𝐄 (bar a) * 𝐀 * W a)
  have H p (j : Ix _) (k : Ok (mac (HA (en p.2) j p.1) (1152921504606846976 - cf j) 𝐎)) := near (c := (-(ops 𝐄 (bar 0) * 𝐀 * W 0)) p j) (d := eha * |c j|) (mac_O k) (by
    --> p : Ix g × Conf z;  j : Ix (g + 1)
    --> k : Ok (mac (HA (en p.2) ↑j ↑p.1) (1152921504606846976 - cf ↑j) 576460752303423488)
    --> ⊢ |vl (HA (en p.2) ↑j ↑p.1) * vl (1152921504606846976 - cf ↑j) - (-(ops 𝐄 (bar 0) * 𝐀 * W 0)) p j| ≤ eha * |c j|
    grw [← O.ha p j, ← abs_mul, ← abs_neg]; refine (congrArg abs ?_).le; simp [W, c, val_def (cf _), val_def (_ - _), (cok.2 j j.2).1.le]; rw [show big m g _ HA p j = vl _ from rfl]; /-> ⊢ -((𝐄.1 * 𝐀) p j * ((↑(cf ↑j) - 576460752303423488) * ulp)) + -(vl (HA (en p.2) ↑j ↑p.1) * ((1152921504606846976 - ↑(cf ↑j) - 576460752303423488) * ulp)) = (vl (HA (en p.2) ↑j ↑p.1) - (𝐄.1 * 𝐀) p j) * ((↑(cf ↑j) - 576460752303423488) * ulp) -/ ring)
  --> H : ∀ (p : Ix g × Conf z) (j : Ix (g + 1)), Ok (mac (HA (en p.2) ↑j ↑p.1) (1152921504606846976 - cf ↑j) 576460752303423488) → |vl (mac (HA (en p.2) ↑j ↑p.1) (1152921504606846976 - cf ↑j) 576460752303423488) - (-(ops 𝐄 (bar 0) * 𝐀 * W 0)) p j| ≤ ulp + eha * |c j|
  have a1 := dH.fro (-_) (.prodCongr (.refl _) (de m).symm) (d := (eha * |c ·| + ulp)) (fun _ => by positivity)
    (fun p i e => qE_on.1 (G 0 (by simp) p i (neg_ne_zero.1 e))) fun p i _ k _ => by rw [val_O, sub_zero, add_comm _ ulp]; exact H p i k
  --> a1 : 0 < 33554432 → fro (-(ops 𝐄 (bar 0) * 𝐀 * W 0)) ≤ dH.l + √↑(NN g * DC z) * nrm fun x => eha * |c x| + ulp
  have a2 := dY.fro _ (.prodCongr (.refl _) (de m).symm) (d := (eha * |c ·| + (ulp + ey))) (fun _ => by positivity) (fun p i e => qE_on.1 (Gd.sum G p i e)) fun ⟨b, t⟩ i o p k => by
    --> x✝ : Ix g × Conf z;  i : Ix (g + 1);  b : Ix g;  t : Conf z
    --> o : On 15 (CQ z ↑(((Equiv.refl (Ix g)).prodCongr (de m).symm) (b, t)).2) i (((Equiv.refl (Ix g)).prodCongr (de m).symm) (b, t)).1
    --> p : Ok (y0.out ↑(((Equiv.refl (Ix g)).prodCongr (de m).symm) (b, t)).2 ↑i ↑(((Equiv.refl (Ix g)).prodCongr (de m).symm) (b, t)).1)
    --> k : Ok (mac (HA ↑(((Equiv.refl (Ix g)).prodCongr (de m).symm) (b, t)).2 ↑i ↑(((Equiv.refl (Ix g)).prodCongr (de m).symm) (b, t)).1) (1152921504606846976 - cf ↑i) 576460752303423488)
    --> ⊢ |vl (y0.out ↑(((Equiv.refl (Ix g)).prodCongr (de m).symm) (b, t)).2 ↑i ↑(((Equiv.refl (Ix g)).prodCongr (de m).symm) (b, t)).1) - vl (mac (HA ↑(((Equiv.refl (Ix g)).prodCongr (de m).symm) (b, t)).2 ↑i ↑(((Equiv.refl (Ix g)).prodCongr (de m).symm) (b, t)).1) (1152921504606846976 - cf ↑i) 576460752303423488) - (∑ a ∈ range (NA z), sgn a • (ops 𝐄 (bar a) * 𝐀 * W a)) (b, t) i| ≤ eha * |c i| + (ulp + ey)
    have q := (apply_spec my y0 YP.fx ⟨fun f l i j => on_swap.eq ▸ O.ten.fx f l j i, ⟨two_pos, fun _ _ _ => O.ten.sh.2 ..⟩, fun _ _ _ => O.ten.act _ _ _⟩ t (j := b) o p).2.trans (yok _ (en_lt t) b b.2).le
    --> q : |vl (y0.out (en t) ↑i ↑b) - ∑ a ∈ range (NA z), sgn a * (kroneckerMap (fun x1 x2 => x1 * x2) (toM (g + 1) (g + 1) (YP.get a)) (PP m (bar a)) * big m (g + 1) g fun s b i => A s i b) (i, t) b| ≤ ey
    refine le_of_eq_of_le (congrArg _ ?_) ((abs_sub ..).trans ((add_le_add q (H (b, t) i k)).trans (by linarith)))
    --> ⊢ … = vl (y0.out (en t) ↑i ↑b) - ∑ a ∈ range (NA z), sgn a * (kroneckerMap (fun x1 x2 => x1 * x2) (toM (g + 1) (g + 1) (YP.get a)) (PP m (bar a)) * big m (g + 1) g fun s b i => A s i b) (i, t) b - (vl (mac (HA (en (b, t).2) ↑i ↑(b, t).1) (1152921504606846976 - cf ↑i) 576460752303423488) - (-(ops 𝐄 (bar 0) * 𝐀 * W 0)) (b, t) i)
    rw [sum_congr rfl (g := fun a => sgn a * ((if a = 0 then 0 else ops 𝐄 (bar a)) * 𝐀 * (toM (g + 1) (g + 1) (YP.get a))ᵀ) (b, t) i) fun a l => by
      --> a : ℕ;  l : a ∈ range (NA z)
      --> ⊢ … = sgn a * ((if a = 0 then 0 else ops 𝐄 (bar a)) * 𝐀 * (toM (g + 1) (g + 1) (YP.get a))ᵀ) (b, t) i
      rw [← ops_ext B a (mem_range.1 l), kron_big, Matrix.mul_apply]; congr 1; simp [kron_big, one_apply, Finset.mul_sum, toM, mul_comm _ (vl (YP.get ..))]; rw [sum_comm]; /-> ⊢ ∑ y, ∑ x, PP m (bar a) t x * (vl (YP.get a ↑i ↑y) * vl (A (en x) ↑y ↑b)) = ∑ x, ∑ i_1, vl (YP.get a ↑i ↑x) * (PP m (bar a) t i_1 * vl (A (en i_1) ↑x ↑b)) -/ simp only [mul_left_comm]]
    --> ⊢ … = vl (y0.out (en t) ↑i ↑b) - ∑ a ∈ range (NA z), sgn a * ((if a = 0 then 0 else ops 𝐄 (bar a)) * 𝐀 * (toM (g + 1) (g + 1) (YP.get a))ᵀ) (b, t) i - …
    simp [sum_NA, W, Matrix.sum_apply, en]; ring
  --> a2 : 0 < 131072 → fro (∑ a ∈ range (NA z), sgn a • (ops 𝐄 (bar a) * 𝐀 * W a)) ≤ dY.l + √↑(NN g * DC z) * nrm fun x => eha * |c x| + (ulp + ey)
  specialize a1 (by simp); specialize a2 (by simp)
  --> a1 : fro (-(ops 𝐄 (bar 0) * 𝐀 * W 0)) ≤ dH.l + √↑(NN g * DC z) * nrm fun x => eha * |c x| + ulp
  --> a2 : fro (∑ a ∈ range (NA z), sgn a • (ops 𝐄 (bar a) * 𝐀 * W a)) ≤ dY.l + √↑(NN g * DC z) * nrm fun x => eha * |c x| + (ulp + ey)
  grw [nrm_abs c h0 (by positivity), Fintype.card_fin] at a1 a2; rw [fro_neg, ← hf] at a1
  --> a1 : fro (ops 𝐄 (bar 0) * 𝐀 * W 0) ≤ dH.l + eF
  --> a2 : … ≤ dY.l + √↑(NN g * DC z) * (eha * nrm c + (ulp + ey) * √↑(NN (g + 1)))
  have P a (l : a < NA z) : fro (diagonal c * (𝐀ᵀ * ops 𝐄 (tra a) * 𝐀 * R) - (toM (g + 1) (g + 1) (YP.get a))ᵀ) ≤ eP (ish a) := by
    have := (abs_nonneg _).trans (Z.le a l 0 0)
    --> this : 0 ≤ rt.e (ish a)
    grw [← fro_tr, fro_le (x := (rt.e (ish a) * |c ·| + ulp)) fun j i => ?_, nrm_abs c this u]; /-> ⊢ √↑(Fintype.card (Ix (g + 1))) * (rt.e (ish a) * nrm c + ulp * √↑(Fintype.card (Ix (g + 1)))) ≤ eP (ish a) -/ simp [hp]
    --> j i : Ix (g + 1)  ⊢ |…ᵀ j i| ≤ rt.e (ish a) * |c i| + ulp
    simp only [transpose_apply, Matrix.sub_apply, diagonal_mul, toM, of_apply]
    --> ⊢ |c i * (𝐀ᵀ * ops 𝐄 (tra a) * 𝐀 * R) i j - vl (YP.get a ↑j ↑i)| ≤ rt.e (ish a) * |c i| + ulp
    by_cases o : On 1 (ASH a) j i; swap; rw [YP.off o, (Z.gd _ (tra_spec a l).1).off (mt (on_tra l).1 o)]; simp; /-> o : ¬On 1 (ASH a) j i  ⊢ 0 ≤ rt.e (ish a) * |c i| + ulp -/ positivity
    --> o : On 1 (ASH a) j i
    rw [(YP.on l o).1, abs_sub_comm, add_comm _ ulp]; refine near (mac_O (YP.on l o).2) ?_
    --> ⊢ |vl (rt.Z.res.get (tra a) ↑i ↑j) * vl (cf ↑i) - c i * (𝐀ᵀ * ops 𝐄 (tra a) * 𝐀 * R) i j| ≤ rt.e (ish a) * |c i|
    grw [← Z.tr.le a l j i, ← abs_mul, sub_mul, mul_comm (c i)]; /-> ⊢ |… - (𝐀ᵀ * ops 𝐄 (tra a) * 𝐀 * R) i j * c i| ≤ |toM (g + 1) (g + 1) (fun i k => rt.Z.res.get (tra a) k i) j i * c i - (𝐀ᵀ * ops 𝐄 (tra a) * 𝐀 * R)ᵀ j i * c i| -/ rfl
  have := (norm_nonneg _).trans a; refine div_le_div_of_nonneg_right (mul_le_mul a ?_ fro_nn this) (by norm_num)
  --> this : 0 ≤ an  ⊢ … ≤ … + (dH.l + eF) * (↑(NN (g + 1)) * dK)
  rw [show app 𝐄 𝐄 (𝐀 * diagonal c * 𝐀ᵀ) * 𝐀 * R = ∑ a ∈ range (NA z), sgn a • (ops 𝐄 (bar a) * 𝐀 * W a) + 𝐀 * (diagonal c * (𝐀ᵀ * ops 𝐄 (tra 1) * 𝐀 * R) - (toM (g + 1) (g + 1) (YP.get 1))ᵀ) - ops 𝐄 (bar 0) * 𝐀 * W 0 * (1 - 𝐀ᵀ * 𝐀 * R) -
      ∑ a, (𝐄).2 a * 𝐀 * (diagonal c * (𝐀ᵀ * ops 𝐄 (tra (enc a)) * 𝐀 * R) - (toM (g + 1) (g + 1) (YP.get (enc a)))ᵀ) by
    simp [app, sum_NA, W, s.1, s.2, Matrix.mul_sub, Matrix.sub_mul, Matrix.add_mul, Matrix.sum_mul, Matrix.mul_assoc]; abel]
  --> ⊢ fro (∑ a ∈ range (NA z), sgn a • (ops 𝐄 (bar a) * 𝐀 * W a) + 𝐀 * (diagonal c * (𝐀ᵀ * ops 𝐄 (tra 1) * 𝐀 * R) - (toM (g + 1) (g + 1) (YP.get 1))ᵀ) - ops 𝐄 (bar 0) * 𝐀 * W 0 * (1 - 𝐀ᵀ * 𝐀 * R) - ∑ a, 𝐄.2 a * 𝐀 * (diagonal c * (𝐀ᵀ * ops 𝐄 (tra (enc a)) * 𝐀 * R) - (toM (g + 1) (g + 1) (YP.get (enc a)))ᵀ)) ≤ …
  grw [fro_sub, fro_sub, fro_add, a2, fro_mulr (1 - _), fro_mul (_ - _), fro_sum, sum_le_sum (g := fun _ => 2 * an * eP 0) fun b _ => ?_, mul_le_mul_of_nonneg' a1 K (norm_nonneg _) (fro_nn.trans a1),
    mul_le_mul a (P 1 (by simp)) fro_nn this]; simp [hf]; linarith
  --> b : Fin (NY z) × Fin 9;  x✝ : b ∈ univ
  --> ⊢ fro (𝐄.2 b * 𝐀 * (diagonal c * (𝐀ᵀ * ops 𝐄 (tra (enc b)) * 𝐀 * R) - (toM (g + 1) (g + 1) (YP.get (enc b)))ᵀ)) ≤ 2 * an * eP 0
  exact (fro_mul _).trans (mul_le_mul (by grw [l2_opNorm_mul, ext_norm, a]) ((P _ (by simp)).trans (by simp)) fro_nn (by positivity))

theorem finalQ (K : ∀ i j, |(J - 1) i j| ≤ 2 * S.dK) (gj : Gd (qq _) (qq _) 0 J) (y : Fin (NY z)) (D : Fin 9 → Fin 9 → Mat (Ix (g + 1))) (t : ∀ a b, (D a b)ᵀ = D b a)
    (hD : ∀ a b, D a b = 𝐀ᵀ * (((𝐄).2 (y, a))ᵀ * (𝐄).2 (y, b)) * 𝐀 - 𝐀ᵀ * ((𝐄).2 (y, a))ᵀ * 𝐀 * (R * J) * (𝐀ᵀ * ((𝐄).2 (y, b))ᵀ * 𝐀)ᵀ) :
    √(∑ a, ∑ b, ∑ i : Ix _, ∑ j : Ix _, S.cv i * S.cv j * D a b i j ^ 2) ≤ S.qs y + 9 * S.c1 * S.eQ := by
  obtain ⟨_, rfl, _, _, _, rfl, _, _, _, rfl, _, _, c, _, cok, _, rfl, _, _, _, _, _, rt, _, _, dK, _, _, _, _, _, _, _, _, _, _, _, _, _, _, _, _, _, _, _, _, _, _, _,
    xl, zl, SX, dz, qa, ha, qb, hb, sh, hs, Q, mq, e1, base, _, rfl, qs, hq, qok, eQ, he⟩ := S
  --> cq✝ cf✝ : ℕ → ℕ;  cf_eq✝ : cf✝ = fun i => CD (g / 16) i;  c : ℕ → ℝ;  cv_eq✝ : c = fun i => vl (cf✝ i)
  --> w_eq✝ : w✝ = fun u j => e u j * |c j|;  rt : Right m (g + 1) X eb;  dK : ℝ
  --> dK_eq✝ : dK = dl✝ + rt.e 0;  S✝ : Sparse D✝ g (g + 1) 15 cq✝ fun s b i => A s i b
  --> hc_eq✝ : hc✝ = fun s j b => mac (HA s j b) (1152921504606846976 - cf✝ j) 576460752303423488
  --> dH✝ : Dst D✝ (g + 1) g 15 cq✝ 33554432 hc✝ fun s j b => 576460752303423488;  qa : ℕ → ℕ
  --> ha : qa = fun f => tra (2 + f / 9);  qb : ℕ → ℕ;  hb : qb = fun f => tra (2 + (f / 9 / 9 * 9 + f % 9))
  --> sh : ℕ → ℕ;  hs : sh = fun f => ASH (qa f) + 15 * ASH (qb f);  e1 : ℝ;  qs : ℕ → ℝ;  eQ : ℝ
  --> res_eq✝ : res✝ = √(2 * yn✝ ^ 2 + qn✝ ^ 2);  D_eq✝ : D✝ = DC z;  cq_eq✝ : cq✝ = fun s => CQ z s
  --> YP✝ : Fam (NA z) (g + 1) (g + 1) 1 ASH fun a j i => mac (rt.Z.res.get (tra a) i j) (cf✝ i) 576460752303423488
  --> dG✝ : G.Top z (g + 1) X (eb 0 ^ 2);  an_eq✝ : an✝ = √(1 + dG✝.t + dG✝.l)
  --> xl : RowSum (NA z) ASH (g + 1) (g + 1) fun a i j => if a = 1 then 576460752303423488 else X a i j
  --> zl : RowSum (NA z) ASH (g + 1) (g + 1) fun a i j => if a = 1 then 576460752303423488 else rt.Z.res.get a i j
  --> SX : Sparse (NA z) (g + 1) (g + 1) 1 ASH fun a j k => if a < 2 then 576460752303423488 else bump (X a j k) / 16 * 16
  --> dz : Dns (NA z) (g + 1) (g + 1) 1 ASH rt.Z.res.get
  --> Q : Prodt (NY z * 9 * 9) sh (fun f => f) (fun f => LIVE m (qa f)) (fun f => 0) qa qb (NA z) (g + 1) ASH dz.T (NA z) (g + 1) 1 ASH SX.L.c.ptr SX.L.c.T SX.tot (g + 1) 1 1 dz.my.fb SX.my.fb
  --> qok : ∀ y < NY z, qs y < 1
  --> cok : 0 < NN (g + 1) ∧ ∀ i < NN (g + 1), cf✝ i < 1152921504606846976 ∧ 1e-12 < |c i|
  --> c2_eq✝ : c2✝ = √(∑ i ∈ range (NN (g + 1)), c i ^ 2)
  --> one✝ : ∀ i < NN (g + 1), ∀ j < NN (g + 1), |vl (rt.Z.res.get 0 i j) - vl (eye i j)| < dl✝
  --> small✝ : ↑(NN (g + 1)) * dK < 1e-3;  eF_eq✝ : eF✝ = √↑(NN g * D✝) * (eha * c2✝ + ulp * √↑(NN (g + 1)))
  --> eP_eq✝ : eP✝ = fun u => √↑(NN (g + 1)) * (rt.e u * c2✝ + ulp * √↑(NN (g + 1)))
  --> he : eQ = e1 + edot (g + 1) 1 + zl.l * (eb 0 ^ 2 + 16 * ulp) + (rt.e 0 + (zl.l + ↑(NN (g + 1)) * rt.e 0) * 2 * dK) * (xl.l + ↑(NN (g + 1)) * eb 0 ^ 2)
  --> mq : Mix (3 * m + 2) sh (fun c => CSH z c) GG;  my✝ : Mix (3 * m) (fun c => CSH z c) ASH YP✝.get
  --> MY✝ : Fam (NC z) (g + 1) (g + 1) 1 (fun c => CSH z c) my✝.out
  --> dy✝ : Dns (NC z) (g + 1) (g + 1) 1 (fun c => CSH z c) MY✝.get
  --> y0✝ : Prodt D✝ cq✝ (fun s => terms_lo (65536 * z + s)) (fun s => terms_len (65536 * z + s)) (fun s => 0) terms_key TSRC (NC z) (g + 1) (fun c => CSH z c) dy✝.T D✝ g 15 cq✝ S✝.L.c.ptr S✝.L.c.T S✝.tot (g + 1) 0 15 dy✝.my.fb S✝.my.fb
  --> dY✝ : Dst D✝ (g + 1) g 15 cq✝ 131072 y0✝.out hc✝
  --> yok✝ : ∀ s < D✝, ∀ b < NN g, ↑(terms_len (65536 * z + s)) * edot (g + 1) 0 + my✝.e * (↑(y0✝.off s b * 16) * ulp) < ey✝
  --> base : ∀ f < NY z * 9 * 9, mq.e + ∑ c ∈ range (NC z), |coQ m f c| * (↑(mems_len (512 * z + c)) * edot g 0) < e1
  --> yn_eq✝ : yn✝ = an✝ * (dY✝.l + √↑(NN g * D✝) * (ey✝ * √↑(NN (g + 1))) + eF✝ + an✝ * (eP✝ 1 + ↑(NY z * 9) * (2 * eP✝ 0)) + (dH✝.l + eF✝) * (↑(NN (g + 1)) * dK)) / 0.999
  --> d✝ : Dot (NA z) (g + 1) (g + 1) (fun a i j => vl (X a i j) * c j) (fun a i j => vl (X a i j) * c i) (fun a i j => e (ish a) i * w✝ (ish a) j) (fun a i j => e (ish a) j * w✝ (ish a) i) (fun a => eb (ish a) ^ 2 * ∑ i ∈ range (NN (g + 1)), |c i|) fun a => eb (ish a) ^ 2 * ∑ i ∈ range (NN (g + 1)), |c i|
  --> qn_eq✝ : qn✝ = ∑ y ∈ range (NY z), (qs y + (9 * ∑ i ∈ range (NN (g + 1)), |c i|) * eQ)
  --> hq : qs = fun y => √(∑ f ∈ range 81, if LIVE m (qa (y * 81 + f)) * LIVE m (qb (y * 81 + f)) = 0 then 0 else ∑ i ∈ range (NN (g + 1)), |c i| * ∑ k ∈ range (WW (g + 1)), (fun f i j => if NN (g + 1) ≤ j ∨ RANK (g + 1) j < RANK (g + 1) i then 0 else |c j| * (↑(gap (mq.out f i j) (Q.out f i j)) ^ 2 * ↑(if RANK (g + 1) i < RANK (g + 1) j then 2 else 1))) (y * 81 + f) i (colm (g + 1) (g + 1) 1 (sh (y * 81 + f)) i k)) * ulp
  --> ⊢ (long)
  dsimp only at Z K ⊢; clear * - O s Z K gj t hD cok ha hb hs base hq qok he
  --> Z : Ap z (g + 1) (g + 1) rt.Z.res.get (fun x => 𝐀ᵀ * ops 𝐄 x * 𝐀 * R) fun u x x_1 => rt.e u
  --> K : ∀ (i j : Ix (g + 1)), |(J - 1) i j| ≤ 2 * dK
  --> ⊢ √(∑ a, ∑ b, ∑ i, ∑ j, c ↑i * c ↑j * D a b i j ^ 2) ≤ qs ↑y + (9 * ∑ i ∈ range (NN (g + 1)), |c i|) * eQ
  let f (a b : Fin 9) := y.1 * 81 + (a.1 * 9 + b.1)
  have u := ulp_pos
  --> u : 0 < ulp
  have F a b : f a b < NY z * 9 * 9 ∧ f a b / 9 = y * 9 + a ∧ f a b % 9 = b := by simp only [f]; /-> ⊢ ↑y * 81 + (↑a * 9 + ↑b) < NY z * 9 * 9 ∧ (↑y * 81 + (↑a * 9 + ↑b)) / 9 = ↑y * 9 + ↑a ∧ (↑y * 81 + (↑a * 9 + ↑b)) % 9 = ↑b -/ omega
  have q a b : qa (f a b) = tra (enc (y, a)) ∧ qb (f a b) = tra (enc (y, b)) := by simp [ha, hb, F, enc, idx a.2]
  have T a : ((𝐄).2 (y, a))ᵀ = ops 𝐄 (tra (enc (y, a))) := by simp [s.2]
  have l a : tra (enc (y, a)) < NA z := by simp
  have rs {x M e} (h : Ap z (g + 1) (g + 1) x M e) (S : RowSum (NA z) ASH (g + 1) (g + 1) fun a i j => if a = 1 then 𝐎 else x a i j) {d} (k : ∀ i j, e 0 i j ≤ d) a i :
      ∑ j, |toM _ (g + 1) (x (tra (enc (y, a)))) i j| ≤ S.l ∧ ∑ j, |M (tra (enc (y, a))) i j| ≤ S.l + NN (g + 1) * d := by
    have := S.le (fun a l i j => by dsimp only; split; simp; exact h.fx a l i j) (l a) i
    --> this : ∑ j, |toM (g + 1) (g + 1) (fun i j => if tra (enc (y, a)) = 1 then 576460752303423488 else x (tra (enc (y, a))) i j) i j| ≤ S.l
    refine ⟨by simpa using this, ?_⟩
    --> ⊢ ∑ j, |M (tra (enc (y, a))) i j| ≤ S.l + ↑(NN (g + 1)) * d
    grw [← this, ← nsmul_eq_mul, ← Fin.sum_const, ← sum_add_distrib]; gcongr with j
    --> j : Ix (g + 1);  a✝ : j ∈ univ
    --> ⊢ |M (tra (enc (y, a))) i j| ≤ |toM (g + 1) (g + 1) (fun i j => if tra (enc (y, a)) = 1 then 576460752303423488 else x (tra (enc (y, a))) i j) i j| + d
    grw [← k i j, ← sub_le_iff_le_add', abs_sub_abs_le_abs_sub, abs_sub_comm]; /-> ⊢ |… - M (tra (enc (y, a))) i j| ≤ e 0 i j -/ simpa using h.le _ (l a) i j
  have v a b (i j : Ix _) : |∑ k : Ix (g + 1), vl (rt.Z.res.get (tra (enc (y, a))) i k) * vl (bump (X (tra (enc (y, b))) j k) / 16 * 16) -
      (𝐀ᵀ * ((𝐄).2 (y, a))ᵀ * 𝐀 * (R * J) * (𝐀ᵀ * ((𝐄).2 (y, b))ᵀ * 𝐀)ᵀ) i j| ≤ eQ - e1 - edot (g + 1) 1 := by
    have p := rs Z zl (fun _ _ => le_rfl) a i
    --> p : ∑ j, |toM (g + 1) (g + 1) (rt.Z.res.get (tra (enc (y, a)))) i j| ≤ zl.l ∧ ∑ j, |(𝐀ᵀ * ops 𝐄 (tra (enc (y, a))) * 𝐀 * R) i j| ≤ zl.l + ↑(NN (g + 1)) * rt.e 0
    have c1 := ent_mul (X := (toM _ _ (fun j k => bump (X (tra (enc (y, b))) j k) / 16 * 16) - _)ᵀ) p.1 (fun k => near (val_bump _) ((O.ap.le _ (l b) j k).trans (Eb'.sq O.eb ..))) i
    --> c1 : |(toM (g + 1) (g + 1) (rt.Z.res.get (tra (enc (y, a)))) * ((toM (g + 1) (g + 1) fun j k => bump (X (tra (enc (y, b))) j k) / 16 * 16) - 𝐀ᵀ * ops 𝐄 (tra (enc (y, b))) * 𝐀)ᵀ) i j| ≤ zl.l * (16 * ulp + eb (ish (tra (enc (y, b)))) ^ 2)
    have c2 := mul_ent (A := toM _ _ _ - _ - _ * (J - 1)) (X := (𝐀ᵀ * ops 𝐄 (tra (enc (y, b))) * 𝐀)ᵀ) (fun k => norm_sub_le_of_le (E := ℝ) (Z.le _ (l a) i k) (ent_mul p.2 (K · k) i)) (rs O.ap xl (Eb'.sq O.eb 0) b j).2 i
    --> c2 : |((toM (g + 1) (g + 1) (rt.Z.res.get (tra (enc (y, a)))) - 𝐀ᵀ * ops 𝐄 (tra (enc (y, a))) * 𝐀 * R - 𝐀ᵀ * ops 𝐄 (tra (enc (y, a))) * 𝐀 * R * (J - 1)) * (𝐀ᵀ * ops 𝐄 (tra (enc (y, b))) * 𝐀)ᵀ) i j| ≤ (rt.e (ish (tra (enc (y, a)))) + (zl.l + ↑(NN (g + 1)) * rt.e 0) * (2 * dK)) * (xl.l + ↑(NN (g + 1)) * eb 0 ^ 2)
    refine le_of_eq_of_le (congrArg _ ?_) ((abs_add_le ..).trans ((add_le_add c1 c2).trans (by simp [he]; /-> ⊢ zl.l * (16 * ulp + eb 0 ^ 2) + (rt.e 0 + (zl.l + ↑(NN (g + 1)) * rt.e 0) * (2 * dK)) * (xl.l + ↑(NN (g + 1)) * eb 0 ^ 2) ≤ e1 + edot (g + 1) 1 + zl.l * (eb 0 ^ 2 + 16 * ulp) + (rt.e 0 + (zl.l + ↑(NN (g + 1)) * rt.e 0) * 2 * dK) * (xl.l + ↑(NN (g + 1)) * eb 0 ^ 2) - e1 - edot (g + 1) 1 -/ linarith)))
    --> ⊢ … = (toM (g + 1) (g + 1) (rt.Z.res.get (tra (enc (y, a)))) * ((toM (g + 1) (g + 1) fun j k => bump (X (tra (enc (y, b))) j k) / 16 * 16) - 𝐀ᵀ * ops 𝐄 (tra (enc (y, b))) * 𝐀)ᵀ) i j + ((toM (g + 1) (g + 1) (rt.Z.res.get (tra (enc (y, a)))) - 𝐀ᵀ * ops 𝐄 (tra (enc (y, a))) * 𝐀 * R - 𝐀ᵀ * ops 𝐄 (tra (enc (y, a))) * 𝐀 * R * (J - 1)) * (𝐀ᵀ * ops 𝐄 (tra (enc (y, b))) * 𝐀)ᵀ) i j
    simp only [T, transpose_sub, Matrix.mul_sub, Matrix.sub_mul, Matrix.sub_apply, Matrix.mul_one, Matrix.mul_assoc]; rw [Matrix.mul_apply (N := (toM _ _ _)ᵀ)]; simp only [toM, of_apply, transpose_apply]; ring
  have ed g w : 0 ≤ edot g w := by rw [edot_eq]; /-> ⊢ 0 ≤ (fun g wide => (↑(WW g / 5 + 1) * (0.5 + ↑(7 * wide)) + 8) * ulp) g w -/ positivity
  have co a b : (3 * m + 2) / 3 = m ∧ f a b < coF (3 * m + 2) ∧ coK (3 * m + 2) = NC z := by simp [coF_eq, coK_eq, Nat.mul_add_div, F]
  have e0 : 0 ≤ eQ := by
    have : 0 ≤ e1 := by refine le_trans (add_nonneg ((mq.ok _ (co 0 0).2.1).1.le.trans' ?_) ?_) (base _ (F 0 0).1).le <;> clear * - u <;> simp only [COE_eq, edot_eq] <;> positivity
    linarith only [this, ed (g + 1) 1, (abs_nonneg _).trans (v 0 0 0 0)]
  have := rank_sum univ ⟨fun p : Fin 9 × Fin 9 × Ix (g + 1) × Ix (g + 1) => (p.2.1, p.1, p.2.2.swap), fun p => (p.2.1, p.1, p.2.2.swap), fun _ => rfl, fun _ => rfl⟩ mem_univ (RANK (g + 1) ·.2.2.1)
    (fun p => c p.2.2.1 * c p.2.2.2) (fun (a, b, i, j) => D a b i j) (fun (a, b, i, j) => if LIVE m (qa (f a b)) * LIVE m (qb (f a b)) = 0 then 0 else
      if On 1 (sh (f a b)) i j then gap (mq.out (f a b) i j) (Q.out (f a b) i j) * ulp else 0) (δ := qs y) (fun p => ⟨rfl, mul_comm .., congr($(t _ _) _ _)⟩) e0 ?_ ?_
  --> this : √(∑ a, c ↑a.2.2.1 * c ↑a.2.2.2 * (match a with | (a, b, i, j) => D a b i j) ^ 2) ≤ qs ↑y + √(∑ a, |c ↑a.2.2.1 * c ↑a.2.2.2|) * eQ
  · simp [Fintype.sum_prod_type, ← sum_mul_sum] at this; grw [this, sum_range, Real.sqrt_mul_self (by positivity)]; /-> this : √(∑ x, ∑ x_1, ∑ x_2, ∑ x_3, c ↑x_2 * c ↑x_3 * D x x_1 x_2 x_3 ^ 2) ≤ qs ↑y + √9 * (√9 * √((∑ i, |c ↑i|) * ∑ i, |c ↑i|)) * eQ  ⊢ qs ↑y + √9 * (√9 * ∑ i, |c ↑i|) * eQ ≤ qs ↑y + (9 * ∑ i, |c ↑i|) * eQ -/ simp [← mul_assoc]
  · rw [hq]; nth_rw 2 [← Real.sqrt_sq u.le]; dsimp only; rw [← Real.sqrt_mul' _ (sq_nonneg _), sum_mul_range 9 9]
    simp only [Fintype.sum_prod_type, sum_range (n := 9), sum_range (n := NN _), Finset.sum_mul]; congr! 3 with a _ b
    --> a : Fin 9;  a✝¹ : a ∈ univ;  b : Fin 9;  a✝ : b ∈ univ  ⊢ (long)
    split; simp; rw [Finset.sum_mul]; congr! 1 with i
    --> h✝ : ¬LIVE m (qa (f a b)) * LIVE m (qb (f a b)) = 0;  i : Ix (g + 1);  a✝ : i ∈ univ  ⊢ (long)
    rw [sum_col (g + 1) 1 (sh (f a b)) i fun _ e => if_pos (.inl (not_lt.1 e)), Finset.mul_sum, Finset.sum_mul]; congr! 1 with j
    --> j : Ix (g + 1);  a✝ : j ∈ univ  ⊢ (long)
    by_cases o : On 1 (sh (f a b)) i j; swap; /-> o : ¬On 1 (sh (f a b)) i j  ⊢ (long) -/ simp [if_neg o]
    --> o : On 1 (sh (f a b)) i j  ⊢ (long)
    rw [if_pos o, if_pos o, o.col]; simp [j.2.not_ge]; simp only [f]; ring_nf
  rintro ⟨a, b, i, j⟩ r; dsimp only; rw [hD]; split_ifs with k o <;> intro p
  --> a b : Fin 9;  i j : Ix (g + 1)
  --> r : RANK (g + 1) ↑(a, b, i, j).2.2.1 ≤ RANK (g + 1) ↑({ toFun := fun p => (p.2.1, p.1, p.2.2.swap), invFun := fun p => (p.2.1, p.1, p.2.2.swap), left_inv := ⋯, right_inv := ⋯ } (a, b, i, j)).2.2.1
  --> k : LIVE m (qa (f a b)) * LIVE m (qb (f a b)) = 0;  p : |c ↑i * c ↑j| * 0 ^ 2 ≤ qs ↑y ^ 2
  --> ⊢ |(𝐀ᵀ * ((𝐄.2 (y, a))ᵀ * 𝐄.2 (y, b)) * 𝐀 - 𝐀ᵀ * (𝐄.2 (y, a))ᵀ * 𝐀 * (R * J) * (𝐀ᵀ * (𝐄.2 (y, b))ᵀ * 𝐀)ᵀ) i j| ≤ 0 + eQ
  · simp only [q, mul_eq_zero] at k; /-> k : LIVE m (tra (enc (y, a))) = 0 ∨ LIVE m (tra (enc (y, b))) = 0 -/ rcases k with k | k <;> simpa [ext, live_eq _ k]
  swap
  --> a b : Fin 9;  i j : Ix (g + 1)
  --> r : RANK (g + 1) ↑(a, b, i, j).2.2.1 ≤ RANK (g + 1) ↑({ toFun := fun p => (p.2.1, p.1, p.2.2.swap), invFun := fun p => (p.2.1, p.1, p.2.2.swap), left_inv := ⋯, right_inv := ⋯ } (a, b, i, j)).2.2.1
  --> k : ¬LIVE m (qa (f a b)) * LIVE m (qb (f a b)) = 0;  o : ¬On 1 (sh (f a b)) i j
  --> p : |c ↑i * c ↑j| * 0 ^ 2 ≤ qs ↑y ^ 2
  --> ⊢ |(𝐀ᵀ * ((𝐄.2 (y, a))ᵀ * 𝐄.2 (y, b)) * 𝐀 - 𝐀ᵀ * (𝐄.2 (y, a))ᵀ * 𝐀 * (R * J) * (𝐀ᵀ * (𝐄.2 (y, b))ᵀ * 𝐀)ᵀ) i j| ≤ 0 + eQ
  · rw [T, T, ← ops_enc 𝐄, ← Matrix.mul_assoc _ R, Matrix.sub_apply, not_imp_comm.1 ((O.ga.tr.mul ((O.ge _ (l a)).mul (O.ge _ (by simp)))).mul O.ga i j),
      not_imp_comm.1 (((Z.gd _ (l a)).mul gj).mul (O.ap.gd _ (l b)).tr i j)]; /-> ⊢ |0 - 0| ≤ 0 + eQ -/ simpa
    --> ⊢ ¬qq (g + 1) j = ↑(ASH (tra (enc (y, a)))) + 0 + -↑(ASH (tra (enc (y, b)))) + qq (g + 1) i
    all_goals have := (tra_spec (enc (y, b)) ((NA_gt _).2.2 _)).2.2.2.2.2; push_cast [On, hs, q] at o; clear * - o this; grind only
  --> a b : Fin 9;  i j : Ix (g + 1)
  --> r : RANK (g + 1) ↑(a, b, i, j).2.2.1 ≤ RANK (g + 1) ↑({ toFun := fun p => (p.2.1, p.1, p.2.2.swap), invFun := fun p => (p.2.1, p.1, p.2.2.swap), left_inv := ⋯, right_inv := ⋯ } (a, b, i, j)).2.2.1
  --> k : ¬LIVE m (qa (f a b)) * LIVE m (qb (f a b)) = 0;  o : On 1 (sh (f a b)) i j
  --> p : |c ↑i * c ↑j| * (↑(gap (mq.out (f a b) ↑i ↑j) (Q.out (f a b) ↑i ↑j)) * ulp) ^ 2 ≤ qs ↑y ^ 2
  --> ⊢ |(𝐀ᵀ * ((𝐄.2 (y, a))ᵀ * 𝐄.2 (y, b)) * 𝐀 - 𝐀ᵀ * (𝐄.2 (y, a))ᵀ * 𝐀 * (R * J) * (𝐀ᵀ * (𝐄.2 (y, b))ᵀ * 𝐀)ᵀ) i j| ≤ ↑(gap (mq.out (f a b) ↑i ↑j) (Q.out (f a b) ↑i ↑j)) * ulp + eQ
  obtain ⟨p1, p2, p⟩ := gap_ok (x := mq.out (f a b) i j) (y := Q.out (f a b) i j) (by
    --> ⊢ ↑(gap (mq.out (f a b) ↑i ↑j) (Q.out (f a b) ↑i ↑j)) < 2 ^ 200
    have : 0 ≤ qs y := by rw [hq]; /-> ⊢ 0 ≤ (fun y => √(∑ f ∈ range 81, if LIVE m (qa (y * 81 + f)) * LIVE m (qb (y * 81 + f)) = 0 then 0 else ∑ i ∈ range (NN (g + 1)), |c i| * ∑ k ∈ range (WW (g + 1)), (fun f i j => if NN (g + 1) ≤ j ∨ RANK (g + 1) j < RANK (g + 1) i then 0 else |c j| * (↑(gap (mq.out f i j) (Q.out f i j)) ^ 2 * ↑(if RANK (g + 1) i < RANK (g + 1) j then 2 else 1))) (y * 81 + f) i (colm (g + 1) (g + 1) 1 (sh (y * 81 + f)) i k)) * ulp) ↑y -/ positivity
    grw [qok y y.2, abs_mul, ← (cok.2 i i.2).2, ← (cok.2 j j.2).2, ulp_eq] at p; /-> p : 1e-12 * 1e-12 * (↑(gap (mq.out (f a b) ↑i ↑j) (Q.out (f a b) ↑i ↑j)) * (1 / 18014398509481984)) ^ 2 < 1 ^ 2 -/ exact lt_of_pow_lt_pow_left₀ 2 (by simp) (by norm_num at p ⊢; linarith only [p]))
  --> p1 : Ok (mq.out (f a b) ↑i ↑j);  p2 : Ok (Q.out (f a b) ↑i ↑j)
  --> p : |vl (mq.out (f a b) ↑i ↑j) - vl (Q.out (f a b) ↑i ↑j)| = … * ulp
  have a1 := mq.near (co a b) O.fg o p1 (O.gg i j r)
  --> a1 : |vl (mq.out (f a b) ↑i ↑j) - ∑ k ∈ range (NC z), CO (3 * m + 2) (f a b) k * (𝐀ᵀ * kroneckerMap (fun x1 x2 => x1 * x2) 1 (EE m k) * 𝐀) i j| ≤ mq.e + ∑ k ∈ range (NC z), |CO (3 * m + 2) (f a b) k| * (↑(mems_len (512 * z + k)) * edot g 0)
  simp only [show CO (3 * m + 2) = coQ m by simp [CO_eq, Nat.mul_add_div]] at a1; grw [base _ (F a b).1] at a1
  --> a1 : |vl (mq.out (f a b) ↑i ↑j) - ∑ x ∈ range (NC z), coQ m (f a b) x * (𝐀ᵀ * kroneckerMap (fun x1 x2 => x1 * x2) 1 (EE m x) * 𝐀) i j| < e1
  have a2 := Q.near Z.fx (fun a l i j => by dsimp only; split; simp; exact O.ap.fx.bump.round a l i j) ⟨by simp, fun _ _ _ => by dsimp only; split <;> simp⟩ (F a b).1 o p2
  --> a2 : |vl (Q.out (f a b) ↑i ↑j) - ∑ t ∈ range (LIVE m (qa (f a b))), ∑ k, vl (rt.Z.res.get (0 + qa (f a b + t)) ↑i ↑k) * vl (if qb (f a b + t) < 2 then 576460752303423488 else bump (X (qb (f a b + t)) ↑j ↑k) / 16 * 16)| ≤ ↑(LIVE m (qa (f a b))) * edot (g + 1) 1
  simp only [show LIVE m (qa (f a b)) = 1 by clear * - k; simp [LIVE_eq] at k ⊢; omega, sum_range_one, add_zero, zero_add] at a2
  --> a2 : |vl (Q.out (f a b) ↑i ↑j) - ∑ x, vl (rt.Z.res.get (qa (f a b)) ↑i ↑x) * vl (if qb (f a b) < 2 then 576460752303423488 else bump (X (qb (f a b)) ↑j ↑x) / 16 * 16)| ≤ ↑1 * edot (g + 1) 1
  simp only [q, show ¬tra (enc (y, b)) < 2 by rw [(enc_eq _).1]; simp [enc], if_false, Nat.cast_one] at a2
  --> a2 : |vl (Q.out (f a b) ↑i ↑j) - ∑ x, vl (rt.Z.res.get (tra (enc (y, a))) ↑i ↑x) * vl (bump (X (tra (enc (y, b))) ↑j ↑x) / 16 * 16)| ≤ 1 * edot (g + 1) 1
  have a3 := v a b i j
  --> a3 : |∑ k, vl (rt.Z.res.get (tra (enc (y, a))) ↑i ↑k) * vl (bump (X (tra (enc (y, b))) ↑j ↑k) / 16 * 16) - (𝐀ᵀ * (𝐄.2 (y, a))ᵀ * 𝐀 * (R * J) * (𝐀ᵀ * (𝐄.2 (y, b))ᵀ * 𝐀)ᵀ) i j| ≤ eQ - e1 - edot (g + 1) 1
  rw [show ((𝐄).2 (y, a))ᵀ * (𝐄).2 (y, b) = ∑ c ∈ range (NC z), coQ m (f a b) c • (1 : Mat (Ix g)) ⊗ₖ EE m c by
    convert! congr((1 : Mat (Ix g)) ⊗ₖ $((EE_sum y fun u v => ∑ s ∈ range (LD z y), lop m y a s u * lop m y b s v).symm)) using 1
    --> ⊢ (𝐄.2 (y, a))ᵀ * 𝐄.2 (y, b) = kroneckerMap (fun x1 x2 => x1 * x2) 1 ((on y) (sq2 (LD z ↑y) fun u v => ∑ s ∈ range (LD z ↑y), lop m (↑y) (↑a) s u * lop m (↑y) (↑b) s v))
    · simp [ext, ← kroneckerMap_transpose, ← mul_kronecker_mul, CC_P, ← map_mul, sum_range]; /-> ⊢ kroneckerMap (fun x1 x2 => x1 * x2) 1 ((on y) ((sq2 (LD z ↑y) (lop m ↑y ↑a))ᵀ * sq2 (LD z ↑y) (lop m ↑y ↑b))) = kroneckerMap (fun x1 x2 => x1 * x2) 1 ((on y) (sq2 (LD z ↑y) fun u v => ∑ i, lop m (↑y) (↑a) (↑i) u * lop m (↑y) (↑b) (↑i) v)) -/ rfl
    --> ⊢ … = kroneckerMap (fun x1 x2 => x1 * x2) 1 (∑ c ∈ range (NC z), (if CY z c = ↑y then ∑ s ∈ range (LD z ↑y), lop m (↑y) (↑a) s (CS z c) * lop m (↑y) (↑b) s (CT z c) else 0) • EE m c)
    · simp only [coQ_eq, F, idx a.2]; ext; /-> i✝ j✝ : Ix g × Conf z  ⊢ (∑ x ∈ range (NC z), (if CY z x = ↑y then ∑ x_1 ∈ range (LD z ↑y), lop m (↑y) (↑a) x_1 (CS z x) * lop m (↑y) (↑b) x_1 (CT z x) else 0) • kroneckerMap (fun x1 x2 => x1 * x2) 1 (EE m x)) i✝ j✝ = kroneckerMap (fun x1 x2 => x1 * x2) 1 … i✝ j✝ -/ simp [Matrix.sum_apply, one_apply, -ite_smul]]
  --> ⊢ |((𝐀ᵀ * ∑ c ∈ range (NC z), coQ m (f a b) c • kroneckerMap (fun x1 x2 => x1 * x2) 1 (EE m c)) * 𝐀 - …) i j| ≤ …
  simp only [Matrix.mul_sum, Matrix.sum_mul, Matrix.sum_apply, Matrix.sub_apply, Matrix.mul_smul, smul_mul, Matrix.smul_apply, smul_eq_mul]
  --> ⊢ |∑ x ∈ range (NC z), coQ m (f a b) x * (𝐀ᵀ * kroneckerMap (fun x1 x2 => x1 * x2) 1 (EE m x) * 𝐀) i j - (𝐀ᵀ * (𝐄.2 (y, a))ᵀ * 𝐀 * (R * J) * (𝐀ᵀ * (𝐄.2 (y, b))ᵀ * 𝐀)ᵀ) i j| ≤ …
  replace p := p.le; rw [abs_lt] at a1; rw [abs_le] at p a2 a3 ⊢; constructor <;> linarith only [p, a1, a2, a3]
end

theorem _root_.G.Final.spec : Trial 𝐄 𝐄 S.d.mean S.res := by
  have := NeZero.of_pos (S.n_eq ▸ S.cok.1)
  --> this : NeZero (NN (g + 1))
  obtain ⟨-, -, Z⟩ := S.rt.spec O.ap O.eb
  --> Z : Ap z (g + 1) (g + 1) S.rt.Z.res.get (fun x => 𝐀ᵀ * ops 𝐄 x * 𝐀 * (toM (g + 1) (g + 1) (S.rt.N.get 0))ᵀ) fun u x x_1 => S.rt.e u
  generalize hR : (toM _ _ (S.rt.N.get 0))ᵀ = R at Z
  --> R : Matrix (Ix (g + 1)) (Ix (g + 1)) ℝ;  hR : (toM (g + 1) (g + 1) (S.rt.N.get 0))ᵀ = R
  --> Z : Ap z (g + 1) (g + 1) S.rt.Z.res.get (fun x => 𝐀ᵀ * ops 𝐄 x * 𝐀 * R) fun u x x_1 => S.rt.e u
  have K (i j : Ix (g + 1)) : |((1 : Mat (Ix (g + 1))) - 𝐀ᵀ * 𝐀 * R) i j| ≤ S.dK := S.dK_eq ▸ near (b := vl (S.rt.Z.res.get 0 i j)) (by simpa [abs_sub_comm] using (S.one i (i.2.trans_eq S.n_eq.symm) j (j.2.trans_eq S.n_eq.symm)).le) (by simpa using! Z.le 0 (by simp) i j)
  obtain ⟨J, j, j1, j2⟩ := near_inv K (S.n_eq ▸ S.small)
  --> J : Mat (Fin (NN (g + 1)));  j : 𝐀ᵀ * 𝐀 * R * J = 1;  j1 : ‖J‖ ≤ 1 / 0.999
  --> j2 : ∀ (i j : Fin (NN (g + 1))), |(J - 1) i j| ≤ 2 * S.dK
  have gj : Gd (qq _) (qq _) 0 J := fun a b e => by
    --> S : Final m g A HA GG X e✝ eb eha;  O : Out m g B A HA GG X e✝ eb eha;  a b : Ix (g + 1)
    --> e : J a b ≠ 0  ⊢ qq (g + 1) b = 0 + qq (g + 1) a
    let P : Mat (Ix (g + 1)) := diagonal fun i => if qq _ i = qq _ a then 1 else 0
    have : P * (𝐀ᵀ * 𝐀 * R) = 𝐀ᵀ * 𝐀 * R * P := by ext i j; have := Z.gd 0 (by simp) i j; simp [P] at this ⊢; clear * - this; /-> e : ℕ → ℕ → ℝ;  S : Final m g A HA GG X e eb eha;  i j : Ix (g + 1);  this : ¬(𝐀ᵀ * 𝐀 * R) i j = 0 → qq (g + 1) j = qq (g + 1) i  ⊢ (if qq (g + 1) i = qq (g + 1) a then (𝐀ᵀ * 𝐀 * R) i j else 0) = if qq (g + 1) j = qq (g + 1) a then (𝐀ᵀ * 𝐀 * R) i j else 0 -/ grind only
    generalize 𝐀ᵀ * 𝐀 * R = G at this j
    --> G : Matrix (Ix (g + 1)) (Ix (g + 1)) ℝ;  this : P * G = G * P;  j : G * J = 1
    have := congr((J * $this * J) a b); rw [mul_assoc, mul_assoc, j, ← mul_assoc J G, mul_eq_one_comm.1 j] at this
    --> this : (J * (P * 1)) a b = (1 * P * J) a b
    simp [P] at this; clear * - this e; /-> this : ¬qq (g + 1) b = qq (g + 1) a → 0 = J a b -/ grind only
  --> gj : Gd (qq (g + 1)) (qq (g + 1)) 0 J
  obtain _ | ⟨⟨o⟩⟩ := isEmpty_or_nonempty (Ix g); simp [Subsingleton.elim 𝐀 0] at j
  --> o : Ix g
  have r := resid (δ := S.yn) s ((mul_assoc ..).symm.trans j) (by
    --> ⊢ ‖𝐀‖ * fro (app 𝐄 𝐄 ((𝐀 * diagonal fun i => S.cv ↑i) * 𝐀ᵀ) * 𝐀 * (R * J)) ≤ S.yn
    grw [← Matrix.mul_assoc, fro_mulr, j1, ← finalY S O s Z hR o (by simpa using le_fro.trans (fro_le' K))]; ring_nf; rfl; exact fro_nn) (finalQ S O s Z j2 gj)
  --> r : fro (app 𝐄 𝐄 ((𝐀 * diagonal fun i => S.cv ↑i) * 𝐀ᵀ)) ≤ √(2 * S.yn ^ 2 + (∑ y, (S.qs ↑y + 9 * S.c1 * S.eQ)) ^ 2)
  refine ⟨_, and_assoc.1 ⟨?_, r.trans (by simp only [S.res_eq, S.qn_eq]; /-> ⊢ √(2 * S.yn ^ 2 + (∑ y, (S.qs ↑y + 9 * S.c1 * S.eQ)) ^ 2) ≤ √(2 * S.yn ^ 2 + (∑ y ∈ range (NY S.z), (S.qs y + 9 * S.c1 * S.eQ)) ^ 2) -/ rw [S.z_eq, sum_range])⟩⟩
  --> ⊢ 0.999 ≤ ip ((𝐀 * diagonal fun i => S.cv ↑i) * 𝐀ᵀ) ((𝐀 * diagonal fun i => S.cv ↑i) * 𝐀ᵀ) ∧ |ip ((𝐀 * diagonal fun i => S.cv ↑i) * 𝐀ᵀ) (app 𝐄 𝐄 ((𝐀 * diagonal fun i => S.cv ↑i) * 𝐀ᵀ))| ≤ S.d.mean
  clear * - O s; obtain ⟨_, rfl, _, _, _, rfl, _, _, _, _, _, _, c, _, _, _, rfl, _, _, _, rfl, d⟩ := S; dsimp only; clear * - O s
  --> c : ℕ → ℝ
  --> d : Dot (NA z) (g + 1) (g + 1) (fun a i j => vl (X a i j) * c j) (fun a i j => vl (X a i j) * c i) (fun a i j => e (ish a) i * (fun u j => e u j * |c j|) (ish a) j) (fun a i j => e (ish a) j * (fun u j => e u j * |c j|) (ish a) i) (fun a => eb (ish a) ^ 2 * ∑ i ∈ range (NN (g + 1)), |c i|) fun a => eb (ish a) ^ 2 * ∑ i ∈ range (NN (g + 1)), |c i|
  --> ⊢ 0.999 ≤ ip ((𝐀 * diagonal fun i => c ↑i) * 𝐀ᵀ) ((𝐀 * diagonal fun i => c ↑i) * 𝐀ᵀ) ∧ |ip ((𝐀 * diagonal fun i => c ↑i) * 𝐀ᵀ) (app 𝐄 𝐄 ((𝐀 * diagonal fun i => c ↑i) * 𝐀ᵀ))| ≤ d.mean
  have k u (i j : Ix (g + 1)) : e u i * (e u j * |c j|) ≤ eb u ^ 2 * ∑ i ∈ range (NN (g + 1)), |c i| := by grw [← mul_assoc, Eb'.sq O.eb, ← le_sum le_rfl j.1]
  refine d.spec _ _ _ _ _ (fun a l i j e => O.ap.gd a l i j (by simp at e; exact e.1)) (fun a l i j => ⟨?_, k ..⟩) fun a l i j => ⟨?_, k ..⟩ <;>
  simp only [mul_diagonal, diagonal_mul, mul_comm (c _), ← sub_mul, abs_mul] <;> exact (mul_le_mul_of_nonneg_right (O.ap.le a l i j) (abs_nonneg _)).trans_eq (by ring)

end N
end
end

section -- A.Job
set_option backward.isDefEq.respectTransparency false
set_option maxHeartbeats 600000
noncomputable section
namespace N
open Matrix Finset Filter Topology
open scoped Matrix.Norms.L2Operator Kronecker Real
variable {ι κ μ ν : Type} [Fintype ι] [DecidableEq ι] [Fintype κ] [DecidableEq κ] [Fintype μ] [DecidableEq μ] [Fintype ν] [DecidableEq ν]

open Numerics G
variable [FF] {n g z j : ℕ} {t : ℝ}

def lamx (C : Site ℝ ι (Fin n × Fin 9)) (t) := top (av 1 (Zc C 1 1 t) (Zc C 1 (up n gP) t))
theorem Mom.two {f z} (m : Mom f z) : z 2 ≤ top f * z 0 := by simpa [m.1.nn] using le_of_abs_le (m.le 2 le_rfl)
@[simp] theorem ZZ_false (B : Site ℝ ι (Fin n × _)) : ZZ false B = Zl B B := by simp [ZZ, fl]
theorem ZZ_zero (h : NN g = 1) (C : Site ℝ ι (Fin n × _)) (c) : ZZ c (ext (0 : Site ℝ (Ix g) _) C) = ZZ c C := by
  have : Unique (Ix g) := by rw [Ix, h]; /-> ⊢ Unique (Fin 1) -/ infer_instance
  let e := (Equiv.uniqueProd ι (Ix g)).symm
  ext t; refine (ZH_equiv _ (e.prodCongr e) t).symm.trans (congrArg (ZH · t) ?_)
  --> t : ℝ
  --> ⊢ (ext (twist (up n (fl c)) (ext 0 C)) (ext 0 C)).1.submatrix ⇑(e.prodCongr e) ⇑(e.prodCongr e) = (ext (twist (up n (fl c)) C) C).1
  ext; /-> i✝ j✝ : ι × ι  ⊢ … (⇑(e.prodCongr e)) (⇑(e.prodCongr e)) i✝ j✝ = (ext (twist (up n (fl c)) C) C).1 i✝ j✝ -/ simp [e, ext, twist, mix, Matrix.sum_apply, one_apply]
theorem is_empty (z g) : Is (n := NY z) z g 0 Numerics.empty := by
  refine ⟨⟨by simp [Herm], 1, by simp, by simp, by simp [mix]⟩, fun a _ i j => ?_, NA_ind ?_ ?_ fun _ => ?_⟩
  --> a : ℕ;  x✝ : a < NA z;  i j : Ix g
  --> ⊢ empty a ↑i ↑j < 1152921504606846976 ∧ (¬On 1 (ASH a) i j → empty a ↑i ↑j = 576460752303423488)
  · by_cases e : a = 0 <;> by_cases c : i = j <;> simp [Numerics.empty_eq, e, eye_eq, Fin.val_inj, c, On]
  --> ⊢ toM g g (empty 0) = ops 0 0
  all_goals ext; simp [toM, Numerics.empty_eq]

def JI (j i : ℕ) (x) (l : ℝ) := 0 ≤ l ∧ (J0 j ≤ i → ∃ B, Is (n := NY (MZ (JM j i))) (MZ (JM j i)) (16 * j + i) B x ∧ (J0 j = i → B = 0) ∧
  (J0 j < i → ∀ c, c = false ∨ J0 j = 4 → ZZ c B (tt 2) ≤ rexp (9 * l) * (lamx (CC (JM j 5)) (tt 2) ^ (i - 1 - J0 j) * ZZ c (CC (JM j (J0 j))) (tt 2))))
theorem _root_.G.Job.cm (J : Job j) (i) (l : i < 6) : Cm (JM j i) := @Cm.mk _ ⟨(J.start.2.2.1 i l).1⟩ (J.start.2.2.1 i l).2.1
theorem JI.step {i x l y} (h : JI j i x l) (J : Job j) (k : j < NJ) (s : Stage (JM j i) (16 * j + i) x) (o : Ortho (JM j i) (16 * j + i + 1) s.X s.eb)
    (e : y = fun a p q => if i < J0 j then Numerics.empty a p q else o.B a p q) (u : i < 5 := by simp) : JI j (i + 1) y (l + |o.loss|) := by
  have := J.cm i (by omega); have : Sp (16 * j + i) := ⟨by omega⟩; have : Sp (16 * j + i + 1) := ⟨by omega⟩
  refine ⟨add_nonneg h.1 (abs_nonneg _), fun v => ?_⟩
  --> v : J0 j ≤ i + 1
  --> ⊢ ∃ B, Is (MZ (JM j (i + 1))) (16 * j + (i + 1)) B y ∧ (J0 j = i + 1 → B = 0) ∧ (J0 j < i + 1 → ∀ (c : Bool), c = false ∨ J0 j = 4 → ZZ c B (tt 2) ≤ rexp (9 * (l + |o.loss|)) * (lamx (CC (JM j 5)) (tt 2) ^ (i + 1 - 1 - J0 j) * ZZ c (CC (JM j (J0 j))) (tt 2)))
  by_cases c : i < J0 j <;> simp only [c, if_true, if_false] at e <;> subst e; /-> c : i < J0 j  ⊢ ∃ B, (Is (MZ (JM j (i + 1))) (16 * j + (i + 1)) B fun a p q => empty a p q) ∧ … -/ exact ⟨0, is_empty .., by simp, by omega⟩
  --> c : ¬i < J0 j  ⊢ ∃ B, (Is (MZ (JM j (i + 1))) (16 * j + (i + 1)) B fun a p q => o.B a p q) ∧ …
  obtain ⟨B, b, p, q⟩ := h.2 (by omega); have C := CC_blk (m := JM j i)
  --> B : Site ℝ (Ix (16 * j + i)) (Fin (NY (MZ (JM j i))) × Fin 9);  b : Is (MZ (JM j i)) (16 * j + i) B x
  --> p : J0 j = i → B = 0
  --> q : J0 j < i → ∀ (c : Bool), c = false ∨ J0 j = 4 → ZZ c B (tt 2) ≤ rexp (9 * l) * (lamx (CC (JM j 5)) (tt 2) ^ (i - 1 - J0 j) * ZZ c (CC (JM j (J0 j))) (tt 2))
  --> C : Blk (CC (JM j i))
  obtain ⟨B', b', r⟩ := o.spec (s.spec b).ap (s.spec b).eb (b.1.1.ext C.1) (ext_norm B)
  --> B' : Site ℝ (Ix (16 * j + i + 1)) (Fin (NY (MZ (JM j i))) × Fin 9)
  --> b' : Is (MZ (JM j i)) (16 * j + i + 1) B' o.B
  --> r : ∀ (c : Bool), ZZ c B' (tt 2) ≤ rexp (9 * |o.loss|) * ZZ c (ext B (CC (JM j i))) (tt 2)
  obtain ⟨-, n1, m, ny⟩ := J.start
  --> n1 : NN (16 * j + J0 j) = 1
  --> m : ∀ i < 6, JM j i < NM ∧ NX (MZ (JM j i)) = 1 ∧ (i ≤ J0 j ∨ JM j i = JM j 5)
  --> ny : NY (MZ (JM j (J0 j))) = NY (MZ (JM j 5))
  replace m i l (e : J0 j < i) := (m i l).2.2.resolve_left e.not_ge
  --> m : ∀ i < 6, J0 j < i → JM j i = JM j 5
  replace ny : NY (MZ (JM j (i + 1))) = NY (MZ (JM j i)) := by clear * - m ny c u; have := m i; have := m (i + 1); /-> this✝ : i < 6 → J0 j < i → JM j i = JM j 5;  this : i + 1 < 6 → J0 j < i + 1 → JM j (i + 1) = JM j 5 -/ grind only
  generalize hl : lamx (CC (JM j 5)) _ = L at q ⊢; rw [ny]
  --> L : ℝ;  hl : lamx (CC (JM j 5)) (tt 2) = L
  --> q : J0 j < i → ∀ (c : Bool), c = false ∨ J0 j = 4 → ZZ c B (tt 2) ≤ rexp (9 * l) * (L ^ (i - 1 - J0 j) * ZZ c (CC (JM j (J0 j))) (tt 2))
  --> ⊢ ∃ B, … ∧ (J0 j = i + 1 → B = 0) ∧ (J0 j < i + 1 → ∀ (c : Bool), c = false ∨ J0 j = 4 → ZZ c B (tt 2) ≤ rexp (9 * (l + |o.loss|)) * (L ^ (i + 1 - 1 - J0 j) * ZZ c (CC (JM j (J0 j))) (tt 2)))
  refine ⟨B', ⟨b'.1, by simpa only [NA_eq, ny] using! b'.2, by simpa only [NA_eq, ny] using! b'.3⟩, by omega, fun _ d e => ?_⟩
  --> x✝ : J0 j < i + 1;  d : Bool;  e : d = false ∨ J0 j = 4
  --> ⊢ ZZ d B' (tt 2) ≤ rexp (9 * (l + |o.loss|)) * (L ^ (i + 1 - 1 - J0 j) * ZZ d (CC (JM j (J0 j))) (tt 2))
  grw [r, mul_add, Real.exp_add, mul_comm (rexp (9 * l)), mul_assoc]; gcongr
  --> ⊢ ZZ d (ext B (CC (JM j i))) (tt 2) ≤ rexp (9 * l) * (L ^ (i + 1 - 1 - J0 j) * ZZ d (CC (JM j (J0 j))) (tt 2))
  obtain w | w := (not_lt.1 c).eq_or_lt
  --> w : J0 j = i
  · have : 0 ≤ ZZ d (CC (JM j i)) (tt 2) := ZH_nn ((C.1.twist .fl).ext C.1).1 _
    rw [p w, ZZ_zero (w ▸ n1), w]; /-> ⊢ ZZ d (CC (JM j i)) (tt 2) ≤ rexp (9 * l) * (L ^ (i + 1 - 1 - i) * ZZ d (CC (JM j i)) (tt 2)) -/ simpa using le_mul_of_one_le_left this (by simp [h.1])
  --> w : J0 j < i
  obtain rfl := e.resolve_right (by omega)
  --> e : false = false ∨ J0 j = 4
  --> ⊢ ZZ false (ext B (CC (JM j i))) (tt 2) ≤ rexp (9 * l) * (L ^ (i + 1 - 1 - J0 j) * ZZ false (CC (JM j (J0 j))) (tt 2))
  have M := b.1.mom C (@tt_nn 2); rw [← m i (by omega) w] at hl
  --> hl : lamx (CC (JM j i)) (tt 2) = L
  --> M : Mom (av 1 (Zc (CC (JM j i)) 1 1 (tt 2)) (Zc (CC (JM j i)) 1 (up (NY (MZ (JM j i))) gP) (tt 2))) (zm B B (CC (JM j i)) (tt 2))
  rw [show i + 1 - 1 - J0 j = i - 1 - J0 j + 1 by omega, ZZ_false]
  --> ⊢ Zl (ext B (CC (JM j i))) (ext B (CC (JM j i))) (tt 2) ≤ rexp (9 * l) * (L ^ (i - 1 - J0 j + 1) * ZZ false (CC (JM j (J0 j))) (tt 2))
  exact M.two.trans ((mul_le_mul_of_nonneg_left (ZZ_false B ▸ q w _ e) M.1.nn).trans_eq (by rw [← lamx, hl]; /-> ⊢ L * (rexp (9 * l) * (L ^ (i - 1 - J0 j) * ZZ false (CC (JM j (J0 j))) (tt 2))) = … -/ ring))

structure Jb (j) (B : Site ℝ ι (Fin n × Fin 9)) (C : Site ℝ μ (Fin n × Fin 9)) : Prop where
  b : Blk B
  t0 : Trial B B (UB (j + 1) 1) (UB (j + 1) 2)
  t1 : ∃ r, Trial (ext B C) B (UB (j + 1) 3) r
  t2 : Trial (ext B C) (ext B C) (UB (j + 1) 4) (UB (j + 1) 5)
  nil : J0 j = 5 → Zl (ext B C) (ext B C) = Zl C C
  pur : J0 j < 5 → ∀ c, c = false ∨ J0 j = 4 → ZZ c B (tt 2) ≤ rexp (9 * UB (j + 1) 0) * (lamx C (tt 2) ^ (4 - J0 j) * ZZ c (CC (JM j (J0 j))) (tt 2))
theorem Trial.mono {B : Site ℝ ι κ} {C : Site ℝ μ κ} {a b c d} (h : Trial B C a b) (e : a < c) (f : b < d) : Trial B C c d := h.imp fun _ h => ⟨h.1, h.2.1.trans e.le, h.2.2.trans f.le⟩
theorem job_ex (k : j < NJ) : Nonempty (Job j) :=  job_spec j (by
    --> ⊢ job j = 0
    have := hF.jobs.2 (j / 7 / 7) (by have := hF.jobs.1; omega) (j / 7 % 7) (by omega) (j % 7) (by omega); /-> this : NJ ≤ (j / 7 / 7 * 7 + j / 7 % 7) * 7 + j % 7 ∨ job ((j / 7 / 7 * 7 + j / 7 % 7) * 7 + j % 7) = 0 -/ simpa only [Nat.div_add_mod', k.not_ge, false_or])
theorem job_ok (k : j < NJ) : (∃ B : Site ℝ (Ix (16 * j + 5)) _, Jb j B (CC (JM j 5))) ∧ ∀ [Cm (JM j 5)], ∀ a < NA (MZ (JM j 5)), Gd (CQ (MZ (JM j 5)) <| en ·) (CQ (MZ (JM j 5)) <| en ·) (ASH a) (ops (CC (JM j 5)) a) := by
  obtain ⟨J⟩ := job_ex k
  --> J : Job j
  have I : JI j 1 J.B0 0 := ⟨le_rfl, fun _ => ⟨0, J.B0_eq ▸ is_empty .., by simp [J.first.ne']⟩⟩
  obtain ⟨B, b, p, q⟩ := (I.step J k _ J.o0 J.B1_eq |>.step J k _ J.o1 J.B2_eq |>.step J k _ J.o2 J.B3_eq |>.step J k _ J.o3 J.B4_eq).2 (Nat.le_of_lt_succ J.start.1)
  --> B : Site ℝ (Ix (16 * j + (1 + 1 + 1 + 1 + 1))) (Fin (NY (MZ (JM j (1 + 1 + 1 + 1 + 1)))) × Fin 9)
  --> b : Is (MZ (JM j (1 + 1 + 1 + 1 + 1))) (16 * j + (1 + 1 + 1 + 1 + 1)) B J.B4
  --> p : J0 j = 1 + 1 + 1 + 1 + 1 → B = 0
  --> q : J0 j < 1 + 1 + 1 + 1 + 1 → ∀ (c : Bool), c = false ∨ J0 j = 4 → ZZ c B (tt 2) ≤ rexp (9 * (0 + |J.o0.loss| + |J.o1.loss| + |J.o2.loss| + |J.o3.loss|)) * (lamx (CC (JM j 5)) (tt 2) ^ (1 + 1 + 1 + 1 + 1 - 1 - J0 j) * ZZ c (CC (JM j (J0 j))) (tt 2))
  have := J.cm 5 (by omega); have : Sp (16 * j + 5) := ⟨by omega⟩; have : Sp (16 * j + 5 + 1) := ⟨by omega⟩
  obtain ⟨u0, u1, u2, u3, u4, u5⟩ := J.out
  --> u0 : |J.o0.loss| + |J.o1.loss| + |J.o2.loss| + |J.o3.loss| < UB (j + 1) 0
  --> u1 : J.tw.pr.d.mean < UB (j + 1) 1;  u2 : J.tw.res < UB (j + 1) 2;  u3 : J.pr.d.mean < UB (j + 1) 3
  --> u4 : J.fn.d.mean < UB (j + 1) 4;  u5 : J.fn.res < UB (j + 1) 5
  have O := J.sf.spec b; have C := CC_blk (m := JM j 5)
  --> O : Out (JM j 5) (16 * j + 5) B J.sf.A.get J.sf.HA.get J.sf.GG.get J.sf.X J.sf.e J.sf.eb J.sf.eha
  --> C : Blk (CC (JM j 5))
  obtain ⟨K, -, a, c⟩ := J.pr.spec O.ap O.eb b
  --> K : Matrix (Ix (16 * j + 5 + 1)) (Ix (16 * j + 5)) ℝ
  --> a : 0.999 ≤ ip (big (JM j 5) (16 * j + 5) (16 * j + 5 + 1) J.sf.A.get * K) (big (JM j 5) (16 * j + 5) (16 * j + 5 + 1) J.sf.A.get * K)
  --> c : |ip (big (JM j 5) (16 * j + 5) (16 * j + 5 + 1) J.sf.A.get * K) (app (ext B (CC (JM j 5))) B (big (JM j 5) (16 * j + 5) (16 * j + 5 + 1) J.sf.A.get * K))| ≤ J.pr.d.mean
  refine ⟨⟨B, b.1, (J.tw.spec b).mono u1 u2, ⟨_, _, a, c.trans u3.le, le_rfl⟩, (J.fn.spec O (b.1.1.ext C.1)).mono u4 u5,
    fun e => by simpa [p e] using ZZ_zero (g := 16 * j + 5) (e ▸ J.start.2.1) (CC (JM j 5)) false, fun e c d => (q e c d).trans ?_⟩, O.gc⟩
  --> e : J0 j < 5;  c : Bool;  d : c = false ∨ J0 j = 4
  --> ⊢ rexp (9 * (0 + |J.o0.loss| + |J.o1.loss| + |J.o2.loss| + |J.o3.loss|)) * (lamx (CC (JM j 5)) (tt 2) ^ (1 + 1 + 1 + 1 + 1 - 1 - J0 j) * ZZ c (CC (JM j (J0 j))) (tt 2)) ≤ rexp (9 * UB (j + 1) 0) * (lamx (CC (JM j 5)) (tt 2) ^ (4 - J0 j) * ZZ c (CC (JM j (J0 j))) (tt 2))
  exact mul_le_mul_of_nonneg_right (by grw [← u0, zero_add]) (nonneg_of_mul_nonneg_right ((ZH_nn ((b.1.1.twist .fl).ext b.1.1).1 _).trans (q e c d)) (by positivity))

end N
end
end

section -- A.Trace
set_option backward.isDefEq.respectTransparency false
set_option maxHeartbeats 600000
noncomputable section
namespace N
open Matrix Finset Filter Topology
open scoped Matrix.Norms.L2Operator Kronecker Real
variable {ι κ μ ν : Type} [Fintype ι] [DecidableEq ι] [Fintype κ] [DecidableEq κ] [Fintype μ] [DecidableEq μ] [Fintype ν] [DecidableEq ν]

open Numerics G
variable [FF] {m e : ℕ} [h : Md m]
local notation "z" => MZ m

theorem sum_upd {τ : ι → Type} (f : ∀ i, τ i → ℝ) (c i v) : ∑ j, f j (Function.update c i v j) = ∑ j, f j (c j) + (f i v - f i (c i)) := by
  simp [Function.apply_update f, sum_update_of_mem]; /-> ⊢ f i v + (∑ k, f k (c k) - f i (c i)) = ∑ k, f k (c k) + (f i v - f i (c i)) -/ ring
def guide (m e) (c : Fin (NX (MZ m)) → Conf (MZ m)) := rexp (∑ x, ∑ y, Real.log (GD (MZ m) e (c x y)))
theorem slot_le (g : ∀ s < 5, 0 < GD z e s) (n : 1 < NX z) {ψ : _ → ℝ} {s k x} (a : ∀ r, |ψ r| ≤ guide m e r) (c : ψ (dec2 m s) = guide m e (dec2 m s))
    (v : (∀ n, MZ n = z → slotJ n z s k = 0) → x = 0) : ger z e (dig z (sb z k) 0 s) (dig z (sb z k) 1 s) (su z k) (sv z k) x * guide m e (dec2 m s) ≤ x * ψ (dec2 m (tgt z s k)) := by
  by_cases o : x = 0; /-> o : x = 0 -/ simp [o, ger_eq]
  --> o : ¬x = 0
  replace v := mt v o; simp [slotJ_eq] at v; obtain ⟨i, p, q⟩ := v; obtain ⟨l, p, q⟩ := p ▸ JJ_ne q
  --> i : ℕ;  p✝ : MZ i = z
  --> q✝ : ¬JJ i (sb z k) (dig z (sb z k) 0 s) (dig z (sb z k) 1 s) (su z k) (sv z k) = 0
  --> l : sb z k < NB z;  p : su z k < BD z (sb z k) 0;  q : sv z k < BD z (sb z k) 1
  simp only [tgt_eq, ger_eq]; generalize sb z k = b, su z k = u, sv z k = v at *
  --> b u v : ℕ;  q✝ : ¬JJ i b (dig z b 0 s) (dig z b 1 s) u v = 0;  l : b < NB z;  p : u < BD z b 0
  --> q : v < BD z b 1
  --> ⊢ (if dig z b 0 s = u ∧ dig z b 1 s = v then x else -(|x| * KAP z e (dig z b 0 s) (dig z b 1 s) u v)) * guide m e (dec2 m s) ≤ x * ψ (dec2 m (put z b 1 (put z b 0 s u) v))
  have d := dig_put l (fun _ => n) s p
  --> d : dig z b 1 (put z b 0 s u) = dig z b 1 s
  split_ifs with o; rw [← o.2, ← d, ← o.1, ← c]; /-> o : dig z b 0 s = u ∧ dig z b 1 s = v  ⊢ x * ψ (dec2 m s) ≤ x * ψ (dec2 m (put z b 1 (put z b 0 s (dig z b 0 s)) (dig z b 1 (put z b 0 s (dig z b 0 s))))) -/ simp [put_eq]
  --> o : ¬(dig z b 0 s = u ∧ dig z b 1 s = v)  ⊢ … * guide m e (dec2 m s) ≤ …
  obtain ⟨x', y, j, l, r⟩ := bond_ex l
  --> x' : Fin (NX z);  y : Fin (NY z);  j : ℕ;  l : j < 3;  r : b = (↑x' * NY z + ↑y) * 3 + j
  have P {i x y} (p : Pos m b i x y) s u (l : u < BD z b i) : guide m e (dec2 m (put z b i s u)) = guide m e (dec2 m s) * (GD z e u / GD z e (dig z b i s)) := by
    rw [p.bd] at l; have := LD_pos m y
    --> l : u < LD z ↑y;  this : 0 < LD z ↑y ∧ LD z ↑y ≤ SD z 0 ∧ SD z 0 ≤ 5
    rw [p.set s ⟨u, l⟩, guide, sum_upd fun _ (c : Conf z) => ∑ y, Real.log (GD z e (c y)), sum_upd fun (y : Fin _) (c : Fin (LD z y)) => Real.log (GD z e c),
      add_sub_cancel_left, Real.exp_add, Real.exp_sub, Real.exp_log (g _ (by omega)), Real.exp_log (g _ (by omega)), p.get]; /-> ⊢ rexp (∑ j, ∑ y, Real.log (GD z e ↑(dec2 m s j y))) * (GD z e ↑⟨u, l⟩ / GD z e ↑(dec2 m s x y)) = guide m e (dec2 m s) * (GD z e u / GD z e ↑(dec2 m s x y)) -/ rfl
  grw [← neg_abs_le (x * _), abs_mul, a, P (r ▸ (pos_eq x' y j l).2) _ _ q, P (r ▸ (pos_eq x' y j l).1) _ _ p, d, KAP_eq]; ring_nf; /-> ⊢ -(|x| * GD z e u * GD z e v * (GD z e (dig z b 0 s))⁻¹ * (GD z e (dig z b 1 s))⁻¹ * guide m e (dec2 m s)) ≤ -(|x| * GD z e u * GD z e v * (GD z e (dig z b 0 s))⁻¹ * (GD z e (dig z b 1 s))⁻¹ * guide m e (dec2 m s)) -/ rfl

theorem GH_sym (n : 1 < NX z) : (GH m)ᵀ = GH m := CC_blk.rH n fun _ => .sp
theorem ZH_mono {H K : Mat ι} (a : Hᵀ = H) (b : Kᵀ = K) (l : ∀ x, x ⬝ᵥ K *ᵥ x ≤ x ⬝ᵥ H *ᵥ x) {t} (ht : 0 ≤ t) (_ : Md m) : ZH H t ≤ ZH K t := by
  simpa using ZH_le b a (V := 1) (c := 0) (by simp) ht (by simp [sub_mulVec, l])
def hs (m) [Md m] (i : Fin (RN (MZ m))) := dec2 m (RS (RB (MZ m) + i))
theorem hs_inj (l : z < NRUN) : (hs m).Injective := fun i j e => by
  --> ⊢ i = j
  have r (i : Fin _) := (hF.rowsok z (model m).1).2.1 i i.2
  --> r : ∀ (i : Fin (RN z)), RZ (RB z + ↑i) = z ∧ RS (RB z + ↑i) < DC z ^ NX z
  have f (i : Fin (RN z)) := (hF.gersh.2 (RB z + i) (by have := hF.gersh.1 z l; omega)).1
  --> f : ∀ (i : Fin (RN z)), find (RZ (RB z + ↑i)) (skey (RZ (RB z + ↑i)) (RS (RB z + ↑i))) = RB z + ↑i
  have e : RS _ = RS _ := congr($(@(dec2_bij m).1 ⟨_, (r i).2⟩ ⟨_, (r j).2⟩ e).1)
  --> e : RS (RB z + ↑i) = RS (RB z + ↑j)
  simp only [r] at f; have := f i; rw [e, f] at this; /-> f : ∀ (i : Fin (RN z)), find z (skey z (RS (RB z + ↑i))) = RB z + ↑i;  this : RB z + ↑j = RB z + ↑i -/ omega
theorem head_le (l : z < NRUN) {H M} {d : _ → ℝ} (a : Hᵀ = H ∧ ∀ ψ s, (H *ᵥ ψ) (dec2 m s) = ∑ k ∈ range (nslot z), slotJ z z s k * ψ (dec2 m (tgt z s k))) (b : Mᵀ = M)
    (c : ∀ (i : Fin (RN z)) (φ : ℕ → ℝ), (M *ᵥ fun j => φ (RS (RB z + j.1))) i = ∑ t ∈ range (rows_len (RB z + i)), vl (HV (rows_lo (RB z + i) + t)) * φ (tgt z (RS (RB z + i)) (rows_key (rows_lo (RB z + i) + t))))
    (L : ∀ s, (∀ i, hs m i ≠ s) → ∀ ψ, (∀ r, |ψ r| ≤ guide m 0 r) → ψ s = guide m 0 s → d s * guide m 0 s ≤ (H *ᵥ ψ) s) :
    ∃ K, Kᵀ = K ∧ (∀ x, x ⬝ᵥ K *ᵥ x ≤ x ⬝ᵥ H *ᵥ x) ∧ K.submatrix (hs m) (hs m) = EC z • 1 - WD (PZ z) • M ∧ ∀ s, (∀ i, hs m i ≠ s) → K s = diagonal d s := by
  obtain ⟨e, -, n, g⟩ := hF.runs.2.2.2 z l
  --> e : MZ z = z;  n : NX z = 2 ∨ NX z = 4;  g : ∀ e < 2, ∀ s < 5, 0 < GD z e s
  have N := hF.gersh.1 z l; have R := hF.rowsok z (model m).1
  --> N : RB z + RN z ≤ NH
  --> R : RB z + RN z ≤ RB NZ ∧ (∀ i < RN z, RZ (RB z + i) = z ∧ RS (RB z + i) < DC z ^ NX z) ∧ (1 < NX z ∨ RN z = DC z ∧ ∀ i < RN z, RS (RB z + i) = i)
  refine ⟨diagonal (fun s => if ∀ i, hs m i ≠ s then d s else EC z) - WD (PZ z) • (inj (hs m) * M * (inj (hs m))ᵀ), by simp only [transpose_sub, transpose_smul, transpose_mul, diagonal_transpose, transpose_transpose, b, Matrix.mul_assoc], fun x => ?_, ?_, fun s p => ?_⟩
  rotate_left; ext; simp [inj, Matrix.mul_apply, (hs_inj l).eq_iff, diagonal_apply, one_apply]; ext; /-> s : Fin (NX z) → Conf z;  p : ∀ (i : Fin (RN z)), hs m i ≠ s;  x✝ : Fin (NX z) → Conf z  ⊢ ((diagonal fun s => if ∀ (i : Fin (RN z)), hs m i ≠ s then d s else EC z) - WD (PZ z) • (inj (hs m) * M * (inj (hs m))ᵀ)) s x✝ = diagonal d s x✝ -/ simp [inj, Matrix.mul_apply, p, diagonal_apply]
  --> x : (Fin (NX z) → Conf z) → ℝ
  --> ⊢ x ⬝ᵥ ((diagonal fun s => if ∀ (i : Fin (RN z)), hs m i ≠ s then d s else EC z) - WD (PZ z) • (inj (hs m) * M * (inj (hs m))ᵀ)) *ᵥ x ≤ x ⬝ᵥ H *ᵥ x
  rw [sub_mulVec, dotProduct_sub, sub_le_iff_le_add, ← dotProduct_add, ← add_mulVec]
  --> ⊢ x ⬝ᵥ … *ᵥ x ≤ x ⬝ᵥ (H + …) *ᵥ x
  refine Low.le (g := guide m 0) (fun s ψ p q => ?_) (by simp only [transpose_add, transpose_smul, transpose_mul, transpose_transpose, a, b, Matrix.mul_assoc]) (fun _ => Real.exp_pos _) x
  --> s : Fin (NX z) → Conf z;  ψ : (Fin (NX z) → Conf z) → ℝ
  --> p : ∀ (r : Fin (NX z) → Conf z), |ψ r| ≤ guide m 0 r;  q : ψ s = guide m 0 s
  --> ⊢ (if ∀ (i : Fin (RN z)), hs m i ≠ s then d s else EC z) * guide m 0 s ≤ (… *ᵥ ψ) s
  simp only [add_mulVec, smul_mulVec, ← mulVec_mulVec, show (inj (hs m))ᵀ *ᵥ ψ = ψ ∘ hs m by ext; simp [inj, mulVec, dotProduct], Pi.add_apply, Pi.smul_apply, mulVec.eq_1 (inj _)]
  --> ⊢ … ≤ (H *ᵥ ψ) s + WD (PZ z) • ((fun j => inj (hs m) s j) ⬝ᵥ M *ᵥ ψ ∘ hs m)
  split_ifs with o; /-> o : ∀ (i : Fin (RN z)), hs m i ≠ s  ⊢ d s * guide m 0 s ≤ (H *ᵥ ψ) s + WD (PZ z) • ((fun j => inj (hs m) s j) ⬝ᵥ M *ᵥ ψ ∘ hs m) -/ simpa [inj, o] using L s o ψ p q
  --> o : ¬∀ (i : Fin (RN z)), hs m i ≠ s
  --> ⊢ EC z * guide m 0 s ≤ (H *ᵥ ψ) s + WD (PZ z) • ((fun j => inj (hs m) s j) ⬝ᵥ M *ᵥ ψ ∘ hs m)
  simp at o; obtain ⟨i, rfl⟩ := o; simp [inj, dotProduct, (hs_inj l).eq_iff]
  --> i : Fin (RN z);  q : ψ (hs m i) = guide m 0 (hs m i)
  --> ⊢ EC z * guide m 0 (hs m i) ≤ (H *ᵥ ψ) (hs m i) + WD (PZ z) * (M *ᵥ ψ ∘ hs m) i
  have r := @rows_sum _ z ⟨l.trans_le hF.runs.2.2.1⟩; rw [e] at r
  --> r : ∀ {i : ℕ}, i < RN z → ∀ (F : ℕ → ℝ), (∀ (k : ℕ), slotJ z z (RS (RB z + i)) k = 0 → F k = 0) → ∑ t ∈ range (rows_len (RB z + i)), F (rows_key (rows_lo (RB z + i) + t)) = ∑ k ∈ range (nslot z), F k
  have k := (hF.gersh.2 (RB z + i) (by omega)).2.1; have Z := (R.2.1 i i.2).1; rw [Z] at k
  --> k : EC z < ∑ t ∈ range (rows_len (RB z + ↑i)), slack z (RS (RB z + ↑i)) (rows_key (rows_lo (RB z + ↑i) + t)) (HV (rows_lo (RB z + ↑i) + t))
  --> Z : RZ (RB z + ↑i) = z
  erw [a.2, c i (ψ <| dec2 m ·), ← r i.2 _ (by simp +contextual)]
  --> ⊢ EC z * guide m 0 (hs m i) ≤ ∑ t ∈ range (rows_len (RB z + ↑i)), slotJ z z (RS (RB z + ↑i)) (rows_key (rows_lo (RB z + ↑i) + t)) * ψ (dec2 m (tgt z (RS (RB z + ↑i)) (rows_key (rows_lo (RB z + ↑i) + t)))) + WD (PZ z) * ∑ t ∈ range (rows_len (RB z + ↑i)), vl (HV (rows_lo (RB z + ↑i) + t)) * ψ (dec2 m (tgt z (RS (RB z + ↑i)) (rows_key (rows_lo (RB z + ↑i) + t))))
  refine (mul_le_mul_of_nonneg_right k.le (Real.exp_nonneg _)).trans ?_
  --> ⊢ (∑ t ∈ range (rows_len (RB z + ↑i)), slack z (RS (RB z + ↑i)) … (HV (rows_lo (RB z + ↑i) + t))) * rexp (∑ x, ∑ y, Real.log (GD z 0 ↑(hs m i x y))) ≤ ∑ t ∈ range (rows_len (RB z + ↑i)), slotJ z z (RS (RB z + ↑i)) … * … + WD (PZ z) * ∑ t ∈ range (rows_len (RB z + ↑i)), vl (HV (rows_lo (RB z + ↑i) + t)) * ψ (dec2 m (tgt z (RS (RB z + ↑i)) (rows_key (rows_lo (RB z + ↑i) + t))))
  simp only [Finset.sum_mul, Finset.mul_sum, ← sum_add_distrib, ← mul_assoc, ← add_mul, slack_eq]
  refine sum_le_sum fun t o => slot_le (g 0 (by simp)) (by omega) p q fun v => ((hF.rows.mem (by omega) (mem_range.1 o)).2 ?_).elim
  --> t : ℕ;  o : t ∈ range (rows_len (RB z + ↑i))
  --> v : ∀ (n : ℕ), MZ n = z → slotJ n z (RS (RB z + ↑i)) (rows_key (rows_lo (RB z + ↑i) + t)) = 0
  --> ⊢ rows_w_ (RB z + ↑i) (⋯.rows.key (⋯.rows.lo (RB z + ↑i) + t)) = 0
  simp only [slotJ_eq] at v; simp [rows_w__eq, Z, slotN_eq, JN_eq]; exact fun n _ => v n

theorem trace_le (l : z < NRUN) : ZH (GH m) T0 ≤ UB (m + 1) 10 := by
  obtain ⟨_, rfl, _, rfl, gl, hg, B, hB, C, hC, cd, hc, _, rfl, out⟩ := query_spec m ((hF.queries m h.lt).resolve_left l.not_ge)
  --> gl B : ℕ → ℕ → ℕ → ℕ → ℝ;  C : ℕ → ℕ → ℕ → ℝ;  hC : C = fun x c d => B 1 x c d * B 0 x c d
  --> cd : ℕ → ℕ → ℕ
  --> hg : gl = fun e b s t => ∑ u ∈ range (SD z 0), ∑ v ∈ range (SD z 0), ger z e s t u v (if e = 0 then JJ z b s t u v else JJ m b s t u v - JJ z b s t u v)
  --> hB : B = fun e x c d => rexp (-(T0 * ∑ y ∈ range (NY z), ∑ k ∈ range 3, gl e ((x * NY z + y) * 3 + k) (ydig z y c) (if k = 0 then ydig z y d else ydig z ((y + 1) % NY z) c)))
  --> hc : cd = fun s x => s / DC z ^ (x % NX z) % DC z
  obtain ⟨e, -, n, g⟩ := hF.runs.2.2.2 z l; have n1 : 1 < NX z := by clear * - n; /-> n : NX z = 2 ∨ NX z = 4 -/ omega
  --> e : MZ z = z;  n : NX z = 2 ∨ NX z = 4;  g : ∀ e < 2, ∀ s < 5, 0 < GD z e s
  obtain ⟨H, a⟩ : ∃ H : Mat _, Hᵀ = H ∧ ∀ ψ s, (H *ᵥ ψ) (dec2 m s) = ∑ k ∈ range (nslot z), slotJ z z s k * ψ (dec2 m (tgt z s k)) := by
    have : Md z := ⟨l.trans_le hF.runs.2.2.1⟩
    suffices ∀ w, MZ z = w → ∀ d : ℕ → Fin (NX w) → Conf w, (∀ s x y, (d s x y).1 = s / DC w ^ x.1 / WY w y % LD w y) →
      ∃ H : Mat _, Hᵀ = H ∧ ∀ ψ s, (H *ᵥ ψ) (d s) = ∑ k ∈ range (nslot w), slotJ z w s k * ψ (d (tgt w s k)) from this z e _ fun _ _ _ => rfl
    --> ⊢ ∀ (w : ℕ), MZ z = w → ∀ (d : ℕ → Fin (NX w) → Conf w), (∀ (s : ℕ) (x : Fin (NX w)) (y : Fin (NY w)), ↑(d s x y) = s / DC w ^ ↑x / WY w ↑y % LD w ↑y) → ∃ H, Hᵀ = H ∧ ∀ (ψ : (Fin (NX w) → Conf w) → ℝ) (s : ℕ), (H *ᵥ ψ) (d s) = ∑ k ∈ range (nslot w), slotJ z w s k * ψ (d (tgt w s k))
    rintro _ rfl d p; obtain rfl : d = dec2 z := by ext; /-> d : ℕ → Fin (NX (MZ z)) → Conf (MZ z);  p : ∀ (s : ℕ) (x : Fin (NX (MZ z))) (y : Fin (NY (MZ z))), ↑(d s x y) = s / DC (MZ z) ^ ↑x / WY (MZ z) ↑y % LD (MZ z) ↑y;  x✝¹ : Fin (NX (MZ z));  x✝ : Fin (NY (MZ z))  ⊢ ↑(d x✝² x✝¹ x✝) = ↑(dec2 z x✝² x✝¹ x✝) -/ exact p ..
    --> ⊢ ∃ H, Hᵀ = H ∧ ∀ (ψ : (Fin (NX (MZ z)) → Conf (MZ z)) → ℝ) (s : ℕ), (H *ᵥ ψ) (dec2 z s) = ∑ k ∈ range (nslot (MZ z)), slotJ z (MZ z) s k * ψ (dec2 z (tgt (MZ z) s k))
    exact ⟨_, GH_sym (e.symm ▸ n1), GH_app⟩
  --> H : Mat (Fin (NX z) → Conf z)
  --> a : Hᵀ = H ∧ ∀ (ψ : (Fin (NX z) → Conf z) → ℝ) (s : ℕ), (H *ᵥ ψ) (dec2 m s) = ∑ k ∈ range (nslot z), slotJ z z s k * ψ (dec2 m (tgt z s k))
  let en (c : Conf z) : ℕ := (de m).symm c
  let d e (c : Fin (NX z) → Conf z) := ∑ x, Real.log (B e x.1 (en (c x)) (en (c (nx x)))) / -T0
  have D e c : ∏ x, B e x.1 (en (c x)) (en (c (nx x))) = rexp (-T0 * d e c) := by
    simp only [d, ← sum_div]; rw [mul_div_cancel₀ _ (neg_ne_zero.2 hF.runs.1.ne'), Real.exp_sum]; /-> ⊢ ∏ x, B e (↑x) (en (c x)) (en (c (nx x))) = ∏ x, rexp (Real.log (B e (↑x) (en (c x)) (en (c (nx x))))) -/ simp [hB]
  have Y (c : Conf z) (y : Fin _) : ydig z y (en c) = c y := (dec_val m _ y).symm.trans congr(($((de m).apply_symm_apply c) y).1)
  have S e s : d e (dec2 m s) = ∑ k ∈ range (nslot z), ger z e (dig z (sb z k) 0 s) (dig z (sb z k) 1 s) (su z k) (sv z k) (if e = 0 then slotJ z z s k else slotJ m z s k - slotJ z z s k) := by
    trans ∑ b ∈ range (NB z), gl e b (dig z b 0 s) (dig z b 1 s); swap; /-> ⊢ ∑ b ∈ range (NB z), gl e b (dig z b 0 s) (dig z b 1 s) = … -/ simp only [hg, ← sum_slot, slotJ_eq]
    --> ⊢ d e (dec2 m s) = ∑ b ∈ range (NB z), gl e b (dig z b 0 s) (dig z b 1 s)
    simp only [d, hB, Real.log_exp, neg_div_neg_eq, mul_div_cancel_left₀ _ hF.runs.1.ne', NB_eq, sum_mul_range, sum_range (n := NX z), sum_range (n := NY z), ← nx_val, Y]
    --> ⊢ ∑ x, ∑ x_1, ∑ x_2 ∈ range 3, gl e ((↑x * NY z + ↑x_1) * 3 + x_2) (↑(dec2 m s x x_1)) (if x_2 = 0 then ↑(dec2 m s (nx x) x_1) else ↑(dec2 m s x (nx x_1))) = ∑ i, ∑ i_1, ∑ b ∈ range 3, gl e ((↑i * NY z + ↑i_1) * 3 + b) (dig z ((↑i * NY z + ↑i_1) * 3 + b) 0 s) (dig z ((↑i * NY z + ↑i_1) * 3 + b) 1 s)
    congr! 4 with x _ y _ k l <;> have p := pos_eq x y k (mem_range.1 l); rw [p.1.get]; rw [p.2.get]; /-> x : Fin (NX z);  a✝¹ : x ∈ univ;  y : Fin (NY z);  a✝ : y ∈ univ;  k : ℕ;  l : k ∈ range 3;  p : Pos m ((↑x * NY z + ↑y) * 3 + k) 0 x y ∧ Pos m ((↑x * NY z + ↑y) * 3 + k) 1 (if k = 0 then nx x else x) (if k = 0 then y else nx y)  ⊢ (if k = 0 then ↑(dec2 m s (nx x) y) else ↑(dec2 m s x (nx y))) = ↑(dec2 m s (if k = 0 then nx x else x) (if k = 0 then y else nx y)) -/ cases k <;> rfl
  obtain ⟨M, b, c, E, -⟩ := head_spec l
  --> M : Mat (Fin (RN z));  b : Mᵀ = M
  --> c : ∀ (i : Fin (RN z)) (φ : ℕ → ℝ), (M *ᵥ fun j => φ (RS (RB z + ↑j))) i = ∑ t ∈ range (rows_len (RB z + ↑i)), vl (HV (rows_lo (RB z + ↑i) + t)) * φ (tgt z (RS (RB z + ↑i)) (rows_key (rows_lo (RB z + ↑i) + t)))
  --> E : ∀ (i : Fin (RN z)), mexp (-T0 • (EC z • 1 - WD (PZ z) • M)) i i ≤ SCALE z * KU (REP (RB z + ↑i)) 0
  obtain ⟨K, k, p, q, r⟩ := head_le l a b c (d := d 0) ((dec2_bij m).2.forall.2 fun s _ ψ p q => by
    --> s : Fin (DC z ^ NX z);  x✝ : ∀ (i : Fin (RN z)), hs m i ≠ dec2 m ↑s;  ψ : (Fin (NX z) → Conf z) → ℝ
    --> p : ∀ (r : Fin (NX z) → Conf z), |ψ r| ≤ guide m 0 r;  q : ψ (dec2 m ↑s) = guide m 0 (dec2 m ↑s)
    --> ⊢ d 0 (dec2 m ↑s) * guide m 0 (dec2 m ↑s) ≤ (H *ᵥ ψ) (dec2 m ↑s)
    rw [S, a.2, Finset.sum_mul]; /-> ⊢ ∑ i ∈ range (nslot z), ger z 0 (dig z (sb z i) 0 ↑s) (dig z (sb z i) 1 ↑s) (su z i) (sv z i) (if 0 = 0 then slotJ z z (↑s) i else slotJ m z (↑s) i - slotJ z z (↑s) i) * guide m 0 (dec2 m ↑s) ≤ ∑ k ∈ range (nslot z), slotJ z z (↑s) k * ψ (dec2 m (tgt z (↑s) k)) -/ exact sum_le_sum fun k _ => slot_le (g 0 (by simp)) n1 p q (· z e))
  --> K : Matrix (Fin (NX z) → Conf z) (Fin (NX z) → Conf z) ℝ;  k : Kᵀ = K
  --> p : ∀ (x : (Fin (NX z) → Conf z) → ℝ), x ⬝ᵥ K *ᵥ x ≤ x ⬝ᵥ H *ᵥ x
  --> q : K.submatrix (hs m) (hs m) = EC z • 1 - WD (PZ z) • M
  --> r : ∀ (s : Fin (NX z) → Conf z), (∀ (i : Fin (RN z)), hs m i ≠ s) → K s = diagonal (d 0) s
  have L := Low.le (g := guide m 1) (A := GH m - H) (d := d 1) ((dec2_bij m).2.forall.2 fun s ψ p q => by
    --> s : Fin (DC z ^ NX z);  ψ : (Fin (NX z) → Conf z) → ℝ
    --> p : ∀ (r : Fin (NX z) → Conf z), |ψ r| ≤ guide m 1 r;  q : ψ (dec2 m ↑s) = guide m 1 (dec2 m ↑s)
    --> ⊢ d 1 (dec2 m ↑s) * guide m 1 (dec2 m ↑s) ≤ ((GH m - H) *ᵥ ψ) (dec2 m ↑s)
    simp only [S, sub_mulVec, Pi.sub_apply, GH_app, a.2, Finset.sum_mul, ← sum_sub_distrib, ← sub_mul]
    --> ⊢ ∑ i ∈ range (nslot z), ger z 1 (dig z (sb z i) 0 ↑s) (dig z (sb z i) 1 ↑s) (su z i) (sv z i) (if 1 = 0 then slotJ z z (↑s) i else slotJ m z (↑s) i - slotJ z z (↑s) i) * guide m 1 (dec2 m ↑s) ≤ ∑ x ∈ range (nslot z), (slotJ m z (↑s) x - slotJ z z (↑s) x) * ψ (dec2 m (tgt z (↑s) x))
    exact sum_le_sum fun k _ => slot_le (g 1 (by simp)) n1 p q fun v => by simp [v, e]) (by simp [GH_sym n1, a]) fun _ => Real.exp_pos _
  --> L : ∀ (x : (Fin (NX z) → Conf z) → ℝ), x ⬝ᵥ diagonal (d 1) *ᵥ x ≤ x ⬝ᵥ (GH m - H) *ᵥ x
  have s : (-T0 • K)ᵀ = -T0 • K := by simp [k]
  have P s' : 0 ≤ mexp (-T0 • K) s' s' := by
    obtain ⟨v, d, E⟩ := eig s; simpa using (E.exp.quad (Pi.single s' 1)).ge.trans' (by positivity)
  grw [ZH_mono (GH_sym n1) (K := K + diagonal (d 1)) (by simp [k]) (fun x => by grw [add_mulVec, dotProduct_add, p, L]; simp [sub_mulVec]) hF.runs.1.le h, ZH, smul_add,
    golden s (by simp), ← diagonal_smul, exp_diagonal, ← out]; clear out
  simp only [trace, Matrix.diag, diagonal_mul, Pi.coe_exp, ← Real.exp_eq_exp_ℝ, Pi.smul_apply, smul_eq_mul]
  rw [abs_of_nonneg (sum_nonneg fun _ _ => mul_nonneg (Real.exp_nonneg _) (P _)), ← add_sub_cancel (∑ c, rexp (-T0 * d 1 c) * rexp (-T0 * d 0 c)) (∑ _, _)]; gcongr ?_ + ?_
  --> ⊢ ∑ c, rexp (-T0 * d 1 c) * rexp (-T0 * d 0 c) ≤ if NX z = 2 then ∑ a ∈ range (DC z), ∑ c ∈ range (DC z), C 0 a c * C 1 c a else ∑ a ∈ range (DC z), ∑ c ∈ range (DC z), (∑ b ∈ range (DC z), C 0 a b * C 1 b c) * ∑ b ∈ range (DC z), C 2 c b * C 3 b a
  · trans (lprod fun x : Fin (NX z) => sq2 (DC z) (C x)).trace
    --> ⊢ ∑ c, rexp (-T0 * d 1 c) * rexp (-T0 * d 0 c) ≤ trace (lprod fun x => sq2 (DC z) (C ↑x))
    · rw [tr_lprod n1.ne_zero]; /-> ⊢ ∑ c, rexp (-T0 * d 1 c) * rexp (-T0 * d 0 c) ≤ ∑ s, ∏ j, sq2 (DC z) (C ↑j) (s j) (s (nx j)) -/ exact (Fintype.sum_equiv (.piCongrRight fun _ => (de m).symm) _ _ fun c => by rw [← D, ← D, ← prod_mul_distrib, hC]; rfl).le
    --> ⊢ trace (lprod fun x => sq2 (DC z) (C ↑x)) ≤ …
    rcases n with n | n <;> rw [n] <;> simp [lprod_succ, sum_range]; rfl; rw [← mul_assoc]; /-> n : NX z = 4  ⊢ trace (sq2 (DC z) (C 0) * sq2 (DC z) (C 1) * (sq2 (DC z) (C 2) * sq2 (DC z) (C 3))) ≤ ∑ i, ∑ i_1, (∑ i_2, C 0 ↑i ↑i_2 * C 1 ↑i_2 ↑i_1) * ∑ i_2, C 2 ↑i_1 ↑i_2 * C 3 ↑i_2 ↑i -/ rfl
  --> ⊢ ∑ x, rexp (-T0 * d 1 x) * mexp (-T0 • K) x x - ∑ c, rexp (-T0 * d 1 c) * rexp (-T0 * d 0 c) ≤ ∑ i ∈ range (RN z), (SCALE z * KU (REP (RB z + i)) 0 - ∏ x ∈ range (NX z), B 0 x (cd (RS (RB z + i)) x) (cd (RS (RB z + i)) (x + 1))) * ∏ x ∈ range (NX z), B 1 x (cd (RS (RB z + i)) x) (cd (RS (RB z + i)) (x + 1))
  rw [← sum_sub_distrib, sum_range]; refine (Fintype.sum_of_injective _ (hs_inj l) _ _ (fun s o => ?_) fun _ => rfl).ge.trans (sum_le_sum fun i _ => ?_)
  --> s : Fin (NX z) → Conf z;  o : s ∉ Set.range (hs m)
  --> ⊢ rexp (-T0 * d 1 s) * mexp (-T0 • K) s s - rexp (-T0 * d 1 s) * rexp (-T0 * d 0 s) = 0
  · have := congr($(mexp_app (A := -T0 • K) (x := Pi.single s 1) (c := -T0 * d 0 s) (by rw [← k]; ext; simp [r s (not_exists.1 o), diagonal_apply, Pi.single_apply, eq_comm, neg_ite])) s)
    --> this : (mexp (-T0 • K) *ᵥ Pi.single s 1) s = (rexp (-T0 * d 0 s) • Pi.single s 1) s
    simp at this; /-> this : mexp (-(T0 • K)) s s = rexp (-(T0 * d 0 s)) -/ simp [this]
  --> i : Fin (RN z);  x✝ : i ∈ univ
  --> ⊢ rexp (-T0 * d 1 (hs m i)) * mexp (-T0 • K) (hs m i) (hs m i) - rexp (-T0 * d 1 (hs m i)) * rexp (-T0 * d 0 (hs m i)) ≤ (SCALE z * KU (REP (RB z + ↑i)) 0 - ∏ x ∈ range (NX z), B 0 x (cd (RS (RB z + ↑i)) x) (cd (RS (RB z + ↑i)) (x + 1))) * ∏ x ∈ range (NX z), B 1 x (cd (RS (RB z + ↑i)) x) (cd (RS (RB z + ↑i)) (x + 1))
  have u e : ∏ x ∈ range (NX z), B e x (cd (RS (RB z + i)) x) (cd (RS (RB z + i)) (x + 1)) = rexp (-T0 * d e (hs m i)) := by
    have k s : en (dec m s) = s % DC z := (Nat.mod_eq_of_lt (Fin.is_lt _)).symm.trans ((dec_iff m _ _).1 ((de m).apply_symm_apply _))
    rw [← D, prod_range]; /-> ⊢ ∏ i_1, B e (↑i_1) (cd (RS (RB z + ↑i)) ↑i_1) (cd (RS (RB z + ↑i)) (↑i_1 + 1)) = ∏ x, B e (↑x) (en (hs m i x)) (en (hs m i (nx x))) -/ simp [hs, dec2, k, hc, nx_val, Nat.mod_eq_of_lt]
  grw [u, u, mexp_sub (hs_inj l) fun s o i => by simp [r s o, (o i).symm], ← E i, ← q, ← mul_sub, mul_comm]; /-> ⊢ (mexp ((-T0 • K).submatrix (hs m) (hs m)) i i - rexp (-T0 * d 0 (hs m i))) * rexp (-T0 * d 1 (hs m i)) ≤ (mexp (-T0 • K.submatrix (hs m) (hs m)) i i - rexp (-T0 * d 0 (hs m i))) * rexp (-T0 * d 1 (hs m i)) -/ rfl

theorem ZH_proj {H P : Mat ι} (p : Proj H P) (t) (_ : Md m) : ZH (P * H) t = ZO P H t + (1 - P).trace := by
  have a := mexp_semi (C := P) (A := -t • (P * H)) (B := -t • H) (by simp [← mul_assoc, p.sq, ← p.comm.eq])
  --> a : P * mexp (-t • (P * H)) = mexp (-t • H) * P
  have b := mexp_semi (C := 1 - P) (A := -t • (P * H)) (B := 0) (by simp [← mul_assoc, sub_mul, p.sq])
  --> b : (1 - P) * mexp (-t • (P * H)) = mexp 0 * (1 - P)
  simpa [ZH, ZO, sub_mul, trace_mul_comm P] using congr(($a + $b).trace)
theorem plus_le (e : m = 0) (l : m < NRUN) {F} (i : Inv (GH m) F) (f : ∀ s r, F s r = if ∀ x y, (r x y).1 + s x y = 1 then 1 else 0) : ZH (GH m) T0 + ZO F (GH m) T0 ≤ 2 * ZPLUS := by
  obtain ⟨w, -, n, -⟩ := hF.runs.2.2.2 m l; rw [← w] at e l n
  --> e : z = 0;  l : z < NRUN;  w : z = m;  n : NX z = 2 ∨ NX z = 4
  have s := GH_sym (m := m) (by omega)
  --> s : (GH m)ᵀ = GH m
  obtain ⟨M, b, c, -, E⟩ := head_spec l; obtain ⟨σ, u, v, E⟩ := E e
  --> M : Mat (Fin (RN z));  b : Mᵀ = M
  --> c : ∀ (i : Fin (RN z)) (φ : ℕ → ℝ), (M *ᵥ fun j => φ (RS (RB z + ↑j))) i = ∑ t ∈ range (rows_len (RB z + ↑i)), vl (HV (rows_lo (RB z + ↑i) + t)) * φ (tgt z (RS (RB z + ↑i)) (rows_key (rows_lo (RB z + ↑i) + t)))
  --> E✝ : z = 0 → ∃ f, (∀ (i : Fin (RN z)), RB z + ↑(f i) = GP 1 (RB z + ↑i)) ∧ (Function.Involutive f ∧ ∀ (i j : Fin (RN z)), M (f i) j = M i (f j)) ∧ ∑ i, (mexp (-T0 • (EC z • 1 - WD (PZ z) • M)) i i + mexp (-T0 • (EC z • 1 - WD (PZ z) • M)) (f i) i) ≤ 2 * UB 0 68
  --> σ : Fin (RN z) → Fin (RN z);  u : ∀ (i : Fin (RN z)), RB z + ↑(σ i) = GP 1 (RB z + ↑i)
  --> v : Function.Involutive σ ∧ ∀ (i j : Fin (RN z)), M (σ i) j = M i (σ j)
  --> E : ∑ i, (mexp (-T0 • (EC z • 1 - WD (PZ z) • M)) i i + mexp (-T0 • (EC z • 1 - WD (PZ z) • M)) (σ i) i) ≤ 2 * UB 0 68
  obtain ⟨N, D, -⟩ := hF.zplus z (by omega)
  --> N : RN z = DC z ^ NX z
  --> D : ∀ i < RN z, ∀ b < NB z, dig z b 0 (RS (GP 1 (RB z + i))) + dig z b 0 (RS (RB z + i)) = 1
  have B : (hs m).Bijective := (Fintype.bijective_iff_injective_and_card _).2 ⟨hs_inj l, by simp only [Fintype.card_fun, card_conf, Fintype.card_fin, N]⟩
  obtain ⟨K, k, p, q, -⟩ := head_le l (d := 0) ⟨s, by simp [GH_app, w]⟩ b c fun s o => (not_exists.2 o (B.2 s)).elim
  --> K : Matrix (Fin (NX z) → Conf z) (Fin (NX z) → Conf z) ℝ;  k : Kᵀ = K
  --> p : ∀ (x : (Fin (NX z) → Conf z) → ℝ), x ⬝ᵥ K *ᵥ x ≤ x ⬝ᵥ GH m *ᵥ x
  --> q : K.submatrix (hs m) (hs m) = EC z • 1 - WD (PZ z) • M
  replace f i r : F (hs m i) r = if r = hs m (σ i) then 1 else 0 := by
    rw [f]; simp only [funext_iff, Fin.ext_iff]; congr! 3 with x y
    --> x : Fin (NX z);  y : Fin (NY z)  ⊢ ↑(r x y) + ↑(hs m i x y) = 1 ↔ ↑(r x y) = ↑(hs m (σ i) x y)
    have := D i i.2 _ ((idx_lt (idx_lt x.2 y.2) three_pos).trans_eq (by rw [NB_eq])); simp only [(pos_eq x y 0).1.get, ← u, hs] at this ⊢; /-> this : ↑(dec2 m (RS (RB z + ↑(σ i))) x y) + ↑(dec2 m (RS (RB z + ↑i)) x y) = 1  ⊢ ↑(r x y) + ↑(dec2 m (RS (RB z + ↑i)) x y) = 1 ↔ ↑(r x y) = ↑(dec2 m (RS (RB z + ↑(σ i))) x y) -/ omega
  have j : Inv K F := ⟨i.1, i.2, by
    --> ⊢ Commute F K
    ext s r; obtain ⟨s, rfl⟩ := B.2 s; obtain ⟨r, rfl⟩ := B.2 r
    --> s r : Fin (RN z)  ⊢ (F * K) (hs m s) (hs m r) = (K * F) (hs m s) (hs m r)
    nth_rw 2 [← i.1]; /-> ⊢ (F * K) (hs m s) (hs m r) = (K * Fᵀ) (hs m s) (hs m r) -/ simp [Matrix.mul_apply, f, show ∀ i j, K (hs m i) (hs m j) = _ from congrFun₂ q, one_apply, v.1.eq_iff, v.2]⟩
  have a := i.proj s pm1; have b := j.proj k pm1
  --> a : Proj (GH m) (pr 1 F);  b : Proj K (pr 1 F)
  have := ZH_mono a.msym b.msym (fun x => by simpa [mul_dot, a.sym, ← a.comm.eq, ← b.comm.eq, ← mul_assoc, a.sq] using p (pr 1 F *ᵥ x)) hF.runs.1.le h
  --> this : ZH (pr 1 F * GH m) T0 ≤ ZH (pr 1 F * K) T0
  simp [ZH_proj a _ h, ZH_proj b _ h] at this; simp [ZO, pr, add_mul, -neg_smul] at this
  --> this : 2⁻¹ * trace (mexp (-T0 • GH m)) + 2⁻¹ * trace (F * mexp (-T0 • GH m)) ≤ 2⁻¹ * trace (mexp (-T0 • K)) + 2⁻¹ * trace (F * mexp (-T0 • K))
  trans ZH K T0 + ZO F K T0; unfold ZH ZO; /-> ⊢ (mexp (-T0 • GH m)).trace + (F * mexp (-T0 • GH m)).trace ≤ (mexp (-T0 • K)).trace + (F * mexp (-T0 • K)).trace -/ linarith only [this]
  --> ⊢ ZH K T0 + ZO F K T0 ≤ 2 * UB 0 68
  refine E.trans_eq' ((Fintype.sum_bijective _ B _ _ fun i => ?_).trans sum_add_distrib)
  --> i : Fin (RN z)
  --> ⊢ mexp (-T0 • (EC z • 1 - WD (PZ z) • M)) i i + mexp (-T0 • (EC z • 1 - WD (PZ z) • M)) (σ i) i = (mexp (-T0 • K)).diag (hs m i) + (F * mexp (-T0 • K)).diag (hs m i)
  simp [-neg_smul, Matrix.mul_apply, f, ← q, mexp_sub B.1 fun s o => (not_exists.2 o (B.2 s)).elim]; /-> ⊢ mexp (-T0 • K.submatrix (hs m) (hs m)) i i + mexp (-T0 • K.submatrix (hs m) (hs m)) (σ i) i = mexp ((-T0 • K).submatrix (hs m) (hs m)) i i + mexp (submatrix (-T0 • K) (hs m) (hs m)) (σ i) i -/ rfl

omit h
theorem bits (n k) : ∃ f : (Fin n → Fin k → Fin 2) → ℕ, ∀ c, f c < 2 ^ (n * k) ∧ (∀ y x, f c / 2 ^ (y.1 * k + x.1) % 2 = c y x) ∧ f c = ∑ y, ∑ x, (c y x).1 * 2 ^ (y.1 * k + x.1) := by
  refine ⟨fun c => finFunctionFinEquiv fun p : Fin (n * k) => c p.divNat p.modNat, fun c => ⟨Fin.is_lt _, fun y x => ?_, ?_⟩⟩
  --> c : Fin n → Fin k → Fin 2;  y : Fin n;  x : Fin k
  --> ⊢ (fun c => ↑(finFunctionFinEquiv fun p => c p.divNat p.modNat)) c / 2 ^ (↑y * k + ↑x) % 2 = ↑(c y x)
  · have := congr(($(finFunctionFinEquiv.symm_apply_apply fun p : Fin (n * k) => c p.divNat p.modNat) (.mkDivMod y x)).1)
    --> this : ↑(finFunctionFinEquiv.symm (finFunctionFinEquiv fun p => c p.divNat p.modNat) (y.mkDivMod x)) = ↑((fun p => c p.divNat p.modNat) (y.mkDivMod x))
    simpa only [finFunctionFinEquiv_symm_apply_val, Fin.divNat_mkDivMod, Fin.modNat_mkDivMod, Fin.coe_mkDivMod, mul_comm k]
  --> c : Fin n → Fin k → Fin 2
  --> ⊢ (fun c => ↑(finFunctionFinEquiv fun p => c p.divNat p.modNat)) c = ∑ y, ∑ x, ↑(c y x) * 2 ^ (↑y * k + ↑x)
  dsimp only; rw [finFunctionFinEquiv_apply, ← Fintype.sum_prod_type', ← finProdFinEquiv.symm.sum_comp]; /-> ⊢ ∑ i, ↑(c i.divNat i.modNat) * 2 ^ ↑i = ∑ i, ↑(c (finProdFinEquiv.symm i).1 (finProdFinEquiv.symm i).2) * 2 ^ (↑(finProdFinEquiv.symm i).1 * k + ↑(finProdFinEquiv.symm i).2) -/ simp [Nat.div_add_mod']
theorem barta (x) : (24 * E0.e + 12 - BC / 40000) * x ⬝ᵥ x ≤ x ⬝ᵥ HT 6 4 1 1 *ᵥ x := by
  let w (u : Fin 6 × Fin 4) := 2 ^ (u.2.1 * 6 + u.1)
  obtain ⟨f, F⟩ := bits 4 6
  --> f : (Fin 4 → Fin 6 → Fin 2) → ℕ
  --> F : ∀ (c : Fin 4 → Fin 6 → Fin 2), f c < 2 ^ (4 * 6) ∧ (∀ (y : Fin 4) (x : Fin 6), f c / 2 ^ (↑y * 6 + ↑x) % 2 = ↑(c y x)) ∧ f c = ∑ y, ∑ x, ↑(c y x) * 2 ^ (↑y * 6 + ↑x)
  let fl (c : Fin 4 → Fin 6 → Fin 2) (u : Fin 6 × Fin 4) a := Function.update c u.2 (Function.update (c u.2) u.1 a)
  have a c u : f c / w u % 2 = c u.2 u.1 := (F c).2.1 ..
  have b c u a : f (fl c u a) = f c + a * w u - c u.2 u.1 * w u := Nat.eq_sub_of_add_eq <| by
    --> c : Fin 4 → Fin 6 → Fin 2;  u : Fin 6 × Fin 4;  a : Fin 2
    --> ⊢ f (fl c u a) + ↑(c u.2 u.1) * w u = f c + ↑a * w u
    have e c : (f c : ℝ) = ∑ y, ∑ x, ((c y x).1 * w (x, y) : ℝ) := mod_cast (F c).2.2
    rify; rw [e, e, sum_upd fun y (c : Fin 6 → Fin 2) => ∑ x, ((c x).1 * w (x, y) : ℝ), sum_upd fun x (c : Fin 2) => (c.1 * w (x, u.2) : ℝ)]; /-> ⊢ ∑ j, ∑ x, ↑↑(c j x) * ↑(w (x, j)) + (∑ j, ↑↑(c u.2 j) * ↑(w (j, u.2)) + (↑↑a * ↑(w (u.1, u.2)) - ↑↑(c u.2 u.1) * ↑(w (u.1, u.2))) - ∑ x, ↑↑(c u.2 x) * ↑(w (x, u.2))) + ↑↑(c u.2 u.1) * ↑(w u) = ∑ y, ∑ x, ↑↑(c y x) * ↑(w (x, y)) + ↑↑a * ↑(w u) -/ ring
  have l u A ψ c : (loc u A *ᵥ ψ) c = ∑ a, A (c u.2 u.1) a * ψ (fl c u a) := (on_app ..).trans (on_app (τ := fun _ => Fin 2) u.1 A (fun a => ψ (Function.update c u.2 a)) _)
  rw [← smul_eq_mul, ← dotProduct_smul, ← diagonal_const_mulVec]
  --> ⊢ x ⬝ᵥ (diagonal fun x => 24 * E0.e + 12 - ↑BC / 40000) *ᵥ x ≤ x ⬝ᵥ HT 6 4 1 1 *ᵥ x
  refine Low.le (g := (BG <| f ·)) (fun c ψ p q => ?_) (HT_sym .one .one) (fun c => Nat.cast_pos.2 (hF.barta _ (F c).1).1) x
  --> c : Fin 4 → Fin 6 → Fin 2;  ψ : (Fin 4 → Fin 6 → Fin 2) → ℝ
  --> p : ∀ (r : Fin 4 → Fin 6 → Fin 2), |ψ r| ≤ (fun x => ↑(BG (f x))) r
  --> q : ψ c = (fun x => ↑(BG (f x))) c
  --> ⊢ (24 * E0.e + 12 - ↑BC / 40000) * (fun x => ↑(BG (f x))) c ≤ (HT 6 4 1 1 *ᵥ ψ) c
  have k u v (e : u ≠ v) : (bnd 1 u v *ᵥ ψ) c ≤ bterm (f c) (w u) (w v) / 40 - BG (f c) / 4 := by
    have e a : fl c u a v.2 v.1 = c v.2 v.1 := by simp only [fl, Function.update_apply, ite_apply]; clear * - e; /-> ⊢ (if v.2 = u.2 then if v.1 = u.1 then a else c u.2 v.1 else c v.2 v.1) = c v.2 v.1 -/ grind only
    have s u : fl c u (c u.2 u.1) = c := by simp [fl]
    have r := s u; replace s := s v; replace p a := le_of_abs_le (p (fl (fl c u a) v a)); simp only [b, e] at p
    --> r : fl c u (c u.2 u.1) = c;  s : fl c v (c v.2 v.1) = c
    --> p : ∀ (a : Fin 2), ψ (fl (fl c u a) v a) ≤ ↑(BG (f c + ↑a * w u - ↑(c u.2 u.1) * w u + ↑a * w v - ↑(c v.2 v.1) * w v))
    erw [bnd_eq false]; simp only [add_mulVec, smul_mulVec, Pi.add_apply, Pi.smul_apply, ← mulVec_mulVec, l, e, bterm_eq, a]
    generalize c u.2 u.1 = i, c v.2 v.1 = j at r s p ⊢; fin_cases i <;> fin_cases j <;> simp at r s p <;> simp [σz, σb, r, s, q] <;> linarith only [p]
  have B := (hF.barta _ (F c).1).2
  --> B : (∑ k ∈ range 48, bterm (f c) (BWT (2 * k)) (BWT (2 * k + 1))) * 1000 ≤ BC * BG (f c)
  have e : ∀ (y : Fin 4) (x : Fin 6), BWT (2 * ((y * 6 + x) * 2 + 0)) = w (x, y) ∧ BWT (2 * ((y * 6 + x) * 2 + 0) + 1) = w (x, nx y) ∧
    BWT (2 * ((y * 6 + x) * 2 + 1)) = w (x, y) ∧ BWT (2 * ((y * 6 + x) * 2 + 1) + 1) = w (nx x, y) := by rw [BWT_eq]; decide
  rw [sum_mul_range 24 2, sum_mul_range 4 6] at B; simp only [sum_range (n := 4), sum_range (n := 6), sum_range_succ _ 1, sum_range_one, e] at B
  --> B : (∑ x, ∑ x_1, (bterm (f c) (w (x_1, x)) (w (x_1, nx x)) + bterm (f c) (w (x_1, x)) (w (nx x_1, x)))) * 1000 ≤ BC * BG (f c)
  simp only [HT_eq, wrap_one, sub_mulVec, sum_mulVec, add_mulVec, Pi.sub_apply, Finset.sum_apply, Pi.add_apply]
  --> ⊢ (24 * E0.e + 12 - ↑BC / 40000) * ↑(BG (f c)) ≤ (((↑4 * (↑6 * E0.e)) • 1) *ᵥ ψ) c - ∑ x, ∑ x_1, ((bnd 1 (x_1, x) (nx x_1, x) *ᵥ ψ) c + (bnd 1 (x_1, x) (x_1, nx x) *ᵥ ψ) c)
  grw [sum_le_sum fun y _ => sum_le_sum fun x _ => add_le_add (k (x, y) (nx x, y) (by simp [nx])) (k (x, y) (x, nx y) (by simp [nx]))]
  --> ⊢ … ≤ (((↑4 * (↑6 * E0.e)) • 1) *ᵥ ψ) c - ∑ i, ∑ i_1, (↑(bterm (f c) (w (i_1, i)) (w (nx i_1, i))) / 40 - ↑(BG (f c)) / 4 + (↑(bterm (f c) (w (i_1, i)) (w (i_1, nx i))) / 40 - ↑(BG (f c)) / 4))
  rify at B; simp [smul_mulVec, q, sum_add_distrib, ← sum_div] at B ⊢; /-> B : (∑ x, ∑ x_1, ↑(bterm (f c) (w (x_1, x)) (w (x_1, nx x))) + ∑ x, ∑ x_1, ↑(bterm (f c) (w (x_1, x)) (w (nx x_1, x)))) * 1000 ≤ ↑BC * ↑(BG (f c))  ⊢ … ≤ 4 * (6 * E0.e) * ↑(BG (f c)) - ((∑ i, ∑ i_1, …) / 40 - 4 * (6 * (↑(BG (f c)) / 4)) + ((∑ i, ∑ i_1, …) / 40 - 4 * (6 * (↑(BG (f c)) / 4)))) -/ linarith only [B]

end N
end
end

section -- A.Model
set_option backward.isDefEq.respectTransparency false
set_option maxHeartbeats 600000
noncomputable section
namespace N
open Matrix Finset Filter Topology
open scoped Matrix.Norms.L2Operator Kronecker Real
variable {ι κ μ ν : Type} [Fintype ι] [DecidableEq ι] [Fintype κ] [DecidableEq κ] [Fintype μ] [DecidableEq μ] [Fintype ν] [DecidableEq ν]

open Numerics G
structure BS where
  {d : ℕ}
  S : Site2 (Fin d) (Fin 9)
structure BB where
  {n : ℕ} {τ : Type} [f : Fintype τ] [d : DecidableEq τ]
  S : Site ℝ τ (Fin n × Fin 9)
attribute [instance] BB.f BB.d
variable [FF] {m n n' k l j i e v w s : ℕ} {t h c X Z L P : ℝ} {S : Site2 ι (Fin 9)} {f g : Mat (Fin 9)} {B : Site ℝ ι (Fin n × Fin 9)} {C : Site ℝ μ (Fin n × Fin 9)}

def fl2 (h : ℝ) (S : Site2 ι (Fin 9)) : Site2 ι (Fin 9) := shift (h * M0) (pert S h (-S.2.2 0))
def tl2 (h : ℝ) (S : Site2 ι (Fin 9)) : Site2 ι (Fin 9) := shift (h * M0) (S.1, S.2.1, fun a => S.2.2 a + (if a = 0 then h else 0) • 1)
def base (k d) := mks d fun a => if a < 18 then par k a else PM k 18
def site (k d) (a : ℕ → ℝ) := fl2 (a 1) (pert (base k d) (a 0) (sq2 d (PM k 19)))
@[simp] theorem fl2_zero : fl2 0 S = S ∧ tl2 0 S = S := by simp [fl2, tl2]
theorem row_pert {D} : row n f (pert S h D) = pert (row n f S) h (∑ x, on x D) := by simp [row, ring, pert, rH, ringH, sum_add_distrib, smul_sum]; /-> ⊢ ∑ x, (on x) S.1 + ∑ x, h • (on x) D - ∑ x, ∑ x_1, (on x) (mix (wrap 1 f x) S.2.1 x_1) * (on (nx x)) (S.2.1 x_1) = ∑ x, (on x) S.1 - ∑ x, ∑ x_1, (on x) (mix (wrap 1 f x) S.2.1 x_1) * (on (nx x)) (S.2.1 x_1) + ∑ x, h • (on x) D -/ abel
theorem row_fl : row n f (fl2 h S) = fld (ez n) (n * M0) h (row n f S) := by rw [fl2, row, ring_shift, ← row, row_pert]; /-> ⊢ shift (∑ i, h * M0) (pert (row n f S) h (∑ x, (on x) (-S.2.2 0))) = fld (ez n) (↑n * M0) h (row n f S) -/ simp [fld, Pe_row, mul_left_comm]
theorem row_tl : row n f (tl2 h S) = shift (h * (n * M0)) (tilt (ez n) h (row n f S)) := by rw [tl2, row, ring_shift]; /-> ⊢ shift (∑ i, h * M0) (ring (wrap 1 f) fun x => (S.1, S.2.1, fun a => S.2.2 a + (if a = 0 then h else 0) • 1)) = … -/ simp [tilt, row, ring, ez, mul_left_comm, -ite_smul]
@[simp] theorem twm_eq : twm 0 = 1 ∧ twm 1 = gP ∧ twm 2 = gF ∧ twm 3 = gQ ∧ twm 4 = 0 := by simp [twm, TSG_eq, chq_eq]
def swb (s : ℕ) (S : BS) := BS.mk (if s = 0 then S.S else sw S.S)
def sit (m e) := BS.mk (tl2 (MA m e 2) (site (MP m e) (SD (MZ m) e) (MA m e)))
def UU (i) := site 1 DU (NV i)
def SS (i) := fl2 (NV i 2) spin
theorem isU_spec (p : isU m e i v = 1) : sit m e = ⟨tl2 (v * NV i 2) (UU i)⟩ := by simp [isU_eq] at p; rw [sit, p.2.1]; /-> p : MP m e = 1 ∧ SD (MZ m) e = DU ∧ MA m e 0 = NV i 0 ∧ MA m e 1 = NV i 1 ∧ MA m e 2 = ↑v * NV i 2  ⊢ { d := DU, S := tl2 (MA m e 2) (site (MP m e) DU (MA m e)) } = { d := DU, S := tl2 (↑v * NV i 2) (UU i) } -/ simp [UU, site, p]
theorem isS_spec (p : isS m e i = 1) : sit m e = ⟨SS i⟩ := by
  simp [isS_eq] at p; rw [sit, p.2.1]; simp [SS, site, p]; congr 1
  --> p : MP m e = 0 ∧ SD (MZ m) e = 2 ∧ MA m e 0 = 0 ∧ MA m e 1 = NV i 2 ∧ MA m e 2 = 0  ⊢ base 0 2 = spin
  obtain ⟨a, b⟩ := hF.spin.2.2.2.2.2
  --> a : PM 0 18 0 0 = PM 0 18 1 1
  --> b : ∀ a < 18, ∀ s < 2, ∀ t < 2, PM 0 a s t = if a % 9 = 0 ∧ s = t then 0.5 - ↑s else ↑(if a % 9 = 1 ∧ s < t ∨ a % 9 = 2 ∧ t < s then 1 else 0)
  refine Prod.ext ?_ (Prod.ext ?_ ?_)
  --> ⊢ (base 0 2).1 = spin.1
  · have c s t (h : s < 5) k := (hF.sets 0 hF.spin.1.pos 18 (by simp) s h t k).2.resolve_right
    --> c : ∀ (s t : ℕ), s < 5 → t < 5 → ¬LQ t % 16 = (LQ s + if 18 < 18 then chq 18 else 0) % 16 → PM 0 18 s t = 0
    ext s t; /-> s t : Fin 2  ⊢ (base 0 2).1 s t = spin.1 s t -/ fin_cases s <;> fin_cases t <;> simp [base, mks, sq2, spin, E0.e, a, c, hF.spin.2.1, hF.spin.2.2.1]
  --> ⊢ (base 0 2).2.1 = spin.2.1
  all_goals ext a s t; fin_cases a <;> fin_cases s <;> fin_cases t <;> norm_num [base, mks, sq2, spin, sP, par_eq, b, σz, σb]
@[simp] theorem NV_zero : NV 0 0 = 0 ∧ NV 0 1 = 0 ∧ NV 0 2 = 0 ∧ SS 0 = spin := by simp [SS, hF.zero]
def col (f g) (S : Fin n → BS) := ring (wrap f g) fun y => sw (S y).S
def ends (n) (U S : BS) (y : Fin n) := if y.1 = 0 ∨ y + 1 = n then U else S
@[simp] theorem ends_same {U} : ends n U U = fun _ => U := funext fun _ => ite_self _
def Ms (m) (C : Site ℝ μ (Fin n × Fin 9)) := BB.mk (shift (-SH m) (CC m)) = ⟨C⟩
theorem sit_eq (y) (p : SWAP m < 2) : BS.mk (shift (-MA m (kind (MZ m) y) 3) (mks (LD (MZ m) y) (lop m y))) = swb (SWAP m) (sit m (kind (MZ m) y)) := by
  rw [LD_eq]; refine congrArg BS.mk ?_
  --> ⊢ shift (-MA m (kind (MZ m) y) 3) (mks ((fun z y => SD z (kind z y)) (MZ m) y) (lop m y)) = if SWAP m = 0 then (sit m (kind (MZ m) y)).S else sw (sit m (kind (MZ m) y)).S
  simp only [mks, lop_eq, OP_eq]; generalize SWAP m = s at p
  --> s : ℕ;  p : s < 2  ⊢ (long)
  have k : ∀ a : Fin 9, a.1 < 18 ∧ 9 + a.1 < 18 ∧ a.1 % 18 = a ∧ (9 + a.1) % 18 = 9 + a ∧ (a.1 + 9) % 18 = 9 + a ∧ (9 + a.1 + 9) % 18 = a ∧ a.1 ≠ 9 := by decide
  interval_cases s <;> ext <;> simp [sit, tl2, site, fl2, shift, pert, base, mks, sq2, k, siteP_eq, siteH_eq, one_apply, -ite_smul] <;> clear k <;> grind only
theorem ms_self (m) (p : SWAP m < 2) : Ms m (ring (twm <| TW m 1 ·.1) fun y : Fin (NY (MZ m)) => sw (swb (SWAP m) (sit m (kind (MZ m) y))).S) := by
  rw [Ms, SH_eq]; dsimp only; rw [sum_range, ← sum_neg_distrib, CC, ← ring_shift]
  refine congrArg (fun S : Fin (NY (MZ m)) → BS => BB.mk (ring (twm <| TW m 1 ·.1) fun y => sw (S y).S)) (a₁ := fun y => ⟨shift (-MA m (kind (MZ m) y) 3) (mks (LD (MZ m) y) (lop m y))⟩) (funext fun y => ?_)
  --> y : Fin (NY (MZ m))
  --> ⊢ { d := LD (MZ m) ↑y, S := shift (-MA m (kind (MZ m) ↑y) 3) (mks (LD (MZ m) ↑y) (lop m ↑y)) } = swb (SWAP m) (sit m (kind (MZ m) ↑y))
  exact sit_eq y p
theorem isC_spec {a b U S} (p : isC m n s a b = 1) (u : sit m 0 = U) (v : sit m 1 = S) (l : s < 2 := by simp) : Ms m (col (twm a) (twm b) (ends n (swb s U) (swb s S))) := by
  simp [isC_eq] at p; obtain ⟨rfl, rfl, p⟩ := p; subst u v
  --> p : ∀ y < NY (MZ m), TW m 1 y = if y + 1 = NY (MZ m) then b else if y = 0 then a else 0
  --> l : SWAP m < 2
  --> ⊢ Ms m (col (twm a) (twm b) (ends (NY (MZ m)) (swb (SWAP m) (sit m 0)) (swb (SWAP m) (sit m 1))))
  refine (ms_self m l).trans (congrArg₂ (fun g (S : Fin _ → BS) => BB.mk (ring g fun y => sw (S y).S)) ?_ ?_) <;> ext1 y
  --> y : Fin (NY (MZ m))  ⊢ twm (TW m 1 ↑y) = wrap (twm a) (twm b) y
  · simp [p, wrap, apply_ite twm]
  --> y : Fin (NY (MZ m))
  --> ⊢ swb (SWAP m) (sit m (kind (MZ m) ↑y)) = ends (NY (MZ m)) (swb (SWAP m) (sit m 0)) (swb (SWAP m) (sit m 1)) y
  · simp only [ends, kind_eq]; /-> ⊢ swb (SWAP m) (sit m (if ↑y = 0 ∨ ↑y + 1 = NY (MZ m) then 0 else 1)) = if ↑y = 0 ∨ ↑y + 1 = NY (MZ m) then swb (SWAP m) (sit m 0) else swb (SWAP m) (sit m 1) -/ split <;> rfl
theorem ring_spec {U : BS} (p : isC m 6 1 0 w = 1) (u : sit m 0 = U) (v : sit m 1 = U) : Ms m (row 6 (twm w) U.S) := by
  have := isC_spec p u v; /-> this : Ms m (col (twm 0) (twm w) (ends 6 (swb 1 U) (swb 1 U))) -/ rwa [ends_same, twm_eq.1] at this
theorem Ms.rec' {p : BB → Prop} (e : Ms m C) (h : p ⟨shift (-SH m) (CC m)⟩) : p ⟨C⟩ := e ▸ h
theorem Blk.shift (b : Blk B) (c) : Blk (shift c B) := ⟨⟨by simp [N.shift, b.1.1], b.1.2⟩, b.2.imp fun _ h => ⟨h.1, by simp [N.shift, mul_add, add_mul, h.2.1], h.2.2⟩⟩
theorem Ms.seed (e : Ms m C) (q : isQ m l w = 1) : Blk C ∧ Zc C 1 (up n (twm w)) (tt 2) l ≤ TR m := by
  refine e.rec' (p := fun C => Blk C.S ∧ Zc C.S 1 (up _ _) _ l ≤ _) ?_
  simp [isQ_eq] at q; obtain ⟨a, b, c, d, e⟩ := q; have : Md m := ⟨a⟩
  --> a : m < NM;  b : MZ m < NRUN;  c : SH m = 0;  d : NX (MZ m) = 2 * l
  --> e : ∀ x < 2 * l, TW m 0 x = if x + 1 = 2 * l then w else 0  ⊢ (long)
  refine ⟨CC_blk.shift _, TR_eq ▸ (trace_le b).trans_eq' ?_⟩
  --> ⊢ ZH (GH m) T0 = Zc { n := NY (MZ m), τ := Conf (MZ m), f := Pi.instFintype, d := fun a b => Fintype.decidablePiFintype a b, S := shift (-SH m) (CC m) }.S 1 (up { n := NY (MZ m), τ := Conf (MZ m), f := Pi.instFintype, d := fun a b => Fintype.decidablePiFintype a b, S := shift (-SH m) (CC m) }.n (twm w)) (tt 2) l
  rw [Zc, ← d]; rw [← d] at e; norm_num [c, hF.zero, tt, GH, e]; congr! 3; /-> e : ∀ x < NX (MZ m), TW m 0 x = if x + 1 = NX (MZ m) then w else 0;  x✝ : Fin (NX (MZ m))  ⊢ up (NY (MZ m)) (twm (if ↑x✝ + 1 = NX (MZ m) then w else 0)) = wrap 1 … x✝ -/ simp [wrap, apply_ite twm, apply_ite (up _)]

def zz (U S : BS) (f g) (k l j) := zm (twist (up _ f) (row (2 * l) g U.S)) (row _ g U.S) (row _ g S.S) (tt j) k
theorem strip_eq (h : k ≤ 2) (U S f g l j) : Zc (col f 0 (ends (k + 2) U S)) 1 (up _ g) (tt j) l = zz U S f g k l j := by
  have := N.grid_eq (L := 2 * l) (wrap 1 g) (wrap f 0) (fun y => (ends (k + 2) U S y).S) (fun _ _ => 1) (tt j)
  --> this : ZO (piK fun x => piK fun x => 1) (rH (fun x => up (k + 2) (wrap 1 g x)) fun x => ring (wrap f 0) fun y => sw (ends (k + 2) U S y).S) (tt j) = ZO (piK fun y => piK fun x => 1) (rH (fun y => up (2 * l) (wrap f 0 y)) fun y => ring (wrap 1 g) fun x => (ends (k + 2) U S y).S) (tt j)
  simp only [up_wrap, up_one, up_zero, piK_one] at this; rw [Zc, piK_one, col, this, ZO_one]
  --> this : ZO 1 (rH (wrap 1 (up (k + 2) g)) …) (tt j) = ZO 1 (rH (wrap (up (2 * l) f) 0) …) (tt j)
  --> ⊢ ZH (rH (wrap (up (2 * l) f) 0) fun y => ring (wrap 1 g) fun x => (ends (k + 2) U S y).S) (tt j) = zz U S f g k l j
  refine open_eq rfl h tt_nn _ _ _ _ fun s N i => apply_ite (fun S : BS => TS s N (row _ g S.S)) ..
theorem Zc_one : Zc C 1 0 (tt 2) 1 = Zl C C (tt 2) := by simpa [Zc] using! open_eq (k := 0) rfl (by simp) tt_nn 1 (fun _ => C) C C (by simp)

theorem pwr_pw : pwr = pw := pwr_eq
theorem pw_pow {x b} : pw x b 1 ^ n = pw x b n := by simp [pw, ← exp_nat]
theorem pw_self {x} (p : 0 < x) (h : 2 ≤ n) : pw x n n = x := by rw [pw, div_mul_cancel₀ _ (by positivity), Real.exp_log p]
theorem Spec'.gro {f} (s : Spec' f L) (a : L ^ k ≤ X) (b : f k ≤ Z) (l : k ≤ n := by simp) (h : 2 ≤ k := by simp) : f n ≤ gro X Z k n := by
  have p := (s.pos h).trans b; simp only [gro_eq, pwr_pw, ← @pw_pow _ n]
  --> p : 0 ≤ Z
  --> ⊢ f n ≤ pw (max (min X Z) (Z / 2) + 1e-12) k 1 ^ n + pw (Z - max (min X Z) (Z / 2) + 1e-12) k 1 ^ n
  obtain ⟨u, v, w⟩ : L ^ k ≤ max (min X Z) (Z / 2) ∧ Z / 2 ≤ max (min X Z) (Z / 2) ∧ max (min X Z) (Z / 2) ≤ Z := by simp [a, (s.low h).trans b, p]
  generalize max _ (Z / 2) = x at *
  --> x : ℝ;  u : L ^ k ≤ x;  v : Z / 2 ≤ x;  w : x ≤ Z
  --> ⊢ f n ≤ pw (x + 1e-12) k 1 ^ n + pw (Z - x + 1e-12) k 1 ^ n
  refine s.major (le_of_pow_le_pow_left₀ (n := k) (by omega) pw_pos.le ?_) pw_pos.le (by unfold pw; gcongr <;> linarith) ?_ h l <;> simp only [pw_pow, pw_self (show 0 < x + 1e-12 by linarith) h, pw_self (show 0 < Z - x + 1e-12 by linarith) h] <;> linarith
theorem Trial.tup {a r x} (p : Trial B C a r) (b : Herm trc B) (c : Herm trc C) (d : Dec x) (z : Zl B C (tt 2) + x 2 ≤ Z) (h : 2 ≤ j) : Zl B C (tt j) + x j ≤ tup Z a r j := by
  have s := ZH_spec (b.ext c).1; obtain ⟨u, v⟩ := p.temple (b.ext c).1
  --> s : Spec fun x => ZH (ext B C).1 (tt x);  u : ∀ t ≥ 0, rexp (-t * (1.002 * a)) ≤ Zl B C t
  --> v : ∀ g > 1.002 * a, Zl B C (tt 2) ≤ rexp (-tt 2 * (1.002 * a)) + rexp (-tt 2 * g) → (top fun x => Zl B C (tt x)) ≤ rexp (tt 1 * (1.002 * (r ^ 2 + g * a) / (g - 1.002 * a)))
  simp only [tup_eq, pwr_pw, show 4.5 = tt 2 ∧ 2.25 = tt 1 by norm_num [tt]]; split_ifs with g; swap; /-> g : ¬1.002 * a < -Real.log (Z - rexp (-(tt 2 * (1.002 * a)))) / tt 2  ⊢ Zl B C (tt j) + x j ≤ pw Z 2 j -/ exact (s.dec.add d).pw z le_rfl h
  --> g : 1.002 * a < -Real.log (Z - rexp (-(tt 2 * (1.002 * a)))) / tt 2
  --> ⊢ Zl B C (tt j) + x j ≤ rexp (tt 1 * (1.002 * (r ^ 2 + -Real.log (Z - rexp (-(tt 2 * (1.002 * a)))) / tt 2 * a) / (-Real.log (Z - rexp (-(tt 2 * (1.002 * a)))) / tt 2 - 1.002 * a))) ^ j + pw (Z - rexp (-(tt 2 * (1.002 * a)))) 2 j
  have := s.nn
  --> this : 0 ≤ top fun x => ZH (ext B C).1 (tt x)
  grw [← v _ g (by grw [neg_mul _ (_ / _), mul_div_cancel₀ _ (by norm_num [tt]), neg_neg, ← Real.le_exp_log, ← z, ← (d 2 le_rfl).1]; simp), ← (s.rest.add d).pw ((sub_add_eq_add_sub ..).trans_le (sub_le_sub z ?_)) le_rfl h]; /-> ⊢ Zl B C (tt j) + x j ≤ (top fun x => Zl B C (tt x)) ^ j + (ZH (ext B C).1 (tt j) - (top fun x => ZH (ext B C).1 (tt x)) ^ j + x j) -/ simp [Zl, ← add_assoc]
  --> ⊢ rexp (-(tt 2 * (1.002 * a))) ≤ (top fun x => ZH (ext B C).1 (tt x)) ^ 2
  grw [← s.ge (y := rexp (-tt 1 * (1.002 * a))) fun n _ => (u _ tt_nn).trans_eq' ?_]; any_goals exact this
  --> ⊢ rexp (-(tt 2 * (1.002 * a))) ≤ rexp (-tt 1 * (1.002 * a)) ^ 2
  all_goals simp only [← exp_nat, tt]; ring_nf; try rfl
theorem Mom.xup {f z Z0 Z1 Z2} (p : Mom f z) (h : z 0 ≤ Z0 ∧ Z1 ≤ z 1 ∧ z 2 ≤ Z2) (F : f k ≤ Z) (l : 2 ≤ k) : top f ≤ xup Z0 Z1 Z2 Z k := by
  have a : top f ≤ pw Z k 1 := le_of_pow_le_pow_left₀ (n := k) (by omega) pw_pos.le (by grw [p.1.low l, F, ← le_pw _ (by omega)])
  simp only [xup_eq, pwr_pw]; split_ifs with c; swap; /-> c : ¬(0 < Z0 ∧ pw (Z - (Z1 / Z0) ^ (2 * k) + 1e-9) (2 * k) 1 * Z0 < Z1)  ⊢ top f ≤ pw Z k 1 -/ exact a
  --> c : 0 < Z0 ∧ pw (Z - (Z1 / Z0) ^ (2 * k) + 1e-9) (2 * k) 1 * Z0 < Z1
  --> ⊢ top f ≤ min (pw Z k 1) (((Z2 - pw (Z - (Z1 / Z0) ^ (2 * k) + 1e-9) (2 * k) 1 * Z1) / (Z1 - pw (Z - (Z1 / Z0) ^ (2 * k) + 1e-9) (2 * k) 1 * Z0)) ^ 2)
  exact le_min a (Real.sqrt_le_iff.1 (p.temple h.1 h.2.1 h.2.2 F l rfl c).1).2
theorem Mom.lo {f z Z0 Z1} (p : Mom f z) (a : z 0 ≤ Z0) (b : Z1 ≤ z 1) (c : 0 ≤ Z1) : (Z1 / Z0) ^ 2 ≤ top f :=
  (Real.le_sqrt (div_nonneg c (by linarith [p.le 0 (by simp), abs_nonneg (z 0)])) p.1.nn).1 (p.low a b)
theorem Blk.sec (b : Blk C) {s} (e : Pm s) : Spec (av s (Zc C 1 1 (tt j)) (Zc C 1 (up n gP) (tt j))) := b.2.choose_spec.spec (inv_up pm1 pm2) (by simp) tt_nn e
theorem JE_def : JE s k j = rexp (tt j * (k * SH (JM s 5))) := by rw [JE_eq]; /-> ⊢ (fun s k j => rexp (↑j * 2.25 * (↑k * SH (JM s 5)))) s k j = rexp (tt j * (↑k * SH (JM s 5))) -/ rfl
theorem zm_unshift (h : k ≤ 2) : zm B B (shift (-SH (JM s 5)) C) (tt j) k = zm B B C (tt j) k * JE s k j := by
  simpa [JE_def, mul_comm] using zm_shift (a := 0) (c := -SH (JM s 5)) (t := tt j) B B C h
theorem job_blk (l : s < NJ) (e : Ms (JM s 5) C) : Blk C ∧ ∀ j, Dec fun l => (Zc C 1 1 (tt j) l - Zc C 1 (up n gP) (tt j) l) / 4 := by
  cases e; obtain ⟨J⟩ := job_ex l; have := J.cm 5 (by simp)
  --> J : Job s;  this : Cm (JM s 5)
  --> ⊢ Blk (shift (-SH (JM s 5)) (CC (JM s 5))) ∧ ∀ (j : ℕ), Dec fun l => (Zc (shift (-SH (JM s 5)) (CC (JM s 5))) 1 1 (tt j) l - Zc (shift (-SH (JM s 5)) (CC (JM s 5))) 1 (up (NY (MZ (JM s 5))) gP) (tt j) l) / 4
  have G := (job_ok l).2; let q := ZMod.castHom (show 4 ∣ 16 by simp) (ZMod 4)
  --> G : ∀ a < NA (MZ (JM s 5)), Gd (fun x => ↑(CQ (MZ (JM s 5)) (en x))) (fun x => ↑(CQ (MZ (JM s 5)) (en x))) (↑(ASH a)) (ops (CC (JM s 5)) a)
  refine ⟨CC_blk.shift _, fun j => ?_⟩
  --> j : ℕ
  convert! odd_twice tt_nn (shift (-SH (JM s 5)) (CC (JM s 5))) (fun c => q (CQ (MZ (JM s 5)) (en c))) (fun a => q (ASH (enc a))) (fun a b e => ?_) fun c a b e => ?_
  --> ⊢ up (NY (MZ (JM s 5))) gP = diagonal fun a => (-1) ^ (q ↑(ASH (enc a))).val
  · ext a b; have : (-1 : ℝ) ^ (q (ASH (enc b))).val = if b.2.1 % 3 = 0 then 1 else -1 := by
      --> a b : Fin (NY (MZ (JM s 5))) × Fin 9
      rw [ASH_enc, show (15 : Z16) = -1 by decide]; simp only [q, chq_eq, neg_one_pow_eq_ite (n := b.1)]; /-> ⊢ (-1) ^ ((ZMod.castHom ⋯ (ZMod 4)) ((if Even ↑b.1 then 1 else -1) * ↑(if ↑b.2 % 3 = 0 then 0 else if ↑b.2 % 3 = 1 then 1 else 15))).val = if ↑b.2 % 3 = 0 then 1 else -1 -/ split_ifs <;> first | exact Even.neg_one_pow (by decide +kernel) | exact Odd.neg_one_pow (by decide +kernel)
    --> a b : Fin (NY (MZ (JM s 5))) × Fin 9
    --> ⊢ up (NY (MZ (JM s 5))) gP a b = diagonal (fun a => (-1) ^ (q ↑(ASH (enc a))).val) a b
    by_cases e : a = b; simp [e, this, up, sp, -map_natCast]; simp [e, up, sp, one_apply]; clear * - e; /-> this : Cm (JM s 5);  e : ¬a = b  ⊢ a.2 = b.2 → (if ↑b.2 % 3 = 0 then if a.1 = b.1 then 1 else 0 else -if a.1 = b.1 then 1 else 0) = 0 -/ grind only
  --> a b : Conf (MZ (JM s 5));  e : (shift (-SH (JM s 5)) (CC (JM s 5))).1 a b ≠ 0
  --> ⊢ q ↑(CQ (MZ (JM s 5)) (en b)) = q ↑(CQ (MZ (JM s 5)) (en a))
  · by_cases c : a = b; rw [c]; /-> c : ¬a = b -/ simp [G 1 (by simp) a b (by simpa [N.shift, c] using e)]
  --> c : Fin (NY (MZ (JM s 5))) × Fin 9;  a b : Conf (MZ (JM s 5))
  --> e : (shift (-SH (JM s 5)) (CC (JM s 5))).2 c a b ≠ 0
  --> ⊢ q ↑(CQ (MZ (JM s 5)) (en b)) - q ↑(CQ (MZ (JM s 5)) (en a)) = q ↑(ASH (enc c))
  · simp [G (enc c) (by simp) a b (by simpa using! e)]
def Up (f : ℕ → ℝ) (s k) := ∀ ⦃x Z j⦄, Dec x → f 2 + x 2 ≤ Z → 2 ≤ j → f j + x j ≤ JU s Z k j
theorem Up.le {f} (u : Up f s k) (z : f 2 ≤ Z) (h : 2 ≤ j) : f j ≤ JU s Z k j := by simpa using u (Dec.sum (α := ℕ) ∅ fun _ => .geo le_rfl) (by simpa) h
theorem Trial.up {f} (p : Trial B C (UB (s + 1) (1 + 3 * k / 2)) (UB (s + 1) (2 + 3 * k / 2))) (b : Herm trc B) (c : Herm trc C) (e : ∀ j, f j = Zl B C (tt j) * JE s k j) : Up f s k := fun _ _ _ d z h => by
  --> ⊢ f x✝ + x✝² x✝ ≤ JU s x✝¹ k x✝
  have a j : 0 < JE s k j := by rw [JE_def]; /-> ⊢ 0 < rexp (tt j * (↑k * SH (JM s 5))) -/ positivity
  have u j : JE s k 1 ^ j = JE s k j := by simp only [JE_eq, ← exp_nat]; /-> ⊢ rexp (↑1 * 2.25 * (↑k * SH (JM s 5)) * ↑j) = rexp (↑j * 2.25 * (↑k * SH (JM s 5))) -/ ring_nf
  rw [JU_eq]; dsimp only; have := a 2
  --> this : 0 < JE s k 2
  --> ⊢ f x✝ + x✝² x✝ ≤ Numerics.tup (x✝¹ / JE s k 2) (UB (s + 1) (1 + 3 * k / 2)) (UB (s + 1) (2 + 3 * k / 2)) x✝ * JE s k x✝
  grw [← p.tup b c (d.scale (a 1)) (by grw [u, ← z, e]; field_simp; rfl) h, u, e, add_mul, div_mul_cancel₀ _ (a _).ne']; /-> ⊢ 0 ≤ JE s k x✝ -/ exact (a _).le
theorem ring_val (l : s < NJ) (e : Ms (JM s 5) C) (o : J0 s = 5) : Up (Zl C C <| tt ·) s 2 := by
  cases e; obtain ⟨J⟩ := job_ex l; have := J.cm 5 (by simp); obtain ⟨B, b⟩ := (job_ok l).1
  --> J : Job s;  this : Cm (JM s 5);  B : Site ℝ (Ix (16 * s + 5)) (Fin (NY (MZ (JM s 5))) × Fin 9)
  --> b : Jb s B (CC (JM s 5))
  --> ⊢ Up (fun x => Zl (shift (-SH (JM s 5)) (CC (JM s 5))) (shift (-SH (JM s 5)) (CC (JM s 5))) (tt x)) s 2
  have c := b.1.1.ext (CC_blk (m := JM s 5)).1
  --> c : Herm (⇑trc) (ext B (CC (JM s 5)))
  exact Trial.up (s := s) (k := 2) (f := fun j => Zl (shift (-SH (JM s 5)) (CC (JM s 5))) (shift (-SH (JM s 5)) (CC (JM s 5))) (tt j)) b.t2 c c fun j => by rw [Zl_shift, ← b.nil o, JE_def]; /-> j : ℕ  ⊢ rexp (-tt j * (-SH (JM s 5) + -SH (JM s 5))) * Zl (ext B (CC (JM s 5))) (ext B (CC (JM s 5))) (tt j) = Zl (ext B (CC (JM s 5))) (ext B (CC (JM s 5))) (tt j) * rexp (tt j * (↑2 * SH (JM s 5))) -/ ring_nf
theorem job_val {A : Site ℝ ι (Fin n' × Fin 9)} (l : s < NJ) (e : Ms (JM s 5) C) (a : Ms (JM s (J0 s)) A) (o : J0 s < 5) (x : lamx C (tt 2) ≤ L) :
    ∃ B : Site ℝ (Ix (16 * s + 5)) _, Blk B ∧ Up (fun j => zm B B C (tt j) 0) s 0 ∧ (∀ j : ℕ, rexp (JL s * j) ≤ zm B B C (tt j) 1) ∧ Up (fun j => zm B B C (tt j) 2) s 2 ∧
      ∀ c P, c = false ∨ J0 s = 4 → ZZ c A (tt 2) ≤ P → ZZ c B (tt 2) ≤ JP s L P := by
  cases e; cases a; obtain ⟨J⟩ := job_ex l; have := J.cm 5 (by simp); obtain ⟨B, b⟩ := (job_ok l).1
  --> x : lamx (shift (-SH (JM s 5)) (CC (JM s 5))) (tt 2) ≤ L;  J : Job s;  this : Cm (JM s 5)
  --> B : Site ℝ (Ix (16 * s + 5)) (Fin (NY (MZ (JM s 5))) × Fin 9);  b : Jb s B (CC (JM s 5))
  --> ⊢ ∃ B, Blk B ∧ Up (fun j => zm B B (shift (-SH (JM s 5)) (CC (JM s 5))) (tt j) 0) s 0 ∧ (∀ (j : ℕ), rexp (JL s * ↑j) ≤ zm B B (shift (-SH (JM s 5)) (CC (JM s 5))) (tt j) 1) ∧ Up (fun j => zm B B (shift (-SH (JM s 5)) (CC (JM s 5))) (tt j) 2) s 2 ∧ ∀ (c : Bool) (P : ℝ), c = false ∨ J0 s = 4 → ZZ c (shift (-SH (JM s (J0 s))) (CC (JM s (J0 s)))) (tt 2) ≤ P → ZZ c B (tt 2) ≤ JP s L P
  have C := CC_blk (m := JM s 5); have c := b.1.1.ext C.1; have S := C.sec (j := 2) pm1; have T := (C.shift (-SH (JM s 5))).sec (j := 2) pm1
  --> C : Blk (CC (JM s 5));  c : Herm (⇑trc) (ext B (CC (JM s 5)))
  --> S : Spec (av 1 (Zc (CC (JM s 5)) 1 1 (tt 2)) (Zc (CC (JM s 5)) 1 (up (NY (MZ (JM s 5))) gP) (tt 2)))
  --> T : Spec (av 1 (Zc (shift (-SH (JM s 5)) (CC (JM s 5))) 1 1 (tt 2)) (Zc (shift (-SH (JM s 5)) (CC (JM s 5))) 1 (up (NY (MZ (JM s 5))) gP) (tt 2)))
  have p k j : 0 < JE s k j := by rw [JE_def]; positivity
  have := p 2 2; have L0 := T.nn.trans x
  --> this : 0 < JE s 2 2;  L0 : 0 ≤ L
  replace x : lamx (CC (JM s 5)) (tt 2) ≤ L / JE s 2 2 := (le_div_iff₀ this).2 <| x.trans' <| T.ge fun n h => by
    --> h : n ≥ 2
    --> ⊢ (lamx (CC (JM s 5)) (tt 2) * JE s 2 2) ^ n ≤ av 1 (Zc … 1 1 (tt 2)) (Zc … 1 (up (NY (MZ (JM s 5))) gP) (tt 2)) n
    grw [mul_pow, lamx, S.low h]; simp only [av, Zc, rH_shift, piK_one, ZO_one, ZH_shift]; simp [ JE_def, ← exp_nat]; ring_nf; rfl
  have u c P (d : c = false ∨ J0 s = 4) (z : ZZ c (shift (-SH (JM s (J0 s))) (CC (JM s (J0 s)))) (tt 2) ≤ P) : ZZ c B (tt 2) ≤ JP s L P := by
    have := J.cm _ J.start.1; have := S.nn
    --> this✝ : Cm (JM s (J0 s))
    --> this : 0 ≤ top (av 1 (Zc (CC (JM s 5)) 1 1 (tt 2)) (Zc (CC (JM s 5)) 1 (up (NY (MZ (JM s 5))) gP) (tt 2)))
    rw [ZZ, show ∀ g c, twist g (shift c (CC (JM s (J0 s)))) = shift c (twist g (CC _)) from fun _ _ => rfl, Zl_shift, ← le_inv_mul_iff₀ (by positivity), ← Real.exp_neg] at z
    --> z : Zl (twist (up (NY (MZ (JM s (J0 s)))) (fl c)) (CC (JM s (J0 s)))) (CC (JM s (J0 s))) (tt 2) ≤ rexp (-(-tt 2 * (-SH (JM s (J0 s)) + -SH (JM s (J0 s))))) * P
    grw [b.pur o c d, JP_eq]; dsimp only; gcongr; exact ZH_nn ((CC_blk.1.twist .fl).ext CC_blk.1).1 _; /-> ⊢ ZZ c (CC (JM s (J0 s))) (tt 2) ≤ rexp (-(9 * SH (JM s (J0 s)))) * P -/ exact z.trans (by rw [tt]; ring_nf; /-> ⊢ rexp (-(SH (JM s (J0 s)) * 9)) * P ≤ rexp (-(SH (JM s (J0 s)) * 9)) * P -/ rfl)
  refine ⟨B, b.1, b.t0.up b.1.1 b.1.1 fun _ => zm_unshift zero_le_two, fun j => ?_, b.t2.up c c fun _ => zm_unshift le_rfl, u⟩
  --> j : ℕ  ⊢ rexp (JL s * ↑j) ≤ zm B B (shift (-SH (JM s 5)) (CC (JM s 5))) (tt j) 1
  grw [zm_unshift (by simp), zm, JE_def, ← (b.t1.choose_spec.temple (c.ext b.1.1).1).1 _ tt_nn, ← Real.exp_add, JL_eq, tt]; ring_nf; /-> ⊢ rexp (SH (JM s 5) * ↑j * (9 / 4) + UB (1 + s) 3 * ↑j * (-4509 / 2000)) ≤ rexp (SH (JM s 5) * ↑j * (9 / 4) + UB (1 + s) 3 * ↑j * (-4509 / 2000)) -/ rfl

end N
end
end

section -- A.Mag
set_option backward.isDefEq.respectTransparency false
noncomputable section
namespace N
open Matrix Finset Filter Topology
open scoped Matrix.Norms.L2Operator Kronecker Real
variable {ι κ μ ν : Type} [Fintype ι] [DecidableEq ι] [Fintype κ] [DecidableEq κ] [Fintype μ] [DecidableEq μ] [Fintype ν] [DecidableEq ν]

variable {t ρ M M' γ c : ℝ} {N : ℕ} {e : κ → ℝ} {σ : κ ≃ κ} {B : Site ℝ ι κ} {C : Site ℝ μ κ} {D : Mat ι} {g : ℕ → ℝ}

theorem der_exp (b : Mat ι) {v : ℝ → ι → ℝ} (h : HasDerivAt v v' x) :
    HasDerivAt (fun h => mexp (h • b) *ᵥ v h) (mexp (x • b) *ᵥ (b *ᵥ v x + v')) x := by
  refine hasDerivAt_pi.2 fun i => ?_
  --> i : ι  ⊢ HasDerivAt (fun x => (mexp (x • b) *ᵥ v x) i) ((mexp (x • b) *ᵥ (b *ᵥ v x + v')) i) x
  rw [mulVec_add, mulVec_mulVec]
  --> ⊢ HasDerivAt (fun x => (mexp (x • b) *ᵥ v x) i) (((mexp (x • b) * b) *ᵥ v x + mexp (x • b) *ᵥ v') i) x
  exact der_dot (hasDerivAt_pi.1 (hasDerivAt_exp_smul_const b x) i) h
theorem der_mul (T : Mat ι) {v : ℝ → ι → ℝ} (h : HasDerivAt v v' x) : HasDerivAt (T *ᵥ v ·) (T *ᵥ v') x :=
  hasDerivAt_pi.2 fun i => by simpa using! der_dot (hasDerivAt_const x (T i)) h
theorem Ana.der {v : ℝ → ι → ℝ} : Ana ρ M v → ∃ v', HasDerivAt v v' 0 := fun ⟨G, d, e, _⟩ =>
  ⟨fun i => (deriv (G · i) 0).re, hasDerivAt_pi.2 fun i => by simpa [e] using (differentiable_pi.1 d i (0 : ℝ)).hasDerivAt.real_of_complex⟩

variable (ht : 0 ≤ t)
include ht
theorem ana_uu (b : Herm σ B) (d : Dᵀ = D) (M0 : 0 ≤ M) (m : ∀ h, h = ρ ∨ h = -ρ → Zl (shift (h * c) (pert B h D)) (shift (h * c) (pert B h D)) t < M ^ 2) :
    ∀ᶠ N in UF, Ana ρ M fun h => rexp (-t * (h * c)) • uu t N (pert B h D) :=
  ana_vec b d ht M0 (fun _ _ => by ext <;> simp [quadr, pert] <;> ring) (fun _ => tendsto_const_nhds) m
theorem ana_vv (b : Herm σ B) (k : Herm σ C) (d : Dᵀ = D) (p : (Pe e C)ᵀ = Pe e C) (M0 : 0 ≤ M)
    (m : ∀ h, h = ρ ∨ h = -ρ → zm (pert B h D) (pert B h D) (fld e c h C) t 2 < M ^ 2) : ∀ᶠ N in UF, Ana ρ M fun h => vv t N e c h (pert B h D) C := by
  simp only [vv_eq]
  --> ⊢ ∀ᶠ (N : ℕ) in UF, Ana ρ M fun h => rexp (-t * (h * c)) • vec (sN t N) N (exts (sN t N) (pert B h D) (pert C h (-Pe e C)))
  have x h E : ext (pert B h D) (pert C h E) = pert (ext B C) h (D ⊗ₖ 1 + 1 ⊗ₖ E) := by
    simp [ext, pert, add_kronecker, kronecker_add, smul_kronecker, kronecker_smul]; /-> ⊢ kroneckerMap (fun x1 x2 => x1 * x2) B.1 1 + h • … + (kroneckerMap (fun x1 x2 => x1 * x2) 1 C.1 + h • …) - ∑ x, kroneckerMap (fun x1 x2 => x1 * x2) (B.2 x) (C.2 x) = kroneckerMap (fun x1 x2 => x1 * x2) B.1 1 + kroneckerMap (fun x1 x2 => x1 * x2) 1 C.1 - ∑ a, kroneckerMap (fun x1 x2 => x1 * x2) (B.2 a) (C.2 a) + (h • kroneckerMap (fun x1 x2 => x1 * x2) D 1 + h • kroneckerMap (fun x1 x2 => x1 * x2) 1 E) -/ module
  refine ana_vec (D := D ⊗ₖ 1 + 1 ⊗ₖ (-Pe e C)) (b.ext k) (by simp [← kroneckerMap_transpose, d, p]) ht M0 (fun _ _ => ?_)
    (fun h => x h _ ▸ exts_lim UF_le tendsto_const_nhds tendsto_const_nhds t) fun h r => ?_
  --> x✝¹ : ℕ
  --> ⊢ exts (sN t x✝¹) (pert B x✝ D) (pert C x✝ (-Pe e C)) = quadr (fun h => exts (sN t x✝¹) (pert B h D) (pert C h (-Pe e C))) x✝
  · ext <;> simp [quadr, pert, exts, ext] <;> ring
  --> h : ℝ;  r : h = ρ ∨ h = -ρ
  --> ⊢ Zl (shift (h * c) (pert (ext B C) h (kroneckerMap (fun x1 x2 => x1 * x2) D 1 + kroneckerMap (fun x1 x2 => x1 * x2) 1 (-Pe e C)))) (shift (h * c) (pert (ext B C) h (kroneckerMap (fun x1 x2 => x1 * x2) D 1 + kroneckerMap (fun x1 x2 => x1 * x2) 1 (-Pe e C)))) t < M ^ 2
  rw [← x, ← zero_add (h * c), ← ext_shift, shift_zero]; /-> ⊢ Zl (ext (pert B h D) (shift (h * c) (pert C h (-Pe e C)))) (ext (pert B h D) (shift (h * c) (pert C h (-Pe e C)))) t < M ^ 2 -/ exact m h r

variable (l : Lim g γ)
include l
theorem res_ev {r y : ℝ} (r0 : 0 ≤ r) (a : γ ^ 2 * zm B B (fld e c h C) t 2 - 2 * γ * y * zm B B (fld e c h C) t 1 + y ^ 2 * zm B B (fld e c h C) t 0 < r ^ 2) :
    ∀ᶠ N in UF, nrm (g N • vv t N e c h B C - y • uu t N B) ≤ r := by
  obtain ⟨u, v, w⟩ := vv_lim ht e c h B C
  --> u : Lim (fun N => uu t N B ⬝ᵥ uu t N B) (zm B B (fld e c h C) t 0)
  --> v : Lim (fun N => vv t N e c h B C ⬝ᵥ uu t N B) (zm B B (fld e c h C) t 1)
  --> w : Lim (fun N => vv t N e c h B C ⬝ᵥ vv t N e c h B C) (zm B B (fld e c h C) t 2)
  refine (((((l.pow 2).mul w).sub (((l.const_mul 2).mul_const y).mul v)).add (u.const_mul _)).eventually_le_const a).mono fun N a => le_of_sq_le_sq ?_ r0
  --> N : ℕ
  --> a : g N ^ 2 * vv t N e c h B C ⬝ᵥ vv t N e c h B C - 2 * g N * y * vv t N e c h B C ⬝ᵥ uu t N B + y ^ 2 * uu t N B ⬝ᵥ uu t N B ≤ r ^ 2
  --> ⊢ nrm (g N • vv t N e c h B C - y • uu t N B) ^ 2 ≤ r ^ 2
  simp only [nrm_sq, sub_dotProduct, dotProduct_sub, smul_dotProduct, dotProduct_smul, smul_eq_mul, dotProduct_comm (uu t N B)]; /-> ⊢ g N * (g N * vv t N e c h B C ⬝ᵥ vv t N e c h B C - y * vv t N e c h B C ⬝ᵥ uu t N B) - y * (g N * vv t N e c h B C ⬝ᵥ uu t N B - y * uu t N B ⬝ᵥ uu t N B) ≤ r ^ 2 -/ linarith

theorem der_ev (g1 : |γ| < 1.01) (r0 : 0 < ρ) (U : ∀ᶠ N in UF, Ana ρ M fun h => uu t N (pert B h D)) (V : ∀ᶠ N in UF, Ana ρ M' fun h => vv t N e c h (pert B h D) C)
    {n m y} {w w' h r : ℕ → ℝ} (hh : ∀ i < n, |h i| ≤ ρ / 2) (hm : m ≤ n) (hK : K = 1.01 * M' + (1 + |y| * ρ ^ 2) * M)
    (R : ∀ i ∈ range m, ∀ᶠ N in UF, nrm (g N • vv t N e c (h i) (pert B (h i) D) C - (1 + y * h i ^ 2) • uu t N (pert B (h i) D)) ≤ r i)
    {z : ℕ → ℕ → ℝ} (hz : ∀ i, zm (pert B (h i) D) (pert B (h i) D) (fld e c (h i) C) t = z i)
    (F : |∑ i ∈ range n, w i * (γ * z i 1 - (1 + y * h i ^ 2) * z i 0)| < f) :
    ∀ᶠ N in UF, let T := g N • TS (sN t N) N C; let u := uu t N B; ∃ v x, x = (aa (sN t N) N e - (t * c) • 1) *ᵥ T *ᵥ u + T *ᵥ v - v ∧
      nrm v ≤ M / ρ ∧ nrm x ≤ ∑ i ∈ range m, |w' i| * r i + K * remd ρ m w' h ∧ |v ⬝ᵥ (T *ᵥ u - u) + u ⬝ᵥ x| ≤ f + M * (K * remd ρ n w h) := by
  have L i := hz i ▸ vv_lim ht e c (h i) (pert B (h i) D) C
  --> L : ∀ (i : ℕ), Lim (fun N => uu t N (pert B (h i) D) ⬝ᵥ uu t N (pert B (h i) D)) (z i 0) ∧ Lim (fun N => vv t N e c (h i) (pert B (h i) D) C ⬝ᵥ uu t N (pert B (h i) D)) (z i 1) ∧ Lim (fun N => vv t N e c (h i) (pert B (h i) D) C ⬝ᵥ vv t N e c (h i) (pert B (h i) D) C) (z i 2)
  filter_upwards [U, V, (eventually_all_finset _).2 R, l.abs.eventually_le_const g1,
    (tendsto_finsetSum _ fun i _ => ((l.mul (L i).2.1).sub ((L i).1.const_mul _)).const_mul _).abs.eventually_le_const F] with N U V R g1 F
  --> N : ℕ;  U : Ana ρ M fun h => uu t N (pert B h D);  V : Ana ρ M' fun h => vv t N e c h (pert B h D) C
  --> R : ∀ i ∈ range m, …;  g1 : |g N| ≤ 1.01
  --> F : |∑ c_1 ∈ range n, w c_1 * (g N * vv t N e c (h c_1) (pert B (h c_1) D) C ⬝ᵥ uu t N (pert B (h c_1) D) - (1 + y * h c_1 ^ 2) * uu t N (pert B (h c_1) D) ⬝ᵥ uu t N (pert B (h c_1) D))| ≤ f
  obtain ⟨v, d⟩ := U.der
  --> v : Lab κ N → ℝ;  d : HasDerivAt (fun h => uu t N (pert B h D)) v 0
  have X := V.res r0.le _ y g1 U
  --> X : Ana ρ (1.01 * M' + (1 + |y| * ρ ^ 2) * M) fun h => g N • vv t N e c h (pert B h D) C - (1 + y * h ^ 2) • uu t N (pert B h D)
  have x := ((der_exp (aa (sN t N) N e - (t * c) • 1) (der_mul (TS (sN t N) N C) d)).fun_const_smul (g N)).fun_sub ((((hasDerivAt_pow 2 0).const_mul y).const_add 1).fun_smul d)
  --> x : HasDerivAt (fun i => g N • mexp (i • (aa (sN t N) N e - (t * c) • 1)) *ᵥ TS (sN t N) N C *ᵥ uu t N (pert B i D) - (1 + y * i ^ 2) • uu t N (pert B i D)) (g N • mexp (0 • (aa (sN t N) N e - (t * c) • 1)) *ᵥ ((aa (sN t N) N e - (t * c) • 1) *ᵥ TS (sN t N) N C *ᵥ uu t N (pert B 0 D) + TS (sN t N) N C *ᵥ v) - ((1 + y * 0 ^ 2) • v + (y * (↑2 * 0 ^ (2 - 1))) • uu t N (pert B 0 D))) 0
  refine ⟨v, _, ?_, by simpa [remd, apply_ite abs, ite_div] using! U.nodes r0 d 0 0 0 nofun, (X.nodes r0 x m w' h fun i l => hh i (by omega)).trans ?_, ?_⟩
  --> ⊢ g N • mexp (0 • (aa (sN t N) N e - (t * c) • 1)) *ᵥ ((aa (sN t N) N e - (t * c) • 1) *ᵥ TS (sN t N) N C *ᵥ uu t N (pert B 0 D) + TS (sN t N) N C *ᵥ v) - ((1 + y * 0 ^ 2) • v + (y * (↑2 * 0 ^ (2 - 1))) • uu t N (pert B 0 D)) = (aa (sN t N) N e - (t * c) • 1) *ᵥ (g N • TS (sN t N) N C) *ᵥ uu t N B + (g N • TS (sN t N) N C) *ᵥ v - v
  · simp [smul_mulVec, mulVec_smul]
  --> ⊢ ∑ i ∈ range m, |w' i| * nrm (g N • vv t N e c (h i) (pert B (h i) D) C - (1 + y * h i ^ 2) • uu t N (pert B (h i) D)) + (1.01 * M' + (1 + |y| * ρ ^ 2) * M) * remd ρ m w' h ≤ …
  · rw [hK]; gcongr; /-> i : ℕ;  a✝ : i ∈ range m  ⊢ nrm (g N • vv t N e c (h i) (pert B (h i) D) C - (1 + y * h i ^ 2) • uu t N (pert B (h i) D)) ≤ r i -/ exact R _ ‹_›
  --> ⊢ |v ⬝ᵥ ((g N • TS (sN t N) N C) *ᵥ uu t N B - uu t N B) + uu t N B ⬝ᵥ (g N • mexp (0 • (aa (sN t N) N e - (t * c) • 1)) *ᵥ ((aa (sN t N) N e - (t * c) • 1) *ᵥ TS (sN t N) N C *ᵥ uu t N (pert B 0 D) + TS (sN t N) N C *ᵥ v) - ((1 + y * 0 ^ 2) • v + (y * (↑2 * 0 ^ (2 - 1))) • uu t N (pert B 0 D)))| ≤ f + M * (K * remd ρ n w h)
  have := (U.dot X).nodes r0 (der_dot d x) n w h hh
  rw [mul_assoc M, ← hK] at this; grw [← F]
  --> ⊢ … ≤ |∑ c_1 ∈ range n, w c_1 * (g N * vv t N e c (h c_1) (pert B (h c_1) D) C ⬝ᵥ uu t N (pert B (h c_1) D) - (1 + y * h c_1 ^ 2) * uu t N (pert B (h c_1) D) ⬝ᵥ uu t N (pert B (h c_1) D))| + M * (K * remd ρ n w h)
  convert! this using 3; simp [smul_mulVec, vv, Eb]; simp [smul_mulVec]; /-> ⊢ … = ∑ i ∈ range n, w i * uu t N (pert B (h i) D) ⬝ᵥ (g N • vv t N e c (h i) (pert B (h i) D) C - (1 + y * h i ^ 2) • uu t N (pert B (h i) D)) -/ simp [dotProduct_comm _ (vv t N e c _ _ C)]

theorem res_b (g1 : |γ| < 1.01) (r0 : 0 < ρ) (U : ∀ᶠ N in UF, Ana ρ M fun h => rexp (-t * (h * c)) • uu t N (pert B h (-Pe e B)))
    (V : ∀ᶠ N in UF, Ana ρ M' fun h => vv t N e c h B C) (hA : t * e ⬝ᵥ e = A) (A0 : 0 < A) (y0 : 0 < y) (k : ℕ) :
    ∀ᶠ N in UF, let x := (g N • TS (sN t N) N C) *ᵥ uu t N B - uu t N B; nrm x ≤ r → nrm ((aa (sN t N) N e - (t * c) • 1) *ᵥ x) ≤
      √(max ((y + k * A) * r ^ 2) (((k + 1).factorial * (1.01 * M' + M) / ρ ^ (k + 1)) ^ 2 / ∏ j ∈ range k, (y + j * A))) := by
  filter_upwards [U, V, l.abs.eventually_le_const g1] with N U V g1 x R
  --> N : ℕ;  U : Ana ρ M fun h => rexp (-t * (h * c)) • uu t N (pert B h (-Pe e B))
  --> V : Ana ρ M' fun h => vv t N e c h B C;  g1 : |g N| ≤ 1.01;  x : (Fin (N + 1) → Option κ) → ℝ
  --> R : nrm x ≤ r
  let b := aa (sN t N) N e - (t * c) • 1
  have o := (hA ▸ aa_ccr (N := N) ht).sub (t * c)
  --> o : Ccr (aa (sN t N) N e - (t * c) • 1) A
  refine Real.le_sqrt_of_sq_le ?_
  --> ⊢ … ^ 2 ≤ max ((y + ↑k * A) * r ^ 2) …
  grw [← R, le_max_iff, or_iff_not_imp_left, not_le, le_div_iff₀' (by positivity)]
  --> ⊢ (y + ↑k * A) * nrm x ^ 2 < … → (∏ j ∈ range k, (y + ↑j * A)) * nrm ((aa (sN t N) N e - (t * c) • 1) *ᵥ x) ^ 2 ≤ …
  refine fun h => (o.pow A0 y0 k x h).trans ?_
  --> h : (y + ↑k * A) * nrm x ^ 2 < nrm ((aa (sN t N) N e - (t * c) • 1) *ᵥ x) ^ 2
  --> ⊢ nrm ((aa (sN t N) N e - (t * c) • 1) ^ (k + 1) *ᵥ x) ^ 2 ≤ …
  grw [← Ana.high (d := fun k h => Eb t N e c h *ᵥ b ^ k *ᵥ x) (by
    --> ⊢ Ana ρ (1.01 * M' + M) fun h => Eb t N e c h *ᵥ b ^ 0 *ᵥ x
    convert! V.res r0.le _ 0 g1 U using 2; /-> ⊢ M = (1 + |0| * ρ ^ 2) * M -/ simp
    --> ⊢ Eb t N e c x✝ *ᵥ b ^ 0 *ᵥ x = g N • vv t N e c x✝ B C - (1 + 0 * x✝ ^ 2) • rexp (-t * (x✝ * c)) • uu t N (pert B x✝ (-Pe e B))
    simp [x, vv, uu, Eb_eq, ← exp_vec, mulVec_sub, mulVec_smul, smul_mulVec, -mulVec_mulVec]) r0
    fun k h => by simpa [pow_succ', Eb] using der_exp b (hasDerivAt_const h (b ^ k *ᵥ x))]
  --> ⊢ nrm ((aa (sN t N) N e - (t * c) • 1) ^ (k + 1) *ᵥ x) ^ 2 ≤ nrm (Eb t N e c 0 *ᵥ b ^ (k + 1) *ᵥ x) ^ 2
  simp [Eb, b]

end N
end
end

section -- A.Seed
set_option backward.isDefEq.respectTransparency false
set_option maxHeartbeats 600000
noncomputable section
namespace N
open Matrix Finset Filter Topology
open scoped Matrix.Norms.L2Operator Kronecker Real
variable {ι κ μ ν : Type} [Fintype ι] [DecidableEq ι] [Fintype κ] [DecidableEq κ] [Fintype μ] [DecidableEq μ] [Fintype ν] [DecidableEq ν]

open Numerics G
variable [FF] {m n k l j i v w s : ℕ} {x y L : ℝ} {f g : Mat (Fin 9)} {c : Bool} {B : Site ℝ ι (Fin n × Fin 9)} {C : Site ℝ μ (Fin n × Fin 9)}

abbrev Zg (f g) := Zf f g false
theorem tori (m) (h : m < 5 := by simp) : Zg (twm (if m = 2 then 1 else 0)) (twm (m - min (m / 2) 1)) 2 2 2 ≤ TR m := by
  obtain ⟨a, b, c, d⟩ := hF.tori m h
  --> a : isQ m 2 (m - min (m / 2) 1) = 1;  b : isC m 4 0 0 (if m = 2 then 1 else 0) = 1;  c : isS m 0 0 = 1
  --> d : isS m 1 0 = 1
  have := isC_spec b (isS_spec c) (isS_spec d); rw [ends_same, twm_eq.1, NV_zero.2.2.2] at this
  --> this : Ms m (col 1 (twm (if m = 2 then 1 else 0)) fun x => swb 0 { d := 2, S := spin })
  exact (congrFun Zf_c 2).trans_le (this.seed a).2
theorem tori5 : Zg 1 1 2 2 2 ≤ TR 0 ∧ Zg 1 gP 2 2 2 ≤ TR 1 ∧ Zg gP gP 2 2 2 ≤ TR 2 ∧ Zg 1 gF 2 2 2 ≤ TR 3 ∧ Zg 1 gQ 2 2 2 ≤ TR 4 := by
  simpa [Nat.forall_lt_succ_right, -Order.lt_two_iff, and_assoc] using fun m h => tori m h
abbrev Kl (g) := g = 1 ∨ g = gP ∨ g = gF ∨ g = gQ
theorem secG (a : Tw f) (b : Kl g) (l j) (e : Pm x) : Spec (av x (Zg f 1 l · j) (Zg f g l · j)) := by
  simp only [Zf_c, up_one]
  --> ⊢ Spec (av x (Zc (row (2 * l) f spin) 1 1 (tt j)) (Zc (row (2 * l) f spin) 1 (up (2 * l) g) (tt j)))
  have : Sym gQ (σz * σx) spin := and_self_iff.2 ⟨by two, by simp [spin], fun a => by fin_cases a <;> simp [mix_sp, spin, sP, tr9] <;> two⟩
  rcases b with rfl | rfl | rfl | rfl
  --> ⊢ Spec (av x (Zc (row (2 * l) f spin) 1 1 (tt j)) (Zc (row (2 * l) f spin) 1 (up (2 * l) 1) (tt j)))
  exacts [Aut.spec (U := 1) ⟨by simp, by simp, by simp⟩ (sp_one ▸ inv_up pm1 pm1) rfl tt_nn e, (rowP a).spec (inv_up pm1 pm2) (by simp) tt_nn e,
    (rowF a).spec (inv_up pm2 pm1) (by simp) tt_nn e, (ring_aut (.wrap .one a) pm2 pm2 fun _ => this).spec (inv_up pm2 pm2) (by simp) tt_nn e]
theorem Zg_y (a : Tw f := by simp) (b : Kl g := by simp [Kl]) (h : 2 ≤ m := by omega) : Zg f g l m j ≤ Zg f 1 l m j := (secG a b l j pm2).tw h
theorem Zf_x (a : Tw g) (e : w < 2) (h : 2 ≤ l := by omega) : Zf (twm w) g c l m j ≤ Zf 1 g c l m j := by
  interval_cases w; simp; /-> e : 1 < 2  ⊢ Zf (twm 1) g c l m j ≤ Zf 1 g c l m j -/ simpa [Zf_swap g] using (secP a c m j pm2).tw h
def ty (f l j) := top (Zg f 1 l · j)
theorem Zf_spec (f c l j) : Spec (Zf f 1 c l · j) := by simp only [Zf, up_one]; /-> ⊢ Spec fun x => Zc (row (2 * l) f spin) (piK fun x => if c = true then σx else 1) 1 (tt j) x -/ exact Zc_spec tt_nn ..
theorem Zg_dec (g m j) : Dec (Zg 1 g · m j) := by simpa only [Zf_swap g] using (Zf_spec g false m j).dec
theorem Zg_t (a : Tw f) (b : Tw g) (h : 2 ≤ l ∧ 2 ≤ m := by omega) : Spec (Zg f g l m ·) := by simp only [Zf_eq]; /-> ⊢ Spec fun x => ZH (HT (2 * l) (2 * m) f g) (tt x) -/ exact ZH_spec (HT_sym a b)
theorem le_hol {Z : ℕ → ℕ → ℝ} (a : Dec (Z · 2)) (b : Dec (Z l)) (e : Z 2 2 ≤ x) (h : 2 ≤ l ∧ 2 ≤ j := by omega) : Z l j ≤ hol x l j := by
  rw [hol_eq, pwr_pw]; /-> ⊢ Z l j ≤ (fun x l j => pw (pw x 2 l) 2 j) x l j -/ exact b.pw (a.pw e le_rfl h.1) le_rfl h.2
theorem Dec.pwr {r} (a : Dec r) (e : r k ≤ x) (h : 2 ≤ k ∧ k ≤ n := by omega) : r n ≤ pwr x k n := pwr_pw ▸ a.pw e h.1 h.2
def ee (f l j) := av 1 (av 1 (Zg f 1 l · j) (Zg f gP l · j)) (av 1 (Zg f gF l · j) (Zg f gQ l · j))
theorem ee_eq : ee f l j m = (Zg f 1 l m j + Zg f gP l m j + Zg f gF l m j + Zg f gQ l m j) / 4 := by unfold ee av; /-> ⊢ (((fun x => Zg f 1 l x j) m + 1 * (fun x => Zg f gP l x j) m) / 2 + 1 * (((fun x => Zg f gF l x j) m + 1 * (fun x => Zg f gQ l x j) m) / 2)) / 2 = … -/ ring
abbrev RS2 (l f) := row (2 * l) f spin
theorem rs_blk (a : Tw f) (h : 2 ≤ l := by omega) : Blk (RS2 l f) := spin_good.row (by omega) a
theorem Blk.ee {B : Site ℝ ι _} (b : Blk B) (a : Tw f) (h : 2 ≤ l) : Mom (ee f l j) (av 1 (zm B B (RS2 l f) (tt j)) (zm (twist (up _ gF) B) B (RS2 l f) (tt j))) := by
  simp only [N.ee, Zf_c, up_one]; /-> ⊢ Mom (av 1 (av 1 (Zc (row (2 * l) f spin) 1 1 (tt j)) (Zc (row (2 * l) f spin) 1 (up (2 * l) gP) (tt j))) (av 1 (Zc (row (2 * l) f spin) 1 (up (2 * l) gF) (tt j)) (Zc (row (2 * l) f spin) 1 (up (2 * l) gQ) (tt j)))) … -/ exact b.mom2 (rs_blk a) tt_nn (rowF a) pm1
theorem ee_spec (a : Tw f) (h : 2 ≤ l := by omega) : Spec' (ee f l j) (ty f l j) := by
  have s := ((rs_blk a).ee (j := j) a h).1; have t := Zf_spec f false l j
  --> s : Spec (ee f l j);  t : Spec fun x => Zf f 1 false l x j
  rwa [ty, (t.le s 4 fun n _ => _).antisymm (s.le t 1 fun n _ => _)] <;> intro n _ <;> rw [ee_eq]
  --> n : ℕ;  x✝ : n ≥ 2
  --> ⊢ Zf f 1 false l n j ≤ 4 * ((Zg f 1 l n j + Zg f gP l n j + Zg f gF l n j + Zg f gQ l n j) / 4)
  · have k g (b : Tw g) : 0 < Zg f g l n j := Zf_pos a b
    linarith [k gP .sp, k gF .sp, k gQ .sp]
  --> n : ℕ;  x✝ : n ≥ 2
  --> ⊢ (Zg f 1 l n j + Zg f gP l n j + Zg f gF l n j + Zg f gQ l n j) / 4 ≤ 1 * Zf f 1 false l n j
  · grw [Zg_y (g := gP) a, Zg_y (g := gF) a, Zg_y (g := gQ) a]; /-> ⊢ (Zg f 1 l n j + Zg f 1 l n j + Zg f 1 l n j + Zg f 1 l n j) / 4 ≤ 1 * Zf f 1 false l n j -/ linarith
theorem ee_x (e : w < 2) (h : 2 ≤ l := by omega) : ee (twm w) l j m ≤ ee 1 l j m := by simp only [ee_eq]; /-> ⊢ (Zg (twm w) 1 l m j + Zg (twm w) gP l m j + Zg (twm w) gF l m j + Zg (twm w) gQ l m j) / 4 ≤ (Zg 1 1 l m j + Zg 1 gP l m j + Zg 1 gF l m j + Zg 1 gQ l m j) / 4 -/ gcongr <;> exact Zf_x (by simp) e
theorem X4_le (e : w < 2) : ty (twm w) 2 2 ^ 2 ≤ X4 w := by
  grw [(ee_spec (f := twm w) .sp).low le_rfl, ee_eq, X4_eq]; simp only [Zg]; grw [Zf_x (g := gF) .sp e, Zf_x (g := gQ) .sp e]
  --> ⊢ (Zf (twm w) 1 false 2 2 2 + Zf (twm w) gP false 2 2 2 + Zf 1 gF false 2 2 2 + Zf 1 gQ false 2 2 2) / 4 ≤ (TR w + TR (w + 1) + TR 3 + TR 4) / 4
  gcongr <;> interval_cases w <;> simp [tori5, Zf_swap gP 1]
theorem Zg_even (a : Tw f) (h : 2 ≤ l := by omega) : Spec' (av 1 (Zg f 1 l · j) (Zg f gF l · j)) (ty f l j) :=
  (secF a _ _ _ pm1).even (secF a _ _ _ pm2) (Zf_spec ..) fun _ _ => (Zf_pos a .sp).le
theorem Z6_le (w) (e : w < 2 := by simp) : Zg 1 (twm w) 3 2 2 ≤ 2 * Z6 w := by
  rw [Z6_eq, Zg, Zf_swap]; dsimp only; grw [← (Zg_even (f := twm w) .sp).gro (X4_le e), av]; /-> ⊢ Zf (twm w) 1 false 2 3 2 ≤ 2 * ((Zg (twm w) 1 2 3 2 + 1 * Zg (twm w) gF 2 3 2) / 2) -/ linarith [show 0 < Zg (twm w) gF 2 3 2 from Zf_pos .sp .sp]
  --> ⊢ av 1 (fun x => Zg (twm w) 1 2 x 2) (fun x => Zg (twm w) gF 2 x 2) 2 ≤ (TR w + TR 3) / 2
  rw [av, one_mul]; gcongr; /-> ⊢ Zg (twm w) 1 2 2 2 ≤ TR w -/ interval_cases w <;> simp [tori5, Zf_swap gP 1]
  --> ⊢ Zg (twm w) gF 2 2 2 ≤ TR 3
  exact (Zf_x .sp e).trans tori5.2.2.2.1
theorem L6_le (e : w < 2) : ty (twm w) 3 2 ≤ L6 := L6_eq ▸ Real.le_sqrt_of_sq_le (by
  --> ⊢ ty (twm w) 3 2 ^ 2 ≤ (Z6 0 + Z6 1) / 2 + (pwr (TR 3) 2 3 + pwr (TR 4) 2 3) / 4
  grw [(ee_spec (f := twm w) .sp).low le_rfl, ee_x e, ee_eq, ← (Zg_dec _ _ _).pwr tori5.2.2.2.1, ← (Zg_dec _ _ _).pwr tori5.2.2.2.2]
  --> ⊢ (Zg 1 1 3 2 2 + Zg 1 gP 3 2 2 + Zg 1 gF 3 2 2 + Zg 1 gQ 3 2 2) / 4 ≤ (Z6 0 + Z6 1) / 2 + (Zg 1 gF 3 2 2 + Zg 1 gQ 3 2 2) / 4
  have := add_le_add (Z6_le 0) (Z6_le 1); simp at this; /-> this : Zg 1 1 3 2 2 + Zg 1 gP 3 2 2 ≤ 2 * Z6 0 + 2 * Z6 1 -/ linarith)
theorem zplus : Zg 1 1 2 2 2 + Zf 1 1 true 2 2 2 ≤ 2 * ZPLUS := by
  obtain ⟨q, b, c, d⟩ := hF.tori 0 (by simp); simp [isQ_eq, isC_eq] at q b; have : Md 0 := ⟨q.1⟩
  --> c : isS 0 0 0 = 1;  d : isS 0 1 0 = 1
  --> q : 0 < NM ∧ MZ 0 < NRUN ∧ SH 0 = 0 ∧ NX (MZ 0) = 4 ∧ ∀ x < 4, TW 0 0 x = 0
  --> b : NY (MZ 0) = 4 ∧ SWAP 0 = 0 ∧ ∀ y < 4, TW 0 1 y = 0
  let P (n k) (S : Fin k → BS) (H : Mat (Fin n → ∀ y, Fin (S y).d)) := ∀ F, Inv H F → (∀ s r, F s r = if ∀ x y, (r x y).1 + s x y = 1 then 1 else 0) → ZH H T0 + ZO F H T0 ≤ 2 * ZPLUS
  let Q n k S := P n k S (rH (fun _ => 1) fun _ => ring (fun _ => 1) fun y => sw (S y).S)
  have a : Q (NX (MZ 0)) (NY (MZ 0)) fun y => ⟨shift (-MA 0 (kind (MZ 0) y) 3) (mks (LD (MZ 0) y) (lop 0 y))⟩ := by
    have : P (NX (MZ 0)) (NY (MZ 0)) (fun y => ⟨mks (LD (MZ 0) y) (lop 0 y)⟩) (GH 0) := fun _ => plus_le rfl (by omega)
    refine Eq.subst (motive := P _ _ _) ?_ this
    --> ⊢ GH 0 = rH (fun x => 1) fun x => ring (fun x => 1) fun y => sw ((fun y => …) y).S
    have u := q.2.2.1; simp only [SH_eq, sum_range] at u
    --> u : ∑ i, MA 0 (kind (MZ 0) ↑i) 3 = 0
    erw [ring_shift _ _ fun y : Fin _ => sw (mks (LD (MZ 0) y) (lop 0 y)), sum_neg_distrib, u]
    --> ⊢ GH 0 = rH (fun x => 1) fun x => shift (-0) (ring (fun x => 1) fun y => sw (mks (LD (MZ 0) ↑y) (lop 0 ↑y)))
    simp [GH, CC, fun x : Fin _ => q.2.2.2.2 x (x.2.trans_eq q.2.2.2.1), fun x : Fin _ => b.2.2 x (x.2.trans_eq b.1)]
  have k y : swb (SWAP 0) (sit 0 (kind (MZ 0) y)) = ⟨spin⟩ := by simp only [kind_eq, b.2.1]; /-> ⊢ swb 0 (sit 0 (if y = 0 ∨ y + 1 = NY (MZ 0) then 0 else 1)) = { d := 2, S := spin } -/ split <;> rw [isS_spec ‹_›, NV_zero.2.2.2] <;> rfl
  simp only [sit_eq (m := 0) _ (by omega), k] at a; rw [b.1, q.2.2.2.1] at a
  --> a : Q 4 4 fun y => { d := 2, S := spin }
  have e : HT 4 4 1 1 = rH (fun _ => 1) fun _ => ring (fun _ => 1) fun _ => spin := by simp [HT, row, funext wrap_one]
  --> e : HT 4 4 1 1 = rH (fun x => 1) fun x => ring (fun x => 1) fun x => spin
  simp only [Q, P, hF.zero.1, show 4.5 = tt 2 by norm_num [tt]] at a; erw [← e] at a
  --> a : ∀ (F : Mat (Fin 4 → Fin 4 → Fin 2)), Inv (HT 4 4 1 1) F → (∀ (s r : Fin 4 → Fin 4 → Fin 2), F s r = if ∀ (x y : Fin 4), ↑(r x y) + ↑(s x y) = 1 then 1 else 0) → ZH (HT 4 4 1 1) (tt 2) + ZO F (HT 4 4 1 1) (tt 2) ≤ 2 * UB 0 68
  rw [Zg, Zf_eq]; refine a _ (HT_inv .one .one) fun s r => ?_
  --> s r : Fin 4 → Fin 4 → Fin 2
  --> ⊢ piK (fun x => piK fun x => if true = true then σx else 1) s r = if ∀ (x y : Fin 4), ↑(r x y) + ↑(s x y) = 1 then 1 else 0
  simp [piK, show ∀ i j, σx i j = if j.1 + i = 1 then 1 else 0 by simp [σx], prod_boole]
theorem W232_le : Wc Z3 3 2 2 ≤ W232 := by
  rw [W232_eq]; refine (W_spec Z3 2 2).gro (by simpa [tx, ty, Z3, fl, Zf_swap 1 1 _ 2] using X4_le two_pos) ?_
  --> ⊢ Wc Z3 2 2 2 ≤ UB 0 68 + 3 * TR 3
  have t g (a : Tw g) := (secT (l := 2) (m := 2) (g := gF) a .sp pm2).tw le_rfl
  --> t : ∀ (g : Mat (Fin 9)), Tw g → Zf g gF true 2 2 2 ≤ Zf g gF false 2 2 2
  simp [Wc, sect, av, Z3, fl, Zf_swap gF 1]; /-> ⊢ (Zf 1 1 false 2 2 2 + Zf 1 gF false 2 2 2) / 2 + (Zf 1 gF false 2 2 2 + Zf gF gF false 2 2 2) / 2 + (Zf 1 1 true 2 2 2 + Zf 1 gF true 2 2 2) / 2 + (Zf 1 gF true 2 2 2 + Zf gF gF true 2 2 2) / 2 ≤ UB 0 68 + 3 * TR 3 -/ linarith [zplus, t 1 .one, t gF .sp, tori5, (secF (f := gF) .sp false 2 2 pm2).tw le_rfl, Zf_swap gF 1 false 2 2 2]
theorem E24_le : top (Zg 1 1 3 2 ·) ^ 2 ≤ E24 := by
  have s : Spec (Zg 1 1 3 2 ·) := Zg_t .one .one
  have k {ι} [Fintype ι] [DecidableEq ι] {H : Mat ι} {c} (h : Hᵀ = H) (b : ∀ x, c * x ⬝ᵥ x ≤ x ⬝ᵥ H *ᵥ x) : top (ZH H <| tt ·) ≤ rexp (-(2.25 * c)) := by
    obtain ⟨v, d, E⟩ := eig h; refine (ZH_spec h).le_of (by positivity) (∑ _ : ι, 1) fun n _ => ?_
    --> v : ι → ι → ℝ;  d : ι → ℝ;  E : Eig H v d;  n : ℕ;  x✝ : n ≥ 2
    --> ⊢ ZH H (tt n) ≤ (∑ x, 1) * rexp (-(2.25 * c)) ^ n
    rw [E.Z, Finset.sum_mul]; gcongr with i; have := b (v i); simp [E.co, E.unit] at this; simp [← exp_nat, tt]; grw [this]; /-> i : ι;  a✝ : i ∈ univ;  this : c ≤ d i  ⊢ 2.25 * d i * ↑n ≤ ↑n * 2.25 * d i -/ linarith
  rw [E24_eq]; gcongr; exact s.nn; simp only [Zf_eq]; /-> ⊢ (top fun x => ZH (HT (2 * 3) (2 * 2) 1 1) (tt x)) ≤ rexp (-(2.25 * (24 * PM 0 18 0 0 + 12 - ↑BC / 40000))) -/ exact k (HT_sym .one .one) barta
theorem W23_le (h : 2 ≤ j) : Wc Z3 3 2 j ≤ W23 j := by
  have := W_spec (rot (rot Z3)) 3 2; simp only [W_rot] at this; rw [W23_eq]; /-> this : Spec' (fun x => Wc Z3 3 2 x) (tx (rot (rot Z3)) 3 2)  ⊢ Wc Z3 3 2 j ≤ (fun j => gro E24 W232 2 j) j -/ exact this.gro (by simpa [tx, rot, Z3, fl, -Bool.ite_eq_false] using E24_le) W232_le h
def VV (f l j m) := av 1 (Zg f 1 l · j) (Zg f gF l · j) m + av 1 (Zf f 1 true l · j) (Zf f gF true l · j) m
theorem VV_ge (a : Tw f) (h : 2 ≤ m) : Zg f 1 l m j + Zg f gF l m j ≤ 2 * VV f l j m := by grw [VV, ← (secF a true l j pm1).pos h, av]; /-> ⊢ Zg f 1 l m j + Zg f gF l m j ≤ 2 * ((Zg f 1 l m j + 1 * Zg f gF l m j) / 2 + 0) -/ linarith
theorem W_VV : Wc Z3 l m j = VV 1 l j m + VV gF l j m := by simp [Wc, sect, VV, av, Z3, fl]; /-> ⊢ (Zf 1 1 false l m j + Zf gF 1 false l m j) / 2 + (Zf 1 gF false l m j + Zf gF gF false l m j) / 2 + (Zf 1 1 true l m j + Zf gF 1 true l m j) / 2 + (Zf 1 gF true l m j + Zf gF gF true l m j) / 2 = (Zg 1 1 l m j + Zg 1 gF l m j) / 2 + (Zf 1 1 true l m j + Zf 1 gF true l m j) / 2 + ((Zg gF 1 l m j + Zg gF gF l m j) / 2 + (Zf gF 1 true l m j + Zf gF gF true l m j) / 2) -/ ring
theorem VV_W (e : w < 2) (h : 2 ≤ l ∧ 2 ≤ m := by omega) : VV (twm w) l j m ≤ Wc Z3 l m j := by
  grw [W_VV, ← show 0 ≤ VV gF l j m from add_nonneg ((Zg_even .sp).pos h.2) ((secF .sp _ _ _ pm1).pos h.2), add_zero]
  --> ⊢ VV (twm w) l j m ≤ VV 1 l j m
  unfold VV av; /-> ⊢ ((fun x => Zg (twm w) 1 l x j) m + 1 * (fun x => Zg (twm w) gF l x j) m) / 2 + ((fun x => Zf (twm w) 1 true l x j) m + 1 * (fun x => Zf (twm w) gF true l x j) m) / 2 ≤ ((fun x => Zg 1 1 l x j) m + 1 * (fun x => Zg 1 gF l x j) m) / 2 + ((fun x => Zf 1 1 true l x j) m + 1 * (fun x => Zf 1 gF true l x j) m) / 2 -/ gcongr <;> exact Zf_x (by simp) e
theorem VV_le (e : w < 2) (h : 2 ≤ j) : VV (twm w) 3 j 2 ≤ W23 j := (VV_W e).trans (W23_le h)
theorem YF_le (e : w < 2) (h : 2 ≤ j) : ee (twm w) 3 j 2 ≤ YF j := by
  have s : Spec (Zg 1 gP 3 2 ·) := Zg_t .one .sp; have := s.nn
  --> this : 0 ≤ top fun x => Zg 1 gP 3 2 x
  simp only [YF_eq]; grw [ee_x e, ee_eq, ← VV_le two_pos h, ← le_hol (Z := (Zg 1 gQ · 2)) (Zg_dec _ _ _) (Zg_t .one .sp).dec tori5.2.2.2.2,
    ← s.gro (by grw [s.le (Zg_t (l := 3) (m := 2) .one .one) 1 fun _ _ => by simpa using Zg_y, E24_le]) (by simpa using Z6_le 1) h, twm_eq.1]
  --> ⊢ (Zg 1 1 3 2 j + Zg 1 gP 3 2 j + Zg 1 gF 3 2 j + Zg 1 gQ 3 2 j) / 4 ≤ VV 1 3 j 2 / 2 + (Zg 1 gP 3 2 j + Zg 1 gQ 3 2 j) / 4
  linarith [VV_ge (l := 3) (j := j) .one le_rfl]
theorem VV_spec (a : Tw f) (h : 2 ≤ j) (k : 2 ≤ l := by omega) : Spec' (VV f l j) (ty f l j) := (Zg_even a).add (secF a _ _ _ pm1) <| (secF a _ _ _ pm1).le (Zg_even a) 1 fun _ _ => by
  --> ⊢ av 1 (fun x => Zf f 1 true l x j) (fun x => Zf f gF true l x j) x✝¹ ≤ 1 * av 1 (fun x => Zg f 1 l x j) (fun x => Zg f gF l x j) x✝¹
  simp only [av, one_mul]; /-> ⊢ (Zf f 1 true l x✝¹ j + Zf f gF true l x✝¹ j) / 2 ≤ (Zg f 1 l x✝¹ j + Zg f gF l x✝¹ j) / 2 -/ gcongr <;> exact (secT a (by simp) pm2).tw h
theorem VV_dec (a : Tw f) (h : 2 ≤ m) (k : 2 ≤ l := by omega) : Dec (VV f l · m) := ((secT (l := l) (m := m) a .one pm1).dec.add (secT (l := l) (m := m) (g := gF) a .sp pm1).dec).congr fun _ _ => by unfold VV av; /-> ⊢ ((fun x => Zg f 1 l x x✝¹) m + 1 * (fun x => Zg f gF l x x✝¹) m) / 2 + ((fun x => Zf f 1 true l x x✝¹) m + 1 * (fun x => Zf f gF true l x x✝¹) m) / 2 = ((fun x => Zf f 1 false l m x) x✝¹ + 1 * (fun x => Zf f 1 true l m x) x✝¹) / 2 + ((fun x => Zf f gF false l m x) x✝¹ + 1 * (fun x => Zf f gF true l m x) x✝¹) / 2 -/ ring

theorem Blk.dec (b : Blk B) (c : Blk C) (a : Tw f) (k) : Dec fun j => zm (twist (up n f) B) B C (tt j) k := by
  have t := b.1.twist a; rcases k with _ | _ | k; /-> t : Herm (⇑trc) (twist (up n f) B)  ⊢ Dec fun j => zm (twist (up n f) B) B C (tt j) 0 -/ exacts [(ZH_spec (t.ext b.1).1).dec, (ZH_spec ((t.ext c.1).ext b.1).1).dec, (ZH_spec ((t.ext c.1).ext (b.1.ext c.1)).1).dec]
theorem Blk.tdec (c : Blk C) (a : Tw g) (h : 2 ≤ l) : Dec fun j => Zc C 1 (up n g) (tt j) l := by simpa [Zc] using (ZH_spec (c.sym (M := 2 * l) a)).dec
theorem Blk.even (c : Blk C) (h : 2 ≤ j) : Spec' (av 1 (Zc C 1 1 (tt j)) (Zc C 1 (up n gP) (tt j))) (top (Zc C 1 1 (tt j))) :=
  (c.sec pm1).even (c.sec pm2) (Zc_spec tt_nn ..) fun _ l => (c.tdec .sp l j h).1
theorem lamx_row (a : Tw f) (h : 2 ≤ l ∧ 2 ≤ j := by omega) : lamx (RS2 l f) (tt j) = ty f l j := by rw [lamx, ((rs_blk a).even h.2).eq, ty, Zf_c, up_one]
theorem Blk.ty {B : Site ℝ ι _} {Z0 Z1 Z2} (b : Blk B) (a : Tw f) (z : ∀ k Z, k = 0 ∧ Z = Z0 ∨ k = 2 ∧ Z = Z2 → zm B B (RS2 l f) (tt j) k + zm (twist (up _ gF) B) B (RS2 l f) (tt j) k ≤ Z)
    (o : Z1 ≤ zm B B (RS2 l f) (tt j) 1) (e : N.ee f l j m ≤ x) (h : 2 ≤ l ∧ 2 ≤ m ∧ 2 ≤ j := by omega) : ty f l j ≤ xup (Z0 / 2) (Z1 / 2) (Z2 / 2) x m := by
  rw [← (ee_spec a).eq]; refine (b.ee a h.1).xup ?_ e h.2.1
  --> ⊢ av 1 (zm B B (RS2 l f) (tt j)) (zm (twist (up (2 * l) gF) B) B (RS2 l f) (tt j)) 0 ≤ Z0 / 2 ∧ Z1 / 2 ≤ av 1 (zm B B (RS2 l f) (tt j)) (zm (twist (up (2 * l) gF) B) B (RS2 l f) (tt j)) 1 ∧ av 1 (zm B B (RS2 l f) (tt j)) (zm (twist (up (2 * l) gF) B) B (RS2 l f) (tt j)) 2 ≤ Z2 / 2
  simp only [av, one_mul]; grw [z 0 Z0 (by simp), z 2 Z2 (by simp), o]; /-> ⊢ Z0 / 2 ≤ Z0 / 2 ∧ zm B B (RS2 l f) (tt j) 1 / 2 ≤ (zm B B (RS2 l f) (tt j) 1 + zm (twist (up (2 * l) gF) B) B (RS2 l f) (tt j) 1) / 2 ∧ Z2 / 2 ≤ Z2 / 2 -/ simpa [div_le_div_iff_of_pos_right] using (b.dec (rs_blk a) .sp 1 j h.2.2).1

def UT (i v : ℕ) := tl2 (v * NV i 2) (UU i)
@[simp] theorem UT_zero : UT i 0 = UU i := by simp [UT]
abbrev LC (i v f) := col f 0 (ends 2 ⟨UT i v⟩ ⟨SS 0⟩)
theorem LC_eq : Zc (LC i v f) 1 (up 2 g) (tt j) l = Zl (twist (up _ f) (row (2 * l) g (UT i v))) (row _ g (UT i v)) (tt j) := strip_eq (k := 0) (by simp) ..
section
variable (I : i < NND) (V : v < 2)
include I V
theorem UT_good : Good (UT i v) := by
  obtain ⟨q, b, c, -⟩ := hF.ladders i I v V 0 (by simp); simp [isQ_eq, isC_eq] at q b; generalize LAD i v 0 = m at *; have : Md m := ⟨q.1⟩
  --> m : ℕ;  c : isU m 0 i v = 1
  --> q : m < NM ∧ MZ m < NRUN ∧ SH m = 0 ∧ NX (MZ m) = 4 ∧ ∀ x < 4, TW m 0 x = 0
  --> b : NY (MZ m) = 2 ∧ SWAP m = 0 ∧ ∀ y ≤ 1, TW m 1 y = if y = 1 then 4 else 0
  have e := (sit_eq (m := m) 0 (by omega)).trans (show _ = ⟨UT i v⟩ by simp only [kind_eq, true_or, if_true, isU_spec c, b.2.1]; /-> ⊢ swb 0 { d := DU, S := tl2 (↑v * NV i 2) (UU i) } = { d := DU, S := UT i v } -/ rfl)
  --> e : { d := LD (MZ m) 0, S := shift (-MA m (kind (MZ m) 0) 3) (mks (LD (MZ m) 0) (lop m 0)) } = { d := DU, S := UT i v }
  obtain ⟨⟨a, b⟩, U, c, d⟩ := mks_good (m := m) 0
  --> a : Herm tr9 (sx (mks (LD (MZ m) 0) (lop m 0)));  b : Herm tr9 (sx (sw (mks (LD (MZ m) 0) (lop m 0))))
  --> U : Mat (Fin (LD (MZ m) 0));  c : Aut gP U (sx (mks (LD (MZ m) 0) (lop m 0)))
  --> d : Aut gP U (sx (sw (mks (LD (MZ m) 0) (lop m 0))))
  refine Eq.subst (motive := fun S : BS => Good S.S) e ⟨⟨⟨?a, a.2⟩, ?a, b.2⟩, U, ⟨c.1, ?b, c.2.2⟩, c.1, ?c, d.2.2⟩
  --> ⊢ (sx { d := LD (MZ m) 0, S := shift (-MA m (kind (MZ m) 0) 3) (mks (LD (MZ m) 0) (lop m 0)) }.S).1ᵀ = (sx { d := LD (MZ m) 0, S := shift (-MA m (kind (MZ m) 0) 3) (mks (LD (MZ m) 0) (lop m 0)) }.S).1
  simpa [shift] using a.1; /-> ⊢ U * (sx { d := LD (MZ m) 0, S := shift (-MA m (kind (MZ m) 0) 3) (mks (LD (MZ m) 0) (lop m 0)) }.S).1 = (sx { d := LD (MZ m) 0, S := shift (-MA m (kind (MZ m) 0) 3) (mks (LD (MZ m) 0) (lop m 0)) }.S).1 * U -/ all_goals simpa [shift, mul_add, add_mul] using c.2.1
theorem ladder (e : w < 2) : Blk (LC i v 1) ∧ Zc (LC i v 1) 1 (up 2 (twm w)) (tt 2) 2 ≤ TR (LAD i v w) := by
  obtain ⟨a, b, c, d⟩ := hF.ladders i I v V w (by omega)
  --> a : isQ (LAD i v w) 2 (w % 2) = 1;  b : isC (LAD i v w) 2 0 (w / 2 * 2) 4 = 1
  --> c : isU (LAD i v w) 0 i v = 1;  d : isS (LAD i v w) 1 0 = 1
  rw [Nat.mod_eq_of_lt e] at a; have := isC_spec b (isU_spec c) (isS_spec d); rw [Nat.div_eq_of_lt e, twm_eq.1, twm_eq.2.2.2.2] at this; /-> a : isQ (LAD i v w) 2 w = 1;  this : Ms (LAD i v w) (col 1 0 (ends 2 (swb 0 { d := DU, S := tl2 (↑v * NV i 2) (UU i) }) (swb 0 { d := 2, S := SS 0 }))) -/ exact this.seed a
theorem ladderF : Blk (LC i v gF) ∧ Zc (LC i v gF) 1 1 (tt 2) 2 ≤ TR (LAD i v 2) := by
  obtain ⟨a, b, c, d⟩ := hF.ladders i I v V 2 (by omega); have := isC_spec b (isU_spec c) (isS_spec d); rw [twm_eq.2.2.1, twm_eq.2.2.2.2] at this
  --> a : isQ (LAD i v 2) 2 (2 % 2) = 1;  b : isC (LAD i v 2) 2 0 (2 / 2 * 2) 4 = 1
  --> c : isU (LAD i v 2) 0 i v = 1;  d : isS (LAD i v 2) 1 0 = 1
  --> this : Ms (LAD i v 2) (col gF 0 (ends 2 (swb 0 { d := DU, S := tl2 (↑v * NV i 2) (UU i) }) (swb 0 { d := 2, S := SS 0 })))
  have := this.seed a; /-> this : Blk … ∧ Zc (col gF 0 (ends 2 (swb 0 { d := DU, S := tl2 (↑v * NV i 2) (UU i) }) (swb 0 { d := 2, S := SS 0 }))) 1 (up 2 (twm (2 % 2))) (tt 2) 2 ≤ TR (LAD i v 2) -/ rwa [twm_eq.1, up_one] at this
theorem LAD6_le (e : w < 2) : Zl (row 6 (twm w) (UT i v)) (row 6 (twm w) (UT i v)) (tt 2) ≤ LAD6 i v := by
  obtain ⟨b, x⟩ := ladder I V two_pos; have y := (ladder I V one_lt_two).2; simp at x y
  --> b : Blk (LC i v 1);  x : Zc (LC i v 1) 1 1 (tt 2) 2 ≤ TR (LAD i v 0)
  --> y : Zc (LC i v 1) 1 (up 2 gP) (tt 2) 2 ≤ TR (LAD i v 1)
  simp only [LAD6_eq]; grw [← (Zc_spec tt_nn ..).gro (by grw [(b.even le_rfl).low le_rfl, av, x, y, one_mul]) x]
  --> ⊢ Zl (row 6 (twm w) (UT i v)) (row 6 (twm w) (UT i v)) (tt 2) ≤ Zc (LC i v 1) 1 1 (tt 2) 3
  trans Zc (LC i v 1) 1 (up 2 (twm w)) (tt 2) 3; simp [LC_eq]; /-> ⊢ Zc (LC i v 1) 1 (up 2 (twm w)) (tt 2) 3 ≤ Zc (LC i v 1) 1 1 (tt 2) 3 -/ interval_cases w <;> simp [(b.sec pm2).tw]
theorem RING_le (e : w < 2) (h : 2 ≤ j) : Zc (LC i v 1) 1 (up 2 (twm w)) (tt j) 3 ≤ RING i v w j := by
  obtain ⟨a, b, c, d, u, x⟩ := hF.rings i I v V w e; generalize ringtw i v w = k at c d
  --> a : RJ i v w < NJ;  b : J0 (RJ i v w) = 5;  u : isU (JM (RJ i v w) 5) 0 i v = 1
  --> x : isU (JM (RJ i v w) 5) 1 i v = 1;  k : ℕ;  c : k ≤ w;  d : isC (JM (RJ i v w) 5) 6 1 0 k = 1
  simp only [RING_eq]; grw [← (ring_val a (ring_spec d (isU_spec u) (isU_spec x)) b).le (LAD6_le I V (by omega)) h]
  --> ⊢ … ≤ Zl (row 6 (twm k) { d := DU, S := tl2 (↑v * NV i 2) (UU i) }.S) (row 6 (twm k) { d := DU, S := tl2 (↑v * NV i 2) (UU i) }.S) (tt j)
  trans Zc (LC i v 1) 1 (up 2 (twm k)) (tt j) 3; swap; simp [LC_eq]; /-> ⊢ Zl (row 6 (twm k) (UT i v)) (row 6 (twm k) (UT i v)) (tt j) ≤ Zl (row 6 (twm k) (tl2 (↑v * NV i 2) (UU i))) (row 6 (twm k) (tl2 (↑v * NV i 2) (UU i))) (tt j) -/ rfl
  --> ⊢ Zc (LC i v 1) 1 (up 2 (twm w)) (tt j) 3 ≤ Zc (LC i v 1) 1 (up 2 (twm k)) (tt j) 3
  interval_cases w <;> interval_cases k <;> simp [((ladder I V two_pos).1.sec pm2).tw]
end
theorem has_spec (h : has i k = 1) : SJ i k < NST ∧ SN (SJ i k) = i ∧ SK (SJ i k) = k := by simpa [has_eq] using h
theorem has0 (k) (h : k < 3 := by omega) : has 0 k = 1 := (hF.zero.2.2 k h).2
theorem NND_pos : 0 < NND := (hF.strips _ (has_spec (has0 0)).1).1.pos
theorem Blk.two {B : Site ℝ ι _} (b : Blk B) (a : Tw f) (h : 2 ≤ l) (e : N.ty f l 2 ≤ L) (z : ZZ false B (tt 2) + ZZ true B (tt 2) ≤ x) :
    zm B B (RS2 l f) (tt 2) 2 + zm (twist (up _ gF) B) B (RS2 l f) (tt 2) 2 ≤ L * x := by
  have m := b.ee (j := 2) a h; rw [← (ee_spec a).eq] at e
  --> e : top (N.ee f l 2) ≤ L
  --> m : Mom (N.ee f l 2) (av 1 (zm B B (RS2 l f) (tt 2)) (zm (twist (up (2 * l) gF) B) B (RS2 l f) (tt 2)))
  have := m.two.trans (mul_le_mul (d := x / 2) e (by grw [← z]; simp [av, zm]; rfl) (by simpa using (abs_nonneg _).trans (m.le 0 (by simp))) (m.1.nn.trans e))
  --> this : av 1 (zm B B (RS2 l f) (tt 2)) (zm (twist (up (2 * l) gF) B) B (RS2 l f) (tt 2)) 2 ≤ L * (x / 2)
  rw [av] at this; /-> this : (zm B B (RS2 l f) (tt 2) 2 + 1 * zm (twist (up (2 * l) gF) B) B (RS2 l f) (tt 2) 2) / 2 ≤ L * (x / 2) -/ linarith
theorem RU_le (e : w < 2) (h : 2 ≤ j) : ty (twm w) 3 j ≤ RU (NST + w) j := by
  obtain ⟨o, a, b, c, d, u, v⟩ := hF.cyls w e
  --> o : J0 (NST + w) = 4;  a : isC (JM (NST + w) 4) 6 1 0 w = 1;  b : isU (JM (NST + w) 4) 0 0 0 = 1
  --> c : isU (JM (NST + w) 4) 1 0 0 = 1;  d : isC (JM (NST + w) 5) 6 1 0 w = 1
  --> u : isS (JM (NST + w) 5) 0 0 = 1;  v : isS (JM (NST + w) 5) 1 0 = 1
  replace d := ring_spec d (isS_spec u) (isS_spec v); rw [NV_zero.2.2.2] at d
  --> d : Ms (JM (NST + w) 5) (row 6 (twm w) { d := 2, S := spin }.S)
  obtain ⟨B, b, z0, z1, z2, p⟩ := job_val (by have := hF.zero.2.1; omega) d (o ▸ ring_spec a (isU_spec b) (isU_spec c)) (by omega) ((lamx_row (l := 3) .sp).trans_le (L6_le e))
  --> B : Site ℝ (Ix (16 * (NST + w) + 5)) (Fin 6 × Fin 9);  b : Blk B
  --> z0 : Up (fun j => zm B B (row 6 (twm w) { d := 2, S := spin }.S) (tt j) 0) (NST + w) 0
  --> z1 : ∀ (j : ℕ), rexp (JL (NST + w) * ↑j) ≤ zm B B (row 6 (twm w) { d := 2, S := spin }.S) (tt j) 1
  --> z2 : Up (fun j => zm B B (row 6 (twm w) { d := 2, S := spin }.S) (tt j) 2) (NST + w) 2
  --> p : ∀ (c : Bool) (P : ℝ), c = false ∨ J0 (NST + w) = 4 → ZZ c (row 6 (twm w) { d := DU, S := tl2 (↑0 * NV 0 2) (UU 0) }.S) (tt 2) ≤ P → ZZ c B (tt 2) ≤ JP (NST + w) L6 P
  replace p : ZZ false B (tt 2) + ZZ true B (tt 2) ≤ CZ (NST + w) := by
    rw [CZ_eq]; refine add_le_add (p _ _ (.inr o) (by simpa using! LAD6_le NND_pos two_pos e)) (p _ _ (.inr o) ((LC_eq (l := 3)).ge.trans ?_))
    --> ⊢ Zc (LC 0 0 (fl true)) 1 (up 2 (twm w)) (tt 2) 3 ≤ pwr (TR (LAD 0 0 2)) 2 3
    have T := Zc_spec (@tt_nn 2) (LC 0 0 gF) 1
    --> T : Spec (Zc (LC 0 0 gF) 1 1 (tt 2))
    have F := ladderF NND_pos two_pos
    --> F : Blk (LC 0 0 gF) ∧ Zc (LC 0 0 gF) 1 1 (tt 2) 2 ≤ TR (LAD 0 0 2)
    grw [← T.dec.pwr F.2]; interval_cases w; rw [twm_eq.1, up_one]; rfl; rw [twm_eq.2.1]; exact (F.1.sec pm2).tw (by simp)
  rw [RU_eq]; refine b.ty (l := 3) .sp ?_ (z1 j) (YF_le e h)
  --> ⊢ ∀ (k : ℕ) (Z : ℝ), k = 0 ∧ Z = JU (NST + w) (CZ (NST + w)) 0 j ∨ k = 2 ∧ Z = JU (NST + w) (L6 * CZ (NST + w)) 2 j → zm B B (RS2 3 (twm w)) (tt j) k + zm (twist (up (2 * 3) gF) B) B (RS2 3 (twm w)) (tt j) k ≤ Z
  have d := b.dec (rs_blk (l := 3) (f := twm w) .sp) (f := gF) .sp
  --> d : ∀ (k : ℕ), Dec fun j => zm (twist (up 6 gF) B) B (RS2 3 (twm w)) (tt j) k
  rintro k Z (⟨rfl, rfl⟩ | ⟨rfl, rfl⟩); /-> ⊢ zm B B (RS2 3 (twm w)) (tt j) 0 + zm (twist (up (2 * 3) gF) B) B (RS2 3 (twm w)) (tt j) 0 ≤ JU (NST + w) (CZ (NST + w)) 0 j -/ exacts [z0 (d 0) (by simpa using! p) h, z2 (d 2) (b.two (l := 3) .sp (by simp) (L6_le e) p) h]
theorem PR_le (k) (h : 2 ≤ n) : 2 ≤ PR k n ∧ PR k n ≤ n := by simp [PR_eq, h]
theorem P3_le (k) (h : 3 ≤ n) : 3 ≤ P3 k n ∧ P3 k n ≤ n := by simp [P3_eq, h]
theorem RW_le (e : w < 2) (M : 2 ≤ m) (h : 2 ≤ j) : VV (twm w) 3 j m ≤ RW n w m j := by
  induction n generalizing m j with
  --> ⊢ VV (twm w) 3 j m ≤ RW 0 w m j
  | zero => rw [RW]; /-> ⊢ VV (twm w) 3 j m ≤ if 0 = 0 then pwr (W23 j) 2 m else pwr (gro (RU (NST + w) (PR (0 + 100 + 14 * w) j) ^ PR (0 + 107 + 14 * w) m) (RW (0 - 1) w (PR (0 + 107 + 14 * w) m) (PR (0 + 100 + 14 * w) j)) (PR (0 + 107 + 14 * w) m) m) (PR (0 + 100 + 14 * w) j) j -/ exact (VV_spec .sp h).dec.pwr (VV_le e h)
  | succ n ih =>
    --> ih : ∀ {m j : ℕ}, 2 ≤ m → 2 ≤ j → VV (twm w) 3 j m ≤ RW n w m j
    --> ⊢ VV (twm w) 3 j m ≤ RW (n + 1) w m j
    have a := PR_le (n + 1 + 100 + 14 * w) h; have b := PR_le (n + 1 + 107 + 14 * w) M; have s := VV_spec (l := 3) (f := twm w) .sp a.1
    --> a : 2 ≤ PR (n + 1 + 100 + 14 * w) j ∧ PR (n + 1 + 100 + 14 * w) j ≤ j
    --> b : 2 ≤ PR (n + 1 + 107 + 14 * w) m ∧ PR (n + 1 + 107 + 14 * w) m ≤ m
    --> s : Spec' (VV (twm w) 3 (PR (n + 1 + 100 + 14 * w) j)) (ty (twm w) 3 (PR (n + 1 + 100 + 14 * w) j))
    rw [RW]; /-> ⊢ VV (twm w) 3 j m ≤ if n + 1 = 0 then pwr (W23 j) 2 m else pwr (gro (RU (NST + w) (PR (n + 1 + 100 + 14 * w) j) ^ PR (n + 1 + 107 + 14 * w) m) (RW (n + 1 - 1) w (PR (n + 1 + 107 + 14 * w) m) (PR (n + 1 + 100 + 14 * w) j)) (PR (n + 1 + 107 + 14 * w) m) m) (PR (n + 1 + 100 + 14 * w) j) j -/ exact (VV_dec .sp M).pwr (s.gro (pow_le_pow_left₀ s.nn (RU_le e a.1) _) (ih b.1 a.1) b.2 b.1) a
abbrev ZT2 (i w l j) := zm (row (2 * l) (twm w) (UT i 1)) (row _ (twm w) (UT i 1)) (RS2 l (twm w)) (tt j) 2
theorem ZT2_six (I : i < NND) (W : w < 2) (h : 2 ≤ j) (e : ty (twm w) 3 j ≤ L) : ZT2 i w 3 j ≤ L * RING i 1 w j := by
  have b := RING_le I one_lt_two W h; simp [LC_eq] at b
  --> b : Zl (row 6 (twm w) (UT i 1)) (row 6 (twm w) (UT i 1)) (tt j) ≤ RING i 1 w j
  have u := (UT_good I one_lt_two).row (n := 2 * 3) (g := twm w) (by omega) .sp
  --> u : Blk (row (2 * 3) (twm w) (UT i 1))
  have m := u.mom (rs_blk (f := twm w) .sp) (@tt_nn j); rw [← lamx_row (f := twm w) .sp] at e
  --> e : lamx (RS2 3 (twm w)) (tt j) ≤ L
  --> m : Mom (av 1 (Zc (RS2 3 (twm w)) 1 1 (tt j)) (Zc (RS2 3 (twm w)) 1 (up (2 * 3) gP) (tt j))) (zm (row (2 * 3) (twm w) (UT i 1)) (row (2 * 3) (twm w) (UT i 1)) (RS2 3 (twm w)) (tt j))
  exact m.two.trans (mul_le_mul e b (ZH_nn (u.1.ext u.1).1 _) (m.1.nn.trans e))
theorem Blk.tw (b : Blk C) (e : w < 2) (h : 2 ≤ l := by omega) : Zc C 1 (up n (twm w)) (tt j) l ≤ Zc C 1 1 (tt j) l := by interval_cases w <;> simp [(b.sec pm2).tw h]
theorem ZT2_four (I : i < NND) (W : w < 2) : ZT2 i w 2 2 ^ 2 ≤ (TR w + TR (w + 1)) / 4 * (TR (LAD i 1 w) ^ 2 + TR (LAD i 1 2) ^ 2) := by
  have u := (UT_good I one_lt_two).row (n := 2 * 2) (g := twm w) (by omega) .sp; have C := rs_blk (l := 2) (f := twm w) .sp
  --> u : Blk (row (2 * 2) (twm w) (UT i 1));  C : Blk (RS2 2 (twm w))
  have k {f z} (m : Mom f z) : z 2 ^ 2 ≤ f 2 * z 0 ^ 2 ∧ 0 ≤ f 2 := ⟨by grw [← sq_abs, m.le 2 le_rfl, Real.sq_sqrt m.1.nn, mul_pow, m.1.low le_rfl], m.1.pos le_rfl⟩
  have m s (e : Pm s) := k (u.mom2 C (@tt_nn 2) (rowF .sp) e)
  have c {a b p q x y : ℝ} (u : a ^ 2 ≤ p * x ^ 2 ∧ 0 ≤ p) (v : b ^ 2 ≤ q * y ^ 2 ∧ 0 ≤ q) {P X Y Z} (h : p + q ≤ 2 * P) (e : |x + y| ≤ X) (f : |x - y| ≤ Y) (g : Z = a + b) : Z ^ 2 ≤ P * (X ^ 2 + Y ^ 2) := by
    have := sum_sq_le_sum_mul_sum_of_sq_le_mul univ (r := ![a, b]) (f := ![p, q]) (g := ![x ^ 2, y ^ 2]); simp [u, v, sq_nonneg] at this
    --> this : (a + b) ^ 2 ≤ (p + q) * (x ^ 2 + y ^ 2)
    have p : 0 ≤ P := by linarith only [u.2, v.2, h]
    grw [g, this, h, ← e, ← f, sq_abs, sq_abs]; /-> ⊢ 2 * P * (x ^ 2 + y ^ 2) ≤ P * ((x + y) ^ 2 + (x - y) ^ 2) -/ linarith only
  have F := ladderF I one_lt_two; have p g (a : Tw g) := abs_of_nonneg (u.dec C a 0 2 le_rfl).1
  --> F : Blk (LC i 1 gF) ∧ Zc (LC i 1 gF) 1 1 (tt 2) 2 ≤ TR (LAD i 1 2)
  --> p : ∀ (g : Mat (Fin 9)), Tw g → |(fun j => zm (twist (up (2 * 2) g) (row (2 * 2) (twm w) (UT i 1))) (row (2 * 2) (twm w) (UT i 1)) (RS2 2 (twm w)) (tt j) 0) 2| = (fun j => zm (twist (up (2 * 2) g) (row (2 * 2) (twm w) (UT i 1))) (row (2 * 2) (twm w) (UT i 1)) (RS2 2 (twm w)) (tt j) 0) 2
  refine c (m 1 pm1) (m _ pm2) ?_ ((ladder I one_lt_two W).2.trans_eq' ?_) (((F.1.tw W).trans F.2).trans_eq' ?_) (by simp only [av]; ring) <;> clear m c k
  --> ⊢ av 1 (av 1 (Zc (RS2 2 (twm w)) 1 1 (tt 2)) (Zc (RS2 2 (twm w)) 1 (up (2 * 2) gP) (tt 2))) (av 1 (Zc (RS2 2 (twm w)) 1 (up (2 * 2) gF) (tt 2)) (Zc (RS2 2 (twm w)) 1 (up (2 * 2) gQ) (tt 2))) 2 + av (-1) (av 1 (Zc (RS2 2 (twm w)) 1 1 (tt 2)) (Zc (RS2 2 (twm w)) 1 (up (2 * 2) gP) (tt 2))) (av 1 (Zc (RS2 2 (twm w)) 1 (up (2 * 2) gF) (tt 2)) (Zc (RS2 2 (twm w)) 1 (up (2 * 2) gQ) (tt 2))) 2 ≤ 2 * ((TR w + TR (w + 1)) / 4)
  · have : Zg (twm w) 1 2 2 2 + Zg (twm w) gP 2 2 2 ≤ TR w + TR (w + 1) := by gcongr <;> interval_cases w <;> simp [tori5, Zf_swap gP 1]
    simp only [congrFun Zf_c, up_one, av] at this ⊢; /-> this : Zc (row (2 * 2) (twm w) spin) 1 1 (tt 2) 2 + Zc (row (2 * 2) (twm w) spin) 1 (up (2 * 2) gP) (tt 2) 2 ≤ TR w + TR (w + 1)  ⊢ (long) -/ linarith only [this]
  · rw [LC_eq]; exact (p 1 .one).symm.trans (congrArg _ (by simp [av]; ring))
  · rw [LC_eq]; exact (p gF .sp).symm.trans (congrArg _ (by simp [av]; ring))
theorem blend_le (K : k ≤ 2) (a : Zc (LC i 0 1) 1 (up 2 (twm w)) (tt j) l ≤ x) (c : ZT2 i w l j ≤ y) : zz ⟨UU i⟩ ⟨SS i⟩ 1 (twm w) k l j ≤ blend k x y := by
  simp [LC_eq] at a
  --> a : Zl (row (2 * l) (twm w) (UU i)) (row (2 * l) (twm w) (UU i)) (tt j) ≤ x
  rw [ZT2, UT, row_tl, ← zm_tilt tt_nn, ← row_fl, Nat.cast_one, one_mul, ← SS] at c
  --> c : zm (row (2 * l) (twm w) (UU i)) (row (2 * l) (twm w) (UU i)) (row (2 * l) (twm w) (SS i)) (tt j) 2 ≤ y
  have d := zm_mid (@tt_nn j) (row (2 * l) (twm w) (UU i)) (row _ (twm w) (SS i))
  --> d : 2 * zm (row (2 * l) (twm w) (UU i)) (row (2 * l) (twm w) (UU i)) (row (2 * l) (twm w) (SS i)) (tt j) 1 ≤ zm (row (2 * l) (twm w) (UU i)) (row (2 * l) (twm w) (UU i)) (row (2 * l) (twm w) (SS i)) (tt j) 0 + zm (row (2 * l) (twm w) (UU i)) (row (2 * l) (twm w) (UU i)) (row (2 * l) (twm w) (SS i)) (tt j) 2
  interval_cases k <;> simp [zz, blend_eq, zm] at c d ⊢ <;> linarith

end N
end
end

section -- A.Chain
set_option backward.isDefEq.respectTransparency false
set_option maxHeartbeats 600000
noncomputable section
namespace N
open Matrix Finset Filter Topology
open scoped Matrix.Norms.L2Operator Kronecker Real
variable {ι κ μ ν : Type} [Fintype ι] [DecidableEq ι] [Fintype κ] [DecidableEq κ] [Fintype μ] [DecidableEq μ] [Fintype ν] [DecidableEq ν]

open Numerics G
variable [FF] {m n k l j i v w s e L M J : ℕ} {x y d : ℝ} {f g : Mat (Fin 9)}

abbrev SC (i k f) := col f 0 (ends (k + 2) ⟨UU i⟩ ⟨SS i⟩)
def Zs (i k) := zz ⟨UU i⟩ ⟨SS i⟩ 1 1 k
theorem Zs_eq (h : k ≤ 2) : Zs i k l j = Zc (SC i k 1) 1 1 (tt j) l := by rw [Zs, ← strip_eq h, up_one]
theorem Dec.low {r} (d : Dec r) (e : ∀ n ≥ 100, rexp (x * (n : ℕ)) ≤ r n) (h : 2 ≤ j) : rexp (x * j) ≤ r j := by
  obtain ⟨y, a, b⟩ := root (d j h).1 h
  --> y : ℝ;  a : y ≥ 0;  b : y ^ j = r j
  rw [← b, exp_nat]; gcongr; /-> ⊢ rexp x ≤ y -/ exact le_of_pow_le_pow_left₀ (n := j + 100) (by simp) a (exp_nat .. ▸ (e _ (by simp)).trans (d.le a b.ge h (by simp)))
section
variable (S : s < NST)
include S
local notation "CS" => SC (SN s) (SK s) 1
theorem strip_ms : s < NJ ∧ Ms (JM s 5) CS := by
  obtain ⟨a, b, c⟩ := (hF.strips s S).2.2.2.2.2
  --> a : isC (JM s 5) (SK s + 2) 0 0 4 = 1;  b : isU (JM s 5) 0 (SN s) 0 = 1
  --> c : isS (JM s 5) 1 (SN s) = 1
  have := isC_spec a (isU_spec b) (isS_spec c); rw [← UT, UT_zero, twm_eq.1, twm_eq.2.2.2.2] at this
  --> this : Ms (JM s 5) (col 1 0 (ends (SK s + 2) (swb 0 { d := DU, S := UU (SN s) }) (swb 0 { d := 2, S := SS (SN s) })))
  exact ⟨by have := hF.zero.2.1; omega, this⟩
theorem strip_blk : Blk CS := (job_blk (strip_ms S).1 (strip_ms S).2).1
theorem strip_dec (h : 2 ≤ l) : Dec (Zs (SN s) (SK s) l ·) := by simpa [Zs_eq (hF.strips s S).2.1] using (strip_blk S).tdec .one h
theorem strip_job : ∃ z : ℕ → ℕ → ℝ, Dec (z · 0) ∧ ∀ j ≥ 2, Mom (av 1 (Zc CS 1 1 (tt j)) (Zc CS 1 (up _ gP) (tt j))) (z j) ∧
    z j 0 ≤ JU s (SZ s) 0 j ∧ rexp (JL s * j) ≤ z j 1 ∧ z j 2 ≤ JU s (SX s * SZ s) 2 j := by
  obtain ⟨I, K, o, q, e, -⟩ := hF.strips s S; have C := strip_blk S
  --> I : SN s < NND;  K : SK s ≤ 2;  o : J0 s < 5;  q : isQ (BP s) 1 4 = 1
  --> e : same (BP s) (JM s (J0 s)) = 1;  C : Blk CS
  have a w (e : w < 2) : Zc CS 1 (up _ (twm w)) (tt 2) 2 ≤ S4 s w := by
    rw [strip_eq K, S4_eq]; /-> ⊢ zz { d := DU, S := UU (SN s) } { d := 2, S := SS (SN s) } 1 (twm w) (SK s) 2 2 ≤ (fun s w => blend (SK s) (TR (LAD (SN s) 0 w)) √((TR w + TR (w + 1)) / 4 * (TR (LAD (SN s) 1 w) ^ 2 + TR (LAD (SN s) 1 2) ^ 2))) s w -/ exact blend_le K (ladder I two_pos e).2 (Real.le_sqrt_of_sq_le (ZT2_four I e))
  --> a : ∀ w < 2, Zc CS 1 (up (SK s + 2) (twm w)) (tt 2) 2 ≤ S4 s w
  replace a : lamx CS (tt 2) ≤ SX s := SX_eq ▸ Real.le_sqrt_of_sq_le (by grw [lamx, (C.sec pm1).low le_rfl, ← a 0 two_pos, ← a 1 one_lt_two]; /-> ⊢ av 1 (Zc CS 1 1 (tt 2)) (Zc CS 1 (up (SK s + 2) gP) (tt 2)) 2 ≤ (Zc CS 1 (up (SK s + 2) (twm 0)) (tt 2) 2 + Zc CS 1 (up (SK s + 2) (twm 1)) (tt 2) 2) / 2 -/ simp [av])
  have : Md (BP s) := ⟨by simp [isQ_eq] at q; /-> q : BP s < NM ∧ MZ (BP s) < NRUN ∧ SH (BP s) = 0 ∧ NX (MZ (BP s)) = 2 ∧ ∀ x ≤ 1, TW (BP s) 0 x = if x = 1 then 4 else 0  ⊢ BP s < NM -/ exact q.1⟩
  have p := ms_self _ (model (BP s)).2.2.2.1; simp [same_eq] at e
  --> p : Ms (BP s) (ring (fun x => twm (TW (BP s) 1 ↑x)) fun y => sw (swb (SWAP (BP s)) (sit (BP s) (kind (MZ (BP s)) ↑y))).S)
  --> e : NY (MZ (BP s)) = NY (MZ (JM s (J0 s))) ∧ SWAP (BP s) = SWAP (JM s (J0 s)) ∧ (∀ y < NY (MZ (JM s (J0 s))), TW (BP s) 1 y = TW (JM s (J0 s)) 1 y) ∧ ∀ e ≤ 1, MP (BP s) e = MP (JM s (J0 s)) e ∧ SD (MZ (BP s)) e = SD (MZ (JM s (J0 s))) e ∧ ∀ a < 3, MA (BP s) e a = MA (JM s (J0 s)) e a
  have k y : sit (BP s) (kind (MZ (BP s)) y) = sit (JM s (J0 s)) (kind (MZ (JM s (J0 s))) y) := by
    simp only [kind_eq, e.1]; /-> ⊢ sit (BP s) (if y = 0 ∨ y + 1 = NY (MZ (JM s (J0 s))) then 0 else 1) = sit (JM s (J0 s)) (if y = 0 ∨ y + 1 = NY (MZ (JM s (J0 s))) then 0 else 1) -/ split <;> rw [sit, (e.2.2.2 _ (by simp)).2.1] <;> simp [sit, site, e.2.2.2]
  have r := ms_self _ (e.2.1 ▸ (model (BP s)).2.2.2.1)
  --> r : Ms (JM s (J0 s)) (ring (fun x => twm (TW (JM s (J0 s)) 1 ↑x)) fun y => sw (swb (SWAP (JM s (J0 s))) (sit (JM s (J0 s)) (kind (MZ (JM s (J0 s))) ↑y))).S)
  obtain ⟨B, b, z0, z1, z2, u⟩ := job_val (strip_ms S).1 (strip_ms S).2 (A := shift (-SH (BP s)) (CC (BP s))) (r.trans (.trans (by
    let F n (g : ℕ → ℕ) (S : ℕ → BS) := BB.mk (ring (twm <| g ·.1) fun y : Fin n => sw (S y).S)
    change F _ _ (swb _ <| sit _ <| kind _ ·) = F _ _ (swb _ <| sit _ <| kind _ ·); simp only [k, e.1, e.2.1]; simp [F, e.2.2.1]) p.symm)) o a
  --> B : Site ℝ (Ix (16 * s + 5)) (Fin (SK s + 2) × Fin 9);  b : Blk B
  --> z0 : Up (fun j => zm B B CS (tt j) 0) s 0;  z1 : ∀ (j : ℕ), rexp (JL s * ↑j) ≤ zm B B CS (tt j) 1
  --> z2 : Up (fun j => zm B B CS (tt j) 2) s 2
  --> u : ∀ (c : Bool) (P : ℝ), c = false ∨ J0 s = 4 → ZZ c (shift (-SH (BP s)) (CC (BP s))) (tt 2) ≤ P → ZZ c B (tt 2) ≤ JP s (SX s) P
  replace q := Ms.seed (m := BP s) rfl q; replace u := u false (TR (BP s)) (by simp) (by simpa [Zc_one] using q.2)
  --> q : Blk (shift (-SH (BP s)) (CC (BP s))) ∧ Zc (shift (-SH (BP s)) (CC (BP s))) 1 (up (NY (MZ (BP s))) (twm 4)) (tt 2) 1 ≤ TR (BP s)
  --> u : ZZ false B (tt 2) ≤ JP s (SX s) (TR (BP s))
  rw [ZZ_false, ← congrFun SZ_eq] at u; have m j := b.mom C (@tt_nn j)
  --> u : Zl B B (tt 2) ≤ SZ s
  --> m : ∀ (j : ℕ), Mom (av 1 (Zc CS 1 1 (tt j)) (Zc CS 1 (up (SK s + 2) gP) (tt j))) (zm B B CS (tt j))
  exact ⟨_, by simpa using b.dec C .one 0, fun j h => ⟨m j, z0.le u h, z1 j, z2.le ((m 2).two.trans (mul_le_mul a u (ZH_nn (b.1.ext b.1).1 _) ((m 2).1.nn.trans a))) h⟩⟩
theorem strip_lo (a : 2 ≤ l) (h : 2 ≤ j) : SLO s l j ≤ Zs (SN s) (SK s) l j := by
  obtain ⟨z, d, Z⟩ := strip_job S
  --> z : ℕ → ℕ → ℝ;  d : Dec fun x => z x 0
  --> Z : ∀ j ≥ 2, Mom (av 1 (Zc CS 1 1 (tt j)) (Zc CS 1 (up (SK s + 2) gP) (tt j))) (z j) ∧ z j 0 ≤ JU s (SZ s) 0 j ∧ rexp (JL s * ↑j) ≤ z j 1 ∧ z j 2 ≤ JU s (SX s * SZ s) 2 j
  simp only [SLO_eq, ← exp_nat]; rw [mul_right_comm]; refine (strip_dec S a).low (fun j k => ?_) h
  --> h : 2 ≤ j✝;  k : j ≥ 100  ⊢ rexp (SL s * ↑l * ↑j) ≤ Zs (SN s) (SK s) l j
  have h : 2 ≤ j := by omega
  grw [mul_right_comm, exp_nat, Zs_eq (hF.strips s S).2.1, ← (Zc_spec tt_nn ..).low a]; gcongr
  --> ⊢ rexp (SL s * ↑j) ≤ top (Zc CS 1 1 (tt j))
  grw [← ((strip_blk S).even h).eq, ← (Z j h).1.lo (d.pw (Z 100 (by simp)).2.1 (by simp) k) (Z j h).2.2.1 (by positivity), pw, ← Real.exp_sub, ← exp_nat, SL_eq]; ring_nf; /-> ⊢ rexp (JL s * ↑j * 2 + Real.log (JU s (SZ s) 0 100) * ↑j * (-1 / 50)) ≤ rexp (JL s * ↑j * 2 + Real.log (JU s (SZ s) 0 100) * ↑j * (-1 / 50)) -/ rfl
theorem strip_up (a : 3 ≤ l) (h : 2 ≤ j) : Zs (SN s) (SK s) l j ≤ SUP s l j ∧ av 1 (Zc CS 1 1 (tt j)) (Zc CS 1 (up _ gP) (tt j)) l ∈ Set.Icc (SLO s l j) (SEV s l j) := by
  obtain ⟨I, K, -⟩ := hF.strips s S; have E := (strip_blk S).even h; obtain ⟨z, -, Z⟩ := strip_job S
  --> I : SN s < NND;  K : SK s ≤ 2
  --> E : Spec' (av 1 (Zc CS 1 1 (tt j)) (Zc CS 1 (up (SK s + 2) gP) (tt j))) (top (Zc CS 1 1 (tt j)))
  --> z : ℕ → ℕ → ℝ
  --> Z : ∀ j ≥ 2, Mom (av 1 (Zc CS 1 1 (tt j)) (Zc CS 1 (up (SK s + 2) gP) (tt j))) (z j) ∧ z j 0 ≤ JU s (SZ s) 0 j ∧ rexp (JL s * ↑j) ≤ z j 1 ∧ z j 2 ≤ JU s (SX s * SZ s) 2 j
  have b w (e : w < 2) : Zc CS 1 (up _ (twm w)) (tt j) 3 ≤ S6 s w j := by
    rw [strip_eq K, S6_eq, pwr_pw]; refine blend_le K (RING_le I two_pos e h) (ZT2_six I e h <| le_of_pow_le_pow_left₀ (n := 200) (by simp) pw_pos.le ?_)
    --> ⊢ ty (twm w) 3 j ^ 200 ≤ pw (RW 6 w 200 j) 200 1 ^ 200
    grw [(VV_spec (l := 3) (f := twm w) .sp h).low (by simp), ← le_pw _ (by simp), RW_le e (by simp) h]
  --> b : ∀ w < 2, Zc CS 1 (up (SK s + 2) (twm w)) (tt j) 3 ≤ S6 s w j
  have u := b 0 two_pos; have v := b 1 one_lt_two; simp at u v
  --> u : Zc CS 1 1 (tt j) 3 ≤ S6 s 0 j;  v : Zc CS 1 (up (SK s + 2) gP) (tt j) 3 ≤ S6 s 1 j
  have F : av 1 (Zc CS 1 1 (tt j)) (Zc CS 1 (up _ gP) (tt j)) 3 ≤ (S6 s 0 j + S6 s 1 j) / 2 := by rw [av]; /-> ⊢ (Zc CS 1 1 (tt j) 3 + 1 * Zc CS 1 (up (SK s + 2) gP) (tt j) 3) / 2 ≤ (S6 s 0 j + S6 s 1 j) / 2 -/ linarith
  --> F : av 1 (Zc CS 1 1 (tt j)) (Zc CS 1 (up (SK s + 2) gP) (tt j)) 3 ≤ (S6 s 0 j + S6 s 1 j) / 2
  have L n (p : 2 ≤ n) : SLO s n j ≤ _ := (E.low p).trans' <| by
    --> n : ℕ;  p : 2 ≤ n  ⊢ SLO s n j ≤ top (Zc CS 1 1 (tt j)) ^ n
    rw [SLO_eq]; dsimp only; gcongr; exact E.ge fun n k => by
      --> p : 2 ≤ n✝;  k : n ≥ 2
      --> ⊢ rexp (SL s * ↑j) ^ n ≤ av 1 (Zc CS 1 1 (tt j)) (Zc CS 1 (up (SK s + 2) gP) (tt j)) n
      grw [← E.low k, (Zc_spec (@tt_nn j) CS 1).ge (y := rexp (SL s * j)) fun n k => by simpa [SLO_eq, Zs_eq K] using strip_lo S k h]
  --> L : ∀ (n : ℕ), 2 ≤ n → SLO s n j ≤ av 1 (Zc CS 1 1 (tt j)) (Zc CS 1 (up (SK s + 2) gP) (tt j)) n
  have U := (E.gro (pow_le_pow_left₀ E.nn (E.eq ▸ (Z j h).1.xup (Z j h).2 F (by simp)) 3) F a).trans congr($SEV_eq s l j).ge
  --> U : av 1 (Zc CS 1 1 (tt j)) (Zc CS 1 (up (SK s + 2) gP) (tt j)) l ≤ SEV s l j
  refine ⟨?_, L l (by omega), U⟩; replace L := L 3 (by simp); rw [av] at L
  --> L : SLO s 3 j ≤ (Zc CS 1 1 (tt j) 3 + 1 * Zc CS 1 (up (SK s + 2) gP) (tt j) 3) / 2
  --> ⊢ Zs (SN s) (SK s) l j ≤ SUP s l j
  simp only [SUP_eq]; grw [← U, ← ((job_blk (strip_ms S).1 (strip_ms S).2).2 j).pwr (by linarith), Zs_eq K, av]; /-> ⊢ Zc CS 1 1 (tt j) l ≤ (Zc CS 1 1 (tt j) l + 1 * Zc CS 1 (up (SK s + 2) gP) (tt j) l) / 2 + 2 * ((Zc CS 1 1 (tt j) l - Zc CS 1 (up (SK s + 2) gP) (tt j) l) / 4) -/ linarith
end
theorem Zs_le (H : has i k = 1) (h : 3 ≤ l ∧ 2 ≤ j := by omega) : Zs i k l j ≤ ZU (SJ i k) l j := by
  obtain ⟨S, a, b⟩ := has_spec H; have p := PR_le (24 + SJ i k) h.2
  --> S : SJ i k < NST;  a : SN (SJ i k) = i;  b : SK (SJ i k) = k
  --> p : 2 ≤ PR (24 + SJ i k) j ∧ PR (24 + SJ i k) j ≤ j
  simpa only [a, b, ZU_eq] using (strip_dec S (by omega)).pwr (strip_up S h.1 p.1).1 p
theorem le_Zs (H : has i k = 1) (h : 2 ≤ l ∧ 2 ≤ j := by omega) : SLO (SJ i k) l j ≤ Zs i k l j := by
  simpa only [has_spec H] using strip_lo (has_spec H).1 h.1 h.2
abbrev BU (l) := row (2 * l) 1 (UU 0)
theorem BU_blk (l) (h : 2 ≤ l := by omega) : Blk (BU l) := (UT_zero ▸ UT_good NND_pos two_pos).row (by omega) .one
theorem Zs0 : Zs 0 k l j = zm (BU l) (BU l) (RS2 l 1) (tt j) k := by simp [Zs, zz]
theorem tx_ty : tx Z3 l j = ty 1 l j := by simp [tx, ty, Z3, fl, Zf_swap 1 1 _ l]
theorem FL_le (l m j) (h : 2 ≤ l ∧ 2 ≤ m ∧ 2 ≤ j := by omega) : FL ≤ fe Z3 l m j := by
  wlog k : 100 ≤ m ∧ 100 ≤ j generalizing m j; /-> this : ∀ (m j : ℕ), 2 ≤ l ∧ 2 ≤ m ∧ 2 ≤ j → 100 ≤ m ∧ 100 ≤ j → FL ≤ fe Z3 l m j;  k : ¬(100 ≤ m ∧ 100 ≤ j) -/ exact (this (m + 100) (j + 100) (by omega) (by omega)).trans (fe_mono Z3 l m j _ _ _)
  --> k : 100 ≤ m ∧ 100 ≤ j
  refine le_fe Z3 ?_; grw [← (W_spec Z3 m j).low h.1, exp_nat, tx_ty]; gcongr
  --> ⊢ rexp (FL * (↑m * ↑j)) ≤ ty 1 m j
  have H := has_spec (has0 0); have d := strip_dec H.1 h.2.1; simp only [H] at d
  --> H : SJ 0 0 < NST ∧ SN (SJ 0 0) = 0 ∧ SK (SJ 0 0) = 0;  d : Dec fun x => Zs 0 0 m x
  have a := d.pw (n := j) (((Zc_spec tt_nn ..).dec.congr fun _ _ => Zs_eq zero_le_two).pw (Zs_le (l := 100) (j := 100) (has0 0)) (by simp) k.1) (by simp) k.2
  --> a : Zs 0 0 m j ≤ pw (pw (ZU (SJ 0 0) 100 100) 100 m) 100 j
  rw [← lamx_row .one]
  --> ⊢ rexp (FL * (↑m * ↑j)) ≤ lamx (RS2 m 1) (tt j)
  grw [lamx, ← ((BU_blk m).mom (rs_blk .one) tt_nn).lo (Zs0 ▸ a) (Zs0 ▸ le_Zs (has0 1)) (by rw [SLO_eq]; /-> ⊢ 0 ≤ (fun s l j => rexp (SL s * ↑j) ^ l) (SJ 0 1) m j -/ positivity)]
  --> ⊢ rexp (FL * (↑m * ↑j)) ≤ (SLO (SJ 0 1) m j / pw (pw (ZU (SJ 0 0) 100 100) 100 m) 100 j) ^ 2
  simp only [SLO_eq, FL_eq, pw, Real.log_exp, ← exp_nat, ← Real.exp_sub]; ring_nf; /-> ⊢ rexp (SL (SJ 0 1) * ↑m * ↑j * 2 + Real.log (ZU (SJ 0 0) 100 100) * ↑m * ↑j * (-1 / 5000)) ≤ rexp (SL (SJ 0 1) * ↑m * ↑j * 2 + Real.log (ZU (SJ 0 0) 100 100) * ↑m * ↑j * (-1 / 5000)) -/ rfl
theorem FL_ty (h : 2 ≤ l ∧ 2 ≤ j := by omega) : rexp (FL * (l * j)) ≤ ty 1 l j := tx_ty ▸ (W_spec Z3 l j).ge fun n _ => by grw [W_eq Z3 n l j, ← exp_nat, FL_le n l j]
theorem TF_le (K : k = 0 ∨ k = 2) (h : 2 ≤ l ∧ 2 ≤ j := by omega) : zm (twist (up _ gF) (BU l)) (BU l) (RS2 l 1) (tt j) k ≤ TF l j := by
  have e k h l := strip_eq (k := k) h ⟨UU 0⟩ ⟨spin⟩ gF 1 l 2; simp only [up_one] at e
  --> e : ∀ k ≤ 2, ∀ (l : ℕ), Zc (col gF 0 (ends (k + 2) { d := DU, S := UU 0 } { d := 2, S := spin })) 1 1 (tt 2) l = zz { d := DU, S := UU 0 } { d := 2, S := spin } gF 1 k l 2
  rw [TF_eq]; refine le_hol (Z := zz ⟨UU 0⟩ ⟨spin⟩ gF 1 k) ((Zc_spec tt_nn ..).dec.congr fun _ _ => (e k (by omega) _).symm) ((BU_blk l).dec (rs_blk .one) .sp k) ?_
  --> ⊢ zz { d := DU, S := UU 0 } { d := 2, S := spin } gF 1 k 2 2 ≤ max (TR (LAD 0 0 2)) (√(X4 0) * (TR (LAD 0 0 0) + TR (LAD 0 0 2)) - SLO (SJ 0 2) 2 2)
  have a := (ladder NND_pos two_pos two_pos).2; have b := (ladderF NND_pos two_pos).2
  --> a : Zc (LC 0 0 1) 1 (up 2 (twm 0)) (tt 2) 2 ≤ TR (LAD 0 0 0)
  --> b : Zc (LC 0 0 gF) 1 1 (tt 2) 2 ≤ TR (LAD 0 0 2)
  rw [← up_one, LC_eq, UT_zero] at b; rw [LC_eq, UT_zero, twm_eq.1] at a
  --> a : Zl (twist (up (2 * 2) 1) (row (2 * 2) 1 (UU 0))) (row (2 * 2) 1 (UU 0)) (tt 2) ≤ TR (LAD 0 0 0)
  --> b : Zl (twist (up (2 * 2) gF) (row (2 * 2) 1 (UU 0))) (row (2 * 2) 1 (UU 0)) (tt 2) ≤ TR (LAD 0 0 2)
  obtain rfl | rfl := K; /-> ⊢ zz { d := DU, S := UU 0 } { d := 2, S := spin } gF 1 0 2 2 ≤ … -/ exact le_max_of_le_left b
  --> ⊢ zz { d := DU, S := UU 0 } { d := 2, S := spin } gF 1 2 2 2 ≤ …
  grw [← le_max_right, le_Zs (has0 2), Zs0, le_sub_iff_add_le']
  --> ⊢ zm (BU 2) (BU 2) (RS2 2 1) (tt 2) 2 + … ≤ …
  exact (BU_blk 2).two .one le_rfl (Real.le_sqrt_of_sq_le (by simpa using X4_le two_pos)) (add_le_add a b)
theorem TWI_le (w) (W : w = 2 ∨ w = 3 := by simp) (h : 2 ≤ l ∧ 2 ≤ j := by omega) : Zg 1 (twm w) l 3 j ≤ TWI w l j := by
  rw [TWI_eq]; refine le_hol (Z := (Zg 1 (twm w) · 3)) (Zg_dec _ _ _) (Zg_t .one .sp).dec ?_
  --> ⊢ Zg 1 (twm w) 2 3 2 ≤ 2 * pwr ((TR 0 + TR (w + 1)) / 2) 2 3 + pwr (TR 3) 2 3 - 2 * rexp (FL * 12)
  have a := (secG (g := twm w) .one (by rcases W with rfl | rfl <;> simp [Kl]) 2 2 pm1).dec.pwr (k := 2) (n := 3) (x := (TR 0 + TR (w + 1)) / 2) (by
    --> ⊢ av 1 (fun x => Zg 1 1 2 x 2) (fun x => Zg 1 (twm w) 2 x 2) 2 ≤ (TR 0 + TR (w + 1)) / 2
    rw [av]; /-> ⊢ (Zg 1 1 2 2 2 + 1 * Zg 1 (twm w) 2 2 2) / 2 ≤ (TR 0 + TR (w + 1)) / 2 -/ gcongr <;> rcases W with rfl | rfl <;> simp [tori5])
  --> a : av 1 (fun x => Zg 1 1 2 x 2) (fun x => Zg 1 (twm w) 2 x 2) 3 ≤ pwr ((TR 0 + TR (w + 1)) / 2) 2 3
  have b := (Zg_even (l := 3) (j := 2) .one).low le_rfl; grw [← FL_ty, ← exp_nat] at b
  --> b : rexp (FL * (↑3 * ↑2) * ↑2) ≤ av 1 (fun x => Zg 1 1 3 x 2) (fun x => Zg 1 gF 3 x 2) 2
  norm_num [av, mul_assoc] at a b; /-> a : (Zg 1 1 2 3 2 + Zg 1 (twm w) 2 3 2) / 2 ≤ pwr ((TR 0 + TR (w + 1)) / 2) 2 3;  b : rexp (FL * 12) ≤ (Zg 1 1 3 2 2 + Zg 1 gF 3 2 2) / 2 -/ linarith [(Zg_dec gF 2 2).pwr (n := 3) tori5.2.2.2.1, Zf_swap 1 1 false 2 3 2]
theorem F3_le (h : 3 ≤ l ∧ 2 ≤ j) : ee 1 l j 3 ≤ F3Y l j := by
  simp only [F3Y_eq]
  --> ⊢ ee 1 l j 3 ≤ (RW 6 0 l j + RW 6 1 l j) / 2 + (TWI 2 l j + TWI 3 l j) / 4
  have a w (e : w < 2) : Zg 1 (twm w) l 3 j ≤ 2 * RW 6 w l j := by
    grw [← RW_le e (by omega) h.2, ← VV_ge (f := twm w) .sp (by omega), Zg, Zf_swap]; /-> ⊢ Zf (twm w) 1 false 3 l j ≤ Zg (twm w) 1 3 l j + Zg (twm w) gF 3 l j -/ simpa using! (Zf_pos .sp .sp).le
  have := add_le_add (a 0 two_pos) (a 1 one_lt_two); grw [ee_eq, ← TWI_le 2, ← TWI_le 3]; simp at this ⊢; /-> this : Zg 1 1 l 3 j + Zg 1 gP l 3 j ≤ 2 * RW 6 0 l j + 2 * RW 6 1 l j  ⊢ (Zg 1 1 l 3 j + Zg 1 gP l 3 j + Zg 1 gF l 3 j + Zg 1 gQ l 3 j) / 4 ≤ (RW 6 0 l j + RW 6 1 l j) / 2 + (Zg 1 gF l 3 j + Zg 1 gQ l 3 j) / 4 -/ linarith
theorem YU_le (h : 3 ≤ l ∧ 2 ≤ j) : ty 1 l j ≤ YU l j := by
  rw [YU_eq, ZH2_eq]; refine (BU_blk l).ty .one ?_ (Zs0 ▸ le_Zs (has0 1)) (F3_le h)
  --> ⊢ ∀ (k : ℕ) (Z : ℝ), k = 0 ∧ Z = ZU (SJ 0 0) l j + TF l j ∨ k = 2 ∧ Z = ZU (SJ 0 2) l j + TF l j → zm (BU l) (BU l) (RS2 l 1) (tt j) k + zm (twist (up (2 * l) gF) (BU l)) (BU l) (RS2 l 1) (tt j) k ≤ Z
  rintro k Z (⟨rfl, rfl⟩ | ⟨rfl, rfl⟩) <;> grw [← Zs0, Zs_le (has0 _), TF_le (by simp)]
theorem W3_le (h : 3 ≤ l ∧ 3 ≤ m ∧ 2 ≤ j) : Wc Z3 3 l j ≤ RW 6 0 l j + 2 * TWI 2 l j := by
  grw [W_VV, ← RW_le two_pos (by omega) h.2.2, ← TWI_le 2]
  --> ⊢ VV 1 3 j l + VV gF 3 j l ≤ VV (twm 0) 3 j l + 2 * Zg 1 (twm 2) l 3 j
  have t g (a : Tw g) := (secT (l := 3) (m := l) (f := gF) .sp a pm2).tw h.2.2
  --> t : ∀ (g : Mat (Fin 9)), Tw g → Zf gF g true 3 l j ≤ Zf gF g false 3 l j
  simp [VV, av, Zf_swap 1 gF _ l]; /-> ⊢ (Zg gF 1 3 l j + Zg gF gF 3 l j) / 2 + (Zf gF 1 true 3 l j + Zf gF gF true 3 l j) / 2 ≤ 2 * Zf gF 1 false 3 l j -/ linarith [t 1 .one, t gF .sp, Zg_y (f := gF) (g := gF) (l := 3) (m := l) (j := j)]
theorem FW_le (h : 3 ≤ l ∧ 3 ≤ m ∧ 2 ≤ j) : Wc Z3 m l j ≤ FW n l m j := by
  induction n generalizing m j with
  --> ⊢ Wc Z3 m l j ≤ FW 0 l m j
  | zero => rw [FW]; /-> ⊢ Wc Z3 m l j ≤ if 0 = 0 then pwr (RW 6 0 l j + 2 * TWI 2 l j) 3 m else pwr (gro (YU l (PR (0 + 60) j) ^ P3 (0 + 63) m) (FW (0 - 1) l (P3 (0 + 63) m) (PR (0 + 60) j)) (P3 (0 + 63) m) m) (PR (0 + 60) j) j -/ exact (W_spec Z3 l j).dec.pwr (W3_le h)
  | succ n ih =>
    --> ih : ∀ {m j : ℕ}, 3 ≤ l ∧ 3 ≤ m ∧ 2 ≤ j → Wc Z3 m l j ≤ FW n l m j  ⊢ Wc Z3 m l j ≤ FW (n + 1) l m j
    have a := PR_le (n + 1 + 60) h.2.2; have b := P3_le (n + 1 + 63) h.2.1; have s := W_spec Z3 l _ ⟨by omega, a.1⟩
    --> a : 2 ≤ PR (n + 1 + 60) j ∧ PR (n + 1 + 60) j ≤ j;  b : 3 ≤ P3 (n + 1 + 63) m ∧ P3 (n + 1 + 63) m ≤ m
    --> s : Spec' (fun x => Wc Z3 x l (PR (n + 1 + 60) j)) (tx Z3 l (PR (n + 1 + 60) j))
    have := W_spec (rot (rot Z3)) m l; simp only [W_rot] at this
    --> this : Spec' (fun x => Wc Z3 m l x) (tx (rot (rot Z3)) m l)
    rw [FW]; /-> ⊢ Wc Z3 m l j ≤ if n + 1 = 0 then pwr (RW 6 0 l j + 2 * TWI 2 l j) 3 m else pwr (gro (YU l (PR (n + 1 + 60) j) ^ P3 (n + 1 + 63) m) (FW (n + 1 - 1) l (P3 (n + 1 + 63) m) (PR (n + 1 + 60) j)) (P3 (n + 1 + 63) m) m) (PR (n + 1 + 60) j) j -/ exact this.dec.pwr (s.gro (pow_le_pow_left₀ s.nn (tx_ty ▸ YU_le (by omega)) _) (ih (by omega)) b.2 (by omega)) a
theorem ysum_le {f z : ℕ → ℕ → ℝ} {Z0 Z1 F E0 E1 E2} (m : ∀ w < 2, Mom (f w) (z w) ∧ z w 0 ≤ Z0 ∧ Z1 ≤ z w 1 ∧ f w 3 ≤ F)
    (e : z 0 0 + z 1 0 ≤ E0 ∧ E1 ≤ z 0 1 + z 1 1 ∧ z 0 2 + z 1 2 ≤ E2) : √(top (f 0)) + √(top (f 1)) ≤ 2 * ysum Z0 Z1 F E0 E1 E2 := by
  simp only [ysum_eq, pwr_pw]; split_ifs with c; swap
  --> c : ¬(0 < Z0 ∧ pw (F - (Z1 / Z0) ^ 6 + 1e-9) 6 1 * Z0 < Z1)
  --> ⊢ √(top (f 0)) + √(top (f 1)) ≤ 2 * √(pw F 3 1)
  · rw [two_mul]; /-> ⊢ √(top (f 0)) + √(top (f 1)) ≤ √(pw F 3 1) + √(pw F 3 1) -/ gcongr <;> exact le_of_pow_le_pow_left₀ (n := 3) (by simp) pw_pos.le (((m _ (by simp)).1.1.low (by simp)).trans ((m _ (by simp)).2.2.2.trans (le_pw _ (by simp))))
  --> c : 0 < Z0 ∧ pw (F - (Z1 / Z0) ^ 6 + 1e-9) 6 1 * Z0 < Z1
  --> ⊢ √(top (f 0)) + √(top (f 1)) ≤ 2 * (Z1 / Z0 + (E2 - (pw (F - (Z1 / Z0) ^ 6 + 1e-9) 6 1 + Z1 / Z0) * E1 + Z1 / Z0 * pw (F - (Z1 / Z0) ^ 6 + 1e-9) 6 1 * E0) / (Z1 - pw (F - (Z1 / Z0) ^ 6 + 1e-9) 6 1 * Z0) / 2)
  generalize X : pw _ _ _ = x at c ⊢; have x0 : 0 < x := X ▸ pw_pos; have d := sub_pos.2 c.2; have y := div_pos ((mul_pos x0 c.1).trans c.2) c.1
  --> x : ℝ;  X : pw (F - (Z1 / Z0) ^ 6 + 1e-9) 6 1 = x;  c : 0 < Z0 ∧ x * Z0 < Z1;  d : 0 < Z1 - x * Z0
  --> y : 0 < Z1 / Z0
  --> ⊢ √(top (f 0)) + √(top (f 1)) ≤ 2 * (Z1 / Z0 + (E2 - (x + Z1 / Z0) * E1 + Z1 / Z0 * x * E0) / (Z1 - x * Z0) / 2)
  have k w (h : w < 2) : √(top (f w)) ≤ Z1 / Z0 + (z w 2 - (x + Z1 / Z0) * z w 1 + Z1 / Z0 * x * z w 0) / (Z1 - x * Z0) := by
    obtain ⟨m, a, b, u⟩ := m w h; have l := sub_nonneg.2 (m.low a b)
    --> m : Mom (f w) (z w);  a : z w 0 ≤ Z0;  b : Z1 ≤ z w 1;  u : f w 3 ≤ F;  l : 0 ≤ √(top (f w)) - Z1 / Z0
    grw [← sub_le_iff_le_add', le_div_iff₀ d, show Z1 - x * Z0 ≤ z w 1 - x * z w 0 by gcongr]; /-> ⊢ (√(top (f w)) - Z1 / Z0) * (z w 1 - x * z w 0) ≤ z w 2 - (x + Z1 / Z0) * z w 1 + Z1 / Z0 * x * z w 0 -/ linarith only [(m.temple a b le_rfl u (by simp) X.symm c).2]
  grw [k 0 two_pos, k 1 one_lt_two, ← e.1, e.2.1, ← e.2.2]; ring_nf; rfl
theorem YS_le (h : 3 ≤ l ∧ 2 ≤ j) : √(ty (twm 0) l j) + √(ty (twm 1) l j) ≤ 2 * YS l j := by
  have G := UT_zero ▸ UT_good NND_pos two_pos; have B w := G.row (n := 2 * l) (g := twm w) (by omega) .sp
  --> G : Good (UU 0);  B : ∀ (w : ℕ), Blk (row (2 * l) (twm w) (UU 0))
  have s k (K : k ≤ 2) := (strip_up (has_spec (has0 k)).1 h.1 h.2).2
  --> s : ∀ k ≤ 2, av 1 (Zc (SC (SN (SJ 0 k)) (SK (SJ 0 k)) 1) 1 1 (tt j)) (Zc (SC (SN (SJ 0 k)) (SK (SJ 0 k)) 1) 1 (up (SK (SJ 0 k) + 2) gP) (tt j)) l ∈ Set.Icc (SLO (SJ 0 k) l j) (SEV (SJ 0 k) l j)
  replace s k (K : k ≤ 2) : (Zs 0 k l j + zz ⟨UU 0⟩ ⟨SS 0⟩ 1 gP k l j) / 2 ∈ Set.Icc (SLO (SJ 0 k) l j) (SEV (SJ 0 k) l j) := by
    have := s k K; /-> this : av 1 (Zc (SC (SN (SJ 0 k)) (SK (SJ 0 k)) 1) 1 1 (tt j)) (Zc (SC (SN (SJ 0 k)) (SK (SJ 0 k)) 1) 1 (up (SK (SJ 0 k) + 2) gP) (tt j)) l ∈ Set.Icc (SLO (SJ 0 k) l j) (SEV (SJ 0 k) l j) -/ rwa [(has_spec (has0 k)).2.1, (has_spec (has0 k)).2.2, av, one_mul, strip_eq K, ← Zs_eq K] at this
  have t k (K : k = 0 ∨ k = 2) w (e : w < 2) : zz ⟨UU 0⟩ ⟨spin⟩ gF (twm w) k l j ≤ TF l j := by
    grw [← TF_le K, ← strip_eq (by omega), col, (ring_blk (.wrap .sp .zero) (by simp) fun _ => .sw (show Good (ends _ ⟨UU 0⟩ ⟨spin⟩ _).S from iteInduction (motive := fun S : BS => Good S.S) (fun _ => G) fun _ => spin_good)).tw e, ← up_one]
    --> ⊢ Zc (ring (wrap (sp (-1) 1 true) 0) fun x => sw (ends (k + 2) { d := DU, S := UU 0 } { d := 2, S := spin } x).S) 1 (up (k + 2) 1) (tt j) l ≤ zm (twist (up (2 * l) gF) (BU l)) (BU l) (RS2 l 1) (tt j) k
    exact (strip_eq (by omega) ..).le
  have p w := ((B w).dec (rs_blk (f := twm w) .sp) (f := gF) .sp 1 j h.2).1
  --> p : ∀ (w : ℕ), 0 ≤ (fun j => zm (twist (up (2 * l) gF) (row (2 * l) (twm w) (UU 0))) (row (2 * l) (twm w) (UU 0)) (RS2 l (twm w)) (tt j) 1) j
  have u k (K : k ≤ 2) : Zs 0 k l j ≤ ZU (SJ 0 k) l j ∧ zz ⟨UU 0⟩ ⟨SS 0⟩ 1 gP k l j ≤ Zs 0 k l j := ⟨Zs_le (has0 k), by
    --> k : ℕ;  K : k ≤ 2  ⊢ zz { d := DU, S := UU 0 } { d := 2, S := SS 0 } 1 gP k l j ≤ Zs 0 k l j
    obtain ⟨a, b, c⟩ := has_spec (has0 k); have := strip_blk a; rw [b, c] at this; rw [Zs_eq K, ← strip_eq K]; /-> a : SJ 0 k < NST;  b : SN (SJ 0 k) = 0;  c : SK (SJ 0 k) = k;  this : Blk (SC 0 k 1)  ⊢ Zc (col 1 0 (ends (k + 2) { d := DU, S := UU 0 } { d := 2, S := SS 0 })) 1 (up (k + 2) gP) (tt j) l ≤ Zc (SC 0 k 1) 1 1 (tt j) l -/ exact (this.sec pm2).tw (by omega)⟩
  rw [← (ee_spec (f := twm 0) .sp).eq, ← (ee_spec (f := twm 1) .sp).eq, YS_eq, ZH2_eq]
  --> ⊢ √(top (ee (twm 0) l j)) + √(top (ee (twm 1) l j)) ≤ 2 * (fun l j => ysum ((fun k l j => (ZU (SJ 0 k) l j + TF l j) / 2) 0 l j) (SLO (SJ 0 1) l j - ZU (SJ 0 1) l j / 2) (F3Y l j) (SEV (SJ 0 0) l j + TF l j) (SLO (SJ 0 1) l j) (SEV (SJ 0 2) l j + TF l j)) l j
  have A := And.intro (p 0) (p 1); have S := And.intro s u; simp only [Nat.le_iff_lt_add_one, Nat.forall_lt_succ_right, forall_eq_or_imp, forall_eq] at S t
  --> A : 0 ≤ (fun j => zm (twist (up (2 * l) gF) (row (2 * l) (twm 0) (UU 0))) (row (2 * l) (twm 0) (UU 0)) (RS2 l (twm 0)) (tt j) 1) j ∧ 0 ≤ (fun j => zm (twist (up (2 * l) gF) (row (2 * l) (twm 1) (UU 0))) (row (2 * l) (twm 1) (UU 0)) (RS2 l (twm 1)) (tt j) 1) j
  simp [zz, Zs] at A S t
  --> A : 0 ≤ zm (twist (up (2 * l) gF) (row (2 * l) 1 (UU 0))) (row (2 * l) 1 (UU 0)) (RS2 l 1) (tt j) 1 ∧ 0 ≤ zm (twist (up (2 * l) gF) (row (2 * l) gP (UU 0))) (row (2 * l) gP (UU 0)) (RS2 l gP) (tt j) 1
  refine ysum_le (f := fun w => ee (twm w) l j) (fun w e => ⟨(B w).ee .sp (by omega), and_assoc.1 ⟨?_, (ee_x e).trans (F3_le h)⟩⟩) ?_; interval_cases w
  --> w : ℕ;  e : 0 < 2  ⊢ (long)
  all_goals simp [av, RS2]; and_intros <;> linarith only [A, S, t]
theorem ty_x (e : w < 2) (h : 2 ≤ l) : ty (twm w) l j ≤ ty 1 l j := (ee_spec .sp).le (ee_spec .one) 1 fun _ _ => by simpa using! ee_x e
theorem PHI_le (e : w < 2) (h : 3 ≤ m ∧ 3 ≤ L ∧ 2 ≤ J) (u : √(ty (twm w) m (PR 13 J)) ≤ y) : VV (twm w) m J L ≤ PHI y m L J := by
  have a := PR_le 13 h.2.2; have b := P3_le 67 h.2.1; have s := VV_spec (l := m) (f := twm w) .sp a.1
  --> a : 2 ≤ PR 13 J ∧ PR 13 J ≤ J;  b : 3 ≤ P3 67 L ∧ P3 67 L ≤ L
  --> s : Spec' (VV (twm w) m (PR 13 J)) (ty (twm w) m (PR 13 J))
  rw [PHI_eq]; /-> ⊢ VV (twm w) m J L ≤ (fun y m L J => pwr (gro ((y ^ 2) ^ P3 67 L) (FW 3 m (P3 67 L) (PR 13 J)) (P3 67 L) L) (PR 13 J) J) y m L J -/ exact (VV_dec .sp (by omega)).pwr (s.gro (pow_le_pow_left₀ s.nn (Real.sqrt_le_iff.1 u).2 _) (by grw [VV_W e, W_swap, FW_le (by omega)]) b.2 (by omega)) a
theorem split_le {s u : ℝ} (o : y ≤ x) (a : x + y ≤ 2 * s) (p : 0 < u) (b : x - s < 500 * u) : ∃ i : ℕ, i < 500 ∧ x ≤ s + (i + 1 : ℕ) * u ∧ y ≤ s - i * u := by
  obtain c | c := le_total (x - s) 0; /-> c : x - s ≤ 0 -/ exact ⟨0, by simp; /-> ⊢ x ≤ s + u ∧ y ≤ s -/ constructor <;> linarith⟩
  --> c : 0 ≤ x - s
  refine ⟨⌊(x - s) / u⌋₊, by rwa [Nat.floor_lt' (by simp), div_lt_iff₀ p], ?_, ?_⟩
  --> ⊢ x ≤ s + ↑(⌊(x - s) / u⌋₊ + 1) * u
  · grw [Nat.cast_succ, ← Nat.lt_floor_add_one]; /-> ⊢ x ≤ s + (x - s) / u * u -/ simp [p.ne']
  --> ⊢ y ≤ s - ↑⌊(x - s) / u⌋₊ * u
  · grw [Nat.floor_le (by positivity)]; field_simp; /-> ⊢ y ≤ s - (x - s) -/ linarith
theorem CHI_le (h : 3 ≤ m ∧ 3 ≤ L ∧ 2 ≤ J) (c : ∀ i < 500, CHI i m L J < x) : VV (twm 0) m J L + VV (twm 1) m J L ≤ x := by
  have p := And.intro h.1 (PR_le 13 h.2.2).1; have a := YS_le p
  --> p : 3 ≤ m ∧ 2 ≤ PR 13 J
  --> a : √(ty (twm 0) m (PR 13 J)) + √(ty (twm 1) m (PR 13 J)) ≤ 2 * YS m (PR 13 J)
  refine (?_ : ∀ v < 2, ∀ w < 2, √(ty (twm v) m (PR 13 J)) + √(ty (twm w) m (PR 13 J)) ≤ 2 * YS m (PR 13 J) → VV (twm v) m J L + VV (twm w) m J L ≤ x) 0 two_pos 1 one_lt_two a
  --> ⊢ ∀ v < 2, ∀ w < 2, √(ty (twm v) m (PR 13 J)) + √(ty (twm w) m (PR 13 J)) ≤ 2 * YS m (PR 13 J) → VV (twm v) m J L + VV (twm w) m J L ≤ x
  intro v V w W a; wlog o : √(ty (twm w) m (PR 13 J)) ≤ √(ty (twm v) m (PR 13 J)) generalizing v w; /-> v : ℕ;  V : v < 2;  w : ℕ;  W : w < 2;  a : √(ty (twm v) m (PR 13 J)) + √(ty (twm w) m (PR 13 J)) ≤ 2 * YS m (PR 13 J);  this : ∀ v < 2, ∀ w < 2, √(ty (twm v) m (PR 13 J)) + √(ty (twm w) m (PR 13 J)) ≤ 2 * YS m (PR 13 J) → √(ty (twm w) m (PR 13 J)) ≤ √(ty (twm v) m (PR 13 J)) → VV (twm v) m J L + VV (twm w) m J L ≤ x;  o : ¬√(ty (twm w) m (PR 13 J)) ≤ √(ty (twm v) m (PR 13 J)) -/ linarith [this w W v V (by linarith) (by linarith)]
  --> v : ℕ;  V : v < 2;  w : ℕ;  W : w < 2
  --> a : √(ty (twm v) m (PR 13 J)) + √(ty (twm w) m (PR 13 J)) ≤ 2 * YS m (PR 13 J)
  --> o : √(ty (twm w) m (PR 13 J)) ≤ √(ty (twm v) m (PR 13 J))
  obtain ⟨i, l, s, t⟩ := split_le (u := (|√(YU m (PR 13 J)) - YS m (PR 13 J)| + 0.000000000001) / 500) o a (by positivity) (by grw [ty_x V (by omega), YU_le p, ← le_abs_self]; /-> ⊢ √(YU m (PR 13 J)) - YS m (PR 13 J) < 500 * ((√(YU m (PR 13 J)) - YS m (PR 13 J) + 1e-12) / 500) -/ linarith)
  --> i : ℕ;  l : i < 500
  --> s : √(ty (twm v) m (PR 13 J)) ≤ YS m (PR 13 J) + ↑(i + 1) * ((|√(YU m (PR 13 J)) - YS m (PR 13 J)| + 1e-12) / 500)
  --> t : √(ty (twm w) m (PR 13 J)) ≤ YS m (PR 13 J) - ↑i * ((|√(YU m (PR 13 J)) - YS m (PR 13 J)| + 1e-12) / 500)
  grw [PHI_le V h s, PHI_le W h t, ← c i l, CHI_eq, PSI_eq]
theorem TWJ_le (w) (h : 3 ≤ m ∧ 3 ≤ L ∧ 2 ≤ J) (W : w = 2 ∨ w = 3 := by simp) : Zg 1 (twm w) L m J ≤ TWJ w m L J := by
  have p := PR_le 68 h.2.2; rw [TWJ_eq]; refine (Zg_t (g := twm w) .one .sp).dec.pwr ((Zg_dec _ _ _).pwr ?_) p; generalize PR 68 J = j at *
  --> j : ℕ;  p : 2 ≤ j ∧ j ≤ J  ⊢ Zg 1 (twm w) 3 m j ≤ TW3 w m j
  have s x (e : Pm x) := secG (g := twm w) .one (by rcases W with rfl | rfl <;> simp [Kl]) 3 j e
  --> s : ∀ (x : ℝ), Pm x → Spec (av x (fun x => Zg 1 1 3 x j) fun x => Zg 1 (twm w) 3 x j)
  have a := (s 1 pm1).gro (n := m) (Z := W23 j + hol (TR (w + 1)) 3 j) (pow_le_pow_left₀ (s 1 pm1).nn (((s 1 pm1).le (Zf_spec ..) 1 fun n e => by
    --> n : ℕ;  e : n ≥ 2
    --> ⊢ av 1 (fun x => Zg 1 1 3 x j) (fun x => Zg 1 (twm w) 3 x j) n ≤ 1 * Zf (twm 0) 1 false 3 n j
    simp [av]; linarith [(s _ pm2).tw e]).trans (RU_le two_pos p.1)) 2) (by
    --> ⊢ av 1 (fun x => Zg 1 1 3 x j) (fun x => Zg 1 (twm w) 3 x j) 2 ≤ W23 j + hol (TR (w + 1)) 3 j
    grw [← VV_le two_pos p.1, ← le_hol (Z := (Zg 1 (twm w) · 2)) (Zg_dec _ _ _) (Zg_t .one .sp).dec (by rcases W with rfl | rfl <;> simp [tori5]), twm_eq.1, av]
    --> ⊢ (Zg 1 1 3 2 j + 1 * Zg 1 (twm w) 3 2 j) / 2 ≤ VV 1 3 j 2 + Zg 1 (twm w) 3 2 j
    have k g (b : Tw g) : 0 < Zg 1 g 3 2 j := Zf_pos .one b
    linarith [VV_ge (l := 3) (j := j) .one le_rfl, k gF .sp, k (twm w) .sp]) (by omega)
  --> a : av 1 (fun x => Zg 1 1 3 x j) (fun x => Zg 1 (twm w) 3 x j) m ≤ gro (RU (NST + 0) j ^ 2) (W23 j + hol (TR (w + 1)) 3 j) 2 m
  have b := (Zg_even (l := m) (j := j) .one).low (n := 3) (by simp); grw [← FL_ty] at b
  --> b : rexp (FL * (↑m * ↑j)) ^ 3 ≤ av 1 (fun x => Zg 1 1 m x j) (fun x => Zg 1 gF m x j) 3
  have := TWI_le 2 (l := m) (j := j); simp [TW3_eq, av] at a b this ⊢; /-> a : (Zg 1 1 3 m j + Zg 1 (twm w) 3 m j) / 2 ≤ gro (RU NST j ^ 2) (W23 j + hol (TR (w + 1)) 3 j) 2 m;  b : rexp (FL * (↑m * ↑j)) ^ 3 ≤ (Zg 1 1 m 3 j + Zg 1 gF m 3 j) / 2;  this : Zg 1 gF m 3 j ≤ TWI 2 m j  ⊢ Zg 1 (twm w) 3 m j ≤ 2 * gro (RU NST j ^ 2) (W23 j + hol (TR (w + 1)) 3 j) 2 m + TWI 2 m j - 2 * rexp (FL * (↑m * ↑j)) ^ 3 -/ linarith [Zf_swap 1 1 false m 3 j]
theorem EVEN_le (h : 3 ≤ m ∧ 3 ≤ L ∧ 2 ≤ J) (c : ∀ i < 500, CHI i m L J < WS J) : ee 1 L J m ≤ EVEN m L J := by
  have k w : Zg 1 (twm w) L m J ≤ 2 * VV (twm w) m J L := by grw [← VV_ge (f := twm w) .sp (by omega), Zg, Zf_swap]; /-> ⊢ Zf (twm w) 1 false m L J ≤ Zg (twm w) 1 m L J + Zg (twm w) gF m L J -/ simpa using! (Zf_pos .sp .sp).le
  have := add_le_add (k 0) (k 1); simp only [EVEN_eq]; grw [ee_eq, ← CHI_le h c, ← TWJ_le 2 h, ← TWJ_le 3 h]; simp at this ⊢; /-> this : Zg 1 1 L m J + Zg 1 gP L m J ≤ 2 * VV 1 m J L + 2 * VV gP m J L  ⊢ (Zg 1 1 L m J + Zg 1 gP L m J + Zg 1 gF L m J + Zg 1 gQ L m J) / 4 ≤ (VV 1 m J L + VV gP m J L) / 2 + (Zg 1 gF L m J + Zg 1 gQ L m J) / 4 -/ linarith
theorem FV_le (h : 3 ≤ l ∧ 3 ≤ m ∧ 2 ≤ j) : Wc Z3 m l j ≤ FV l m j := by
  simp only [FV_eq]; split_ifs with c; swap; /-> c : ¬(l = PAR 14 + 3 ∧ j = PAR 15 + 3)  ⊢ Wc Z3 m l j ≤ FW 3 l m j -/ exact FW_le h
  --> c : l = PAR 14 + 3 ∧ j = PAR 15 + 3
  --> ⊢ Wc Z3 m l j ≤ gro (YV l j ^ P3 21 m) (FW 3 l (P3 21 m) j) (P3 21 m) m
  have b := P3_le 21 h.2.1; have s := W_spec Z3 l j
  --> b : 3 ≤ P3 21 m ∧ P3 21 m ≤ m;  s : Spec' (fun x => Wc Z3 x l j) (tx Z3 l j)
  have y : ty 1 l j ≤ YV l j := by
    rw [YV_eq, ZH2_eq]; refine (BU_blk l).ty .one ?_ (Zs0 ▸ le_Zs (has0 1)) (EVEN_le (by omega) (by rw [c.1, c.2]; /-> ⊢ ∀ i < 500, CHI i (PAR 23 + 3) (PAR 14 + 3) (PAR 15 + 3) < WS (PAR 15 + 3) -/ exact hF.convex2))
    --> ⊢ ∀ (k : ℕ) (Z : ℝ), k = 0 ∧ Z = ZU (SJ 0 0) l j + TF l j ∨ k = 2 ∧ Z = ZU (SJ 0 2) l j + TF l j → zm (BU l) (BU l) (RS2 l 1) (tt j) k + zm (twist (up (2 * l) gF) (BU l)) (BU l) (RS2 l 1) (tt j) k ≤ Z
    rintro k Z (⟨rfl, rfl⟩ | ⟨rfl, rfl⟩) <;> grw [← Zs0, Zs_le (has0 _), TF_le (by simp)]
  exact s.gro (pow_le_pow_left₀ s.nn (tx_ty ▸ y) _) (FW_le (by omega)) b.2 (by omega)
theorem FE_le (l m j) (h : 3 ≤ l ∧ 3 ≤ m ∧ 2 ≤ j := by omega) : fe Z3 l m j ≤ FE l m j + FL := by
  simp only [FE_eq, sub_add_cancel, fe, Nat.cast_mul]; gcongr; rw [W_eq Z3 l m j]; /-> ⊢ 0 < rexp (fe Z3 l m j * (↑m * ↑j) * ↑l) -/ positivity
  --> ⊢ Wc Z3 l m j ≤ FV l m j
  rw [W_swap]; /-> ⊢ Wc Z3 m l j ≤ FV l m j -/ exact FV_le h

def DG (e L M J x) := if e = 0 then DX L M J x else DT L M J x
theorem St.dg (s : St Z3 l m j d) (h : l ≤ L ∧ m ≤ M ∧ j ≤ J := by omega) : DG e L M J (DF d e l j L M J) := by
  simp only [DG, DF_eq, pwr_pw]; split; /-> h✝ : e = 0  ⊢ DX L M J (pw (rexp (d * ↑l * ↑M * ↑J) - 1) l L) -/ exacts [s.df L M J, s.rot.rot.df J L M]
theorem D0_le (k e) (h : 3 ≤ L ∧ 3 ≤ M ∧ 3 ≤ J := by omega) : DG e L M J (D0 k e L M J) := by
  have := P3_le k h.1; have := P3_le (k + 1) h.2.2
  --> this✝ : 3 ≤ P3 k L ∧ P3 k L ≤ L;  this : 3 ≤ P3 (k + 1) J ∧ P3 (k + 1) J ≤ J
  rw [D0_eq]; /-> ⊢ DG e L M J ((fun k e L M J => DF (FE (P3 k L) M (P3 (k + 1) J)) e (P3 k L) (P3 (k + 1) J) L M J) k e L M J) -/ exact St.dg (m := M) ⟨by omega, fun l m j _ => by grw [← FL_le l m j, add_comm FL, FE_le _ _ _]⟩
theorem to_db (a : ∀ e L M J, 3 ≤ L ∧ 3 ≤ M ∧ 3 ≤ J → DG e L M J ((D : ℕ → ℕ → ℕ → ℕ → ℝ) e L M J)) (e : x = D 0 l l j + D 0 l (2 * l) j / 2 + D 1 (2 * l) (2 * l) j / 4)
    (s : x < 0.0005) (L : 3 ≤ l) (J : 3 ≤ j) : Db Z3 l l j (x / (l * l * j)) :=
  ⟨by omega, e ▸ Df.db (Z := Z3) (a 0 _ _ _ (by omega)) (Df.y (a 0 _ _ _ (by omega))) (a 1 _ _ _ (by omega)), by field_simp; /-> ⊢ x ≤ 5e-4 -/ exact s.le⟩
theorem DD_le (n e L M J) (h : 3 ≤ L ∧ 3 ≤ M ∧ 3 ≤ J) : DG e L M J (DD n e L M J) := by
  induction n generalizing e L M J with
  --> ⊢ DG e L M J (DD 0 e L M J)
  | zero => rw [DD]; /-> ⊢ DG e L M J (if 0 = 0 then D0 (8 + 2 * e) e L M J else D1 (DD (0 - 1) e L M J) (DD (0 - 1) 0 (BL 0 L M) (BL 0 L M) (P3 (18 + 0) J) + DD (0 - 1) 0 (BL 0 L M) (2 * BL 0 L M) (P3 (18 + 0) J) / 2 + DD (0 - 1) 1 (2 * BL 0 L M) (2 * BL 0 L M) (P3 (18 + 0) J) / 4) e (BL 0 L M) (P3 (18 + 0) J) L M J) -/ exact D0_le _ _
  | succ n ih =>
    --> ih : ∀ (e L M J : ℕ), 3 ≤ L ∧ 3 ≤ M ∧ 3 ≤ J → DG e L M J (DD n e L M J)
    --> ⊢ DG e L M J (DD (n + 1) e L M J)
    have a := P3_le (15 + (n + 1)) (le_min h.1 h.2.1); have b := P3_le (18 + (n + 1)) h.2.2
    --> a : 3 ≤ P3 (15 + (n + 1)) (min L M) ∧ P3 (15 + (n + 1)) (min L M) ≤ min L M
    --> b : 3 ≤ P3 (18 + (n + 1)) J ∧ P3 (18 + (n + 1)) J ≤ J
    rw [DD, if_neg n.succ_ne_zero]; simp only [D1_eq, BL_eq, Nat.cast_mul]; split_ifs with c; swap; /-> c : ¬DD (n + 1 - 1) 0 (P3 (15 + (n + 1)) (min L M)) (P3 (15 + (n + 1)) (min L M)) (P3 (18 + (n + 1)) J) + DD (n + 1 - 1) 0 (P3 (15 + (n + 1)) (min L M)) (2 * P3 (15 + (n + 1)) (min L M)) (P3 (18 + (n + 1)) J) / 2 + DD (n + 1 - 1) 1 (2 * P3 (15 + (n + 1)) (min L M)) (2 * P3 (15 + (n + 1)) (min L M)) (P3 (18 + (n + 1)) J) / 4 < 5e-4  ⊢ DG e L M J (DD (n + 1 - 1) e L M J) -/ exact ih _ _ _ _ h
    --> c : DD (n + 1 - 1) 0 (P3 (15 + (n + 1)) (min L M)) (P3 (15 + (n + 1)) (min L M)) (P3 (18 + (n + 1)) J) + DD (n + 1 - 1) 0 (P3 (15 + (n + 1)) (min L M)) (2 * P3 (15 + (n + 1)) (min L M)) (P3 (18 + (n + 1)) J) / 2 + DD (n + 1 - 1) 1 (2 * P3 (15 + (n + 1)) (min L M)) (2 * P3 (15 + (n + 1)) (min L M)) (P3 (18 + (n + 1)) J) / 4 < 5e-4
    --> ⊢ (long)
    exact min_rec' (DG e L M J) (ih _ _ _ _ h) (to_db ih rfl c a.1 b.1).st.dg
theorem DE_le (e) (h : 3 ≤ L ∧ 3 ≤ M ∧ 3 ≤ J := by omega) : DG e L M J (DE e L M J) := DE_eq ▸ DD_le _ _ _ _ _ h
theorem GV_le (e i) : 3 ≤ GV e i ∧ GV e i ≤ GV e (i + 1) := by simp [GV_eq, sum_range_succ]
theorem path (a : |G0 Fl (GV 1 0) Fj - x| ≤ y) : ∃ l j D, Tail x (y + GERR) l j D := by
  obtain ⟨e, d, g⟩ := hF.path
  --> e : GV 1 (PAR 0) = GV 0 (PAR 0);  d : DB (GV 0 (PAR 0)) (GV 2 (PAR 0)) < 1e-6
  --> g : ∀ i < PAR 0, GI i < 1e-2
  have k n (h : n ≤ PAR 0) : |G0 (GV 0 n + 1) (GV 1 n) (GV 2 n + 1) - x| ≤ y + ∑ i ∈ range n, GI i := by
    induction n with
    --> h : 0 ≤ PAR 0  ⊢ |G0 (GV 0 0 + 1) (GV 1 0) (GV 2 0 + 1) - x| ≤ y + ∑ i ∈ range 0, GI i
    | zero => simpa [Fl_eq, Fj_eq] using a
    | succ n ih =>
      --> ih : n ≤ PAR 0 → |G0 (GV 0 n + 1) (GV 1 n) (GV 2 n + 1) - x| ≤ y + ∑ i ∈ range n, GI i
      --> h : n + 1 ≤ PAR 0
      --> ⊢ |G0 (GV 0 (n + 1) + 1) (GV 1 (n + 1)) (GV 2 (n + 1) + 1) - x| ≤ y + ∑ i ∈ range (n + 1), GI i
      have := GV_le 0 n; have b := GV_le 1 n; have := GV_le 2 n; rw [sum_range_succ, ← add_assoc]
      --> this✝ : 3 ≤ GV 0 n ∧ GV 0 n ≤ GV 0 (n + 1);  b : 3 ≤ GV 1 n ∧ GV 1 n ≤ GV 1 (n + 1)
      --> this : 3 ≤ GV 2 n ∧ GV 2 n ≤ GV 2 (n + 1)
      --> ⊢ |G0 (GV 0 (n + 1) + 1) (GV 1 (n + 1)) (GV 2 (n + 1) + 1) - x| ≤ y + ∑ x ∈ range n, GI x + GI n
      exact (gfar (ih (by omega)) (DE_le 0) (DE_le 0) (DE_le 1) (DE_le 0) (DE_le 0) (DE_le 0) (by rw [GI_eq, GE_eq]; exact le_abs_self _) (g n h).le).g0 b.2
  replace k := k _ le_rfl; rw [e] at k; have u := (GV_le 0 (PAR 0)).1; have v := (GV_le 2 (PAR 0)).1
  --> k : |G0 (GV 0 (PAR 0) + 1) (GV 0 (PAR 0)) (GV 2 (PAR 0) + 1) - x| ≤ y + ∑ i ∈ range (PAR 0), GI i
  --> u : 3 ≤ GV 0 (PAR 0);  v : 3 ≤ GV 2 (PAR 0)
  exact ⟨_, _, _, _, to_db (fun e _ _ _ _ => DE_le e) congr($DB_eq _ _) (d.trans (by norm_num)) u v, by field_simp, d.le, by rw [GERR_eq]; /-> ⊢ |G0 (GV 0 (PAR 0) + 1) (GV 0 (PAR 0)) (GV 2 (PAR 0) + 1) - x| ≤ y + (∑ i ∈ range (PAR 0), GI i + 5000 * DB (GV 0 (PAR 0)) (GV 2 (PAR 0))) - 5000 * DB (GV 0 (PAR 0)) (GV 2 (PAR 0)) -/ linarith⟩

end N
end
end

section -- A.Main
set_option backward.isDefEq.respectTransparency false
set_option maxHeartbeats 600000
noncomputable section
namespace N
open Matrix Finset Filter Topology
open scoped Matrix.Norms.L2Operator Kronecker Real
variable {ι κ μ ν : Type} [Fintype ι] [DecidableEq ι] [Fintype κ] [DecidableEq κ] [Fintype μ] [DecidableEq μ] [Fintype ν] [DecidableEq ν]

open Numerics G
variable [FF] {k i : ℕ} {x y γ : ℝ}

abbrev DU2 := ∑ x : Fin (2 * Fl), on (τ := fun _ => Fin DU) x (sq2 _ (PM 1 19))
abbrev fd (h) (S : Site ℝ ι _) := fld (ez (2 * Fl)) ((2 * Fl : ℕ) * M0) h S
def Zn (i k) := Zs i k Fl Fj
theorem F_ge : 3 ≤ Fl ∧ 3 ≤ GV 1 0 ∧ 3 ≤ Fj := by simp [Fl_eq, Fj_eq, GV_eq]; /-> ⊢ 2 ≤ 3 + GS 0 0 ∧ 2 ≤ 3 + GS 2 0 -/ omega
theorem Zn_eq : Zn i = zm (fd (NV i 1) (pert (BU Fl) (NV i 0) DU2)) (fd (NV i 1) (pert (BU Fl) (NV i 0) DU2)) (fd (NV i 2) (RS2 Fl 1)) (tt Fj) := by
  ext; /-> ⊢ Zn i x✝ = zm … … (fd (NV i 2) (RS2 Fl 1)) (tt Fj) x✝ -/ simp only [Zn, Zs, zz, up_one, twist_one, UU, SS, site, row_fl, row_pert, BU, NV_zero, fl2_zero, pert_zero]
@[simp] theorem fld_zero {S : Site ℝ ι κ} {e} : fld e x 0 S = S := by simp [fld]
theorem Zn0 : Zn 0 = zm (BU Fl) (BU Fl) (RS2 Fl 1) (tt Fj) := funext fun _ => Zs0
theorem Zn_in (h : has i k = 1) : 0 < LO i k ∧ LO i k ≤ Zn i k ∧ Zn i k ≤ HI i k := by
  have := F_ge; rw [LO_eq, HI_eq]; /-> this : 3 ≤ Fl ∧ 3 ≤ GV 1 0 ∧ 3 ≤ Fj  ⊢ 0 < (fun i k => SLO (SJ i k) Fl Fj) i k ∧ (fun i k => SLO (SJ i k) Fl Fj) i k ≤ Zn i k ∧ Zn i k ≤ (fun i k => ZU (SJ i k) Fl Fj) i k -/ exact ⟨by rw [SLO_eq]; positivity, le_Zs h, Zs_le h⟩
theorem sqrt_up (h : x ≤ y) : x < (√y + 0.000000001) ^ 2 := by grw [← Real.sqrt_lt' (by positivity), h]; /-> ⊢ √y < √y + 1e-9 -/ norm_num
theorem MU_nn (i k) : 0 ≤ MU i k := by rw [MU_eq]; /-> ⊢ 0 ≤ (fun i k => √(max (HI i k) (HI (i + 1) k)) + 1e-9) i k -/ positivity
theorem MU_lt (h : ∀ j < 2, has (i + j) k = 1) : Zn i k < MU i k ^ 2 ∧ Zn (i + 1) k < MU i k ^ 2 := by
  rw [MU_eq]; /-> ⊢ Zn i k < (fun i k => √(max (HI i k) (HI (i + 1) k)) + 1e-9) i k ^ 2 ∧ Zn (i + 1) k < (fun i k => √(max (HI i k) (HI (i + 1) k)) + 1e-9) i k ^ 2 -/ exact ⟨sqrt_up (le_max_of_le_left (Zn_in (h 0 two_pos)).2.2), sqrt_up (le_max_of_le_right (Zn_in (h 1 one_lt_two)).2.2)⟩
theorem KA_le : |(√(ty 1 Fl Fj))⁻¹ - 1| ≤ KA := by
  have F := F_ge; have a := P3_le 14 F.1; have b := P3_le 15 F.2.2; have p := (cdir Z3 Fl Fj).pos; rw [← tx, tx_ty] at p
  --> F : 3 ≤ Fl ∧ 3 ≤ GV 1 0 ∧ 3 ≤ Fj;  a : 3 ≤ P3 14 Fl ∧ P3 14 Fl ≤ Fl;  b : 3 ≤ P3 15 Fj ∧ P3 15 Fj ≤ Fj
  --> p : 0 < ty 1 Fl Fj
  rw [KA_eq, abs_sub_le_iff]; simp only [Real.exp_neg, Real.exp_half, Nat.cast_mul]; refine ⟨by grw [← le_max_left, ← FL_ty], ?_⟩
  --> ⊢ 1 - (√(ty 1 Fl Fj))⁻¹ ≤ max ((√(rexp (FL * (↑Fl * ↑Fj))))⁻¹ - 1) (1 - (√(rexp ((FE (P3 14 Fl) 200 (P3 15 Fj) + FL) * (↑Fl * ↑Fj))))⁻¹)
  grw [← le_max_right, ← FE_le _ _ _, ← fe_mono Z3 _ _ _ Fl 200 Fj]; gcongr; refine le_of_pow_le_pow_left₀ (n := 200) (by simp) (by positivity) ?_
  --> ⊢ ty 1 Fl Fj ^ 200 ≤ rexp (fe Z3 Fl 200 Fj * (↑Fl * ↑Fj)) ^ 200
  grw [← tx_ty, (W_spec Z3 Fl Fj).low (by simp), W_swap, W_eq Z3 _ _ _, ← exp_nat]; ring_nf; /-> ⊢ rexp (fe Z3 Fl 200 Fj * ↑Fj * ↑Fl * 200) ≤ rexp (fe Z3 Fl 200 Fj * ↑Fj * ↑Fl * 200) -/ rfl
theorem YY_pos (i) : 0 < YY i := by have := hF.radii.2.2.1; rw [YY_eq]; /-> this : 0 < WT 2 0  ⊢ 0 < (fun i => 1 + WT 2 0 * NV i 0 ^ 2) i -/ positivity
theorem RES_lt (g : |γ - 1| ≤ KA) (h : i < 5) : γ ^ 2 * Zn i 2 - 2 * γ * YY i * Zn i 1 + YY i ^ 2 * Zn i 0 < RES i ^ 2 := by
  obtain ⟨a, b, c, -⟩ := hF.hasall; replace c := Zn_in (c i h); have := YY_pos i; have l := abs_le.1 g
  --> a : ∀ i < 11, has i 0 = 1;  b : ∀ i < 7, has i 1 = 1
  --> c : 0 < LO i 2 ∧ LO i 2 ≤ Zn i 2 ∧ Zn i 2 ≤ HI i 2;  this : 0 < YY i;  l : -KA ≤ γ - 1 ∧ γ - 1 ≤ KA
  have : 0 ≤ γ := by linarith [hF.small.2.2.2.2.2.1]
  rw [RES_eq]; refine sqrt_up ?_; grw [c.2.2, (Zn_in (a i (by omega))).2.2, ← (Zn_in (b i (by omega))).2.1]
  --> ⊢ γ ^ 2 * HI i 2 - 2 * γ * YY i * LO i 1 + YY i ^ 2 * HI i 0 ≤ (1 + KA ^ 2) * HI i 2 - 2 * YY i * LO i 1 + YY i ^ 2 * HI i 0 + 2 * KA * |HI i 2 - YY i * LO i 1|
  have k := le_abs_self ((γ - 1) * (HI i 2 - YY i * LO i 1)); grw [abs_mul, g] at k
  --> k : (γ - 1) * (HI i 2 - YY i * LO i 1) ≤ KA * |HI i 2 - YY i * LO i 1|
  nlinarith only [k, sq_le_sq' l.1 l.2, c]
theorem VAL_lt (g : |γ - 1| ≤ KA) (l : |γ| < 1.01) : |∑ i ∈ range 7, WT 1 i * (γ * Zn i 1 - YY i * Zn i 0)| < VAL := by
  have k i k (h : has i k = 1) : |Zn i k - MID i k| ≤ HI i k - MID i k := by simp only [MID_eq, abs_le]; /-> ⊢ -(HI i k - (HI i k + LO i k) / 2) ≤ Zn i k - (HI i k + LO i k) / 2 ∧ Zn i k - (HI i k + LO i k) / 2 ≤ HI i k - (HI i k + LO i k) / 2 -/ constructor <;> linarith [Zn_in h]
  refine lt_of_eq_of_lt (b := |∑ i ∈ range 7, WT 1 i * (MID i 1 - YY i * MID i 0) + (γ - 1) * ∑ i ∈ range 7, WT 1 i * MID i 1 +
    ∑ i ∈ range 7, WT 1 i * (γ * (Zn i 1 - MID i 1) - YY i * (Zn i 0 - MID i 0))|) (by simp only [Finset.mul_sum, ← sum_add_distrib]; congr! 2; ring) ?_
  --> ⊢ |∑ i ∈ range 7, WT 1 i * (MID i 1 - YY i * MID i 0) + (γ - 1) * ∑ i ∈ range 7, WT 1 i * MID i 1 + ∑ i ∈ range 7, WT 1 i * (γ * (Zn i 1 - MID i 1) - YY i * (Zn i 0 - MID i 0))| < VAL
  rw [VAL_eq]; refine lt_add_of_le_of_pos ?_ (by norm_num); grw [abs_add_three, abs_mul, g]; gcongr 1; grw [abs_sum_le_sum_abs]; gcongr with i h
  --> i : ℕ;  h : i ∈ range 7  ⊢ |…| ≤ |WT 1 i| * (1.01 * (HI i 1 - MID i 1) + YY i * (HI i 0 - MID i 0))
  rw [mem_range] at h; have := YY_pos i
  --> h : i < 7;  this : 0 < YY i
  grw [abs_mul, abs_sub, abs_mul, abs_mul, l.le, abs_of_pos this, k i 1 (hF.hasall.2.1 i h), k i 0 (hF.hasall.1 i (by omega))]
theorem Herm.pe {S : Site ℝ ι _} (h : Herm trc S) : (Pe (ez k) S)ᵀ = Pe (ez k) S := by simp [Pe, ez, Fintype.sum_prod_type, transpose_sum, h.2, tr9]
theorem hat_ez {N s f} (a : Pm x) : hat N (up k (sp x y f)) * aa s N (ez k) = x • (aa s N (ez k) * hat N (up k (sp x y f))) := hat_aa <| by
  --> ⊢ x • ez k ᵥ* up k (sp x y f) = ez k
  ext ⟨i, j⟩; simp [vecMul, dotProduct, ez, Fintype.sum_prod_type, up, one_apply]; /-> i : Fin k;  j : Fin 9  ⊢ x * sp x y f 0 j = if j = 0 then 1 else 0 -/ rcases a with rfl | rfl <;> cases f <;> fin_cases j <;> simp [sp, tr9]

theorem start : |G0 Fl (GV 1 0) Fj - 4 * M0 ^ 2| ≤ 4 * ERR * (2 * M0 + ERR) + 7.1 * ETA := by
  obtain ⟨e1, e2, A1, eA, θ1, κ1, r1, z1, z0, f1, W1, E1, m0, m1⟩ := hF.small
  --> e1 : ETA < 1e-5;  e2 : 3 * ETA < 0.95 ^ (2 * GV 1 0);  A1 : 1000 < AR;  eA : ETA * AR < 0.1
  --> θ1 : TH < 0.95;  κ1 : KA < 1e-2;  r1 : RES 0 < 2e-2;  z1 : HI 0 0 < 1.001;  z0 : 0.999 < LO 0 0
  --> f1 : TF Fl Fj < 1e-4;  W1 : WB < 4e-2;  E1 : ERR < 0.1;  m0 : 0.4 < M0;  m1 : M0 < 0.5
  obtain ⟨n1, n2, n3, n4⟩ := hF.nodes; obtain ⟨h0, h1, -, h2⟩ := hF.hasall; obtain ⟨ρ1, ρ2, -, y0, hh⟩ := hF.radii
  --> n1 : ∀ i < 9, NV i 1 = 0 ∧ NV i 2 = NV i 0
  --> n2 : ∀ i < 2, NV (9 + i) 0 = 0 ∧ NV (11 + i) 0 = 0 ∧ NV (11 + i) 1 = 0 ∧ NV (11 + i) 2 = NV (9 + i) 1
  --> n3 : NV 8 0 = -NV 7 0;  n4 : NV 10 1 = -NV 9 1;  h0 : ∀ i < 11, has i 0 = 1
  --> h1 : ∀ i < 7, has i 1 = 1;  h2 : ∀ i < 2, has (7 + i) 2 = 1 ∧ has (11 + i) 2 = 1;  ρ1 : 0 < NV 7 0
  --> ρ2 : 0 < NV 9 1;  y0 : 0 < WT 2 1;  hh : ∀ i < 7, |NV i 0| < NV 7 0 / 2
  have F := F_ge; have B := BU_blk Fl; have C := rs_blk (l := Fl) .one; have t := @tt_nn Fj
  --> F : 3 ≤ Fl ∧ 3 ≤ GV 1 0 ∧ 3 ≤ Fj;  B : Blk (BU Fl);  C : Blk (RS2 Fl 1);  t : 0 ≤ tt Fj
  obtain ⟨c, L : Lim c (√(ty 1 Fl Fj))⁻¹, T⟩ := (ystep (l := Fl) (j := Fj) (b := GV 1 0) (k := GV 1 0 + 1) (η := ETA) (by omega) (by
    --> ⊢ 2 * dfy Fl Fj (GV 1 0) (GV 1 0 + 1 + GV 1 0) < ETA
    have a : DX (GV 1 0) Fl Fj _ := DE_le 0; have b : DX Fl (GV 1 0 + 1 + GV 1 0) Fj _ := DE_le 0
    --> a : DX (GV 1 0) Fl Fj (DE 0 (GV 1 0) Fl Fj)
    --> b : DX Fl (GV 1 0 + 1 + GV 1 0) Fj (DE 0 Fl (GV 1 0 + 1 + GV 1 0) Fj)
    grw [a.dfy b]; nlinarith only [a.nn, b.nn, ETA_eq, e1]) (by linarith only [e1])).2
  --> c : ℕ → ℝ;  L : Lim c (√(ty 1 Fl Fj))⁻¹
  --> T : ∀ᶠ (N : ℕ) in UF, ∃ p q α β X, Two (c N • T1 Fl Fj N) (hat N (up (2 * Fl) gF)) 1 p q α β ETA (GV 1 0) (GV 1 0 + 1) ∧ p ⬝ᵥ (c N • (TL (sN (tt Fj) N) N (row (2 * Fl) 1 spin)) (Pe (ez (2 * Fl)) (row (2 * Fl) 1 spin))) *ᵥ q = ↑Fl * X ∧ |X| ≤ 1 ∧ (0 < α → 0 < β → 0.25 ≤ X ^ 2 → |X ^ 2 - G0 Fl (GV 1 0) Fj| ≤ 7.1 * ETA)
  have g := KA_le; have n := P3_le 12 F.2.1
  --> g : |(√(ty 1 Fl Fj))⁻¹ - 1| ≤ KA;  n : 3 ≤ P3 12 (GV 1 0) ∧ P3 12 (GV 1 0) ≤ GV 1 0
  have G s (e : Pm s) := (ZT_dir (l := Fl) (j := Fj) (by omega)).lim L (((B.ins (C := RS2 Fl 1) t .one).av (B.ins t (g := gF) .sp) (G := (hat · (up _ gF)))
    (fun N => by simpa using (pr_comm (by simp [commute_iff_eq, hat_mul, up_mul]) _).eq) s).tr _ (Nat.le_of_lt n.1)) (P3 12 (GV 1 0)) |>.eventually_le_const (u := 1 - ETA + TH ^ (2 * P3 12 (GV 1 0))) (by
      --> s : ℝ;  e : Pm s
      --> ⊢ av s (av 1 (Zc (RS2 Fl 1) 1 (up (2 * Fl) 1) (tt Fj)) (Zc (RS2 Fl 1) 1 (up (2 * Fl) (1 * gP)) (tt Fj))) (av 1 (Zc (RS2 Fl 1) 1 (up (2 * Fl) gF) (tt Fj)) (Zc (RS2 Fl 1) 1 (up (2 * Fl) (gF * gP)) (tt Fj))) (P3 12 (GV 1 0)) / (top fun x => ZT Fl x Fj) ^ P3 12 (GV 1 0) < 1 - ETA + TH ^ (2 * P3 12 (GV 1 0))
      have d := EVEN_le (by omega) hF.convex
      --> d : ee 1 Fl Fj (P3 12 (GV 1 0)) ≤ EVEN (P3 12 (GV 1 0)) Fl Fj
      grw [TH_eq, pwr_pw, ← le_pw _ (by omega)]; generalize P3 _ _ = m at *
      --> m : ℕ;  n : 3 ≤ m ∧ m ≤ GV 1 0;  d : ee 1 Fl Fj m ≤ EVEN m Fl Fj
      --> ⊢ av s … … m / (top fun x => ZT Fl x Fj) ^ m < 1 - ETA + (EVEN m Fl Fj / rexp (FL * ↑(Fl * Fj)) ^ m - 1 + ETA + 1e-12)
      refine (div_le_div₀ (d := rexp (FL * (Fl * Fj)) ^ m) (((ee_spec .one).pos (by omega)).trans d) (le_trans ?_ d) (by positivity) (by grw [FL_ty]; rfl)).trans_lt (by push_cast; /-> ⊢ EVEN m Fl Fj / rexp (FL * (↑Fl * ↑Fj)) ^ m < 1 - ETA + (EVEN m Fl Fj / rexp (FL * (↑Fl * ↑Fj)) ^ m - 1 + ETA + 1e-12) -/ linarith only)
      --> ⊢ … ≤ ee 1 Fl Fj m
      have p f g (a : Tw f) (b : Tw g) : 0 < Zg f g Fl m Fj := Zf_pos a b
      simp only [← Zf_c]; simp [av, ee_eq]; /-> ⊢ ((Zf 1 1 false Fl m Fj + Zf 1 gP false Fl m Fj) / 2 + s * ((Zf 1 gF false Fl m Fj + Zf 1 (sp (-1) (-1) true) false Fl m Fj) / 2)) / 2 ≤ (Zg 1 1 Fl m Fj + Zg 1 gP Fl m Fj + Zg 1 gF Fl m Fj + Zg 1 gQ Fl m Fj) / 4 -/ rcases e with rfl | rfl <;> linarith only [p 1 gF .one .sp, p 1 gQ .one .sp])
  --> G : ∀ (s : ℝ), Pm s → ∀ᶠ (a : ℕ) in UF, c a ^ (2 * P3 12 (GV 1 0)) * trace (hat a (up (2 * Fl) 1) * pr 1 (hat a (up (2 * Fl) gP)) * pr s (hat a (up (2 * Fl) gF)) * TS (sN (tt Fj) a) a (RS2 Fl 1) ^ (2 * P3 12 (GV 1 0))) ≤ 1 - ETA + TH ^ (2 * P3 12 (GV 1 0))
  generalize (√(ty 1 Fl Fj))⁻¹ = γ at L g
  --> γ : ℝ;  L : Lim c γ;  g : |γ - 1| ≤ KA
  have g' := abs_le.1 g; have g1 : |γ| < 1.01 := by rw [abs_lt]; /-> g' : -KA ≤ γ - 1 ∧ γ - 1 ≤ KA  ⊢ -1.01 < γ ∧ γ < 1.01 -/ constructor <;> linarith only [g', κ1]
  --> g' : -KA ≤ γ - 1 ∧ γ - 1 ≤ KA
  have Z (i : ℕ) (l : i < 9) := @Zn_eq _ i |>.trans (by simp only [n1 i l, fld_zero]; /-> i : ℕ;  l : i < 9  ⊢ zm (pert (BU Fl) (NV i 0) DU2) (pert (BU Fl) (NV i 0) DU2) (fd (NV i 0) (RS2 Fl 1)) (tt Fj) = ?m.1024 i l -/ rfl)
  --> Z : ∀ i < 9, Zn i = zm (pert (BU Fl) (NV i 0) DU2) (pert (BU Fl) (NV i 0) DU2) (fd (NV i 0) (RS2 Fl 1)) (tt Fj)
  have R (i : ℕ) (l : i < 5) := res_ev t L (by rw [RES_eq]; positivity) (Z i (by omega) ▸ RES_lt g l)
  --> R : ∀ i < 5, ∀ᶠ (N : ℕ) in UF, nrm (c N • vv (tt Fj) N (ez (2 * Fl)) (↑(2 * Fl) * M0) (NV i 0) (pert (BU Fl) (NV i 0) DU2) (RS2 Fl 1) - YY i • uu (tt Fj) N (pert (BU Fl) (NV i 0) DU2)) ≤ RES i
  have D : DU2ᵀ = DU2 := by
    simp only [transpose_sum, on_tr, DU2]; congr! 2; ext i j; have := hF.spin.2.2.2.2.1; /-> x✝ : Fin (2 * Fl);  a✝ : x✝ ∈ univ;  i j : Fin DU;  this : DU ≤ 5  ⊢ (sq2 DU (PM 1 19))ᵀ i j = sq2 DU (PM 1 19) i j -/ exact (hF.sets 1 hF.spin.1 19 (by simp) j (by omega) i (by omega)).1
  have m (i : ℕ) (l : i < 10) := MU_lt (i := i) fun j _ => h0 _ (by omega)
  --> m : ∀ i < 10, Zn i 0 < MU i 0 ^ 2 ∧ Zn (i + 1) 0 < MU i 0 ^ 2
  simp only [YY_eq] at R
  --> R : ∀ i < 5, ∀ᶠ (N : ℕ) in UF, nrm (… - (1 + WT 2 0 * NV i 0 ^ 2) • …) ≤ RES i
  have d := der_ev t L g1 ρ1 (M := MU 7 0) (by simpa using ana_uu (c := 0) t B.1 D (MU_nn 7 0) (by simpa [Z, n3, zm] using m 7))
    (ana_vv t B.1 C.1 D C.1.pe (MU_nn 7 2) (by simpa [Z, n3, fd] using MU_lt (h2 · · |>.1))) (hh · · |>.le) (m := 5) (w := WT 1) (w' := WT 0) (f := VAL) (by simp) rfl
    (fun i l => R i (mem_range.1 l)) (fun _ => rfl) ((VAL_lt g g1).trans_eq' (by congr! 2 with i l; /-> i : ℕ;  l : i ∈ range 7  ⊢ WT 1 i * (γ * Zn i 1 - YY i * Zn i 0) = WT 1 i * (γ * zm (pert (BU Fl) (NV i 0) DU2) (pert (BU Fl) (NV i 0) DU2) (fld (ez (2 * Fl)) (↑(2 * Fl) * M0) (NV i 0) (RS2 Fl 1)) (tt Fj) 1 - (1 + WT 2 0 * NV i 0 ^ 2) * zm (pert (BU Fl) (NV i 0) DU2) (pert (BU Fl) (NV i 0) DU2) (fld (ez (2 * Fl)) (↑(2 * Fl) * M0) (NV i 0) (RS2 Fl 1)) (tt Fj) 0) -/ rw [Z i (by simp at l; omega), YY_eq]))
  have A : tt Fj * ez (2 * Fl) ⬝ᵥ ez _ = AR ∧ tt Fj * ((2 * Fl : ℕ) * M0) = AR * M0 := by simp [AR_eq, tt, dotProduct, ez, Fintype.sum_prod_type, mul_assoc]
  --> A : tt Fj * ez (2 * Fl) ⬝ᵥ ez (2 * Fl) = AR ∧ tt Fj * (↑(2 * Fl) * M0) = AR * M0
  simp [Nat.forall_lt_succ_right, -Order.lt_two_iff] at n2; have A0 : 0 < AR := by linarith only [A1]
  --> n2 : (NV 9 0 = 0 ∧ NV 11 0 = 0 ∧ NV 11 1 = 0 ∧ NV 11 2 = NV 9 1) ∧ NV 10 0 = 0 ∧ NV 12 0 = 0 ∧ NV 12 1 = 0 ∧ NV 12 2 = NV 10 1
  have V := ana_vv (D := 0) (ρ := NV 9 1) (c := (2 * Fl : ℕ) * M0) t B.1 C.1 transpose_zero C.1.pe (MU_nn 11 2) (by simpa [Zn_eq, n2, n4, fd, pert] using MU_lt (h2 · · |>.2))
  --> V : ∀ᶠ (N : ℕ) in UF, Ana (NV 9 1) (MU 11 2) fun h => vv (tt Fj) N (ez (2 * Fl)) (↑(2 * Fl) * M0) h (pert (BU Fl) h 0) (RS2 Fl 1)
  simp only [pert, smul_zero, add_zero, Prod.mk.eta] at V
  --> V : ∀ᶠ (N : ℕ) in UF, Ana (NV 9 1) (MU 11 2) fun h => vv (tt Fj) N (ez (2 * Fl)) (↑(2 * Fl) * M0) h (BU Fl) (RS2 Fl 1)
  replace V := res_b (c := (2 * Fl : ℕ) * M0) (r := RES 0) t L g1 ρ2 (ana_uu t B.1 (by simp [B.1.pe]) (MU_nn 9 0) (by simpa [Zn_eq, n2, n4, zm, fld] using m 9))
    V A.1 A0 y0 (PAR 7)
  --> V : ∀ᶠ (N : ℕ) in UF, have x := (c N • TS (sN (tt Fj) N) N (RS2 Fl 1)) *ᵥ uu (tt Fj) N (BU Fl) - uu (tt Fj) N (BU Fl); nrm x ≤ RES 0 → nrm ((aa (sN (tt Fj) N) N (ez (2 * Fl)) - (tt Fj * (↑(2 * Fl) * M0)) • 1) *ᵥ x) ≤ √(max ((WT 2 1 + ↑(PAR 7) * AR) * RES 0 ^ 2) ((↑(PAR 7 + 1).factorial * (1.01 * MU 11 2 + MU 9 0) / NV 9 1 ^ (PAR 7 + 1)) ^ 2 / ∏ j ∈ range (PAR 7), (WT 2 1 + ↑j * AR)))
  have l g := zm_lim t g (BU Fl) (RS2 Fl 1); have a := Zn_in (has0 0); have b := Zn_in (has0 1); have l1 := l 1; simp only [twist_one, ← Zn0] at l1
  --> l : ∀ (g : Matrix (Fin (2 * Fl) × Fin 9) (Fin (2 * Fl) × Fin 9) ℝ), ∀ k ≤ 2, Lim (fun N => vec (sN (tt Fj) N) N (BU Fl) ⬝ᵥ (hat N g * TS (sN (tt Fj) N) N (RS2 Fl 1) ^ k) *ᵥ vec (sN (tt Fj) N) N (BU Fl)) (zm (twist g (BU Fl)) (BU Fl) (RS2 Fl 1) (tt Fj) k)
  --> a : 0 < LO 0 0 ∧ LO 0 0 ≤ Zn 0 0 ∧ Zn 0 0 ≤ HI 0 0
  --> b : 0 < LO 0 1 ∧ LO 0 1 ≤ Zn 0 1 ∧ Zn 0 1 ≤ HI 0 1
  --> l1 : ∀ k ≤ 2, Lim (fun N => vec (sN (tt Fj) N) N (BU Fl) ⬝ᵥ (hat N 1 * TS (sN (tt Fj) N) N (RS2 Fl 1) ^ k) *ᵥ vec (sN (tt Fj) N) N (BU Fl)) (Zn 0 k)
  refine (eventually_const (f := UF)).1 ?_
  --> ⊢ ∀ᶠ (x : ℕ) in UF, |G0 Fl (GV 1 0) Fj - 4 * M0 ^ 2| ≤ 4 * ERR * (2 * M0 + ERR) + 7.1 * ETA
  filter_upwards [T, G 1 pm1, G _ pm2, R 0 (by simp), d, V, ((l1 0 zero_le_two).sub_const 1).abs.eventually_le_const (u := 0.001) (by rw [abs_lt]; /-> ⊢ -1e-3 < Zn 0 0 - 1 ∧ Zn 0 0 - 1 < 1e-3 -/ constructor <;> linarith only [a, z0, z1]),
    (l (up _ gF) 0 zero_le_two).abs.eventually_le_const ((abs_of_nonneg (B.dec C .sp 0 Fj (by omega)).1).trans_lt ((TF_le (.inl rfl)).trans_lt f1)),
    ((l1 0 zero_le_two).sub (L.mul (l1 1 one_le_two))).eventually_le_const (u := HI 0 0 - (1 - KA) * LO 0 1 + 0.000000000001) (by nlinarith only [a, b, g', κ1])]
    with N ⟨p, q, α, β, X, w, x, x1, x2⟩ G1 G2 r ⟨v, _, d1, d2, d3, d4⟩ V u1 u2 u3
  --> N : ℕ;  p q : (Fin (N + 1) → Option (Fin (2 * Fl) × Fin 9)) → ℝ;  α β X : ℝ
  --> w : Two (c N • T1 Fl Fj N) (hat N (up (2 * Fl) gF)) 1 p q α β ETA (GV 1 0) (GV 1 0 + 1)
  --> x : p ⬝ᵥ (c N • (TL (sN (tt Fj) N) N (row (2 * Fl) 1 spin)) (Pe (ez (2 * Fl)) (row (2 * Fl) 1 spin))) *ᵥ q = ↑Fl * X
  --> x1 : |X| ≤ 1;  x2 : 0 < α → 0 < β → 0.25 ≤ X ^ 2 → |X ^ 2 - G0 Fl (GV 1 0) Fj| ≤ 7.1 * ETA
  --> G1 : c N ^ (2 * P3 12 (GV 1 0)) * trace (hat N (up (2 * Fl) 1) * pr 1 (hat N (up (2 * Fl) gP)) * pr 1 (hat N (up (2 * Fl) gF)) * TS (sN (tt Fj) N) N (RS2 Fl 1) ^ (2 * P3 12 (GV 1 0))) ≤ 1 - ETA + TH ^ (2 * P3 12 (GV 1 0))
  --> G2 : c N ^ (2 * P3 12 (GV 1 0)) * trace (hat N (up (2 * Fl) 1) * pr 1 (hat N (up (2 * Fl) gP)) * pr (-1) (hat N (up (2 * Fl) gF)) * TS (sN (tt Fj) N) N (RS2 Fl 1) ^ (2 * P3 12 (GV 1 0))) ≤ 1 - ETA + TH ^ (2 * P3 12 (GV 1 0))
  --> r : nrm (c N • vv (tt Fj) N (ez (2 * Fl)) (↑(2 * Fl) * M0) (NV 0 0) (pert (BU Fl) (NV 0 0) DU2) (RS2 Fl 1) - (1 + WT 2 0 * NV 0 0 ^ 2) • uu (tt Fj) N (pert (BU Fl) (NV 0 0) DU2)) ≤ RES 0
  --> v : (Fin (N + 1) → Option (Fin (2 * Fl) × Fin 9)) → ℝ;  w✝ : Lab (Fin (2 * Fl) × Fin 9) N → ℝ
  --> d1 : w✝ = (aa (sN (tt Fj) N) N (ez (2 * Fl)) - (tt Fj * (↑(2 * Fl) * M0)) • 1) *ᵥ (c N • TS (sN (tt Fj) N) N (RS2 Fl 1)) *ᵥ uu (tt Fj) N (BU Fl) + (c N • TS (sN (tt Fj) N) N (RS2 Fl 1)) *ᵥ v - v
  --> d2 : nrm v ≤ MU 7 0 / NV 7 0
  --> d3 : nrm w✝ ≤ ∑ i ∈ range 5, |WT 0 i| * RES i + (1.01 * MU 7 2 + (1 + |WT 2 0| * NV 7 0 ^ 2) * MU 7 0) * remd (NV 7 0) 5 (WT 0) fun x1 => NV x1 0
  --> d4 : |v ⬝ᵥ ((c N • TS (sN (tt Fj) N) N (RS2 Fl 1)) *ᵥ uu (tt Fj) N (BU Fl) - uu (tt Fj) N (BU Fl)) + uu (tt Fj) N (BU Fl) ⬝ᵥ w✝| ≤ VAL + MU 7 0 * ((1.01 * MU 7 2 + (1 + |WT 2 0| * NV 7 0 ^ 2) * MU 7 0) * remd (NV 7 0) 7 (WT 1) fun x1 => NV x1 0)
  --> V : have x := (c N • TS (sN (tt Fj) N) N (RS2 Fl 1)) *ᵥ uu (tt Fj) N (BU Fl) - uu (tt Fj) N (BU Fl); nrm x ≤ RES 0 → nrm ((aa (sN (tt Fj) N) N (ez (2 * Fl)) - (tt Fj * (↑(2 * Fl) * M0)) • 1) *ᵥ x) ≤ √(max ((WT 2 1 + ↑(PAR 7) * AR) * RES 0 ^ 2) ((↑(PAR 7 + 1).factorial * (1.01 * MU 11 2 + MU 9 0) / NV 9 1 ^ (PAR 7 + 1)) ^ 2 / ∏ j ∈ range (PAR 7), (WT 2 1 + ↑j * AR)))
  --> u1 : |vec (sN (tt Fj) N) N (BU Fl) ⬝ᵥ (hat N 1 * TS (sN (tt Fj) N) N (RS2 Fl 1) ^ 0) *ᵥ vec (sN (tt Fj) N) N (BU Fl) - 1| ≤ 1e-3
  --> u2 : |vec (sN (tt Fj) N) N (BU Fl) ⬝ᵥ (hat N (up (2 * Fl) gF) * TS (sN (tt Fj) N) N (RS2 Fl 1) ^ 0) *ᵥ vec (sN (tt Fj) N) N (BU Fl)| ≤ 1e-4
  --> u3 : vec (sN (tt Fj) N) N (BU Fl) ⬝ᵥ (hat N 1 * TS (sN (tt Fj) N) N (RS2 Fl 1) ^ 0) *ᵥ vec (sN (tt Fj) N) N (BU Fl) - c N * vec (sN (tt Fj) N) N (BU Fl) ⬝ᵥ (hat N 1 * TS (sN (tt Fj) N) N (RS2 Fl 1) ^ 1) *ᵥ vec (sN (tt Fj) N) N (BU Fl) ≤ HI 0 0 - (1 - KA) * LO 0 1 + 1e-12
  clear T G R d l l1 m Z n1 n2 h0 h1 h2; have iG := C.inv (sN (tt Fj) N) N; have iF := (@rowF _ (2 * Fl) _ .one).inv (inv_up pm2 pm1) (O := 1) (by simp) (sN (tt Fj) N) N 1
  --> iG : Inv (TS (sN (tt Fj) N) N (RS2 Fl 1)) (hat N (up (2 * Fl) gP))
  --> iF : Inv (TO (sN (tt Fj) N) N 1 1 (row (2 * Fl) 1 spin).1 (row (2 * Fl) 1 spin).2) (hat N (up (2 * Fl) gF))
  have nF : ‖hat N (up (2 * Fl) gF)‖ ≤ 1 := iso_norm (by rw [iF.1, iF.2])
  replace r : nrm ((c N • T1 Fl Fj N) *ᵥ uu (tt Fj) N (BU Fl) - uu (tt Fj) N (BU Fl)) ≤ RES 0 := by simpa [vv, Eb, smul_mulVec] using r
  have cl : Close (c N • T1 Fl Fj N) (hat N (up _ gF)) (uu (tt Fj) N (BU Fl)) ETA (GV 1 0) := ⟨r.trans r1.le, by simpa using! u1, by simpa using! u2, e1.le, e2.le⟩
  --> cl : Close (c N • T1 Fl Fj N) (hat N (up (2 * Fl) gF)) (uu (tt Fj) N (BU Fl)) ETA (GV 1 0)
  have eu := B.2.choose_spec.vec (sN (tt Fj) N) N; rw [iG.1, ← uu] at eu
  --> eu : hat N (up (2 * Fl) gP) *ᵥ uu (tt Fj) N (BU Fl) = uu (tt Fj) N (BU Fl)
  have GF : Commute (hat N (up (2 * Fl) gP)) (hat N (up _ gF)) := by simp [commute_iff_eq, hat_mul, up_mul]
  --> GF : Commute (hat N (up (2 * Fl) gP)) (hat N (up (2 * Fl) gF))
  have ep {s p q α β} (w : Two _ _ s p q α β ETA _ (GV 1 0 + 1)) := Ev.mk (α := 1) iG.1 w.P.unit <| ((w.fix cl nF).2 _ (by rw [mulVec_mulVec, ← GF, ← mulVec_mulVec, w.P.2.app, mulVec_smul])
    (by rw [mulVec_mulVec, ← iG.3.smul_right, ← mulVec_mulVec, w.P.app, mulVec_smul]) (by rw [dot_sym iG.1, eu, dotProduct_comm])).trans (one_smul ..).symm
  --> ep : ∀ {s : ℝ} {p q : (Fin (N + 1) → Option (Fin (2 * Fl) × Fin 9)) → ℝ} {α β : ℝ}, Two (c N • T1 Fl Fj N) (hat N (up (2 * Fl) gF)) s p q α β ETA (GV 1 0) (GV 1 0 + 1) → Ev (hat N (up (2 * Fl) gP)) p 1
  have θ0 : 0 ≤ TH := by rw [TH_eq, pwr_pw]; /-> ⊢ 0 ≤ pw (EVEN (P3 12 (GV 1 0)) Fl Fj / rexp (FL * ↑(Fl * Fj)) ^ P3 12 (GV 1 0) - 1 + ETA + 1e-12) (2 * P3 12 (GV 1 0)) 1 -/ exact pw_pos.le
  have gp := w.gap ⟨iG.1, iG.2, iG.3.smul_right _⟩ ⟨iF.1, iF.2, iF.3.smul_right _⟩ GF (ep w) (ep w.symm) θ0 (n := P3 12 (GV 1 0)) (by omega) (by
    --> ⊢ ∀ (s : ℝ), Pm s → (pr 1 (hat N (up (2 * Fl) gP)) * pr s (hat N (up (2 * Fl) gF)) * (c N • T1 Fl Fj N) ^ (2 * P3 12 (GV 1 0))).trace ≤ 1 - ETA + TH ^ (2 * P3 12 (GV 1 0))
    rintro _ (rfl | rfl); simpa [smul_pow] using G1; /-> ⊢ (pr 1 (hat N (up (2 * Fl) gP)) * pr (-1) (hat N (up (2 * Fl) gF)) * …).trace ≤ 1 - ETA + TH ^ (2 * P3 12 (GV 1 0)) -/ simpa [smul_pow] using G2)
  --> gp : Gap (c N • T1 Fl Fj N) (hat N (up (2 * Fl) gP)) p q TH
  have hW : nrm (perp p q *ᵥ uu (tt Fj) N (BU Fl)) ≤ WB := WB_eq ▸ Real.le_sqrt_of_sq_le ((le_div_iff₀' (by linarith only [θ1])).2 ((w.small2 gp eu).trans (by simpa [smul_mulVec] using! u3)))
  have bo : Bos (c N • T1 Fl Fj N) (hat N (up _ gP)) (aa (sN (tt Fj) N) N (ez _)) AR := ⟨by simp [aa_sym], A.1 ▸ aa_ccr t, by simpa [iG.1] using! congr($(hat_ez (y := -1) (f := false) (k := 2 * Fl) (N := N) pm1)ᵀ).symm⟩
  --> bo : Bos (c N • T1 Fl Fj N) (hat N (up (2 * Fl) gP)) (aa (sN (tt Fj) N) N (ez (2 * Fl))) AR
  have o : hat N (up _ gF) * (aa (sN (tt Fj) N) N (ez _) * c N • T1 Fl Fj N) = -(aa (sN (tt Fj) N) N (ez _) * c N • T1 Fl Fj N * hat N (up _ gF)) := by
    rw [← mul_assoc, hat_ez pm2]; /-> ⊢ -1 • (aa (sN (tt Fj) N) N (ez (2 * Fl)) * hat N (up (2 * Fl) (sp (-1) 1 true))) * c N • T1 Fl Fj N = … -/ simp [mul_assoc, TS, iF.3.eq]
  --> o : hat N (up (2 * Fl) gF) * (aa (sN (tt Fj) N) N (ez (2 * Fl)) * c N • T1 Fl Fj N) = -(aa (sN (tt Fj) N) N (ez (2 * Fl)) * c N • T1 Fl Fj N * hat N (up (2 * Fl) gF))
  replace x : |p ⬝ᵥ (aa (sN (tt Fj) N) N (ez _) * c N • T1 Fl Fj N) *ᵥ q| = AR / 2 * |X| := by
    have k j (M : Mat _) : p ⬝ᵥ M.submatrix (slide j).symm (slide j).symm *ᵥ q = p ⬝ᵥ M *ᵥ q := by simp [submatrix_mulVec_equiv, w.slid cl nF, w.symm.slid cl nF]
    rw [← abs_of_pos (half_pos A0), ← abs_mul]; congr 1; simp [aa_TS, smul_mulVec, sum_mulVec, dotProduct_sum, k, sN_sq t] at x ⊢
    --> x : c N * p ⬝ᵥ (TL (sN (tt Fj) N) N (row (2 * Fl) 1 spin)) (Pe (ez (2 * Fl)) (row (2 * Fl) 1 spin)) *ᵥ q = ↑Fl * X
    --> ⊢ c N * (tt Fj / (↑N + 1) * ((↑N + 1) * p ⬝ᵥ (TL (sN (tt Fj) N) N (row (2 * Fl) 1 spin)) (Pe (ez (2 * Fl)) (row (2 * Fl) 1 spin)) *ᵥ q)) = AR / 2 * X
    rw [AR_eq, ← tt]; linear_combination (norm := skip) tt Fj * x; push_cast; /-> ⊢ … + tt Fj * (↑Fl * X) - (tt Fj * (2 * ↑Fl) / 2 * X + tt Fj * (c N * p ⬝ᵥ (TL (sN (tt Fj) N) N (row (2 * Fl) 1 spin)) (Pe (ez (2 * Fl)) (row (2 * Fl) 1 spin)) *ᵥ q)) = 0 -/ field
  --> x : |p ⬝ᵥ (aa (sN (tt Fj) N) N (ez (2 * Fl)) * c N • T1 Fl Fj N) *ᵥ q| = AR / 2 * |X|
  have a1 := (w.fix cl nF).1; have b1 := (w.symm.fix cl nF).1; rw [A.2] at d1 V
  --> d1 : w✝ = (aa (sN (tt Fj) N) N (ez (2 * Fl)) - (AR * M0) • 1) *ᵥ … + … - v
  --> V : have x := …; nrm x ≤ RES 0 → nrm ((aa (sN (tt Fj) N) N (ez (2 * Fl)) - (AR * M0) • 1) *ᵥ x) ≤ …
  --> a1 : 1 - ETA ≤ α;  b1 : 1 - ETA ≤ β
  have E := w.der (w.asym bo) o cl nF rfl hW W1.le (by positivity) (w.last bo o a1 b1 e1.le (by grw [x, x1, mul_one]) gp ⟨θ0, θ1.le⟩ ⟨A1.le, eA.le⟩ (ep w) (ep w.symm) eu
    (le_of_sq_le_sq (by rw [nrm_sq]; linarith only [abs_le.1 cl.one]) (by norm_num)) (by rw [abs_le]; constructor <;> nlinarith only [A0, m0, m1]) (V := VB (PAR 7)) (by grw [V r, VB_eq]) rfl hW) d1 d2 d3 d4
  replace E := E.trans_eq (c := ERR * AR) (by rw [ERR_eq, div_mul_cancel₀ _ A0.ne']; simp [RB0_eq, REM_eq, rem_eq, remd, quad_eq, quadS])
  --> E : ||p ⬝ᵥ (aa (sN (tt Fj) N) N (ez (2 * Fl)) * c N • T1 Fl Fj N) *ᵥ q| - AR * M0| ≤ ERR * AR
  rw [x, abs_le] at E; replace E : |X| ≤ 2 * M0 + 2 * ERR ∧ 2 * M0 - 2 * ERR ≤ |X| := by constructor <;> nlinarith only [E, A0]
  rw [← sq_abs, abs_le] at x2; replace x2 := x2 (by linarith only [a1, e1]) (by linarith only [b1, e1]) (by nlinarith only [E.2, E1, m0])
  --> x2 : -(7.1 * ETA) ≤ |X| ^ 2 - G0 Fl (GV 1 0) Fj ∧ |X| ^ 2 - G0 Fl (GV 1 0) Fj ≤ 7.1 * ETA
  rw [abs_le]; /-> ⊢ -(4 * ERR * (2 * M0 + ERR) + 7.1 * ETA) ≤ G0 Fl (GV 1 0) Fj - 4 * M0 ^ 2 ∧ G0 Fl (GV 1 0) Fj - 4 * M0 ^ 2 ≤ … -/ constructor <;> nlinarith only [x2, E, m0, abs_nonneg X, sq_nonneg (|X| - 2 * M0)]
theorem result : |value - M0 ^ 2| ≤ TOT / 4 + 0.000000001 := by
  obtain ⟨l, j, D, h⟩ := path start
  --> l j : ℕ;  D : ℝ;  h : Tail (4 * M0 ^ 2) (4 * ERR * (2 * M0 + ERR) + 7.1 * ETA + GERR) l j D
  simpa [TOT_eq] using h.value (by rw [abs_le]; /-> ⊢ -1 ≤ 4 * M0 ^ 2 ∧ 4 * M0 ^ 2 ≤ 1 -/ constructor <;> nlinarith only [hF.small.2.2.2.2.2.2.2.2.2.2.2.2])

end N
end
end

section -- A.Lower

theorem main : Facts → Lower (0.201434085) := fun h => by
  --> ⊢ Lower 0.201434085
  have : N.FF := ⟨h⟩
  have a := abs_le.1 N.result; have b := h.result; unfold Lower; /-> a : -(Numerics.TOT / 4 + 1e-9) ≤ value - Numerics.M0 ^ 2 ∧ value - Numerics.M0 ^ 2 ≤ Numerics.TOT / 4 + 1e-9;  b : 0.201434085 < Numerics.M0 ^ 2 - Numerics.TOT / 4 - 1e-9 ∧ Numerics.M0 ^ 2 + Numerics.TOT / 4 + 1e-9 < 0.201481863  ⊢ 0.201434085 ≤ value -/ linarith

end
```

## Numerical facts for the upper bound

The proof assumes some finite numerical facts, as the proposition `Facts`, with their definitions in the namespace `Numerics`. They were checked in ball arithmetic by a generated program, which isn't shown.

## Proof for the upper bound

What is the same as in the lower bound's proof, or nearly so, is left out.

```lean
-- Left out here: 1287 repetitive declarations (peel, zif, zor, …, result).
section

theorem main : Facts → Upper (0.201481863) := fun h => by
  --> ⊢ Upper 0.201481863
  have : N.FF := ⟨h⟩
  have a := abs_le.1 N.result; have b := h.result; unfold Upper; /-> a : -(Numerics.TOT / 4 + 1e-9) ≤ value - Numerics.M0 ^ 2 ∧ value - Numerics.M0 ^ 2 ≤ Numerics.TOT / 4 + 1e-9;  b : 0.201434085 < Numerics.M0 ^ 2 - Numerics.TOT / 4 - 1e-9 ∧ Numerics.M0 ^ 2 + Numerics.TOT / 4 + 1e-9 < 0.201481863  ⊢ value ≤ 0.201481863 -/ linarith

end
```
